# Entropy of partitions of the cubic lattice into paths: bounds proved in Lean

## Problem

Let N(L) be the number of sets of nearest-neighbour bonds of an L by L by L cube of the cubic lattice that contain no cycle and have at most two bonds at each site. These are the ways to cover the cube by disjoint undirected self-avoiding paths of any lengths, single sites included. The number is the entropy per site: the limit of log N(L) / L³, with the natural logarithm.

## Result

The exact value is between 1.38490669466878 and 1.38490669475610. The gap is 6.3e-11 of its size. This result is probabilistic: some of the numerical facts use random numbers, and the proof shows that the chance of a false bound passing is at most 10⁻⁹.

## The claim in Lean 4

```lean
import Mathlib

namespace Problem

noncomputable section

abbrev Site := Fin 3 → ℤ

def cube (L : ℕ) : Finset Site := Fintype.piFinset fun _ => Finset.Ico (0 : ℤ) L

/-- `fromRel` makes the relation symmetric. -/
def grid (L : ℕ) : SimpleGraph (cube L) :=
  SimpleGraph.fromRel fun x y => ∃ i : Fin 3, y.val = x.val + Pi.single i 1

def count (L : ℕ) : ℕ :=
  Nat.card {G : SimpleGraph (cube L) // G ≤ grid L ∧ G.IsAcyclic ∧ ∀ x, (G.neighborSet x).ncard ≤ 2}

end

end Problem

noncomputable def value : ℝ :=
  Filter.limsup (fun L : ℕ => Real.log (Problem.count L) / (L : ℝ) ^ 3) Filter.atTop

def Lower (b : ℝ) : Prop := b ≤ value

def Upper (b : ℝ) : Prop := value ≤ b
```

## Numerical facts for the lower bound

The proof assumes some finite numerical facts, as the proposition `Facts`, with their definitions in the namespace `Numerics`. They were checked in ball arithmetic by a generated program, which isn't shown.

Some assertions are random. `Passes d` says that those hold for a draw `d` of independent uniform numbers, whose law is `Chance.law`. Of them, `Facts` says only that they hold with probability above 10⁻⁹.

## Proof for the lower bound

Comments that start with `-->` or `/->` are Lean's own output: what is new in the first goal and its hypotheses before the next tactic, apart from very long entries. In them, … is a subterm that hasn't changed since that goal or hypothesis was last shown.

```lean
-- Left out here: 40 repetitive declarations (code, code, code, …, instIsRightCancelAddProdInt_proof).
section
namespace Shortcuts
instance : Lean.Grind.NoNatZeroDivisors (ℤ × ℤ × ℤ) := instNoNatZeroDivisorsOfIsAddTorsionFree
instance : CharZero (ℤ × ℤ × ℤ) := inferInstance
instance : Lean.Grind.IsCharP (ℤ × ℤ × ℤ) 0 := inferInstance
open Lean Meta Elab Tactic Mathlib.Tactic in
/-- For a goal about real numbers, first try without the other hypotheses, which are slow to preprocess. -/
elab_rules : tactic
  | `(tactic| linarith $[[$args,*]]?) => withMainContext do
    let isReal (e : Expr) : MetaM Bool := return ((← instantiateMVars (← inferType e)).find? (·.isConstOf ``Real)).isSome
    unless ← isReal (.mvar (← getMainGoal)) do throwUnsupportedSyntax
    let args ← ((args.map Syntax.TSepArray.getElems).getD {}).mapM (elabTermWithoutNewMVars `linarith)
    liftMetaFinishingTactic (Linarith.linarith true ((← (← getLocalHyps).filterM (isReal ·)) ++ args).toList)
end Shortcuts
end
section
namespace Pace
open Lean Meta Elab
/-- Waits while three proofs are running, which leaves the fourth core to the kernel. Their names are kept in an option. -/
elab "#pace " last:ident : command => do
  let env ← getEnv
  let proof (name : Syntax) := (env.findAsync? name.getId).elim (.pure default) (·.constInfo)
  let started := ((← getOptions).get `pace Syntax.missing).getArgs.push (mkIdent ((← getCurrNamespace) ++ last.getId))
  let running ← started.filterM fun name => not <$> IO.hasFinished (proof name)
  modify fun s => { s with scopes := s.scopes.map fun scope => { scope with opts := scope.opts.set `pace (mkNullNode running) } }
  if running.size ≥ 3 then
    let first ← IO.Promise.new
    for name in running do BaseIO.chainTask (proof name) (fun _ => first.resolve ()) (sync := true)
    discard (IO.wait first.result?)
/-- The same proof term as usual, but without waiting here for the kernel to check it. -/
elab_rules : tactic
  | `(tactic| decide +kernel) => Tactic.closeMainGoalUsing `decide fun goal _ => do
    return mkConst (← mkAuxLemma [] (← instantiateMVars goal) (← mkDecideProof (← instantiateMVars goal)))
end Pace
end
section
namespace PP
open Lean Meta Elab Tactic
section
variable (P Q R : Prop) (α β : Type)
theorem always (h : Q) : P → Q := fun _ => h
theorem weaken (h : P → Q) (k : Q → R) : P → R := k ∘ h
theorem both (h : P → Q) (k : P → R) : P → Q ∧ R := fun p => ⟨h p, k p⟩
theorem same (a : α) : P → a = a := fun _ => rfl
theorem left (a b c : α) : (P → a = b) → (P → b = c) → P → a = c := by simp_all
theorem right (a b c : α) : (P → c = b) → (P → a = b) → P → a = c := by simp_all
theorem app_congr (f g : α → β) (a b : α) : (P → f = g) → (P → a = b) → P → f a = g b := by simp_all
theorem arg_congr (f : α → β) (a b : α) : (P → a = b) → P → f a = f b := by simp_all
theorem lam_congr (f g : α → β) (h : ∀ x, P → f x = g x) : P → f = g := fun p => funext (h · p)
theorem all_congr (p q : ℕ → Prop) : (P → p = q) → P → (∀ x, p x) = ∀ x, q x := by simp_all
theorem imp_congr' (a b a' b' : Prop) : (P → a = a') → (P → b = b') → P → (a → b) = (a' → b') := by simp_all
theorem and_congr' (a b a' b' : Prop) : (P → a = a') → (a ∧ P → b = b') → P → (a ∧ b) = (a' ∧ b') := by grind
theorem or_congr' (a b a' b' : Prop) : (P → a = a') → (¬a ∧ P → b = b') → P → (a ∨ b) = (a' ∨ b') := by grind
theorem if_congr' (c : Prop) (i : Decidable c) (a b : α) (c' : Prop) (i' : Decidable c') (a' b' : α) :
    (P → c = c') → (c ∧ P → a = a') → (¬c ∧ P → b = b') → P → @ite α c i a b = @ite α c' i' a' b' := by grind
theorem on_path (c : Prop) (i : Decidable c) (a b : α) (h : P → c) : P → ite c a b = a := fun p => if_pos (h p)
theorem flag (f off : ℕ) (c : Prop) (i : Decidable c) : off = 0 → (P → f = ite c 1 0) → P → (f ≠ off) = c := by simp_all
theorem mod_mod (m a n : ℕ) (h : n % m = 0) : a % n % m = a % m := Nat.mod_mod_of_dvd a (Nat.dvd_of_mod_eq_zero h)
theorem mod_congr (m a b : ℕ) : (P → a = b) → P → a % m = b % m := by simp_all
theorem mod_left (m a b c : ℕ) : (P → a = b) → (P → b % m = c % m) → P → a % m = c % m := by simp_all
theorem mod_right (m a b c : ℕ) : (P → c = b) → (P → a % m = b % m) → P → a % m = c % m := by simp_all
theorem mod_add (m a b a' b' : ℕ) : (P → a % m = a' % m) → (P → b % m = b' % m) → P → (a + b) % m = (a' + b') % m :=
  fun ha hb p => Nat.ModEq.add (ha p) (hb p)
theorem mod_mul (m a b a' b' : ℕ) : (P → a % m = a' % m) → (P → b % m = b' % m) → P → a * b % m = a' * b' % m :=
  fun ha hb p => Nat.ModEq.mul (ha p) (hb p)
theorem mod_div (m a b a' b' n : ℕ) (hn : b * m = n) (ha : P → a % n = a' % n) (hb : P → b = b') (p : P) : a / b % m = a' / b' % m := by
  simp only [← Nat.mod_mul_right_div_self, ← hb p, hn, ha p]
theorem mod_if (m : ℕ) (c : Prop) (i : Decidable c) (a b : ℕ) (c' : Prop) (i' : Decidable c') (a' b' : ℕ) :
    (P → c = c') → (c ∧ P → a % m = a' % m) → (¬c ∧ P → b % m = b' % m) → P → ite c a b % m = ite c' a' b' % m := by grind
end
/-- Even the kernel can't unfold these, so it never tries to evaluate a hint. -/
irreducible_def first (l : List ℕ) : ℕ := l.headD 0
irreducible_def rest (l : List ℕ) : List ℕ := l.tail
theorem first.cons (l : List ℕ) (a r) (h : l = a :: r) : first l = a := h ▸ first_def _
theorem rest.cons (l : List ℕ) (a r) (h : l = a :: r) : rest l = r := h ▸ rest_def _
structure Goal where
  (T l r : Expr) (assumed : List Expr)
/-- `term` proves `conjunction needs → l = r`. -/
structure Proof where
  (needs : List Expr) (term : Expr)
structure State where
  proofs : Std.HashMap (Expr × Expr) Proof := {}
  lists : Std.HashMap Expr (Expr × Expr) := {}
  functions : NameMap Expr := {}
abbrev M := StateRefT State MetaM
def lemmaApp (n : Name) (xs : Array Expr) : Expr := mkAppN (.const n []) xs
def refl (T e : Expr) : Expr := mkApp2 (.const ``Eq.refl [1]) T e
def trans : Array Expr → Expr := mkAppN (.const ``Eq.trans [1])
def equation (T l r : Expr) : Expr := mkApp3 (.const ``Eq [1]) T l r
def conjunction (cs : List Expr) : Expr := cs.foldr mkAnd (mkConst ``True)
def goal (T l r : Expr) : Goal := ⟨T, l, r, []⟩
def head (e : Expr) : Name := e.getAppFn.constName?.getD `none
def zeta (env : Array Expr) : Expr → Expr
  | .letE _ _ v b _ => zeta (env.push (v.instantiateRev env)) b
  | .mdata _ e => zeta env e
  | e => e.instantiateRev env
def isRecursion (e : Expr) : Bool := go e.getAppFn
where go
  | .lam n _ b _ => n == `pp_t0 || go b
  | _ => false
def enter (e : Expr) : Expr := zeta e.getAppArgs e.getAppFn.getLambdaBody
partial def reduceHead (e : Expr) : Expr :=
  if e.isLet || e.isMData then reduceHead (zeta #[] e)
  else if e.isApp && e.getAppFn.isLambda && !isRecursion e then reduceHead (enter e)
  else e
/-- Each of these gives a term, and a proof that `e` equals it. -/
def byEquation (h t e : Expr) : MetaM (Expr × Expr) := do
  let xs := e.getBoundedAppArgs t.getForallArity
  let some (_, _, r) := t.getForallBody.consumeMData.eq? | throwError "pp_eq: {h} isn't an equation"
  return (r.instantiateRev xs, mkAppN h xs)
def byLemma (n : Name) (e : Expr) : MetaM (Expr × Expr) := do byEquation (.const n []) (← getConstVal n).type e
def byReplacing (e g : Expr) : MetaM (Expr × Expr) := e.withApp fun f xs => do
  let F ← inferType f
  let h ← forallTelescope F fun ys T =>
    return (← getLCtx).mkLambda ys (mkApp6 (.const ``congrArg [1, 1]) F T f g (.lam `f F (mkAppN (.bvar 0) ys) .default) (refl F f))
  return (mkAppN g xs, mkAppN h xs)
def byDefinition (e : Expr) : MetaM (Expr × Expr) := do
  if let some n ← getUnfoldEqnFor? (head e) then byLemma n e else byReplacing e (← getConstInfoDefn (head e)).value
partial def byList (e : Expr) : M (Expr × Expr) := do
  if let some found := (← get).lists[e]? then return found
  let found ← if let .app (.const part@(.str `PP _) _) l := e then do
      let (v, h) ← byList l
      pure (if part == ``first then v.getArg! 1 else v.appArg!, lemmaApp (part ++ `cons) #[l, v.getArg! 1, v.appArg!, h])
    else Prod.map enter id <$> byDefinition e
  modifyGet fun s => (found, { s with lists := s.lists.insert e found })
def byHint (T e : Expr) : M (Expr × Expr) := do
  let (v, h) ← byDefinition e
  let (w, k) ← byList (enter v)
  return (w, trans #[T, e, enter v, w, h, k])
/-- This avoids `est.eq_def`, which would take the checker minutes to replay. -/
def byFixpoint (e : Expr) : MetaM (Expr × Expr) := do
  let delta (e : Expr) : MetaM Expr := return mkAppN (← getConstInfoDefn (head e)).value e.getAppArgs
  let h := Expr.const ``WellFounded.Nat.fix_eq [1, 1]
  let mut (e, h) ← byEquation h (← inferType h) (← delta (enter (← delta e)))
  e := enter e
  while e.isAppOf ``PSigma.casesOn do
    e := enter (mkApp3 (e.getArg! 4) ((e.getArg! 3).getArg! 2) (e.getArg! 3).appArg! e.appArg!)
  return (e, h)
def unfoldHead (T e : Expr) : M (Expr × Expr) := do
  if (`Numerics.Hint).isPrefixOf (head e) then byHint T e
  else if (← getEnv).contains (head e ++ `eq) then byLemma (head e ++ `eq) e
  else byDefinition e
def conjuncts : Expr → List Expr
  | .app (.app (.const ``And _) a) b => a :: conjuncts b
  | c => [c]
/-- Proves `conjunction cs → p`. -/
partial def implies (cs : List Expr) (p : Expr) : Expr :=
  match p, cs with
  | .app (.app (.const ``And _) a) b, _ => lemmaApp ``both #[conjunction cs, a, b, implies cs a, implies cs b]
  | .app .., c :: rest =>
    if c == p then lemmaApp ``And.left #[c, conjunction rest]
    else lemmaApp ``weaken #[conjunction cs, conjunction rest, p, lemmaApp ``And.right #[c, conjunction rest], implies rest p]
  | _, _ => lemmaApp ``always #[conjunction cs, p, mkConst ``True.intro]
def Proof.assuming (h : Proof) (cs : List Expr) (claim : Expr) : Expr :=
  if h.needs == cs then h.term
  else if h.term.isAppOf ``always then lemmaApp ``always #[conjunction cs, claim, h.term.appArg!]
  else lemmaApp ``weaken #[conjunction cs, conjunction h.needs, claim, implies cs (conjunction h.needs), h.term]
def remember (l r : Expr) (h : Proof) : M Unit := modify fun s => { s with proofs := s.proofs.insert (l, r) h }
def learn (T e : Expr) : Expr × Expr → M Expr
  | (v, h) => remember e v ⟨[], lemmaApp ``always #[conjunction [], equation T e v, h]⟩ *> pure v
def named (e : Expr) (starts : List String) : Bool := starts.any ((head e).getString!.startsWith ·)
def endsOff : Expr → Name → Bool
  | e@(.app _ a), n => e.isAppOf n && (a.isConstOf `Numerics.pp_off || endsOff a ``Nat.cast)
  | _, _ => false
/-- Unfolds the left side (true) or the right side, if the heads can't be compared yet. Remembers the equation. -/
def unfoldSide (T l r : Expr) : M (Option (Bool × Expr)) := do
  if endsOff l ``ite then
    let (c, a) := (l.getArg! 1, l.getArg! 3)
    remember l a ⟨conjuncts c, (lemmaApp ``on_path (#[conjunction (conjuncts c)] ++ l.getAppArgs)).app (implies (conjuncts c) c)⟩
    return some (true, a)
  if (`Numerics.Hint).isPrefixOf (head r) || named r ["wrapAdd", "wrapTimes"] then return some (false, ← learn T r (← unfoldHead T r))
  if named l ["pp_", "wrapAdd", "wrapTimes"] then return some (true, ← learn T l (← unfoldHead T l))
  if head l != head r && (`Numerics).isPrefixOf (head r) then return some (false, ← learn T r (← unfoldHead T r))
  return none
/-- A lemma, its arguments after `P`, and its hypotheses. -/
abbrev Reduction := Name × Array Expr × List Goal
def rewrite (T l r : Expr) : Bool × Expr → Reduction
  | (true, e) => (``left, #[T, l, e, r], [goal T l e, goal T e r])
  | (false, e) => (``right, #[T, l, e, r], [goal T r e, goal T l e])
/-- Reduces `l % m = r % m`, where `l` may wrap although `r` doesn't. -/
def stepMod (T mod l r m : Expr) : M Reduction := do
  let congruent (a b m : Expr) (assumed : List Expr) : Goal := ⟨T, mkApp2 mod a m, mkApp2 mod b m, assumed⟩
  let inside : Bool × Expr → Reduction
    | (true, e) => (``mod_left, #[m, l, e, r], [goal T l e, congruent e r m []])
    | (false, e) => (``mod_right, #[m, l, e, r], [goal T r e, congruent l e m []])
  let exact := (``mod_congr, #[m, l, r], [goal T l r])
  for (side, e) in [(true, l), (false, r)] do
    if reduceHead e != e then return inside (side, ← learn T e (reduceHead e, refl T e))
    if e.isAppOfArity ``HMod.hMod 6 && e.appArg!.nat? == some (2 ^ 64) then
      let h := lemmaApp ``mod_mod #[m, e.getArg! 4, e.appArg!, refl T (mkNatLit 0)]
      return rewrite T (mkApp2 mod l m) (mkApp2 mod r m) (side, ← learn T (mkApp2 mod e m) (mkApp2 mod (e.getArg! 4) m, h))
  if isRecursion l then return exact
  if let some found ← unfoldSide T l r then return inside found
  match l.getAppFnArgs, r.getAppArgs with
  | (``HAdd.hAdd, #[_, _, _, _, a, b]), #[_, _, _, _, a', b'] => return (``mod_add, #[m, a, b, a', b'], [congruent a a' m [], congruent b b' m []])
  | (``HMul.hMul, #[_, _, _, _, a, b]), #[_, _, _, _, a', b'] =>
    if a'.nat?.isSome && a.nat? != a'.nat? then return inside (false, ← learn T r (mkApp2 (r.getBoundedAppFn 2) b' a', lemmaApp ``Nat.mul_comm #[a', b']))
    return (``mod_mul, #[m, a, b, a', b'], [congruent a a' m [], congruent b b' m []])
  | (``ite, #[_, c, i, a, b]), #[_, c', i', a', b'] =>
    return (``mod_if, #[m, c, i, a, b, c', i', a', b'], [goal (.sort 0) c c', congruent a a' m [c], congruent b b' m [mkNot c]])
  | (``HDiv.hDiv, #[_, _, _, _, a, b]), #[_, _, _, _, a', b'] =>
    let n := mkNatLit (b.nat?.getD 0 * m.nat?.get!)
    return if 2 ^ 64 % n.nat?.get! != 0 then exact else (``mod_div, #[m, a, b, a', b', n, refl T n], [congruent a a' n [], goal T b b'])
  | _, _ => return exact
def step (T l r : Expr) : M Reduction := do
  if l == r || l.isAppOfArity ``OfNat.ofNat 3 && l.appFn! == r.getBoundedAppFn 1 then return (``same, #[T, l], [])
  if endsOff l ``Ne then
    let i := lemmaApp ``Classical.propDecidable #[r]
    return (``flag, #[l.getArg! 1, l.appArg!, r, i, refl Nat.mkType l.appArg!],
      [goal Nat.mkType (l.getArg! 1) (mkApp5 (.const ``ite [1]) Nat.mkType r i (mkNatLit 1) (mkNatLit 0))])
  if let some found ← unfoldSide T l r then return rewrite T l r found
  if head l != head r then throwError "pp_eq: {head l} doesn't match {head r}"
  if let (.forallE _ t p _, .forallE _ u q _) := (l, r) then
    let (f, g) := (.lam `x t p .default, .lam `x t q .default)
    return if t == Nat.mkType then (``all_congr, #[f, g], [goal (.forallE `x t T .default) f g]) else (``imp_congr', #[t, p, u, q], [goal T t u, goal T p q])
  if l.isAppOfArity ``HMod.hMod 6 && 2 ^ 64 % l.appArg!.nat?.getD 0 == 0 then
    let m := l.appArg!
    if m == r.appArg! then return ← stepMod T (l.getBoundedAppFn 2) (l.getArg! 4) (r.getArg! 4) m
    return rewrite T l r (false, ← learn T r (r.appFn!.app m, mkApp6 (.const ``congrArg [1, 1]) T T r.appArg! m r.appFn! (refl T m)))
  match l.getAppFnArgs, r.getAppArgs with
  | (``ite, #[_, c, i, a, b]), #[_, c', i', a', b'] =>
    return (``if_congr', #[T, c, i, a, b, c', i', a', b'], [goal (.sort 0) c c', ⟨T, a, a', [c]⟩, ⟨T, b, b', [mkNot c]⟩])
  | (``And, #[a, b]), #[a', b'] => return (``and_congr', #[a, b, a', b'], [goal T a a', ⟨T, b, b', [a]⟩])
  | (``Or, #[a, b]), #[a', b'] => return (``or_congr', #[a, b, a', b'], [goal T a a', ⟨T, b, b', [mkNot a]⟩])
  | _, _ =>
    let (.app f a, .app g b) := (l, r) | throwError "pp_eq: different variables or numbers"
    let F ← inferType g
    let A := F.bindingDomain!
    return if f == g then (``arg_congr, #[A, T, f, a, b], [goal A a b]) else (``app_congr, #[A, T, f, g, a, b], [goal F f g, goal A a b])
/-- Replaces a call in the recursion by a call of its source. Each function is compared once. -/
def stepCall (T l r : Expr) (prove : Expr → Expr → M Proof) : M Reduction := do
  let n := r.getAppNumArgs - 1
  let (f, g, xs) := (l.getBoundedAppFn n, r.getBoundedAppFn n, l.getBoundedAppArgs n)
  let h ← (← get).functions.find? (head r) |>.getDM do
    if (head r).getPrefix == `Numerics.Rec then return (← getLocalDeclFromUserName `pp_rec).toExpr
    forallTelescope (← inferType g) fun ys _ => do
      let h := (← prove (enter (mkAppN f ys)) (mkAppN g ys)).term.app (mkConst ``True.intro)
      return (← getLCtx).mkLambda ys (mkExpectedPropHint h (equation T (mkAppN f ys) (mkAppN g ys)))
  modify fun s => { s with functions := s.functions.insert (head r) h }
  return rewrite T l r (true, ← learn T l (mkAppN g xs, mkAppN h xs))
partial def prove (T l r : Expr) : M Proof := do
  if let some h := (← get).proofs[(l, r)]? then return h
  let h ← match reduceHead l, reduceHead r with
    | l@(.lam _ t p _), r@(.lam _ _ q _) => withLocalDeclD `x t fun x => do
      let h ← prove T.bindingBody! (p.instantiate1 x) (q.instantiate1 x)
      return ⟨h.needs, lemmaApp ``lam_congr #[conjunction h.needs, t, T.bindingBody!, l, r, ← mkLambdaFVars #[x] h.term]⟩
    | l, r => do
      let (rule, xs, goals) ← if isRecursion l then stepCall T l r (prove T) else step T l r
      let hs ← goals.mapM fun g => return (g, ← prove g.T g.l g.r)
      let needs := (hs.flatMap fun (g, h) => h.needs.removeAll g.assumed).eraseDups
      pure ⟨needs, lemmaApp rule (#[conjunction needs] ++ xs ++ hs.map fun (g, h) => h.assuming (g.assumed ++ needs) (equation g.T g.l g.r))⟩
  remember l r h
  return h
def start (T l r : Expr) : M Expr := do
  let (e, h) ← if head l != `Numerics.est then unfoldHead T l else do
    let (e, h) ← byFixpoint l
    let (all, k) ← byDefinition e
    pure (all, trans #[T, l, e, all, h, k])
  return trans #[T, l, e, r, h, (← prove T e r).term.app (mkConst ``True.intro)]
elab "pp_eq" : tactic => withMainContext do
  let some (T, l, r) := (← getMainTarget).consumeMData.eq? | throwError "pp_eq: not an equation"
  (← getMainGoal).assign (← (start T l r).run' {})
/-- Defines a function of `n` numbers, without the quadratic cost of lets. Each node applies a form to parameters and earlier nodes. -/
elab "pp_shared " code:ident n:num " [" forms:term,* "]" nodes:str : command => Command.liftTermElabM do
  let forms ← classical (forms.getElems.mapM (Term.elabTermAndSynthesize · none))
  let mut terms := (Array.range n.getNat).map Expr.bvar
  for node in nodes.getString.splitOn "," do
    let ks := (node.splitOn " ").map String.toNat!
    terms := terms.push (forms[ks.head!]!.beta (ks.tail.map (terms[·]!)).toArray)
  let (name, last) := (code.getId, terms.back!)
  let value := (mkLambda `x .default Nat.mkType)^[n.getNat] last.appArg!
  let type := (mkForall `x .default Nat.mkType)^[n.getNat] (last.getArg! 0)
  addDecl (.defnDecl (mkDefinitionValEx name [] type value (.regular (getMaxHeight (← getEnv) value + 1)) .safe [name]))
  modifyEnv (addNoncomputable · name)
  setIrreducibleAttribute name
  enableRealizationsForConst name
/-- Names the items of the list `code xs`. Those in `shown` also get an equation. -/
elab "pp_outputs " code:ident " [" names:ident* "]" " [" shown:ident* "]" : command => Command.liftTermElabM do
  let code ← getConstInfoDefn code.getId
  let rec item (k : ℕ) : Expr → Expr
    | .letE n t v b nondep => .letE n t v (item k b) nondep
    | .mdata _ b => item k b
    | e => (Expr.appArg!^[k] e).getArg! 1
  lambdaTelescope code.value fun xs body => names.zipIdx.forM fun (short, k) => do
    let (name, T, lctx) := (`Numerics.Hint ++ short.getId, Nat.mkType, ← getLCtx)
    let value := lemmaApp ``first #[(lemmaApp ``rest #[·])^[k] (lemmaApp code.name xs)]
    addDecl (.defnDecl (mkDefinitionValEx name [] (lctx.mkForall xs T) (lctx.mkLambda xs value) (.regular (code.hints.getHeightEx + 1)) .safe [name]))
    modifyEnv (addNoncomputable · name)
    setIrreducibleAttribute name
    enableRealizationsForConst name
    if shown.contains short then
      let (_, h) ← (byHint T (lemmaApp name xs)).run' {}
      addDecl (.thmDecl (mkTheoremValEx (name ++ `eq) [] (lctx.mkForall xs (equation T (lemmaApp name xs) (item k body))) (lctx.mkLambda xs h) [name ++ `eq]))
macro "pp_arith" : tactic => `(tactic| (try split_ifs) <;> first | contradiction | omega)
section
variable (p q : Prop) {_ : Decidable p} {_ : Decidable q}
theorem flag_not : (if p then 0 else 1) = if ¬p then 1 else 0 := (ite_not ..).symm
theorem flag_one : (if p then 1 else 0) = 1 ↔ p := by simp
theorem flag_zero : (if p then 1 else 0) = 0 ↔ ¬p := by simp
theorem flag_and : (if p then 1 else 0) * (if q then 1 else 0) = if p ∧ q then 1 else 0 := ite_zero_mul_ite_zero p q 1 1
end
macro "pp_select" : tactic => `(tactic|
  (simp only [flag_not, flag_one, flag_zero, flag_and, Nat.add_eq_zero_iff, not_and_or, not_or, not_not, Nat.not_lt, Nat.not_le, ge_iff_le, gt_iff_lt, ne_eq]))
section
variable {a b c m n i : ℕ}
theorem same_factor (h : b.beq c = true) : a * b % m = a * c % m := Nat.eq_of_beq_eq_true h ▸ rfl
theorem skip_part {start : ℕ} (hi : ¬n ≤ i) (h : (n + start).ble m = true) (k : b = c) : (if m ≤ i + start then a else b) = c :=
  (if_neg (by have := Nat.ble_eq.mp h; omega)).trans k
end
macro "pp_wrap" : tactic => `(tactic|
  (simp only [Nat.mod_mul_mod, Nat.mod_add_mod, Nat.mul_assoc, ← Nat.mul_succ, ← Nat.mul_two] <;> exact same_factor rfl))
macro "pp_part " all:ident : tactic => `(tactic|
  (refine ite_eq_left_iff.2 fun h => ?_; delta $all; (repeat refine skip_part h (Eq.refl true) ?_); rw [if_pos (Nat.le_add_left ..), Nat.add_sub_cancel]))
macro "pp_fields " t:tactic : tactic =>
  `(tactic| (and_intros <;> ((repeat with_reducible refine funext fun _ => ?_); $t)))
end PP
end
section
pp_shared Numerics.Hint.«polygonSide».code 4 [@id (List ℕ),
  fun a0 : ℕ => fun a1 : ℕ => («a0» / «a1»),
  fun a0 : ℕ => fun a1 : ℕ => («a0» * «a1»),
  fun a0 : ℕ => (Numerics.«costGain» «a0»),
  (1024 : ℕ),
  fun a0 : ℕ => fun a1 : ℕ => (max «a0» «a1»),
  fun a0 : Prop => fun a1 : ℕ => fun a2 : ℕ … (the rest restates the numerics in Lean)
pp_outputs Numerics.Hint.«polygonSide».code [ «polygonSide_0» «polygonSide_1» «polygonSide_2»] []
pp_shared Numerics.Hint.«rootHints».code 2 [@id (List ℕ),
  fun a0 : ℕ => (Numerics.«rootLanes» «a0»),
  fun a0 : ℕ => fun a1 : ℕ => («a0» + «a1»),
  fun a0 : ℕ => fun a1 : ℕ => («a0» * «a1»),
  (8192 : ℕ),
  fun a0 : Prop => fun a1 : ℕ => fun a2 : ℕ => (if «a0» then «a1» else «a2»),
  fun a0 : ℕ … (the rest restates the numerics in Lean)
pp_outputs Numerics.Hint.«rootHints».code [ «rootHints_0» «rootHints_1_fields_link» «rootHints_1_fields_lanes_0» «rootHints_1_fields_lanes_1» «rootHints_1_fields_lanes_2» «rootHints_1_fields_lanes_3» «rootHints_1_fields_lanes_4» «rootHints_1_fields_forms_0» «rootHints_1_fields_forms_1» «rootHints_1_fields_forms_2» «rootHints_1_fields_forms_3» «rootHints_1_fields_forms_4» «rootHints_1_fields_forms_5» «rootHints_1_fields_packets_0» «rootHints_1_fields_packets_1» «rootHints_1_fields_packets_2» «rootHints_1_fields_packets_3» «rootHints_1_fields_packets_4» «rootHints_1_opening»] []
pp_shared Numerics.Hint.«rootTag».code 3 [@id (List ℕ),
  fun a0 : ℕ => (Numerics.«rootRole» «a0»),
  fun a0 : ℕ => fun a1 : ℕ => («a0» % «a1»),
  fun a0 : ℕ => fun a1 : ℕ => («a0» / «a1»),
  (512 : ℕ),
  (32 : ℕ),
  fun a0 : Prop => fun a1 : ℕ => fun a2 : ℕ => (if «a0» then «a1» else «a2»),
  fun a0 : ℕ => fun a1 : ℕ => («a0» = «a1»),
  (1099511627776 : ℕ),
  (256 : ℕ),
  (0 : ℕ),
  (1 : ℕ),
  fun a0 : ℕ => («a0» :: []),
  fun a0 : ℕ => fun a1 : ℕ => («a0» + «a1»),
  (491520 : ℕ),
  (134217728 : ℕ)]
  "4,3 2 3,5,2 4 5,1 6,8,3 1 8,9,2 9 10,10,7 11 12,11,6 13 14 7,14,15,7 0 17,6 18 12 15,13 16 19,12 20,0 21"
pp_outputs Numerics.Hint.«rootTag».code [ «rootTag_v1»] []
pp_outputs Numerics.Hint.«looked».code [ «looked_slots» «looked_word_0» «looked_word_1» «looked_word_2» «looked_word_3» «looked_word_4» «looked_trace_ids_0» «looked_trace_ids_1» «looked_trace_ids_2» «looked_trace_ids_3» «looked_trace_ids_4» «looked_trace_ids_5» «looked_trace_ids_6» «looked_trace_ids_7» «looked_trace_ids_8» «looked_trace_ids_9» «looked_trace_ids_10» «looked_trace_ids_11» «looked_trace_ids_12» «looked_trace_ids_13» «looked_trace_ids_14» «looked_trace_ids_15» «looked_trace_ids_16» «looked_trace_ids_17» «looked_trace_ids_18» «looked_trace_ids_19» «looked_trace_place» «looked_trace_tip»] [ «looked_slots» «looked_word_0» «looked_word_1» «looked_word_2» «looked_word_3» «looked_word_4»]
pp_outputs Numerics.Hint.«bounded».code [ «bounded_lo_0» «bounded_lo_1» «bounded_lo_2» «bounded_lo_3» «bounded_lo_4» «bounded_hi_0» «bounded_hi_1» «bounded_hi_2» «bounded_hi_3» «bounded_hi_4» «bounded_tHi» «bounded_lows_0» «bounded_lows_1» «bounded_lows_2» «bounded_lows_3» «bounded_lows_4» … (the rest restates the numerics in Lean)
pp_shared Numerics.Hint.«guesses».code 58 [@id (List ℕ),
  fun a0 : ℕ => fun a1 : ℕ => («a0» % «a1»),
  (16 : ℕ),
  fun a0 : ℕ => (Numerics.«allTables» «a0»),
  fun a0 : ℕ => fun a1 : ℕ => (Numerics.wrapAdd «a0» «a1»),
  fun a0 : ℕ => fun a1 : ℕ => (Numerics.wrapTimes26 «a1»),
  (26 : ℕ),
  fun a0 : ℕ => fun a1 : ℕ => (Numerics.wrapTimes64 «a1»),
  (64 : ℕ),
  fun a0 : ℕ => fun a1 : ℕ => («a0» / «a1»),
  (512 : ℕ),
  (32 : ℕ),
  (8 : ℕ),
  fun a0 : ℕ => fun a1 : ℕ => (Numerics.wrapTimes4 «a1»),
  (4 : ℕ),
  fun a0 : Prop => fun a1 : ℕ => fun a2 : ℕ => (if «a0» then «a1» else «a2»),
  fun a0 : ℕ => fun a1 : ℕ => («a0» = «a1»),
  (0 : ℕ),
  (7 : ℕ),
  fun a0 : ℕ => fun a1 : ℕ => (Numerics.wrapTimes2 «a1»),
  (2 : ℕ),
  fun a0 : ℕ => fun a1 : ℕ => («a0» > «a1»),
  (1 : ℕ),
  fun a0 : ℕ => fun a1 : ℕ => (min «a0» «a1»),
  (675264 : ℕ),
  (134217728 : ℕ),
  (24 : ℕ),
  (65536 : ℕ),
  (25 : ℕ),
  fun a0 : ℕ => fun a1 : ℕ => («a0» * «a1»),
  (262144 : ℕ),
  (8192 : ℕ),
  (4294967296 : ℕ),
  fun a0 : ℕ => (Numerics.«easeOf» «a0»),
  (2097152 : ℕ),
  fun a0 : ℕ => fun a1 : ℕ => («a0» ≠ «a1»),
  fun a0 : ℕ => fun a1 : ℕ => (Numerics.keepBits8 «a0»),
  fun a0 : Prop => fun a1 : Prop => («a0» ∧ «a1»),
  (256 : ℕ),
  (1024 : ℕ),
  (1048576 : ℕ),
  … (16 more lines like those above)
  (532320 : ℕ),
  fun a0 : ℕ => fun a1 : ℕ => (Numerics.keepBits17870283321406128128 «a0»),
  (17870283321406128128 : ℕ),
  (1125899906842624 : ℕ),
  (702608 : ℕ),
  fun a0 : ℕ => fun a1 : ℕ => (Numerics.wrapTimes65536 «a0»),
  fun a0 : ℕ => fun a1 : ℕ => (Numerics.keepBits1441791 «a0»),
  (1441791 : ℕ),
  (8408832 : ℕ),
  (951248 : ℕ),
  (524640 : ℕ),
  (281474976710656 : ℕ),
  fun a0 : ℕ => fun a1 : ℕ => («a0» < «a1»),
  (1073741824 : ℕ),
  fun a0 : ℕ => fun a1 : ℕ => (Numerics.wrapTimes8 «a1»),
  (654709 : ℕ),
  … (19 more lines like those above)
  (6 : ℕ),
  fun a0 : ℕ => fun a1 : ℕ => fun a2 : ℕ => fun a3 : ℕ => fun a4 : ℕ => fun a5 : ℕ => (Numerics.«olderPair_1» «a0» «a1» «a2» «a3» «a4» «a5»),
  fun a0 : ℕ => fun a1 : ℕ => fun a2 : ℕ => (Numerics.«pairStart» «a0» «a1» «a2»),
  (4096 : ℕ),
  (68719476736 : ℕ),
  fun a0 : ℕ => fun a1 : ℕ => fun a2 : ℕ => fun a3 : ℕ => fun a4 : ℕ => fun a5 : ℕ => (Numerics.«pairsTotal_1_5» «a0» «a1» «a2» «a3» «a4» «a5»),
  fun a0 : ℕ => fun a1 : ℕ => fun a2 : ℕ => fun a3 : ℕ => fun a4 : ℕ => fun a5 : ℕ => fun a6 : ℕ => fun a7 : ℕ => fun a8 : ℕ => fun a9 : ℕ => fun a10 : ℕ => fun a11 : ℕ => fun a12 : ℕ => fun a13 : ℕ => fun a14 : ℕ => fun a15 : ℕ => fun a16 : ℕ => fun a17 : ℕ => fun a18 : ℕ => fun a19 : ℕ => (Numerics.«pairsTotal_1_19» «a0» «a1» «a2» «a3» «a4» «a5» «a6» «a7» «a8» «a9» «a10» «a11» «a12» «a13» «a14» «a15» «a16» «a17» «a18» «a19»),
  fun a0 : ℕ => fun a1 : ℕ => («a0» ≥ «a1»),
  (220117283840200 : ℕ),
  (32768 : ℕ),
  (524400 : ℕ),
  (605456 : ℕ),
  (549755813888 : ℕ),
  (2251799813685248 : ℕ),
  fun a0 : ℕ => fun a1 : ℕ => (Numerics.wrapTimes1024 «a0»),
  fun a0 : ℕ => fun a1 : ℕ => (Numerics.wrapTimes549755813888 «a0»),
  (654708 : ℕ),
  (36028797018963968 : ℕ),
  (1082336 : ℕ),
  fun a0 : ℕ => fun a1 : ℕ => (Numerics.wrapTimes1048576 «a0»),
  (14 : ℕ),
  fun a0 : ℕ => (Numerics.«slotDirections» «a0»),
  (654688 : ℕ),
  fun a0 : ℕ => fun a1 : ℕ => (Numerics.wrapSub «a0» «a1»),
  (536870912 : ℕ),
  (288230376151711744 : ℕ),
  fun a0 : ℕ => fun a1 : ℕ => (Numerics.keepBits1072693248 «a0»),
  … (12 more lines like those above)
  (15 : ℕ),
  fun a0 : ℕ => fun a1 : ℕ => fun a2 : ℕ => fun a3 : ℕ => fun a4 : ℕ => fun a5 : ℕ => (Numerics.«olderPair_2» «a0» «a1» «a2» «a3» «a4» «a5»),
  fun a0 : ℕ => fun a1 : ℕ => fun a2 : ℕ => fun a3 : ℕ => fun a4 : ℕ => fun a5 : ℕ => (Numerics.«pairsTotal_2_5» «a0» «a1» «a2» «a3» «a4» «a5»),
  fun a0 : ℕ => fun a1 : ℕ => fun a2 : ℕ => fun a3 : ℕ => fun a4 : ℕ => fun a5 : ℕ => fun a6 : ℕ => fun a7 : ℕ => fun a8 : ℕ => fun a9 : ℕ => fun a10 : ℕ => fun a11 : ℕ => fun a12 : ℕ => fun a13 : ℕ => fun a14 : ℕ => fun a15 : ℕ => fun a16 : ℕ => fun a17 : ℕ => fun a18 : ℕ => fun a19 : ℕ => (Numerics.«pairsTotal_2_19» «a0» «a1» «a2» «a3» «a4» «a5» «a6» «a7» «a8» «a9» «a10» «a11» «a12» «a13» «a14» «a15» «a16» «a17» «a18» «a19»),
  (524368 : ℕ),
  (550496 : ℕ),
  fun a0 : ℕ => fun a1 : ℕ => (Numerics.wrapTimes4096 «a0»),
  … (55 more lines like those above)
  (1536 : ℕ),
  fun a0 : ℕ => fun a1 : ℕ => («a0» + «a1»),
  fun a0 : ℕ => (Numerics.«stageMu» «a0»),
  fun a0 : ℕ => fun a1 : ℕ => (Numerics.wrapTimes44739242 «a0»),
  fun a0 : ℕ => fun a1 : ℕ => («a0» - «a1»),
  (44739242 : ℕ),
  fun a0 : ℕ => fun a1 : ℕ => (Numerics.wrapTimes32 «a0»),
  fun a0 : ℕ => fun a1 : ℕ => (Numerics.wrapTimes16777216 «a0»),
  fun a0 : ℕ => fun a1 : ℕ => (Numerics.wrapTimes64 «a0»),
  (589072 : ℕ),
  (589073 : ℕ),
  (1000 : ℕ),
  (46 : ℕ),
  fun a0 : ℕ => fun a1 : ℕ => (Numerics.wrapTimes4097 «a0»),
  fun a0 : ℕ => fun a1 : ℕ => (Numerics.keepBits986895 «a0»),
  (986895 : ℕ),
  (4097 : ℕ),
  fun a0 : ℕ => (Numerics.«targetKey» «a0»),
  fun a0 : ℕ => fun a1 : ℕ => (Numerics.keepBits15790320 «a0»),
  (7895160 : ℕ),
  (15790320 : ℕ),
  (1911 : ℕ),
  (1783472 : ℕ),
  (4110054 : ℕ),
  fun a0 : ℕ => fun a1 : ℕ => (Numerics.«hitIndex» «a0» «a1»),
  (6143728 : ℕ),
  fun a0 : ℕ => fun a1 : ℕ => (max «a0» «a1»),
  fun a0 : ℕ => (Numerics.«freshSearch» «a0»),
  (4194304 : ℕ),
  (1767532 : ℕ),
  (580880 : ℕ),
  fun a0 : ℕ => fun a1 : ℕ => (Numerics.wrapTimes1073741824 «a0»),
  (546400 : ℕ),
  (1785656 : ℕ),
  fun a0 : ℕ => fun a1 : ℕ => («a0» ≤ «a1»),
  (3093972944003530784 : ℕ),
  fun a0 : ℕ => fun a1 : ℕ => fun a2 : ℕ => fun a3 : ℕ => fun a4 : ℕ => fun a5 : ℕ => fun a6 : ℕ => fun a7 : ℕ => fun a8 : ℕ => fun a9 : ℕ => fun a10 : ℕ => fun a11 : ℕ => fun a12 : ℕ => fun a13 : ℕ => fun a14 : ℕ => fun a15 : ℕ => fun a16 : ℕ => fun a17 : ℕ => fun a18 : ℕ => fun a19 : ℕ => fun a20 : ℕ => fun a21 : ℕ => fun a22 : ℕ => fun a23 : ℕ => fun a24 : ℕ => fun a25 : ℕ => fun a26 : ℕ => fun a27 : ℕ => fun a28 : ℕ => fun a29 : ℕ => fun a30 : ℕ => (Numerics.«runBlock_1» «a0» «a1» «a2» «a3» «a4» «a5» «a6» «a7» «a8» «a9» «a10» «a11» «a12» «a13» «a14» «a15» «a16» «a17» «a18» «a19» «a20» «a21» «a22» «a23» «a24» «a25» «a26» «a27» «a28» «a29» «a30»),
  fun a0 : ℕ => fun a1 : ℕ => fun a2 : ℕ => fun a3 : ℕ => fun a4 : ℕ => fun a5 : ℕ => fun a6 : ℕ => fun a7 : ℕ => fun a8 : ℕ => fun a9 : ℕ => fun a10 : ℕ => fun a11 : ℕ => fun a12 : ℕ => fun a13 : ℕ => fun a14 : ℕ => fun a15 : ℕ => fun a16 : ℕ => fun a17 : ℕ => fun a18 : ℕ => fun a19 : ℕ => fun a20 : ℕ => fun a21 : ℕ => fun a22 : ℕ => fun a23 : ℕ => fun a24 : ℕ => fun a25 : ℕ => fun a26 : ℕ => fun a27 : ℕ => fun a28 : ℕ => fun a29 : ℕ => fun a30 : ℕ => (Numerics.«runBlock_2» «a0» «a1» «a2» «a3» «a4» «a5» «a6» «a7» «a8» «a9» «a10» «a11» «a12» «a13» «a14» «a15» «a16» «a17» «a18» «a19» «a20» «a21» «a22» «a23» «a24» «a25» «a26» «a27» «a28» «a29» «a30»),
  fun a0 : ℕ => fun a1 : ℕ => fun a2 : ℕ => fun a3 : ℕ => fun a4 : ℕ => fun a5 : ℕ => fun a6 : ℕ => fun a7 : ℕ => fun a8 : ℕ => fun a9 : ℕ => fun a10 : ℕ => fun a11 : ℕ => fun a12 : ℕ => fun a13 : ℕ => fun a14 : ℕ => fun a15 : ℕ => fun a16 : ℕ => fun a17 : ℕ => fun a18 : ℕ => fun a19 : ℕ => fun a20 : ℕ => fun a21 : ℕ => fun a22 : ℕ => fun a23 : ℕ => fun a24 : ℕ => fun a25 : ℕ => fun a26 : ℕ => fun a27 : ℕ => fun a28 : ℕ => fun a29 : ℕ => fun a30 : ℕ => (Numerics.«runBlock_3» «a0» «a1» «a2» «a3» «a4» «a5» «a6» «a7» «a8» «a9» «a10» «a11» «a12» «a13» «a14» «a15» «a16» «a17» «a18» «a19» «a20» «a21» «a22» «a23» «a24» «a25» «a26» «a27» «a28» «a29» «a30»),
  (572688 : ℕ),
  fun a0 : ℕ => fun a1 : ℕ => (Numerics.wrapTimes1125899906842624 «a0»),
  (9223372036854775808 : ℕ),
  fun a0 : ℕ => fun a1 : ℕ => fun a2 : ℕ => (Numerics.«searchBook» «a0» «a1» «a2»),
  fun a0 : ℕ => fun a1 : ℕ => (Numerics.wrapTimes16 «a0»),
  fun a0 : ℕ => fun a1 : ℕ => (Numerics.wrapTimes72057594037927936 «a0»),
  fun a0 : ℕ => fun a1 : ℕ => fun a2 : ℕ => fun a3 : ℕ => fun a4 : ℕ => fun a5 : ℕ => fun a6 : ℕ => fun a7 : ℕ => fun a8 : ℕ => fun a9 : ℕ => fun a10 : ℕ => fun a11 : ℕ => fun a12 : ℕ => (Numerics.«rootPacket» «a0» «a1» «a2» «a3» «a4» «a5» «a6» «a7» «a8» «a9» «a10» «a11» «a12»),
  fun a0 : ℕ => fun a1 : ℕ => (Numerics.wrapTimes8388608 «a0»),
  (8388608 : ℕ),
  fun a0 : ℕ => (Numerics.«packetScale» «a0»),
  fun a0 : ℕ => fun a1 : ℕ => (Numerics.keepBits16777216 «a0»),
  (8589934592 : ℕ),
  fun a0 : ℕ => fun a1 : ℕ => fun a2 : ℕ => fun a3 : ℕ => fun a4 : ℕ => fun a5 : ℕ => fun a6 : ℕ => fun a7 : ℕ => fun a8 : ℕ => fun a9 : ℕ => fun a10 : ℕ => fun a11 : ℕ => fun a12 : ℕ => fun a13 : ℕ => fun a14 : ℕ => fun a15 : ℕ => fun a16 : ℕ => fun a17 : ℕ => fun a18 : ℕ => fun a19 : ℕ => fun a20 : ℕ => fun a21 : ℕ => fun a22 : ℕ => fun a23 : ℕ => fun a24 : ℕ => fun a25 : ℕ => fun a26 : ℕ => fun a27 : ℕ => fun a28 : ℕ => fun a29 : ℕ => fun a30 : ℕ => fun a31 : ℕ => fun a32 : ℕ => fun a33 : ℕ => fun a34 : ℕ => fun a35 : ℕ => fun a36 : ℕ => fun a37 : ℕ => fun a38 : ℕ => fun a39 : ℕ => fun a40 : ℕ => fun a41 : ℕ => fun a42 : ℕ => fun a43 : ℕ => fun a44 : ℕ => fun a45 : ℕ => fun a46 : ℕ => fun a47 : ℕ => fun a48 : ℕ => fun a49 : ℕ => fun a50 : ℕ => fun a51 : ℕ => fun a52 : ℕ => fun a53 : ℕ => fun a54 : ℕ => fun a55 : ℕ => fun a56 : ℕ => fun a57 : ℕ => fun a58 : ℕ => fun a59 : ℕ => fun a60 : ℕ => fun a61 : ℕ => fun a62 : ℕ => («a0» :: «a1» :: «a2» :: «a3» :: «a4» :: «a5» :: «a6» :: «a7» :: «a8» :: «a9» :: «a10» :: «a11» :: «a12» :: «a13» :: «a14» :: «a15» :: «a16» :: «a17» :: «a18» :: «a19» :: «a20» :: «a21» :: «a22» :: «a23» :: «a24» :: «a25» :: «a26» :: «a27» :: «a28» :: «a29» :: «a30» :: «a31» :: «a32» :: «a33» :: «a34» :: «a35» :: «a36» :: «a37» :: «a38» :: «a39» :: «a40» :: «a41» :: «a42» :: «a43» :: «a44» :: «a45» :: «a46» :: «a47» :: «a48» :: «a49» :: «a50» :: «a51» :: «a52» :: «a53» :: «a54» :: «a55» :: «a56» :: «a57» :: «a58» :: «a59» :: «a60» :: «a61» :: «a62» :: []),
  fun a0 : ℕ => fun a1 : ℕ => (Numerics.wrapTimes4 «a0»),
  (268435456 : ℕ),
  (527200 : ℕ),
  (524896 : ℕ),
  (525920 : ℕ)]
  "… (71878 characters of data)"
pp_outputs Numerics.Hint.«guesses».code [ «guesses_xVac_0» «guesses_xVac_1» «guesses_xVac_2» «guesses_xVac_3» «guesses_xVac_4» «guesses_xTrail_0» «guesses_xTrail_1» «guesses_xTrail_2» «guesses_xTrail_3» «guesses_xTrail_4» «guesses_t» «guesses_childT_0» «guesses_childT_1» «guesses_childT_2» … (the rest restates the numerics in Lean)
pp_outputs Numerics.Hint.«boundedQ».code [ «boundedQ_cHi»] [ «boundedQ_cHi»]
pp_shared Numerics.Hint.«planQ».code 26 [@id (List ℕ),
  fun a0 : ℕ => fun a1 : ℕ => («a0» / «a1»),
  (34359738368 : ℕ),
  fun a0 : ℕ => fun a1 : ℕ => … (much like another command)
pp_outputs Numerics.Hint.«planQ».code [ «planQ_0_0» «planQ_0_1» «planQ_0_2» «planQ_0_3» «planQ_0_4» «planQ_1_0» «planQ_1_1» «planQ_1_2» «planQ_1_3» «planQ_1_4»] []
pp_shared Numerics.Hint.«plusQ».code 15 [@id (List ℕ),
  fun a0 : ℕ => fun a1 : ℕ => (Numerics.wrapSub «a0» «a1»),
  fun a0 : ℕ => fun a1 : ℕ => («a0» * … (much like another command)
pp_outputs Numerics.Hint.«plusQ».code [ «plusQ_v1»] []
pp_outputs Numerics.Hint.«trailWeights».code [ «trailWeights_0» «trailWeights_1» «trailWeights_2» «trailWeights_3» «trailWeights_4»] [ «trailWeights_0» «trailWeights_1» «trailWeights_2» «trailWeights_3» «trailWeights_4»]
pp_shared Numerics.Hint.«sizesQ».code 42 [@id (List ℕ),
  fun a0 : ℕ => fun a1 : ℕ => («a0» % «a1»),
  (16 : ℕ),
  fun a0 : ℕ => (Numerics.«allTables» «a0»),
  … (much like another command)
pp_outputs Numerics.Hint.«sizesQ».code [ «sizesQ_0» «sizesQ_1» «sizesQ_2» «sizesQ_3» «sizesQ_4» «sizesQ_5»] []
pp_shared Numerics.Hint.«squeeze».code 19 [@id (List ℕ),
  fun a0 : ℕ => fun a1 : ℕ => (min «a0» «a1»),
  fun a0 : ℕ => fun a1 : ℕ => («a0» / «a1»),
  fun a0 : … (much like another command)
pp_outputs Numerics.Hint.«squeeze».code [ «squeeze_0_0» «squeeze_0_1» «squeeze_0_2» «squeeze_0_3» «squeeze_0_4» «squeeze_0_5» «squeeze_1»] []
pp_shared Numerics.Hint.«branchTag».code 8 [@id (List ℕ),
  fun a0 : ℕ => («a0» :: []),
  fun a0 : Prop => fun a1 : ℕ => fun a2 : ℕ => (if «a0» then «a1» else «a2»),
  fun a0 : ℕ => fun a1 : ℕ => («a0» ≥ «a1»),
  (1073741824 : ℕ),
  fun a0 : ℕ => fun a1 : ℕ => (Numerics.wrapAdd «a0» «a1»),
  fun a0 : ℕ => fun a1 : ℕ => (Numerics.wrapTimes16 «a0»),
  fun a0 : ℕ => fun a1 : ℕ => («a0» / «a1»),
  fun a0 : ℕ => fun a1 : ℕ => (Numerics.wrapTimes12 «a0»),
  fun a0 : ℕ => (Numerics.«doublings» «a0»),
  fun a0 : ℕ => fun a1 : ℕ => (min «a0» «a1»),
  (8 : ℕ),
  (1 : ℕ),
  (12 : ℕ),
  (16 : ℕ)]
  "4,3 6 8,10 5 7,10 4 7,5 10 11,10 3 7,5 12 13,10 2 7,5 14 15,10 1 7,5 16 17,10 0 7,5 18 19,11,7 7 21,12,5 22 23,7 20 24,9 25,13,8 26 27,5 28 21,14,7 29 30,6 31 30,5 6 32,2 9 33 6,1 34,0 35"
pp_outputs Numerics.Hint.«branchTag».code [ «branchTag_v1»] []
pp_shared Numerics.Hint.«termQ_0».code 9 [@id (List ℕ),
  fun a0 : ℕ => fun a1 : ℕ => («a0» :: «a1» :: []),
  fun a0 : ℕ => fun a1 : ℕ => (min «a0» «a1»),
  … (much like another command)
pp_outputs Numerics.Hint.«termQ_0».code [ «termQ_0_0» «termQ_0_1»] []
pp_shared Numerics.Hint.«lendHints».code 9 [@id (List ℕ),
  fun a0 : ℕ => fun a1 : ℕ => (Numerics.wrapAdd «a0» «a1»),
  (8 : ℕ),
  fun a0 : ℕ => fun a1 : ℕ => … (much like another command)
pp_outputs Numerics.Hint.«lendHints».code [ «lendHints_0» «lendHints_1» «lendHints_2»] []
pp_shared Numerics.Hint.«linTheta».code 3 [@id (List ℕ),
  fun a0 : ℕ => («a0» :: []),
  fun a0 : ℕ => fun a1 : ℕ => (min «a0» «a1»),
  fun a0 : ℕ => fun a1 : … (much like another command)
pp_outputs Numerics.Hint.«linTheta».code [ «linTheta_v1»] []
pp_shared Numerics.Hint.«pushHints».code 22 [@id (List ℕ),
  fun a0 : ℕ => (Numerics.«allTables» «a0»),
  fun a0 : ℕ => fun a1 : ℕ => («a0» % «a1»),
  fun a0 : … (much like another command)
pp_outputs Numerics.Hint.«pushHints».code [ «pushHints_1_fields_link» «pushHints_1_fields_lanes_0» «pushHints_1_fields_lanes_1» «pushHints_1_fields_lanes_2» «pushHints_1_fields_lanes_3» «pushHints_1_fields_lanes_4» «pushHints_1_fields_forms_0» «pushHints_1_fields_forms_1» «pushHints_1_fields_forms_2» «pushHints_1_fields_forms_3» «pushHints_1_fields_forms_4» «pushHints_1_fields_forms_5» «pushHints_1_opening»] []
pp_outputs Numerics.Hint.«pushed».code [ «pushed_at» «pushed_search» «pushed_word_0» «pushed_word_1» «pushed_word_2» «pushed_word_3» «pushed_word_4» «pushed_word_5» «pushed_word_6»] [ «pushed_at» «pushed_search» «pushed_word_0» «pushed_word_1» «pushed_word_2» «pushed_word_3» «pushed_word_4» «pushed_word_5» «pushed_word_6»]
pp_shared Numerics.Hint.«maxIndex».code 2 [@id (List ℕ),
  fun a0 : ℕ => («a0» :: []),
  fun a0 : Prop => fun a1 : ℕ => fun a2 : ℕ => (if «a0» then «a1» else … (much like another command)
pp_outputs Numerics.Hint.«maxIndex».code [ «maxIndex_v1»] []
pp_shared Numerics.Hint.«refuses».code 2 [@id (List ℕ),
  fun a0 : ℕ => («a0» :: []),
  fun a0 : Prop => fun a1 : ℕ => fun a2 : ℕ => (if «a0» then «a1» else … (much like another command)
pp_outputs Numerics.Hint.«refuses».code [ «refuses_v1»] []
pp_shared Numerics.Hint.«weighHints».code 5 [@id (List ℕ),
  fun a0 : ℕ => fun a1 : ℕ => («a0» * «a1»),
  fun a0 : ℕ => fun a1 : ℕ => (min «a0» «a1»),
  fun a0 … (much like another command)
pp_outputs Numerics.Hint.«weighHints».code [ «weighHints_0» «weighHints_1» «weighHints_2»] []
pp_shared Numerics.Hint.«tiltOf».code 4 [@id (List ℕ),
  fun a0 : ℕ => fun a1 : ℕ => (min «a0» «a1»),
  fun a0 : ℕ => fun a1 : ℕ => («a0» / «a1»),
  fun a0 : ℕ … (much like another command)
pp_outputs Numerics.Hint.«tiltOf».code [ «tiltOf_v1»] []
pp_shared Numerics.Hint.«termQ_1».code 9 [@id (List ℕ),
  fun a0 : ℕ => fun a1 : ℕ => («a0» :: «a1» :: []),
  fun a0 : ℕ => fun a1 : ℕ => (min «a0» «a1»),
  … (much like another command)
pp_outputs Numerics.Hint.«termQ_1».code [ «termQ_1_0» «termQ_1_1»] []
pp_shared Numerics.Hint.«termQ_2».code 9 [@id (List ℕ),
  fun a0 : ℕ => fun a1 : ℕ => («a0» :: «a1» :: []),
  fun a0 : ℕ => fun a1 : ℕ => (min «a0» «a1»),
  … (much like another command)
pp_outputs Numerics.Hint.«termQ_2».code [ «termQ_2_0» «termQ_2_1»] []
pp_shared Numerics.Hint.«termQ_3».code 9 [@id (List ℕ),
  fun a0 : ℕ => fun a1 : ℕ => («a0» :: «a1» :: []),
  fun a0 : ℕ => fun a1 : ℕ => (min «a0» «a1»),
  … (much like another command)
pp_outputs Numerics.Hint.«termQ_3».code [ «termQ_3_0» «termQ_3_1»] []
pp_shared Numerics.Hint.«termQ_4».code 9 [@id (List ℕ),
  fun a0 : ℕ => fun a1 : ℕ => («a0» :: «a1» :: []),
  fun a0 : ℕ => fun a1 : ℕ => (min «a0» «a1»),
  … (much like another command)
pp_outputs Numerics.Hint.«termQ_4».code [ «termQ_4_0» «termQ_4_1»] []
pp_shared Numerics.Hint.«restTagQ».code 2 [@id (List ℕ),
  fun a0 : ℕ => («a0» :: []),
  fun a0 : ℕ => fun a1 : ℕ => (Numerics.wrapAdd «a0» «a1»),
  fun a0 : ℕ … (much like another command)
pp_outputs Numerics.Hint.«restTagQ».code [ «restTagQ_v1»] []
pp_shared Numerics.Hint.«isTiny».code 3 [@id (List ℕ),
  fun a0 : ℕ => («a0» :: []),
  fun a0 : Prop => fun a1 : ℕ => fun a2 : ℕ => (if «a0» then «a1» else … (much like another command)
pp_outputs Numerics.Hint.«isTiny».code [ «isTiny_v1»] []
pp_shared Numerics.Hint.«magnifyHints».code 10 [@id (List ℕ),
  fun a0 : ℕ => fun a1 : ℕ => (max «a0» «a1»),
  fun a0 : ℕ => fun a1 : ℕ => («a0» / «a1»),
  fun … (much like another command)
pp_outputs Numerics.Hint.«magnifyHints».code [ «magnifyHints_0» «magnifyHints_1»] []
pp_shared Numerics.Hint.«isHuge».code 10 [@id (List ℕ),
  fun a0 : ℕ => («a0» :: []),
  fun a0 : Prop => fun a1 : ℕ => fun a2 : ℕ => (if «a0» then «a1» else … (much like another command)
pp_outputs Numerics.Hint.«isHuge».code [ «isHuge_v1»] []
pp_shared Numerics.Hint.«splitHints».code 4 [@id (List ℕ),
  fun a0 : ℕ => fun a1 : ℕ => («a0» * «a1»),
  (67108864 : ℕ),
  fun a0 : ℕ => fun a1 : ℕ => («a0» / … (much like another command)
pp_outputs Numerics.Hint.«splitHints».code [ «splitHints_0» «splitHints_1» «splitHints_2» «splitHints_3»] []
pp_shared Numerics.Hint.«codeOf».code 1 [@id (List ℕ),
  fun a0 : ℕ => («a0» :: []),
  fun a0 : ℕ => fun a1 : ℕ => (Numerics.wrapAdd «a0» «a1»),
  fun a0 : ℕ => fun a1 : ℕ => (min «a0» «a1»),
  fun a0 : ℕ => fun a1 : ℕ => («a0» / «a1»),
  fun a0 : ℕ => fun a1 : ℕ => («a0» - «a1»),
  (134215672 : ℕ),
  (16 : ℕ),
  (255 : ℕ),
  (128 : ℕ)]
  "6,5 0 1,7,4 2 3,8,3 4 5,9,2 6 7,1 8,0 9"
pp_outputs Numerics.Hint.«codeOf».code [ «codeOf_v1»] []
pp_outputs Numerics.Hint.«boundedV».code [ «boundedV_loY_0» «boundedV_loY_1» «boundedV_loY_2» «boundedV_loY_3» «boundedV_loY_4» «boundedV_hiY_0» «boundedV_hiY_1» «boundedV_hiY_2» «boundedV_hiY_3» «boundedV_hiY_4» «boundedV_h_0» «boundedV_h_1» «boundedV_h_2» «boundedV_h_3» «boundedV_h_4»] [ «boundedV_loY_0» «boundedV_loY_1» «boundedV_loY_2» «boundedV_loY_3» «boundedV_loY_4» «boundedV_hiY_0» «boundedV_hiY_1» «boundedV_hiY_2» «boundedV_hiY_3» «boundedV_hiY_4» «boundedV_h_0» «boundedV_h_1» «boundedV_h_2» «boundedV_h_3» «boundedV_h_4»]
pp_shared Numerics.Hint.«planV».code 26 [@id (List ℕ),
  fun a0 : ℕ => fun a1 : ℕ => («a0» % «a1»),
  (16 : ℕ),
  fun a0 : ℕ => (Numerics.«allTables» «a0»),
  … (much like another command)
pp_outputs Numerics.Hint.«planV».code [ «planV_0_0» «planV_0_1» «planV_0_2» «planV_0_3» «planV_0_4» «planV_1_0» «planV_1_1» «planV_1_2» «planV_1_3» «planV_1_4»] []
pp_shared Numerics.Hint.«plusV».code 12 [@id (List ℕ),
  fun a0 : ℕ => fun a1 : ℕ => (Numerics.wrapSub «a0» «a1»),
  fun a0 : ℕ => fun a1 : ℕ => … (much like another command)
pp_outputs Numerics.Hint.«plusV».code [ «plusV_v1»] []
pp_outputs Numerics.Hint.«vacWeights».code [ «vacWeights_0» «vacWeights_1» «vacWeights_2» «vacWeights_3» «vacWeights_4»] [ «vacWeights_0» «vacWeights_1» «vacWeights_2» «vacWeights_3» «vacWeights_4»]
pp_shared Numerics.Hint.«sizesV».code 52 [@id (List ℕ),
  fun a0 : ℕ => fun a1 : ℕ => («a0» % «a1»),
  (16 : ℕ),
  fun a0 : ℕ => (Numerics.«allTables» «a0»),
  … (much like another command)
pp_outputs Numerics.Hint.«sizesV».code [ «sizesV_0» «sizesV_1» «sizesV_2» «sizesV_3» «sizesV_4» «sizesV_5»] []
pp_shared Numerics.Hint.«termV_0».code 5 [@id (List ℕ),
  fun a0 : ℕ => (Numerics.«nextRole» «a0»),
  fun a0 : ℕ => fun a1 : ℕ => («a0» % «a1»),
  (16 : ℕ),
  … (much like another command)
pp_outputs Numerics.Hint.«termV_0».code [ «termV_0_0» «termV_0_1»] []
pp_shared Numerics.Hint.«termV_1».code 5 [@id (List ℕ),
  fun a0 : ℕ => (Numerics.«nextRole» «a0»),
  fun a0 : ℕ => fun a1 : ℕ => («a0» % «a1»),
  (16 : ℕ),
  … (much like another command)
pp_outputs Numerics.Hint.«termV_1».code [ «termV_1_0» «termV_1_1»] []
pp_shared Numerics.Hint.«termV_2».code 5 [@id (List ℕ),
  fun a0 : ℕ => (Numerics.«nextRole» «a0»),
  fun a0 : ℕ => fun a1 : ℕ => («a0» % «a1»),
  (16 : ℕ),
  … (much like another command)
pp_outputs Numerics.Hint.«termV_2».code [ «termV_2_0» «termV_2_1»] []
pp_shared Numerics.Hint.«termV_3».code 5 [@id (List ℕ),
  fun a0 : ℕ => (Numerics.«nextRole» «a0»),
  fun a0 : ℕ => fun a1 : ℕ => («a0» % «a1»),
  (16 : ℕ),
  … (much like another command)
pp_outputs Numerics.Hint.«termV_3».code [ «termV_3_0» «termV_3_1»] []
pp_shared Numerics.Hint.«termV_4».code 5 [@id (List ℕ),
  fun a0 : ℕ => (Numerics.«nextRole» «a0»),
  fun a0 : ℕ => fun a1 : ℕ => («a0» % «a1»),
  (16 : ℕ),
  … (much like another command)
pp_outputs Numerics.Hint.«termV_4».code [ «termV_4_0» «termV_4_1»] []
pp_shared Numerics.Hint.«restTagV».code 8 [@id (List ℕ),
  fun a0 : ℕ => («a0» :: []),
  fun a0 : ℕ => fun a1 : ℕ => (Numerics.wrapAdd «a0» «a1»),
  fun a0 : ℕ … (much like another command)
pp_outputs Numerics.Hint.«restTagV».code [ «restTagV_v1»] []
theorem Numerics.«siteClass».eq («c» : ℕ) («kind» : ℕ) :
    Numerics.«siteClass» «c» «kind» = (if («kind» = (0 : ℕ)) then (0 : ℕ) else (if («kind» ≥ (5 : ℕ)) then (3 : ℕ) else (if ((Numerics.«stageMu» (((8 : ℕ) * «c») + «kind»)) < (4096 : ℕ)) then (1 : ℕ) else (2 : ℕ)))) := by pp_eq
/-- The recursive calls. -/
structure Numerics.Rec where
  «visit» : Chance.Draw → ℕ → ℕ → ℕ → ℕ → ℕ → ℕ → ℕ → ℕ → ℕ → ℕ → ℕ → ℕ → ℕ → ℕ → ℕ → ℕ → ℕ → ℕ → ℕ → ℕ → ℕ → ℕ → ℕ → ℕ → ℕ → ℕ → ℕ → ℕ → ℕ → ℕ → ℕ → ℕ → ℕ → ℕ → ℕ → ℕ → ℕ → ℕ → ℕ → ℕ → ℕ → ℕ → ℕ

-- Left out here: 14 repetitive declarations (start, weigh, audit, …, run).
@[irreducible] def Numerics.Rec.fuel : ℕ := 500 + 1
end
section
namespace Core
theorem le_cast_sub (a b : ℕ) : (a - b : ℝ) ≤ (a - b : ℕ) := sub_le_iff_le_add.2 (mod_cast le_tsub_add)
theorem le_cast_div' (a n : ℕ) : ((a + 1) / n - 1 : ℝ) ≤ (a / n : ℕ) := by
  rcases n.eq_zero_or_pos with rfl | hn
  --> ⊢ (↑a + 1) / ↑0 - 1 ≤ ↑(a / 0)
  · simp
  --> hn : n > 0
  · rw [sub_le_iff_le_add, div_le_iff₀' (by positivity)]
    --> ⊢ ↑a + 1 ≤ ↑n * (↑(a / n) + 1)
    exact mod_cast Nat.lt_mul_div_succ a hn
theorem le_cast_div (a n : ℕ) : (a / n - 1 : ℝ) ≤ (a / n : ℕ) := by grw [← le_cast_div']; gcongr; /-> ⊢ ↑a ≤ ↑a + 1 -/ simp
class IsNonneg (x : ℝ) : Prop where le : 0 ≤ x
class Rounds (up : Bool) (x : ℝ) (y : outParam ℝ) : Prop where le : cond up (x ≤ y) (y ≤ x)
/-- For an `x` that is multiplied or divided by `c`. -/
class inductive RoundsBy (c : ℝ) (up : Bool) (x : ℝ) (y : outParam ℝ) : Prop
  | keep : x = y → RoundsBy c up x y
  | round : 0 ≤ c → cond up (x ≤ y) (y ≤ x) → RoundsBy c up x y
variable {up : Bool} {m n : ℕ} {a b c x y : ℝ}
instance : IsNonneg n := ⟨n.cast_nonneg⟩
instance [n.AtLeastTwo] : IsNonneg ofNat(n) := ⟨n.cast_nonneg⟩
instance : IsNonneg 0 := ⟨le_rfl⟩
instance : IsNonneg 1 := ⟨zero_le_one⟩
instance : IsNonneg (max a 0) := ⟨le_max_right ..⟩
instance [h : IsNonneg a] : IsNonneg (a ^ n) := ⟨pow_nonneg h.le n⟩
instance [h : IsNonneg a] [k : IsNonneg b] : IsNonneg (a + b) := ⟨add_nonneg h.le k.le⟩
instance [h : IsNonneg a] [k : IsNonneg b] : IsNonneg (a * b) := ⟨mul_nonneg h.le k.le⟩
instance [h : IsNonneg a] [k : IsNonneg b] : IsNonneg (a / b) := ⟨div_nonneg h.le k.le⟩
instance (priority := low) : Rounds up a a := ⟨by cases up <;> exact le_rfl⟩
instance (priority := low) : RoundsBy c up a a := .keep rfl
instance [h : IsNonneg c] [k : Rounds up a x] : RoundsBy c up a x := .round h.le k.le
theorem Rounds.map {f : ℝ → ℝ → ℝ} (h : Rounds up a x) (k : Rounds up b y) (mono : ∀ {a b x y}, a ≤ x → b ≤ y → f a b ≤ f x y) :
    Rounds up (f a b) (f x y) := ⟨by cases up <;> exact mono h.le k.le⟩
theorem RoundsBy.map (h : RoundsBy c up a x) (f : ℝ → ℝ) (mono : ∀ {a x}, a ≤ x → 0 ≤ c → f a ≤ f x) : Rounds up (f a) (f x) := by
  obtain rfl | ⟨hc, h⟩ := h
  --> ⊢ Rounds up (f a) (f a)
  exacts [inferInstance, ⟨by cases up <;> exact mono h hc⟩]
theorem Rounds.trans (h : Rounds up a b) (k : Rounds up b c) : Rounds up a c :=
  ⟨by cases up; /-> h : Rounds false a b;  k : Rounds false b c  ⊢ bif false then a ≤ c else c ≤ a -/ exacts [le_trans k.le h.le, le_trans h.le k.le]⟩
instance [h : Rounds up a x] [k : Rounds up b y] : Rounds up (a + b) (x + y) := h.map k add_le_add
instance [h : Rounds up a x] [k : Rounds up b y] : Rounds up (min a b) (min x y) := h.map k min_le_min
instance [h : Rounds true a x] [k : Rounds false b y] : Rounds true (a - b) (x - y) := ⟨sub_le_sub h.le k.le⟩
instance [h : Rounds false a x] [k : Rounds true b y] : Rounds false (a - b) (x - y) := ⟨sub_le_sub h.le k.le⟩
instance [h : Rounds false a x] : Rounds true (-a) (-x) := ⟨neg_le_neg h.le⟩
instance [h : RoundsBy c up a x] : Rounds up (a / c) (x / c) := h.map (· / c) div_le_div_of_nonneg_right
instance [h : RoundsBy b up a x] [k : RoundsBy x up b y] : Rounds up (a * b) (x * y) :=
  (h.map (· * b) mul_le_mul_of_nonneg_right).trans (k.map (x * ·) mul_le_mul_of_nonneg_left)
instance [h : Rounds up (m + n) x] : Rounds up (m + n : ℕ) x := by rwa [Nat.cast_add]
instance [h : Rounds up (m * n) x] : Rounds up (m * n : ℕ) x := by rwa [Nat.cast_mul]
instance [h : Rounds up (min (m : ℝ) n) x] : Rounds up (min m n : ℕ) x := by rwa [Nat.cast_min]
instance [h : Rounds false (m - n) x] : Rounds false (m - n : ℕ) x := .trans ⟨le_cast_sub m n⟩ h
instance [h : Rounds false (m / n - 1) x] : Rounds false (m / n : ℕ) x := .trans ⟨le_cast_div m n⟩ h
instance [h : Rounds true (m / n) x] : Rounds true (m / n : ℕ) x := .trans ⟨Nat.cast_div_le⟩ h
instance [h : Rounds true m x] : Rounds true (m % 65536 : ℕ) x := .trans ⟨Nat.cast_le.2 (m.mod_le _)⟩ h
theorem Rounds.both (h : Rounds true a x) (k : Rounds false b y) (le : x ≤ y) : a ≤ b := le_trans h.le (le.trans k.le)
end Core
end
section
set_option autoImplicit false
namespace Prob
open MeasureTheory ProbabilityTheory Chance
/-- `.inl j` is the draw's own number `j`, and `.inr k` is its part `k`. -/
abbrev Res := ℕ ⊕ ℕ
def resOf : List ℕ × ℕ → Res
  | ([], j) => .inl j
  | (k :: _, _) => .inr k
/-- The events that depend only on the resources in `I`. -/
@[reducible] def events (I : Set Res) : MeasurableSpace Draw :=
  ⨆ k ∈ resOf ⁻¹' I, MeasurableSpace.comap (fun d : Draw => d k) inferInstance
theorem events_mono {I J : Set Res} (h : I ⊆ J) : events I ≤ events J :=
  biSup_mono fun _ hk => h hk
theorem events_le (I : Set Res) : events I ≤ MeasurableSpace.pi :=
  iSup₂_le fun k _ => (measurable_pi_apply k).comap_le
theorem measurable_coord {I : Set Res} {k : List ℕ × ℕ} (h : resOf k ∈ I) :
    Measurable[events I] fun d : Draw => d k :=
  Measurable.of_comap_le (le_iSup₂ (f := fun k (_ : k ∈ resOf ⁻¹' I) =>
    MeasurableSpace.comap (fun d : Draw => d k) inferInstance) k h)
theorem indep_events {I J : Set Res} (h : Disjoint I J) : Indep (events I) (events J) law :=
  indep_iSup_of_disjoint (fun k => (measurable_pi_apply k).comap_le)
    (iIndepFun_infinitePi (X := … (left out)
    (h.preimage resOf)
/-- `X` takes finitely many values and depends only on the resources in `I`. -/
structure Uses {α : Type} (I : Set Res) (X : Draw → α) : Prop where
  finite : (Set.range X).Finite
  fiber : ∀ a, MeasurableSet[events I] (X ⁻¹' {a})
/-- `X` is measurable and takes finitely many values. -/
abbrev Simple {α : Type} (X : Draw → α) : Prop := Uses Set.univ X
theorem Uses.const {α : Type} {I : Set Res} (a : α) : Uses I fun _ => a :=
  ⟨Set.finite_range_const, fun b => @MeasurableSet.const _ (events I) (a = b)⟩
theorem Uses.weaken {α : Type} {I J : Set Res} {X : Draw → α} (h : Uses I X) (hI : I ⊆ J) : Uses J X :=
  ⟨h.finite, fun a => events_mono hI _ (h.fiber a)⟩
theorem Uses.simple {α : Type} {I : Set Res} {X : Draw → α} (h : Uses I X) : Simple X :=
  h.weaken (Set.subset_univ _)
theorem Uses.bind {α β : Type} {I : Set Res} {X : Draw → α} {Y : α → Draw → β} (hX : Uses I X)
    (hY : ∀ a, Uses I (Y a)) : Uses I fun d => Y (X d) d := by
  constructor
  --> ⊢ (Set.range fun d => Y (X d) d).Finite
  · refine (hX.finite.biUnion fun a _ => (hY a).finite).subset ?_
    --> ⊢ (Set.range fun d => Y (X d) d) ⊆ ⋃ i ∈ Set.range X, Set.range (Y i)
    rintro _ ⟨d, rfl⟩
    --> d : Draw  ⊢ (fun d => Y (X d) d) d ∈ ⋃ i ∈ Set.range X, Set.range (Y i)
    exact Set.mem_biUnion ⟨d, rfl⟩ ⟨d, rfl⟩
  --> ⊢ ∀ (a : β), MeasurableSet ((fun d => Y (X d) d) ⁻¹' {a})
  · intro b
    --> b : β  ⊢ MeasurableSet ((fun d => Y (X d) d) ⁻¹' {b})
    have : (fun d => Y (X d) d) ⁻¹' {b} = ⋃ a ∈ Set.range X, X ⁻¹' {a} ∩ Y a ⁻¹' {b} := by
      ext d
      --> d : Draw  ⊢ d ∈ (fun d => Y (X d) d) ⁻¹' {b} ↔ d ∈ ⋃ a ∈ Set.range X, X ⁻¹' {a} ∩ Y a ⁻¹' {b}
      simp only [Set.mem_preimage, Set.mem_singleton_iff, Set.mem_iUnion, Set.mem_inter_iff]
      --> ⊢ Y (X d) d = b ↔ ∃ i, ∃ (_ : i ∈ Set.range X), X d = i ∧ Y i d = b
      exact ⟨fun h => ⟨_, ⟨d, rfl⟩, rfl, h⟩, by rintro ⟨_, _, rfl, h⟩; /-> w✝ : X d ∈ Set.range X;  h : Y (X d) d = b  ⊢ Y (X d) d = b -/ exact h⟩
    rw [this]
    --> ⊢ MeasurableSet (⋃ a ∈ Set.range X, X ⁻¹' {a} ∩ Y a ⁻¹' {b})
    exact hX.finite.measurableSet_biUnion fun a _ => (hX.fiber a).inter ((hY a).fiber b)
theorem Uses.map {α β : Type} {I : Set Res} {X : Draw → α} (hX : Uses I X) (f : α → β) :
    Uses I fun d => f (X d) :=
  hX.bind (Y := fun a _ => f a) fun _ => .const _
theorem Uses.map2 {α β γ : Type} {I : Set Res} {X : Draw → α} {Y : Draw → β} (hX : Uses I X)
    (hY : Uses I Y) (f : α → β → γ) : Uses I fun d => f (X d) (Y d) :=
  hX.bind (Y := fun a d => f a (Y d)) fun _ => hY.map _
theorem Uses.randint {I : Set Res} {j : ℕ} (n : ℕ) (h : .inl j ∈ I) : Uses I fun d => randint d j n := by
  rcases n.eq_zero_or_pos with rfl | hn
  --> ⊢ Uses I fun d => Chance.randint d j 0
  · simpa [Chance.randint] using Uses.const (I := I) 0
  --> hn : n > 0
  refine ⟨(Set.finite_Iio n).subset ?_, fun a => ?_⟩
  --> ⊢ (Set.range fun d => Chance.randint d j n) ⊆ Set.Iio n
  · rintro _ ⟨d, rfl⟩
    --> d : Draw  ⊢ (fun d => Chance.randint d j n) d ∈ Set.Iio n
    exact randint_lt d j hn
  --> a : ℕ  ⊢ MeasurableSet ((fun d => Chance.randint d j n) ⁻¹' {a})
  · have : Measurable fun u : unitInterval => ⌊(n : ℝ) * u⌋₊ % n :=
      (measurable_from_nat (f := … (left out)
    exact (this.comp (measurable_coord (k := ([], j)) h)) (measurableSet_singleton a)
theorem Uses.part {α : Type} {I J : Set Res} {X : Draw → α} {k : ℕ} (hX : Uses J X) (h : .inr k ∈ I) :
    Uses I fun d => X (part d k) := by
  refine ⟨hX.finite.subset (Set.range_comp_subset_range _ X), fun a => ?_⟩
  --> a : α  ⊢ MeasurableSet ((fun d => X (Chance.part d k)) ⁻¹' {a})
  have : Measurable[events I] fun d => Chance.part d k :=
    @measurable_pi_lambda _ _ _ (events I) _ _ fun i => measurable_coord (k := (k :: i.1, i.2)) h
  exact this (events_le J _ (hX.fiber a))
theorem Uses.measurable {I : Set Res} {X : Draw → ℝ} (h : Uses I X) : Measurable[events I] X :=
  @SimpleFunc.measurable _ _ (events I) _ (@SimpleFunc.mk _ (events I) _ X h.fiber h.finite)
theorem Uses.integrable {I : Set Res} {X : Draw → ℝ} (h : Uses I X) : Integrable X law :=
  (SimpleFunc.mk X (fun a => events_le I _ (h.fiber a)) h.finite).integrable_of_isFiniteMeasure
/-- Expectation. -/
noncomputable def E (X : Draw → ℝ) : ℝ := ∫ d, X d ∂law
variable {I J : Set Res} {X Y : Draw → ℝ}
@[simp] theorem E_const (c : ℝ) : E (fun _ => c) = c := by simp [E]
theorem E_const_mul (c : ℝ) (X : Draw → ℝ) : E (fun d => c * X d) = c * E X := integral_const_mul _ _
theorem E_add (hX : Uses I X) (hY : Uses J Y) : E (fun d => X d + Y d) = E X + E Y :=
  integral_add hX.integrable hY.integrable
theorem E_sum {ι : Type} {s : Finset ι} {X : ι → Draw → ℝ} (h : ∀ i ∈ s, Simple (X i)) :
    E (fun d => ∑ i ∈ s, X i d) = ∑ i ∈ s, E (X i) :=
  integral_finsetSum _ fun i hi => (h i hi).integrable
theorem E_mono (hX : Uses I X) (hY : Uses J Y) (h : ∀ d, X d ≤ Y d) : E X ≤ E Y :=
  integral_mono hX.integrable hY.integrable h
theorem E_part (hX : Uses I X) (k : ℕ) : E (fun d => X (part d k)) = E X := by
  have h := hX.measurable.mono (events_le I) le_rfl
  --> h : Measurable X
  … (left out)
theorem E_mul (hX : Uses I X) (hY : Uses J Y) (h : Disjoint I J) : E (fun d => X d * Y d) = E X * E Y :=
  IndepFun.integral_fun_mul_eq_mul_integral
    (indep_of_indep_of_le_right (indep_of_indep_of_le_left (indep_events h) hX.measurable.comap_le)
      hY.measurable.comap_le) hX.integrable.1 hY.integrable.1
theorem E_ite {p : Draw → Prop} [DecidablePred p] (h : MeasurableSet {d | p d}) :
    E (fun d => if p d then 1 else 0) = law.real {d | p d} := by
  rw [← integral_indicator_one h]
  --> ⊢ (E fun d => if p d then 1 else 0) = ∫ (x : Draw), {d | p d}.indicator 1 x ∂law
  simp [E, Set.indicator_apply]
theorem E_bind_eq_sum {α : Type} {V : Draw → α} {Y : α → Draw → ℝ} {s : Finset α} (hV : Uses I V)
    (hs : ∀ d, V d ∈ s) (hY : ∀ a ∈ s, Uses J (Y a)) (h : Disjoint I J) :
    E (fun d => Y (V d) d) = ∑ a ∈ s, law.real {d | V d = a} * E (Y a) := by
  classical
  have hi (a : α) := hV.map fun v => if v = a then (1 : ℝ) else 0
  --> hi : ∀ (a : α), Uses I fun d => if V d = a then 1 else 0
  have : (fun d => Y (V d) d) = fun d => ∑ a ∈ s, (if V d = a then 1 else 0) * Y a d := by simp [hs]
  rw [this, E_sum fun a ha => (hi a).simple.map2 (hY a ha).simple (· * ·)]
  --> ⊢ (∑ i ∈ s, E fun d => (if V d = i then 1 else 0) * Y i d) = ∑ a ∈ s, law.real {d | V d = a} * E (Y a)
  refine Finset.sum_congr rfl fun a ha => ?_
  --> a : α;  ha : a ∈ s
  --> ⊢ (E fun d => (if V d = a then 1 else 0) * Y a d) = law.real {d | V d = a} * E (Y a)
  rw [E_mul (hi a) (hY a ha) h, E_ite (p := fun d => V d = a) (events_le I _ (hV.fiber a))]
/-- Fubini. -/
theorem E_bind {α : Type} {V : Draw → α} {Y : α → Draw → ℝ} (hV : Uses I V)
    (hY : ∀ e, Uses J (Y (V e))) (h : Disjoint I J) :
    E (fun d => Y (V d) d) = E fun d => E (Y (V d)) := by
  have hs (d : Draw) : V d ∈ hV.finite.toFinset := by simp
  rw [E_bind_eq_sum hV hs (by simpa using hY) h,
    E_bind_eq_sum (Y := fun a _ => E (Y a)) hV hs (fun _ _ => .const _) h]
  --> ⊢ ∑ a ∈ ⋯.toFinset, law.real {d | V d = a} * E (Y a) = ∑ a ∈ ⋯.toFinset, law.real {d | V d = a} * E fun x => E (Y a)
  simp
theorem E_randint (f : ℕ → ℝ) (j : ℕ) {n : ℕ} (hn : 0 < n) :
    E (fun d => f (randint d j n)) = (∑ r ∈ Finset.range n, f r) / n := by
  rw [E_bind_eq_sum (I := {.inl j}) (J := ∅) (Y := fun r _ => f r) (s := Finset.range n) (.randint n rfl)
    (fun d => by simpa using randint_lt d j hn) (fun _ _ => .const _) (by simp), Finset.sum_div]
  --> ⊢ (∑ a ∈ Finset.range n, law.real {d | randint d j n = a} * E fun x => f a) = ∑ i ∈ Finset.range n, f i / ↑n
  refine Finset.sum_congr rfl fun r hr => ?_
  --> r : ℕ;  hr : r ∈ Finset.range n  ⊢ (law.real {d | randint d j n = r} * E fun x => f r) = f r / ↑n
  rw [law_randint j (by simpa using hr), E_const]
  --> ⊢ 1 / ↑n * f r = f r / ↑n
  ring
end Prob
end
section
noncomputable section
namespace Prob
open Chance Finset
@[ext] structure Law (α : Type) where
  E : (α → ℝ) → ℝ
  add (f g : α → ℝ) : E (fun a => f a + g a) = E f + E g
  mul (c : ℝ) (f : α → ℝ) : E (fun a => c * f a) = c * E f
  const (c : ℝ) : E (fun _ => c) = c
  mono {f g : α → ℝ} : (∀ a, f a ≤ g a) → E f ≤ E g
variable {α β γ : Type}
namespace Law
attribute [simp] const
@[irreducible] def pure (a : α) : Law α := ⟨fun f => f a, fun _ _ => rfl, fun _ _ => rfl, fun _ => rfl, fun h => h a⟩
@[irreducible] def bind (μ : Law α) (ν : α → Law β) : Law β where
  E f := μ.E fun a => (ν a).E f
  add _ _ := by simp only [add]
  mul _ _ := by simp only [mul]
  const := by simp
  mono h := μ.mono fun a => (ν a).mono h
variable (μ : Law α) (ν : α → Law β) {f g : α → ℝ} {b c : ℝ}
@[simp] theorem E_pure (a : α) (f) : (pure a).E f = f a := by rw [pure]
@[simp] theorem E_bind (f) : (μ.bind ν).E f = μ.E fun a => (ν a).E f := by rw [bind]
@[simp] theorem pure_bind (a : α) : (pure a).bind ν = ν a := by ext; /-> x✝ : β → ℝ  ⊢ ((pure a).bind ν).E x✝ = (ν a).E x✝ -/ simp
theorem bind_assoc (κ : β → Law γ) : (μ.bind ν).bind κ = μ.bind fun a => (ν a).bind κ := by ext; /-> x✝ : γ → ℝ  ⊢ ((μ.bind ν).bind κ).E x✝ = (μ.bind fun a => (ν a).bind κ).E x✝ -/ simp
end Law
open Classical in
@[irreducible] def lawOf (X : Draw → α) : Law α :=
  if h : Simple X then
    { E f := E fun d => f (X d)
      add f g := E_add (h.map f) (h.map g)
      mul _ _ := E_const_mul ..
      const := E_const
      mono le := E_mono (h.map _) (h.map _) fun _ => le _ }
  else .pure (X 0)
variable {I J : Set Res} {X Y : Draw → α} {μ ν : Law α} {n : ℕ}
theorem Uses.E_law (h : Uses I X) (f) : (lawOf X).E f = E fun d => f (X d) := by rw [lawOf, dif_pos h.simple]
/-- Uniform on the numbers below `n`. -/
@[irreducible] def unif (n : ℕ) : Law ℕ := lawOf fun d => randint d 0 n
theorem mul_E_unif (n : ℕ) (f) : n * (unif n).E f = ∑ i ∈ range n, f i := by
  rcases n.eq_zero_or_pos with rfl | hn
  --> ⊢ ↑0 * (unif 0).E f = ∑ i ∈ range 0, f i
  · simp
  --> hn : n > 0
  · rw [unif, (Uses.randint (I := .univ) n trivial).E_law, E_randint f 0 hn, mul_div_cancel₀ _ (by positivity)]
theorem E_unif (hn : 0 < n) (f) : (unif n).E f = (∑ i ∈ range n, f i) / n := by
  rw [← mul_E_unif, mul_div_cancel_left₀ _ (by positivity)]
structure Has (I : Set Res) (X : Draw → α) (μ : Law α) : Prop where
  uses : Uses I X
  eq : lawOf X = μ
theorem Uses.has (h : Uses I X) : Has I X (lawOf X) := ⟨h, rfl⟩
theorem Has.intro (h : Uses I X) (e : ∀ f, (E fun d => f (X d)) = μ.E f) : Has I X μ :=
  ⟨h, by ext f; /-> f : α → ℝ  ⊢ (lawOf X).E f = μ.E f -/ rw [h.E_law, e]⟩
theorem Has.E_eq (h : Has I X μ) (f) : μ.E f = E fun d => f (X d) := h.eq ▸ h.uses.E_law f
theorem Has.pure (a : α) : Has ∅ (fun _ => a) (.pure a) := .intro (.const a) (by simp)
theorem Has.ite (p : Prop) [Decidable p] (hX : Has I X μ) (hY : Has J Y ν) :
    Has (I ∪ J) (fun d => if p then X d else Y d) (if p then μ else ν) := by
  split_ifs
  --> h✝ : p  ⊢ Has (I ∪ J) (fun d => X d) μ
  exacts [⟨hX.uses.weaken Set.subset_union_left, hX.eq⟩, ⟨hY.uses.weaken Set.subset_union_right, hY.eq⟩]
/-- Splits `Y (X d) d = Z d` into checks that the kernel settles by reducing only at the head. It takes
exponential time to compare two long chains of `let`s and `if`s that differ at the bottom. -/
structure Runs (a : α) (Y : α → Draw → β) (d : Draw) (z : β) : Prop where
  eq : Y a d = z
theorem Has.bind {Y : α → Draw → β} {Z : Draw → β} {ν : α → Law β} (e : ∀ d, Runs (X d) Y d (Z d)) (hX : Has I X μ)
    (hY : ∀ a, Has J (Y a) (ν a)) (h : Disjoint I J) : Has (I ∪ J) Z (μ.bind ν) := by
  obtain rfl := funext fun d => (e d).eq
  --> e : ∀ (d : Draw), Runs (X d) Y d ((fun d => Y (X d) d) d)
  --> ⊢ Has (I ∪ J) (fun d => Y (X d) d) (μ.bind ν)
  refine .intro ((hX.uses.weaken Set.subset_union_left).bind fun a => (hY a).uses.weaken Set.subset_union_right) fun f => ?_
  --> f : β → ℝ  ⊢ (E fun d => f (Y (X d) d)) = (μ.bind ν).E f
  simp only [Law.E_bind, hX.E_eq, (hY _).E_eq]
  --> ⊢ (E fun d => f (Y (X d) d)) = E fun d => E fun d_1 => f (Y (X d) d_1)
  exact E_bind (Y := fun a d => f (Y a d)) hX.uses (fun _ => (hY _).uses.map f) h
/-- The indices that start with `k` in binary are those at a position strictly between 0 and 1. -/
@[irreducible] def position (k : ℕ) (r : Res) : ℚ := (r.elim id id + 1 / 2) / 2 ^ Nat.log 2 (r.elim id id) * 2 ^ Nat.log 2 k - k
theorem position_add {j k : ℕ} (r : Res) (hk : 0 < k) (hj : j < 8) : position (8 * k + j) r = 8 * position k r - j := by
  have h1 := Nat.pow_log_le_self 2 hk.ne'
  --> h1 : 2 ^ Nat.log 2 k ≤ k
  have h2 : k + 1 ≤ 2 ^ (Nat.log 2 k + 1) := Nat.lt_pow_succ_log_self one_lt_two k
  rw [position, position, Nat.log_eq_of_pow_le_of_lt_pow (n := 8 * k + j) (b := 2) (m := Nat.log 2 k + 3) (by lia) (by lia)]
  --> ⊢ (↑(Sum.elim id id r) + 1 / 2) / 2 ^ Nat.log 2 (Sum.elim id id r) * 2 ^ (Nat.log 2 k + 3) - ↑(8 * k + j) = 8 * ((↑(Sum.elim id id r) + 1 / 2) / 2 ^ Nat.log 2 (Sum.elim id id r) * 2 ^ Nat.log 2 k - ↑k) - ↑j
  push_cast
  --> ⊢ … - (8 * ↑k + ↑j) = …
  ring
theorem position_mul {k : ℕ} (r : Res) (hk : 0 < k) : position (8 * k) r = 8 * position k r := by
  simpa using position_add (j := 0) r hk
def numberAt (k : ℕ) : Set Res := {r | r = .inl k ∧ 2 * position k r = 1}
def partAt (k : ℕ) : Set Res := {r | r = .inr k ∧ 2 * position k r = 1}
/-- The numbers and parts whose index starts with `k`. -/
def tree (k : ℕ) : Set Res := {r | 0 < position k r ∧ position k r < 1}
/-- The same, except part `k`. -/
def pruned (k : ℕ) : Set Res := {r ∈ tree k | 2 * position k r = 1 → r = .inl k}
theorem Has.randint (k n : ℕ) : Has (numberAt k) (fun d => randint d k n) (unif n) := by
  refine .intro (.randint n (by simp [numberAt, position])) fun f => ?_
  --> f : ℕ → ℝ  ⊢ (E fun d => f (Chance.randint d k n)) = (unif n).E f
  rcases n.eq_zero_or_pos with rfl | hn
  --> ⊢ (E fun d => f (Chance.randint d k 0)) = (unif 0).E f
  · simp [unif, Chance.randint, (Has.pure _).eq]
  --> hn : n > 0
  · rw [E_randint f k hn, E_unif hn]
theorem Has.part (h : Has I X μ) (k : ℕ) : Has (partAt k) (fun d => X (part d k)) μ :=
  .intro (h.uses.part (by simp [partAt, position])) fun f => (E_part (h.uses.map f) k).trans (h.E_eq f).symm
end Prob
end
end
section
namespace Prob
open Chance Lean Meta Elab Tactic
/-- Proves that unions of `numberAt`, `partAt`, `tree` and `pruned` are disjoint or nested. -/
macro "resources" : tactic => `(tactic| first
  | with_reducible exact Set.subset_univ _
  | simp (disch := omega) only [Set.disjoint_left, Set.subset_def, Set.mem_union, Set.mem_empty_iff_false, numberAt, partAt,
      tree, pruned, Set.mem_ofPred_eq, position_add, position_mul, Nat.cast_ofNat, Nat.cast_one] <;> grind (splits := 30) only
  | omega)
/-- `every% Uses I fun d => f d` is `∀ xs, Uses I fun d => f d xs`. -/
elab "every% " t:term : term => do
  let e ← instantiateMVars (← Term.elabTermAndSynthesize t none)
  forallTelescope (e.getArg! 0) fun xs _ => lambdaTelescope e.appArg! fun d f => do
    mkForallFVars xs (← mkAppM ``Uses #[e.getArg! 1, ← mkLambdaFVars d (mkAppN f xs)])
namespace Translation
structure Context where
  d : Expr
  outer : LocalContext
/-- The state collects the side goals. -/
abbrev M := ReaderT Context (StateRefT (Array MVarId) MetaM)
/-- `proof : Has I X μ`. -/
structure Result where (I X μ proof : Expr) deriving Inhabited
def defer (p : Expr) : M Expr := do
  let m ← mkFreshExprMVarAt (← read).outer (← getLocalInstances) (← zetaReduce p) .syntheticOpaque
  modify (·.push m.mvarId!)
  return m
/-- An outermost random number inside `e` that isn't made by an arithmetic operator. -/
partial def operand (d e : Expr) : MetaM (Option Expr) :=
  (e.consumeMData.getAppArgs.filter (·.containsFVar d.fvarId!)).findSomeM? fun a => do
    let operator := (← a.getAppFn'.constName?.bindM getProjectionFnInfo?).any (·.fromClass)
    if !operator && (← inferType a).consumeMData.isConstOf ``Nat then return a.consumeMData else operand d a
/-- Tries `h : ∀ xs, Uses I fun d => f .. d ..` on the call `X`. -/
def call (X h : Expr) : M (Option Result) := withReducible do
  let (ms, _, q) ← forallMetaTelescopeReducing (← instantiateMVars (← inferType h))
  unless q.isAppOfArity ``Uses 3 && (← isDefEq q.appArg! X) do return none
  for m in ms.map (·.mvarId!) do
    unless ← m.isAssigned <||> m.assumptionCore do m.assign (← defer (← instantiateMVars (← m.getType)))
  let I ← zetaReduce (← instantiateMVars (q.getArg! 1))
  return some ⟨I, X, mkApp2 (mkConst ``lawOf) Nat.mkType X, mkApp4 (mkConst ``Uses.has) Nat.mkType I X (← instantiateMVars (mkAppN h ms))⟩
partial def translate (e : Expr) : M Result := withIncRecDepth do
  let (e, d, N) := (e.consumeMData, (← read).d, Nat.mkType)
  let random (t : Expr) := t.containsFVar d.fvarId!
  let app (n : Name) := mkAppN (mkConst n)
  let empty ← mkAppOptM ``EmptyCollection.emptyCollection #[mkApp (mkConst ``Set [0]) (mkConst ``Res), none]
  let X ← mkLambdaFVars #[d] e
  let bind (name : Name) (v : Expr) (body : Expr → Expr) : M Result := do
    let a ← translate v
    withLocalDeclD name N fun x => do
      let b ← translate (body x)
      let #[Y, ν, hY] ← #[b.X, b.μ, b.proof].mapM (mkLambdaFVars #[x] ·) | unreachable!
      let runs ← mkLambdaFVars #[d] (app ``Runs.mk #[N, N, v, Y, d, e, mkApp2 (mkConst ``Eq.refl [1]) N e])
      let disjoint ← if b.I == empty then mkAppM ``Set.disjoint_empty #[a.I] else defer (← mkAppM ``Disjoint #[a.I, b.I])
      return ⟨← mkAppM ``Union.union #[a.I, b.I], X, app ``Law.bind #[N, N, a.μ, ν],
        app ``Has.bind #[N, N, a.I, b.I, a.X, a.μ, Y, X, ν, runs, a.proof, hY, disjoint]⟩
  unless random e do return ⟨empty, X, app ``Law.pure #[N, e], app ``Has.pure #[N, e]⟩
  if let .letE n _ v b _ := e then
    if random v then return ← bind n v b.instantiate1
    let mut (lctx, xs, rest) := (← getLCtx, #[], e)
    repeat
      let .letE n t v b _ := rest.consumeMData | break
      if random v then break
      let x ← mkFreshFVarId
      (lctx, xs, rest) := (lctx.mkLetDecl x n t (v.instantiateRev xs), xs.push (.fvar x), b)
    return ← withLCtx' lctx do
      let r ← translate (rest.instantiateRev xs)
      return ⟨r.I, X, lctx.mkLambda xs r.μ, lctx.mkLambda xs r.proof⟩
  if let (``ite, #[_, p, inst, a, b]) := e.getAppFnArgs then
    unless random p do
      let (a, b) := (← translate a, ← translate b)
      return ⟨← mkAppM ``Union.union #[a.I, b.I], X, mkApp5 (mkConst ``ite [1]) (app ``Law #[N]) p inst a.μ b.μ,
        app ``Has.ite #[N, a.I, b.I, a.X, b.X, a.μ, b.μ, p, inst, a.proof, b.proof]⟩
  if let some v ← operand d e then return ← bind `x v fun x => e.replace fun s => if s == v then x else none
  if let some p := e.getAppArgs.find? (·.isAppOfArity ``part 2) then
    let r ← translate (e.replace fun s => if s == p then d else none)
    return ⟨app ``partAt #[← zetaReduce p.appArg!], X, r.μ, app ``Has.part #[N, r.I, r.X, r.μ, r.proof, p.appArg!]⟩
  if let (``randint, #[_, k, n]) := e.getAppFnArgs then
    return ⟨app ``numberAt #[← zetaReduce k], X, app ``unif #[n], app ``Has.randint #[k, n]⟩
  let name := e.getAppFn.constName! ++ `uses
  for h in ← if (← getEnv).contains name then pure #[mkConst name] else getLocalHyps do
    if let some r ← call X h then return r
  throwError "there is no theorem {name}, and no hypothesis instead"
/-- Translates `fun d => f .. d ..`, with `f` unfolded. -/
def unfold (X : Expr) : M Result := withLocalDeclD `d (mkConst ``Draw) fun d => do
  let some e ← delta? (X.beta #[d]) | throwError "can't unfold {X}"
  withReader ({ · with d }) (translate e)
partial def rewrite (e : Expr) : M Simp.Result := do
  match e.consumeMData with
  | .app (.app (.const ``lawOf _) α) X =>
    let r ← unfold X
    return { expr := r.μ, proof? := mkApp5 (mkConst ``Has.eq) α r.I X r.μ r.proof }
  | .app f a =>
    let r ← rewrite a
    return { expr := .app f r.expr, proof? := mkApp6 (mkConst ``congrArg [1, 1]) (← inferType a) (← inferType e) a r.expr f (← r.getProof) }
  | .lam n t b _ => withLocalDeclD n t fun x => do
    let r ← rewrite (b.instantiate1 x)
    let expr ← mkLambdaFVars #[x] r.expr
    let β := Expr.lam n t (← inferType (b.instantiate1 x)) .default
    return { expr, proof? := mkApp5 (mkConst ``funext [1, 1]) t β e expr (← mkLambdaFVars #[x] (← r.getProof)) }
  | _ => throwError "the goal doesn't end with lawOf"
def run (f : Expr → M (Expr × List MVarId)) : TacticM Unit := withMainContext do
  let ((proof, goals), side) ← f (← getMainTarget).consumeMData ⟨default, ← getLCtx⟩ |>.run #[]
  (← getMainGoal).assign proof
  replaceMainGoal (goals ++ (← side.toList.flatMapM (evalTacticAt (← `(tactic| resources)))))
end Translation
/-- Proves `Uses I fun d => f .. d ..`. Each call of a `g` inside `f` needs a theorem `g.uses`, or else a hypothesis. -/
elab "uses" : tactic => Translation.run fun goal => do
  let (r, I) := (← Translation.unfold goal.appArg!, goal.getArg! 1)
  let weaken := mkApp5 (mkConst ``Uses.weaken) Nat.mkType r.I I goal.appArg! (mkApp5 (mkConst ``Has.uses) Nat.mkType r.I goal.appArg! r.μ r.proof)
  return (.app weaken (← Translation.defer (← inferType weaken).bindingDomain!), [])
/-- Replaces the `lawOf fun d => f .. d ..` that the goal ends with by a monadic copy of `f`'s body. -/
elab "to_law" : tactic => Translation.run fun goal => do
  let r ← Translation.rewrite goal
  let new ← mkFreshExprSyntheticOpaqueMVar r.expr
  return (mkApp4 (mkConst ``Eq.mpr [0]) goal r.expr (← r.getProof) new, [new.mvarId!])
/-- Goes down the last arguments of `e`, to an `if`. Gives that, and a way to replace it. -/
partial def firstTest (e : Expr) : Expr × (Expr → Expr) :=
  match e with
  | .letE n t v b nondep => (firstTest b).map id ((.letE n t v · nondep) ∘ ·)
  | .lam n t b i => (firstTest b).map id ((.lam n t · i) ∘ ·)
  | .mdata _ b => firstTest b
  | .app f b => if e.isAppOf ``ite then (e, id) else (firstTest b).map id (.app f ∘ ·)
  | _ => (e, id)
partial def liftLets (inline : Name → Bool) (e : Expr) : StateRefT (LocalContext × Array Expr) MetaM Expr := do
  match e with
  | .letE n t v b nondep =>
    if v.isFVar || v.isBVar || inline n then return ← liftLets inline (b.instantiate1 v)
    if v.hasLooseBVars then return .letE n t v (← liftLets inline b) nondep
    let x ← mkFreshFVarId
    modify fun (lctx, xs) => (lctx.mkLetDecl x n t v, xs.push (.fvar x))
    liftLets inline (b.instantiate1 (.fvar x))
  | .lam n t b i => return .lam n t (← liftLets inline b) i
  | .mdata _ b => liftLets inline b
  | .app f b => if e.isAppOf ``ite then return e else return .app (← liftLets inline f) (← liftLets inline b)
  | _ => return e
/-- Moves each `let` that isn't random or inside an `if` to the context. `lets x y` substitutes those whose names start with `x` or `y`. -/
elab "lets" names:(ppSpace colGt ident)* : tactic => liftMetaTactic1 fun g => do
  let inline (n : Name) := names.any (n.toString.startsWith ·.getId.eraseMacroScopes.toString)
  let (goal, lctx, xs) ← (liftLets inline (← Core.betaReduce (← instantiateMVars (← g.getType)))).run (← getLCtx, #[])
  return (← (← g.replaceTargetDefEq (lctx.mkLambda xs goal (usedLetOnly := false))).introNP xs.size).2
/-- Turns each definition `x := v` into a hypothesis `x_eq`, so that nothing unfolds its large numerals. -/
macro "freeze" xs:(ppSpace colGt ident)+ : tactic => do
  let args ← xs.mapM fun (x : Ident) => `(Parser.Tactic.clearValueArg| ($(mkIdent (x.getId.appendAfter "_eq")):ident : $x = _))
  `(tactic| clear_value $args*)
theorem cases_test {β : Type} (p : Prop) [Decidable p] (G : (β → β → β) → Prop) (yes : p → G fun a _ => a)
    (no : ¬p → G fun _ b => b) : G (ite p) := by
  cases ‹Decidable p›
  --> h✝ : ¬p
  exacts [no ‹_›, yes ‹_›]
/-- Splits on the `if` that the goal ends with, and changes nothing else. -/
elab "cases_if " name:ident : tactic => liftMetaTactic fun g => do
  let (test, put) := firstTest (← instantiateMVars (← g.getType))
  let (``ite, #[β, p, inst, a, b]) := test.getAppFnArgs | throwError "the goal doesn't end with an if"
  if p.hasLooseBVars then throwError "the test is random, or needs `lets`"
  let G ← withLocalDeclD `f (← mkArrowN #[β, β] β) fun f => mkLambdaFVars #[f] (put (mkApp2 f a b))
  let cases ← #[(p, a), (mkNot p, b)].mapM fun (p, e) => do mkFreshExprSyntheticOpaqueMVar (← mkArrow p (put e))
  g.assign (mkAppN (mkApp4 (mkConst ``cases_test) β p inst G) cases)
  cases.toList.mapM fun m => return (← m.mvarId!.intro name.getId).2
end Prob
end
section
namespace Core
open Prob
noncomputable def tickets : ℕ → Law ℕ
  | 0 => .pure 0
  | n + 1 => (unif (1024 ^ n)).bind fun u => .pure (1024 ^ n + u)
variable {m n : ℕ} {J : Law ℕ → Prop} {K K' : ℕ → Law ℕ}
theorem tickets_succ : (tickets (n + 1)).bind K = (unif (1024 ^ n)).bind fun u => K (1024 ^ n + u) := by
  simp [tickets, Law.bind_assoc]
theorem tickets_congr (e : ∀ t, min t 1 = min m 1 → K t = K' t) (h : J ((tickets m).bind K')) : J ((tickets m).bind K) := by
  rcases m with _ | n
  --> e : ∀ (t : ℕ), min t 1 = min 0 1 → K t = K' t;  h : J ((tickets 0).bind K')  ⊢ J ((tickets 0).bind K)
  · simpa [tickets, e] using h
  --> n : ℕ;  e : ∀ (t : ℕ), min t 1 = min (n + 1) 1 → K t = K' t;  h : J ((tickets (n + 1)).bind K')
  --> ⊢ J ((tickets (n + 1)).bind K)
  · simpa [tickets_succ, e, le_add_right (Nat.one_le_pow' n 1023)] using h
/-- Like `lets`, but first makes `hideDigits(call)`, and so the hints, independent of the ticket. -/
macro "hide_digits" names:(ppSpace colGt ident)* : tactic => `(tactic| (
  lets c_ticket $names*
  refine tickets_congr (fun _ e => by rewrite [e]; with_reducible exact rfl) ?_
  lets))
end Core
end
section
namespace Prob
open Chance Finset Real
variable {α β : Type}
def Safe (μ : Law α) (e : α → ℝ) : Prop := (μ.E fun a => exp (e a)) ≤ 1
namespace Safe
variable {μ : Law α} {e e' : α → ℝ} {f : β → ℝ}
end Safe
/-- For a test that needs evidence of 22 or less, this is as good as `Safe`, which is the case `ε = 0`. -/
def Tame (I : Set Res) (e : Draw → ℝ) : Prop :=
  Uses I e ∧ ∃ ε, 0 ≤ ε ∧ ∀ r, 0 ≤ r → r * (1 + ε) ≤ 1 → Safe (lawOf e) fun x => r * (x + 22 * ε)
open Classical in
/-- `p` has probability at most `exp (-need)`. -/
def Rare (need : ℝ) (p : Draw → Prop) : Prop := Simple p ∧ ((lawOf p).E fun a => if a then 1 else 0) ≤ exp (-need)
end Prob
end
section
noncomputable section
namespace Core
open Prob Real
scoped notation "ZF" => 9007199254740992
def val (x : ℕ) : ℝ := x - ZF
/-- Replaces each `-` and `/` on `ℕ` by a real bound, as far as that strengthens the goal. -/
macro "unround" : tactic => `(tactic| (
  repeat unfold val
  apply Rounds.both
  iterate 2 set_option synthInstance.maxSize 4000 in infer_instance
  try simp only [Nat.cast_add, Nat.cast_mul, Nat.cast_ofNat, Nat.cast_one, Nat.cast_zero, Nat.cast_min]))
def Mean (C q : ℝ) (μ : Law ℕ) : Prop := q ≤ μ.E fun x => min (val x) C
def Lin (b : ℕ) (q : ℝ) (μ : Law ℕ) : Prop := ∀ C : ℝ, b ≤ C → q ≤ C → Mean C q μ
/-- What a call with budget `b`, theta `θ` and credit `A` may owe at the rate `ρ`. -/
def debt (b θ A : ℕ) (ρ : ℝ) : ℝ := A / 2 ^ 31 * max (ρ * b - θ / 2 ^ 30) 0
/-- A call with credit may exceed its budget by `ε`, if it exceeds its target by `22 ε`. -/
def Exp (b θ A : ℕ) (q : ℝ) (μ : Law ℕ) : Prop := ∃ ε : ℝ, (A = 0 → ε = 0) ∧ 0 ≤ ε ∧
  ∀ ρ, 0 ≤ ρ → ρ * (b + ε) ≤ 1 → Safe μ fun x => ρ * (q + 22 * ε - val x) - debt b θ A ρ
def Est (mode b θ A : ℕ) (q : ℝ) (μ : Law ℕ) : Prop := if mode = 0 then Exp b θ A q μ else Lin b q μ
variable {m n c b b' θ θ' A A' x : ℕ} {C C' q r w : ℝ} {μ ν : Law ℕ} {K : ℕ → Law ℕ} {g : ℕ → ℕ}
def With (g : ℕ → ℕ → ℕ) (P : Law ℕ → Prop) (μ : Law ℕ) : Prop := ∃ c ν, (μ = ν.bind fun y => .pure (g y c)) ∧ P ν
abbrev Packed := With fun y c => y * 256 + c % 256
end Core
end
end
section
namespace Core
open Prob Numerics
scoped notation "ZC" => 134217728
scoped notation "ZL" => 70368744177664
scoped notation "Z0" => 288230376151711744
abbrev magnitude (x z : ℕ) : ℕ := max x z - min x z
def sign (up : ℕ) : ℝ := if up = 0 then -1 else 1
abbrev signed (y size : ℕ) : ℕ := if y > ZF then 9007199254740993 + size else ZF - size
abbrev amplify (y count : ℕ) : ℕ := signed y (magnitude y ZF * 1024 / count)
/-- The macro `amplify`, with a factor. -/
abbrev product (y count f : ℕ) : ℕ := signed y ((magnitude y ZF / 4096 * f + magnitude y ZF % 4096 * f / 4096) / count)
abbrev truncated (m b A range y : ℕ) : ℕ := if max m A ≠ 0 then y else min y (ZF + range * 67108864 + 24 * (b + 1)) + (b / 17179869184 + 1)
abbrev ticketWorth (b : ℕ) : ℕ := (b / 131072 - 1) * 126
abbrev wrapCap (b : ℕ) : ℕ := (b / 131072 - 1) * 130048
section
end
end Core
end
section
noncomputable section
namespace Core
open Prob Numerics Finset
variable {m n b θ A A' x unit need length phase : ℕ} {q r : ℝ} {K : ℕ → ℕ → Law ℕ}
/-- An estimate that is made on `count` tickets of 1024, divided by that chance. -/
def Scaled (m b θ A unit need count : ℕ) (q : ℝ) (μ : Law ℕ) : Prop :=
  (m = 0 → count = 1024 → unit ≤ ticketWorth b → Exp b θ A q μ) ∧
  (m ≠ 0 → b = count * unit → need ≤ b → Mean (unit * 1024) (1024 / count * q) μ)
abbrev finish (count b wraps θ A z tilt : ℕ) : ℕ := if wraps = 0 then z else wrap (tangent z tilt count b θ) b θ A
def Shared (θ A unit need : ℕ) (q : ℝ) (F : (earlier count budget ticket outer wraps : ℕ) → Law ℕ) : Prop :=
  ∀ m b count outer wraps, 0 < count → With (finish count outer wraps θ A)
    (Scaled (min m 1) b θ A unit need count q) ((tickets m).bind fun t => (unif count).bind fun p => F (p * unit) count b t outer wraps)
abbrev ticketsIn (length phase unit : ℕ) : ℕ := (length - (phase + 1)) / unit + 1
def Picked (b θ A unit length need : ℕ) (q : ℝ) (K : (offset ticket : ℕ) → Law ℕ) : Prop :=
  (unit ≤ ticketWorth b → need < length → Exp b θ A q ((unif 1024).bind fun p => if p * unit < length then K (p * unit) 0 else .pure ZF)) ∧
  ∀ n phase, letI count := ticketsIn length phase unit; phase < unit → need + phase < length → count ≤ 1024 →
    Mean (unit * 1024) (1024 / count * q) ((unif count).bind fun p => (tickets (n + 1)).bind (K (p * unit + phase)))
abbrev addPick (K : ℕ → ℕ → Law ℕ) (length offset ticket x : ℕ) : Law ℕ :=
  if offset < length then (K offset ticket).bind fun y => .pure (x + y - ZF) else .pure x
def Each (n b θ A : ℕ) (q : ℝ) (R : (digits total : ℕ) → Law ℕ) : Prop :=
  ∀ ⦃A' r μ⦄, Exp b θ A' r μ → Exp b θ (A' + A) (r + q) ((tickets (n + 1)).bind fun t => μ.bind (R t))
def Line (n unit length : ℕ) (q : ℝ) (R : (offset ticket total : ℕ) → Law ℕ) : Prop := length < 2 ^ 64 → unit < 2 ^ 54 →
  (∀ offset t, length ≤ offset → offset < 2 ^ 64 → R offset t = .pure) ∧
  ∀ x phase count, phase < unit → count ≤ 1024 → length ≤ count * unit + phase → 1024 * q ≤
    ∑ p ∈ range count, ((tickets (n + 1)).bind fun t => R (p * unit + phase) t x).E fun z => min (val z - val x) (unit * 1024)
end Core
end
end
section
namespace Model
/-- A site `(x, y, z)`. -/
abbrev Pt := ℤ × ℤ × ℤ
/-- The directions `+x, -x, +y, -y, +z, -z`. -/
abbrev Dir := Fin 6
def step : Dir → Pt := ![(1, 0, 0), (-1, 0, 0), (0, 1, 0), (0, -1, 0), (0, 0, 1), (0, 0, -1)]
def opp : Dir → Dir := ![1, 0, 3, 2, 5, 4]
/-- The positive direction of an axis. -/
def up (a : Fin 3) : Dir := ⟨2 * a, by omega⟩
/-- Distance from the origin. -/
def norm1 (p : Pt) : ℕ := p.1.natAbs + p.2.1.natAbs + p.2.2.natAbs
/-- Before the origin in the lexicographic order, in which `z` is most significant. -/
def Below (p : Pt) : Prop := p.2.2 < 0 ∨ p.2.2 = 0 ∧ (p.2.1 < 0 ∨ p.2.1 = 0 ∧ p.1 < 0)
instance : DecidablePred Below := fun _ => inferInstanceAs (Decidable (_ ∨ _))
/-- The lower end of edge `j` of `p`. -/
def lowEnd (p : Pt) (j : Dir) : Pt := if j.val % 2 = 0 then p else p + step j
/-- Edge `j` of `v` is edge `i` of `p`. -/
def SameEdge (v : Pt) (j : Dir) (p : Pt) (i : Dir) : Prop := p = v ∧ i = j ∨ p = v + step j ∧ i = opp j
instance (v j p i) : Decidable (SameEdge v j p i) := inferInstanceAs (Decidable (_ ∨ _))
variable {p q v : Pt} {i j : Dir}
@[simp] theorem step_0 : step 0 = (1, 0, 0) := rfl
@[simp] theorem step_1 : step 1 = (-1, 0, 0) := rfl
@[simp] theorem step_2 : step 2 = (0, 1, 0) := rfl
@[simp] theorem step_3 : step 3 = (0, -1, 0) := rfl
@[simp] theorem step_4 : step 4 = (0, 0, 1) := rfl
@[simp] theorem step_5 : step 5 = (0, 0, -1) := rfl
@[simp] theorem opp_0 : opp 0 = 1 := rfl
@[simp] theorem opp_1 : opp 1 = 0 := rfl
@[simp] theorem opp_2 : opp 2 = 3 := rfl
@[simp] theorem opp_3 : opp 3 = 2 := rfl
@[simp] theorem opp_4 : opp 4 = 5 := rfl
@[simp] theorem opp_5 : opp 5 = 4 := rfl
@[simp] theorem opp_opp : ∀ j, opp (opp j) = j := by decide
theorem opp_val : ∀ j, (opp j).val = j.val + 1 - 2 * (j.val % 2) := by decide
@[simp] theorem step_opp : ∀ j, step (opp j) = -step j := by decide
@[simp] theorem step_ne_zero : ∀ j, step j ≠ 0 := by decide
@[simp] theorem step_inj : step i = step j ↔ i = j := by revert i j; /-> ⊢ ∀ {i j : Dir}, step i = step j ↔ i = j -/ decide
@[simp] theorem norm1_zero : norm1 0 = 0 := rfl
@[simp] theorem norm1_step : ∀ j, norm1 (step j) = 1 := by decide
@[simp] theorem norm1_neg (p : Pt) : norm1 (-p) = norm1 p := by simp [norm1]
theorem norm1_sub_comm (p q : Pt) : norm1 (p - q) = norm1 (q - p) := by rw [← neg_sub, norm1_neg]
theorem norm1_add_le (p q : Pt) : norm1 (p + q) ≤ norm1 p + norm1 q := by
  simp only [norm1, Prod.fst_add, Prod.snd_add]
  --> ⊢ (p.1 + q.1).natAbs + (p.2.1 + q.2.1).natAbs + (p.2.2 + q.2.2).natAbs ≤ p.1.natAbs + p.2.1.natAbs + p.2.2.natAbs + (q.1.natAbs + q.2.1.natAbs + q.2.2.natAbs)
  grw [Int.natAbs_add_le, Int.natAbs_add_le, Int.natAbs_add_le]
  --> ⊢ p.1.natAbs + q.1.natAbs + (p.2.1.natAbs + q.2.1.natAbs) + (p.2.2.natAbs + q.2.2.natAbs) ≤ …
  exact le_of_eq (by ring)
theorem norm1_add_step_le (p : Pt) (j : Dir) : norm1 (p + step j) ≤ norm1 p + 1 := by
  simpa using norm1_add_le p (step j)
theorem lowEnd_opp (p : Pt) (j : Dir) : lowEnd (p + step j) (opp j) = lowEnd p j := by
  have h : (opp j).val % 2 = 0 ↔ ¬j.val % 2 = 0 := by revert j; /-> ⊢ ∀ (j : Dir), ↑(opp j) % 2 = 0 ↔ ¬↑j % 2 = 0 -/ decide
  simp only [lowEnd, h, ite_not, step_opp, add_neg_cancel_right]
theorem sameEdge_opp : SameEdge v j (p + step i) (opp i) ↔ SameEdge v j p i := by
  have flip {p i} : SameEdge v j p i → SameEdge v j (p + step i) (opp i) := by
    rintro (⟨rfl, rfl⟩ | ⟨rfl, rfl⟩) <;> simp [SameEdge]
  exact ⟨fun h => by simpa using flip h, flip⟩
/-- `M j` is the set of last directions allowed after the first direction `j`, such that each cycle counts once. -/
def Tournament (M : Dir → Finset Dir) : Prop := (∀ j, j ∉ M j) ∧ ∀ i j, i ≠ j → (i ∈ M j ↔ j ∉ M i)
instance (M) : Decidable (Tournament M) := inferInstanceAs (Decidable (_ ∧ _))
/-- Local coordinates. `dir` and `pt` map local directions and sites to absolute ones. -/
structure Frame where
  origin : Pt
  dir : Dir → Dir
  dir_opp : ∀ j, dir (opp j) = opp (dir j)
  dir_injective : dir.Injective
namespace Frame
variable (F : Frame)
def pt (p : Pt) : Pt := F.origin + (p.1 • step (F.dir 0) + p.2.1 • step (F.dir 2) + p.2.2 • step (F.dir 4))
@[simp] theorem pt_zero : F.pt 0 = F.origin := by simp [pt]
theorem pt_add (p q : Pt) : F.pt (p + q) = F.pt p + (F.pt q - F.origin) := by
  simp only [pt, Prod.fst_add, Prod.snd_add, add_smul]
  --> ⊢ F.origin + (p.1 • step (F.dir 0) + q.1 • step (F.dir 0) + (p.2.1 • step (F.dir 2) + q.2.1 • step (F.dir 2)) + (p.2.2 • step (F.dir 4) + q.2.2 • step (F.dir 4))) = F.origin + (p.1 • step (F.dir 0) + p.2.1 • step (F.dir 2) + p.2.2 • step (F.dir 4)) + (F.origin + (q.1 • step (F.dir 0) + q.2.1 • step (F.dir 2) + q.2.2 • step (F.dir 4)) - F.origin)
  abel
@[simp] theorem pt_step (j : Dir) : F.pt (step j) = F.origin + step (F.dir j) := by
  have h (j) : step (F.dir (opp j)) = -step (F.dir j) := by rw [F.dir_opp, step_opp]
  fin_cases j <;> simp [pt, ← h]
@[simp] theorem pt_add_step (p : Pt) (j : Dir) : F.pt (p + step j) = F.pt p + step (F.dir j) := by
  simp [pt_add]
theorem dir_bijective : F.dir.Bijective := F.dir_injective.bijective_of_finite
/-- The inverse change of coordinates, up to a translation. -/
theorem exists_inverse : ∃ G : Frame, (∀ j, G.dir (F.dir j) = j) ∧ ∀ j, F.dir (G.dir j) = j := by
  obtain ⟨g, hl, hr⟩ := Function.bijective_iff_has_inverse.1 F.dir_bijective
  --> g : Dir → Dir;  hl : Function.LeftInverse g F.dir;  hr : Function.RightInverse g F.dir
  exact ⟨⟨0, g, fun j => F.dir_injective (by rw [F.dir_opp, hr, hr]), hr.injective⟩, hl, hr⟩
theorem pt_pt {F G : Frame} (h : ∀ j, G.dir (F.dir j) = j) (p : Pt) : G.pt (F.pt p - F.origin) - G.origin = p := by
  let g : Pt →+ Pt := .mk' (G.pt · - G.origin) fun p q => by rw [G.pt_add]; /-> q : Pt  ⊢ G.pt p + (G.pt q - G.origin) - G.origin = G.pt p - G.origin + (G.pt q - G.origin) -/ abel
  have hg (j) : g (step (F.dir j)) = step j := by simp [g, h]
  change g _ = p
  --> ⊢ g (F.pt p - F.origin) = p
  simp only [pt, add_sub_cancel_left, map_add, map_zsmul, hg]
  --> ⊢ p.1 • step 0 + p.2.1 • step 2 + p.2.2 • step 4 = p
  simp
theorem pt_bijective : F.pt.Bijective := by
  obtain ⟨G, hl, hr⟩ := F.exists_inverse
  --> G : Frame;  hl : ∀ (j : Dir), G.dir (F.dir j) = j;  hr : ∀ (j : Dir), F.dir (G.dir j) = j
  exact ⟨fun p q h => by rw [← pt_pt hl p, h, pt_pt hl], fun p => ⟨_, sub_left_injective (pt_pt hr (p - F.origin))⟩⟩
theorem norm1_pt_le (p : Pt) : norm1 (F.pt p - F.origin) ≤ norm1 p := by
  have h (n : ℤ) (j) : norm1 (n • step j) = n.natAbs := by fin_cases j <;> simp [norm1]
  grw [pt, add_sub_cancel_left, norm1_add_le, norm1_add_le, h, h, h, norm1]
@[simp] theorem norm1_pt_sub (p q : Pt) : norm1 (F.pt p - F.pt q) = norm1 (p - q) := by
  obtain ⟨G, hl, -⟩ := F.exists_inverse
  --> G : Frame;  hl : ∀ (j : Dir), G.dir (F.dir j) = j
  obtain ⟨d, rfl⟩ := add_left_surjective q p
  --> d : Pt  ⊢ norm1 (F.pt ((fun x => q + x) d) - F.pt q) = norm1 ((fun x => q + x) d - q)
  rw [pt_add, add_sub_cancel_left, add_sub_cancel_left]
  --> ⊢ norm1 (F.pt d - F.origin) = norm1 d
  exact (F.norm1_pt_le d).antisymm (by simpa only [pt_pt hl] using G.norm1_pt_le (F.pt d - F.origin))
end Frame
end Model
end
section
namespace Lut
def entry (N i : ℕ) : ℕ := (N.shiftRight (Nat.mul 64 i)).mod 18446744073709551616
theorem entry_eq (N i : ℕ) : entry N i = N >>> (64 * i) % 18446744073709551616 := rfl
theorem nil (N i n r : ℕ) (hn : i < n) (hi : n ≤ i) : r = entry N i := by omega
theorem cons (N i n k v r : ℕ) (hv : entry N k = v) (h : i < n → k + 1 ≤ i → r = entry N i) (hn : i < n) (hi : k ≤ i) :
    (if i = k then v else r) = entry N i := by
  split
  --> h✝ : i = k  ⊢ v = entry N i
  exacts [by simp [*], h hn (by omega)]
theorem whole (N i n r : ℕ) (hN : N.shiftRight (64 * n) = 0) (h : i < n → 0 ≤ i → r = entry N i) :
    (if i < n then r else 0) = entry N i := by
  split
  --> h✝ : i < n  ⊢ r = entry N i
  · exact h ‹_› i.zero_le
  --> h✝ : ¬i < n  ⊢ 0 = entry N i
  obtain ⟨k, rfl⟩ := Nat.exists_eq_add_of_le (not_lt.1 ‹_›)
  --> k : ℕ;  h : n + k < n → 0 ≤ n + k → r = entry N (n + k);  h✝ : ¬n + k < n  ⊢ 0 = entry N (n + k)
  simp_all [entry, mul_add, Nat.shiftRight_add, Nat.mod]
open Lean Meta
def pack : ℕ → Expr → ℕ
  | 0, _ => 0
  | n + 1, e => (e.getArg! 3).nat?.get! + (pack n e.appArg!) <<< 64
def refl := mkApp2 (.const ``Eq.refl [1]) (.const ``Nat [])
partial def prove (known : Array Expr) (e : Expr) (k n : ℕ) : Expr :=
  if k = n then mkAppN (.const ``nil []) (known.push e)
  else mkAppN (.const ``cons []) (known ++ #[mkNatLit k, e.getArg! 3, e.appArg!, refl (e.getArg! 3), prove known e.appArg! (k + 1) n])
elab "lut% " f:ident : term => do
  let name ← Elab.realizeGlobalConstNoOverloadWithInfo f
  withLocalDeclD `i (.const ``Nat []) fun i => do
    let body (f : Name) : MetaM Expr := return (← getConstInfoDefn f).value.bindingBody!.instantiate1 i
    let #[_, test, _, r, zero] := (← body name).getAppArgs | throwError "{name} isn't a lut"
    let (e, n) := (← body r.appFn!.constName!, test.appArg!.nat?.get!)
    let N := mkNatLit (pack n e)
    let h := mkApp6 (.const ``whole []) N i test.appArg! r (refl zero) (prove #[N, i, test.appArg!] e 0 n)
    let type ← mkForallFVars #[i] (mkNatEq (.app (.const name []) i) (mkApp2 (.const ``entry []) N i))
    return .const (← mkAuxLemma [] type (← mkLambdaFVars #[i] h)) []
end Lut
end
section
noncomputable section
namespace Word
open Model Numerics Finset
/-- Finds the goal among the conjuncts of `Facts`. -/
macro "fact " h:term : tactic => `(tactic| (
  have h : Facts := $h
  unfold Facts at h
  repeat first | with_reducible exact h.1 | replace h := h.2))
def toDir (n : ℕ) : Dir := Fin.ofNat 6 n
def absDir (f : Fin 48) (d : Dir) : Dir := toDir (frameDir (6 * f + d))
theorem absDir_spec : ∀ (f : Fin 48) (d : Dir), frameDir (6 * f + d) = absDir f d ∧
    localDir (6 * f + absDir f d) = d ∧ absDir f (opp d) = opp (absDir f d) := by
  simp only [absDir, lut% frameDir, lut% localDir]
  decide +kernel
@[simps] def frameAt (v : Pt) (f : Fin 48) : Frame where
  origin := v
  dir := absDir f
  dir_opp d := (absDir_spec f d).2.2
  dir_injective d e h := Fin.ext (by rw [← (absDir_spec f d).2.1, h, (absDir_spec f e).2.1])
/-- The frame after a move into slot `j`, in the coordinates before it. -/
def turn (j : Fin 5) : Frame where
  origin := step (toDir j)
  dir := ![![2, 3, 4, 5, 0, 1], ![2, 3, 4, 5, 1, 0], ![0, 1, 4, 5, 2, 3], ![0, 1, 4, 5, 3, 2], id] j
  dir_opp := by revert j; /-> ⊢ ∀ (j : Fin 5) (j_1 : Dir), ![![2, 3, 4, 5, 0, 1], ![2, 3, 4, 5, 1, 0], ![0, 1, 4, 5, 2, 3], ![0, 1, 4, 5, 3, 2], id] j (opp j_1) = opp (![![2, 3, 4, 5, 0, 1], ![2, 3, 4, 5, 1, 0], ![0, 1, 4, 5, 2, 3], ![0, 1, 4, 5, 3, 2], id] j j_1) -/ decide
  dir_injective := by revert j; /-> ⊢ ∀ (j : Fin 5), Function.Injective (![![2, 3, 4, 5, 0, 1], ![2, 3, 4, 5, 1, 0], ![0, 1, 4, 5, 2, 3], ![0, 1, 4, 5, 3, 2], id] j) -/ decide
def next (f : Fin 48) (j : Fin 5) : Fin 48 := .ofNat 48 (nextFrame (6 * f + j))
theorem next_spec : ∀ (f : Fin 48) (j : Fin 5),
    nextFrame (6 * f + j) = next f j ∧ ∀ d, absDir (next f j) d = absDir f ((turn j).dir d) := by
  simp only [absDir, next, lut% frameDir, lut% nextFrame]
  decide +kernel
theorem absDir_next_four (f j) : absDir (next f j) 4 = absDir f (toDir j) := by
  rw [(next_spec f j).2]
  --> ⊢ absDir f ((turn j).dir 4) = absDir f (toDir ↑j)
  fin_cases j <;> rfl
theorem norm1_pt_sub_origin (F : Frame) (p : Pt) : norm1 (F.pt p - F.origin) = norm1 p := by
  simpa using F.norm1_pt_sub p 0
@[irreducible] def place (p : Pt) : ℕ := ((1767532 + p.1 + 152 * p.2.1 + 23104 * p.2.2) % 4194304).toNat
variable {p q : Pt}
def byte (x : ℤ) : ℕ := (x + 128).toNat
abbrev atCell {α : Type} (f : ℕ → ℕ → ℕ → α) (p : Pt) : α := f (byte p.1) (byte p.2.1) (byte p.2.2)
theorem distance_eq (h : norm1 p ≤ 128) :
    byte p.1 - 128 + (128 - byte p.1) + (byte p.2.1 - 128 + (128 - byte p.2.1))
      + (byte p.2.2 - 128 + (128 - byte p.2.2)) = norm1 p := by
  have (x : ℤ) (h : x.natAbs ≤ 128) : byte x - 128 + (128 - byte x) = x.natAbs := by unfold byte; /-> ⊢ (x + 128).toNat - 128 + (128 - (x + 128).toNat) = x.natAbs -/ omega
  unfold norm1 at *
  --> h : p.1.natAbs + p.2.1.natAbs + p.2.2.natAbs ≤ 128  ⊢ … = p.1.natAbs + p.2.1.natAbs + p.2.2.natAbs
  rw [this, this, this] <;> omega
theorem neighbour_eq (h : norm1 p ≤ 128) (d : Dir) :
    byte p.1 + (if d.val = 0 then 1 else 0) - (if d.val = 1 then 1 else 0) = byte (p + step d).1 ∧
    byte p.2.1 + (if d.val = 2 then 1 else 0) - (if d.val = 3 then 1 else 0) = byte (p + step d).2.1 ∧
    byte p.2.2 + (if d.val = 4 then 1 else 0) - (if d.val = 5 then 1 else 0) = byte (p + step d).2.2 := by
  have (x y : ℤ) (a b : ℕ) (h : y = a - b) (hx : x.natAbs ≤ 128) : byte x + a - b = byte (x + y) := by
    unfold byte; /-> ⊢ (x + 128).toNat + a - b = (x + y + 128).toNat -/ omega
  unfold norm1 at h
  --> h : p.1.natAbs + p.2.1.natAbs + p.2.2.natAbs ≤ 128
  and_intros <;> exact this _ _ _ _ (by revert d; decide) (by omega)
@[irreducible] def ball (r : ℕ) : Finset Pt := {p ∈ Icc (-r, -r, -r) (r, r, r) | norm1 p ≤ r}
@[simp] theorem mem_ball {r : ℕ} : p ∈ ball r ↔ norm1 p ≤ r := by
  rw [ball, mem_filter, mem_Icc]
  --> ⊢ ((-↑r, -↑r, -↑r) ≤ p ∧ p ≤ (↑r, ↑r, ↑r)) ∧ norm1 p ≤ r ↔ norm1 p ≤ r
  simp only [Prod.le_def, norm1]
  --> ⊢ ((-↑r ≤ p.1 ∧ -↑r ≤ p.2.1 ∧ -↑r ≤ p.2.2) ∧ p.1 ≤ ↑r ∧ p.2.1 ≤ ↑r ∧ p.2.2 ≤ ↑r) ∧ p.1.natAbs + p.2.1.natAbs + p.2.2.natAbs ≤ r ↔ p.1.natAbs + p.2.1.natAbs + p.2.2.natAbs ≤ r
  omega
end Word
end
end
section
namespace Apriori
open Lean Meta Elab Term
theorem unflatten (a b : ℕ) (P : ℕ → ℕ → Prop) (h : ∀ i < a * b, P (i / b) (i % b)) : ∀ i < a, ∀ j < b, P i j := fun i hi j hj => by
  --> ⊢ P i j
  simpa [Nat.mul_add_div (Nat.zero_lt_of_lt hj), Nat.div_eq_of_lt hj, Nat.mod_eq_of_lt hj] using h (b * i + j) (Nat.mul_add_lt_mul_of_lt_of_lt hi hj)
/-- Applies `unflatten` as often as possible. -/
partial def nested (type proof : Expr) : MetaM Expr := forallBoundedTelescope type (some 2) fun xs body => do
  let #[i, h] := xs | mkExpectedTypeHint proof type
  let_expr HMul.hMul T _ _ _ a b := (← inferType h).appArg! | mkExpectedTypeHint proof type
  withLocalDeclD `j T fun j => do
    let parts := [(← mkAppM ``HDiv.hDiv #[i, b], i), (← mkAppM ``HMod.hMod #[i, b], j)]
    let P := body.replace (parts.lookup ·)
    if P == body then mkExpectedTypeHint proof type else
      let below x n p : MetaM Expr := do mkForallFVars #[x] (← mkArrow (← mkLt x n) p)
      nested (← below i a (← below j b P)) (mkApp4 (.const ``unflatten []) a b (← mkLambdaFVars #[i, j] P) proof)
/-- `checked% facts f` is the assertion that mentions `f`. -/
elab "checked% " facts:term:max f:ident : term => do
  let name ← realizeGlobalConstNoOverloadWithInfo f
  let mut proof ← elabTermEnsuringType facts (some (.const ``Facts []))
  let mut type := (← getConstInfoDefn ``Facts).value
  repeat
    let some (a, b) := type.consumeMData.and? | break
    if a.getUsedConstants.contains name then return ← nested a (mkApp3 (.const ``And.left []) a b proof)
    (proof, type) := (mkApp3 (.const ``And.right []) a b proof, b)
  throwError "no assertion mentions {f}"
/-- Replaces the results of macros in the goal by their values. -/
elab "unfold_hints" : tactic => do
  let names := (← instantiateMVars (← Tactic.getMainTarget)).getUsedConstants.filter (`Numerics.Hint).isPrefixOf
  Tactic.evalTactic (← `(tactic| simp only [$[$(names.map fun n => mkIdent (n ++ `eq)):ident],*]))
theorem holds_iff {p : Prop} [Decidable p] : (if p then 1 else 0) = 1 ↔ p := by simp
end Apriori
end
section
namespace Model
/-- A cycle under construction. Its path left `target` `moves` moves ago, and may come back through the *end*
`target + step i` for `i ∈ mask`. Its length must exceed `nMin` and be at most `nMax`, which drops to `nLow` when the
path visits a *low* site: in a state, one below the origin. A limit of 255 or more means no limit. -/
@[ext] structure Search where
  target : Pt
  mask : Finset Dir
  moves : ℕ
  nMin : ℕ
  nLow : ℕ
  nMax : ℕ
namespace Search
variable (s : Search) (v : Pt) (i j : Dir)
/-- The cycle may have `n` more edges, the closing one included. -/
def Fits (n : ℕ) : Prop := min (s.moves + n) 255 ≤ s.nMax
/-- The path is at `v`, and one more edge completes a cycle that counts. -/
def Closes : Prop := (∃ i ∈ s.mask, v = s.target + step i) ∧ s.nMin ≤ s.moves ∧ s.Fits 1
instance (n : ℕ) : Decidable (s.Fits n) := inferInstanceAs (Decidable (_ ≤ _))
instance : Decidable (s.Closes v) := inferInstanceAs (Decidable (_ ∧ _))
def closes : ℝ := if s.Closes v then 1 else 0
/-- Records that the cycle goes through a site, which may be `low`. -/
@[simps] def visit (low : Bool) : Search := { s with nMax := if low then min s.nMax s.nLow else s.nMax }
/-- The path moves to a site, which may be `low`. -/
@[simps] def push (low : Bool) : Search :=
  { s with moves := s.moves + 1, nMax := if low then min s.nMax s.nLow else s.nMax }
@[simps] def withMask (m : Finset Dir) : Search := { s with mask := m }
/-- From local to absolute coordinates. -/
@[simps] def map (F : Frame) : Search := { s with target := F.pt s.target, mask := s.mask.image F.dir }
/-- End `i`, which may be `low`, is close enough to `v` for the limits on the length. -/
def Near (low : Bool) : Prop :=
  s.Fits (norm1 (v - (s.target + step i)) + 1) ∧
    (low → v ≠ s.target + step i → min (s.moves + norm1 (v - (s.target + step i)) + 1) 255 ≤ s.nLow)
instance (low) : Decidable (s.Near v i low) := inferInstanceAs (Decidable (_ ∧ _))
/-- `s'` allows all the lengths that `s` does. -/
structure Within (s s' : Search) : Prop where
  target : s'.target = s.target
  moves : s'.moves = s.moves
  nMin : s'.nMin ≤ s.nMin
  nLow : s.nLow ≤ s'.nLow
  nMax : s.nMax ≤ s'.nMax
@[simp] theorem withMask_self : s.withMask s.mask = s := rfl
@[simp] theorem withMask_withMask (m m') : (s.withMask m).withMask m' = s.withMask m' := rfl
end Search
end Model
end
section
namespace Model
/-- The kind of a site or of a slot. No site is `pend`, and a dead slot is `vac`. -/
inductive Kind
  | vac
  | pend
  | std
  | trail (n : ℕ)
  deriving DecidableEq, Inhabited
namespace Kind
/-- The walk can enter a slot of this kind. -/
def Open : Kind → Prop
  | vac | pend => False
  | std | trail _ => True
def IsTrail : Kind → Prop
  | vac | pend | std => False
  | trail _ => True
/-- The weight of degree 2. -/
def w2 : Kind → ℝ
  | vac | pend | trail _ => 0
  | std => 1
attribute [simp] Open.eq_1 Open.eq_2 Open.eq_3 Open.eq_4 IsTrail.eq_1 IsTrail.eq_2 IsTrail.eq_3 IsTrail.eq_4
  w2.eq_1 w2.eq_2 w2.eq_3 w2.eq_4
instance : DecidablePred Open
  | vac | pend => isFalse id
  | std | trail _ => isTrue trivial
instance : DecidablePred IsTrail
  | vac | pend | std => isFalse id
  | trail _ => isTrue trivial
theorem w2_eq (k : Kind) : k.w2 = if k = std then 1 else 0 := by cases k <;> simp
theorem w2_nonneg (k : Kind) : 0 ≤ k.w2 := by cases k <;> simp
end Kind
/-- A word. The move `push w k j` gives the tip the kind `k`, deletes its edge `j`, and steps along that edge. -/
inductive Walk
  | start (p : Pt)
  | push (w : Walk) (k : Kind) (j : Dir)
  deriving DecidableEq, Inhabited
namespace Walk
@[simp] def length : Walk → ℕ
  | start _ => 0
  | push w _ _ => w.length + 1
@[simp] def first : Walk → Pt
  | start p => p
  | push w _ _ => w.first
@[simp] def tip : Walk → Pt
  | start p => p
  | push w _ j => w.tip + step j
@[simp] def kindAt : Walk → Pt → Kind
  | start _, _ => .std
  | push w k _, p => if p = w.tip then k else w.kindAt p
def tipKind (w : Walk) : Kind := w.kindAt w.tip
/-- The walk has used edge `i` of `p`. -/
@[simp] def Deleted : Walk → Pt → Dir → Prop
  | start _, _, _ => False
  | push w _ j, p, i => SameEdge w.tip j p i ∨ w.Deleted p i
instance decidableDeleted : ∀ w p i, Decidable (Deleted w p i)
  | start _, _, _ => isFalse id
  | push w _ _, p, i => @instDecidableOr _ _ _ (decidableDeleted w p i)
/-- The walk stays near the origin, and each move follows the rules. See `Legal.push`. -/
def Legal : Walk → Prop
  | start p => norm1 p ≤ 250
  | push w k j => w.Legal ∧ w.length < 250 ∧ (k = .vac ∨ k.IsTrail ∧ w.tipKind = .std) ∧
      ¬w.Deleted w.tip j ∧ (w.kindAt (w.tip + step j)).Open
variable {w : Walk} {k : Kind} {p : Pt} {i j : Dir}
@[simp] theorem tipKind_start (p : Pt) : (start p).tipKind = .std := rfl
end Walk
/-- Cycles of length at most `nMax` are forbidden, but only up to `nAll` if they have a site below the origin
(255 or more means any length). The stage with `nMax = 0` has the wall. -/
structure Stage where
  xp : ℝ
  trailMu : ℕ → ℝ
  nAll : ℕ
  nMax : ℕ
  xp_pos : 0 < xp
  trailMu_pos : ∀ n, 0 < trailMu n
namespace Stage
variable (S : Stage) (w : Walk) (k : Kind) (p : Pt) (j : Dir)
/-- The weight of degree 0. -/
def mu : Kind → ℝ
  | .vac | .pend | .std => 1
  | .trail n => S.trailMu n
attribute [simp] mu.eq_1 mu.eq_2 mu.eq_3 mu.eq_4
/-- Edge `j` of `p` is behind the wall. -/
def Soft : Prop := S.nMax = 0 ∧ Below (lowEnd p j)
instance : Decidable (S.Soft p j) := inferInstanceAs (Decidable (_ ∧ _))
def slotAt : Kind := if w.Deleted p j then .vac else if S.Soft p j then .pend else w.kindAt (p + step j)
/-- Slot `j` of the tip. -/
def slot : Kind := S.slotAt w w.tip j
/-- The search for the forbidden cycles through the tip. -/
@[simps] def fresh (mask : Finset Dir) : Search :=
  ⟨w.tip, mask, 0, 0, S.nAll, if Below w.tip then min S.nMax S.nAll else S.nMax⟩
/-- The search for the cycles that this stage adds at the origin. -/
@[simps] def rootSearch (mask : Finset Dir) : Search := ⟨0, mask, 0, S.nAll, 0, S.nMax⟩
theorem soft_opp : S.Soft (p + step j) (opp j) ↔ S.Soft p j := by
  simp only [Soft, lowEnd_opp]
variable {S w k p j}
theorem open_slotAt :
    (S.slotAt w p j).Open ↔ ¬w.Deleted p j ∧ ¬S.Soft p j ∧ (w.kindAt (p + step j)).Open := by
  unfold slotAt
  --> ⊢ (if w.Deleted p j then Kind.vac else if S.Soft p j then Kind.pend else w.kindAt (p + step j)).Open ↔ …
  split_ifs <;> simp [*]
theorem _root_.Model.Walk.Legal.push (h : w.Legal) (hn : w.length < 250) (ho : (S.slot w j).Open)
    (hk : k = .vac ∨ k.IsTrail ∧ w.tipKind = .std) : (w.push k j).Legal :=
  ⟨h, hn, hk, (open_slotAt.1 ho).1, (open_slotAt.1 ho).2.2⟩
end Stage
end Model
end
section
namespace Model
/-- The weights of a site for degree 0, 1, 2: `(1, 0, 0)`, `(1, 1, 1)` or `(μ, 1, 0)`. -/
inductive Wt
  | vac
  | std
  | trail (μ : ℝ) (pos : 0 < μ)
namespace Wt
def w0 : Wt → ℝ
  | vac | std => 1
  | trail μ _ => μ
def w1 : Wt → ℝ
  | vac => 0
  | std | trail _ _ => 1
def w2 : Wt → ℝ
  | vac | trail _ _ => 0
  | std => 1
/-- The weights that remain after one bond. For `vac` they should be zero, but it always comes with a factor `x = 0`. -/
def sh : Wt → Wt
  | vac | trail _ _ => vac
  | std => trail 1 one_pos
attribute [simp] w0.eq_1 w0.eq_2 w0.eq_3 w1.eq_1 w1.eq_2 w1.eq_3 w2.eq_1 w2.eq_2 w2.eq_3 sh.eq_1 sh.eq_2 sh.eq_3
def total (k : Wt) (L P : ℝ) : ℝ := k.w0 + k.w1 * L + k.w2 * P
theorem w0_pos (k : Wt) : 0 < k.w0 := by cases k <;> simp [*]
theorem w1_nonneg (k : Wt) : 0 ≤ k.w1 := by cases k <;> simp
theorem w2_nonneg (k : Wt) : 0 ≤ k.w2 := by cases k <;> simp
theorem total_pos (k : Wt) {L P : ℝ} (hL : 0 ≤ L) (hP : 0 ≤ P) : 0 < k.total L P := by
  have := k.w0_pos; have := k.w1_nonneg; have := k.w2_nonneg
  --> this✝¹ : 0 < k.w0;  this✝ : 0 ≤ k.w1;  this : 0 ≤ k.w2
  unfold total; /-> ⊢ 0 < k.w0 + k.w1 * L + k.w2 * P -/ positivity
end Wt
inductive Link
  | dead
  | soft
  | live
  deriving DecidableEq
/-- A soft edge gives a pendant `xp` to both ends. Cycles of length at most `nMax` are forbidden, but only up to
`nAll` if they have a `low` site (255 or more means any length). -/
@[ext] structure Inst where
  xp : ℝ
  nAll : ℕ
  nMax : ℕ
  low : Pt → Bool
  w : Pt → Wt
  edge : Pt → Dir → Link
  xp_pos : 0 < xp
  edge_opp : ∀ p j, edge (p + step j) (opp j) = edge p j
  finite : {e : Pt × Dir | edge e.1 e.2 = .live}.Finite
namespace Inst
variable (I : Inst) (u v : Pt) (k k' : Wt) (i j : Dir)
@[simps] def set : Inst := { I with w := fun p => if p = v then k else I.w p }
/-- Deletes edge `j` of `v`. -/
@[simps] def del : Inst :=
  { I with
    edge := fun p i => if SameEdge v j p i then .dead else I.edge p i
    edge_opp := fun p i => by simp only [sameEdge_opp, I.edge_opp]
    finite := I.finite.subset fun e he => by by_cases h : SameEdge v j e.1 e.2 <;> simp_all }
@[simps!] def move : Inst := (I.set v k).del v j
/-- Conditions on a bond in slot `i` of `v`: shifts the neighbour if the edge is live. -/
@[simps] def given : Inst :=
  { I with w := fun p => if p = v + step i ∧ I.edge v i = .live then (I.w p).sh else I.w p }
def liveDirs : Finset Dir := {j | I.edge v j = .live}
/-- The same instance in local coordinates. -/
@[simps] def view (F : Frame) : Inst :=
  { I with
    low := fun p => I.low (F.pt p)
    w := fun p => I.w (F.pt p)
    edge := fun p j => I.edge (F.pt p) (F.dir j)
    edge_opp := fun p j => by rw [F.pt_add_step, F.dir_opp, I.edge_opp]
    finite := I.finite.preimage (F.pt_bijective.1.prodMap F.dir_injective).injOn }
/-- The search for the forbidden cycles through `v`. -/
@[simps] def fresh (mask : Finset Dir) : Search :=
  ⟨v, mask, 0, 0, I.nAll, if I.low v then min I.nMax I.nAll else I.nMax⟩
@[simp] theorem mem_liveDirs : j ∈ I.liveDirs v ↔ I.edge v j = .live := by simp [liveDirs]
theorem set_self {I : Inst} {v k} (h : I.w v = k) : I.set v k = I := by
  refine Inst.ext rfl rfl rfl rfl (funext fun p => ?_) rfl
  --> p : Pt  ⊢ (I.set v k).w p = I.w p
  simp +contextual [h]
theorem set_comm {u v : Pt} (h : u ≠ v) (k k') : (I.set u k).set v k' = (I.set v k').set u k := by
  refine Inst.ext rfl rfl rfl rfl (funext fun p => ?_) rfl
  --> p : Pt  ⊢ ((I.set u k).set v k').w p = ((I.set v k').set u k).w p
  by_cases hp : p = u <;> simp [hp, h]
theorem given_set : (I.set v k).given v i = (I.given v i).set v k := by
  refine Inst.ext rfl rfl rfl rfl (funext fun p => ?_) rfl
  --> p : Pt  ⊢ ((I.set v k).given v i).w p = ((I.given v i).set v k).w p
  by_cases hp : p = v <;> simp [hp, set, given]
variable {I v i j} in
theorem given_live (h : I.edge v i = .live) : I.given v i = I.set (v + step i) (I.w (v + step i)).sh := by
  simp +contextual [set, given, h]
variable {I v i j} in
theorem given_not_live (h : I.edge v i ≠ .live) : I.given v i = I := by simp [given, h]
/-- The number of live slots of sites that aren't `vac`. -/
noncomputable def size : ℕ := {e : Pt × Dir | I.edge e.1 e.2 = .live ∧ I.w e.1 ≠ .vac}.ncard
end Inst
end Model
end
section
namespace Model.Bonds
open Finset SimpleGraph
variable {V W : Type*} [DecidableEq V] [DecidableEq W]
/-- `F` has a self-avoiding path from the first site to the second whose sites are the given set. -/
inductive HasPath (F : Finset (Sym2 V)) : V → V → Finset V → Prop
  | nil (u) : HasPath F u u {u}
  | cons {u a b c} : s(u, a) ∈ F → u ∉ c → HasPath F a b c → HasPath F u b (insert u c)
def Joined (F : Finset (Sym2 V)) (a b : V) (acc : Finset V → Prop) : Prop := ∃ c, HasPath F a b c ∧ acc c
/-- `F` has a cycle through `v` whose sites are `c`. -/
def HasCycle (F : Finset (Sym2 V)) (v : V) (c : Finset V) : Prop := ∃ a, s(v, a) ∈ F ∧ HasPath F a v c ∧ 3 ≤ #c
def Good (bad : Finset V → Prop) (F : Finset (Sym2 V)) : Prop := ∀ v c, HasCycle F v c → ¬bad c
def Misses (F : Finset (Sym2 V)) (v : V) : Prop := ∀ e ∈ F, v ∉ e
namespace HasPath
end HasPath
namespace HasCycle
end HasCycle
end Model.Bonds
end
section
noncomputable section
namespace Model.Bonds
open Finset Function
variable {V W ι : Type*} [DecidableEq V] [DecidableEq W] [DecidableEq ι]
def deg (F : Finset (Sym2 V)) (v : V) : ℕ := #{e ∈ F | v ∈ e}
def mass (A : Finset V) (w : V → ℕ → ℝ) (F : Finset (Sym2 V)) : ℝ := ∏ v ∈ A, w v (deg F v)
open Classical in
/-- The partition function of the sites `A` and the bonds `E`, restricted to the configurations that are `ok`. -/
def part (A : Finset V) (E : Finset (Sym2 V)) (ok : Finset (Sym2 V) → Prop) (w : V → ℕ → ℝ) : ℝ :=
  ∑ F ∈ E.powerset, if ok F then mass A w F else 0
/-- The weights that remain once `u` has one bond. -/
def shift (u : V) (w : V → ℕ → ℝ) : V → ℕ → ℝ := update w u fun n => w u (n + 1)
/-- The weights of a site that takes no bond. -/
def bare (n : ℕ) : ℝ := if n = 0 then 1 else 0
variable {A B : Finset V} {E F : Finset (Sym2 V)} {ok ok' : Finset (Sym2 V) → Prop} {w w' : V → ℕ → ℝ} {u v : V}
theorem deg_eq_zero : deg F v = 0 ↔ Misses F v := by simp [deg, Misses]
theorem shift_nonneg (h : 0 ≤ w) (u) : 0 ≤ shift u w := le_update_iff.2 ⟨fun n => h u (n + 1), fun p _ => h p⟩
theorem mass_update (hv : v ∈ A) (ω) : mass A (update w v ω) F = ω (deg F v) * mass (A.erase v) w F := by
  rw [mass, ← mul_prod_erase _ _ hv, update_self]
  --> ⊢ ω (deg F v) * ∏ x ∈ A.erase v, update w v ω x (deg F x) = ω (deg F v) * mass (A.erase v) w F
  exact congrArg _ (prod_congr rfl fun p hp => by rw [update_of_ne (ne_of_mem_erase hp)])
theorem mass_nonneg (h : 0 ≤ w) : 0 ≤ mass A w F := prod_nonneg fun v _ => h v _
theorem part_nonneg (h : 0 ≤ w) : 0 ≤ part A E ok w := by
  classical
  exact sum_nonneg fun _ _ => ite_nonneg (mass_nonneg h) le_rfl
theorem part_pos (h : 0 ≤ w) (h0 : ∀ v, 0 < w v 0) (hok : ok ∅) : 0 < part A E ok w := by
  classical
  exact sum_pos' (fun _ _ => ite_nonneg (mass_nonneg h) le_rfl)
    ⟨∅, empty_mem_powerset _, by rw [if_pos hok]; /-> ⊢ 0 < mass A w ∅ -/ exact prod_pos fun v _ => h0 v⟩
theorem part_le_part (hw : 0 ≤ w) (h : w ≤ w') : part A E ok w ≤ part A E ok w' := by
  refine sum_le_sum fun _ _ => ?_
  --> x✝ : x✝¹ ∈ E.powerset  ⊢ (if ok x✝¹ then mass A w x✝¹ else 0) ≤ if ok x✝¹ then mass A w' x✝¹ else 0
  split
  --> h✝ : ok x✝¹  ⊢ mass A w x✝¹ ≤ mass A w' x✝¹
  exacts [prod_le_prod (fun v _ => hw v _) fun v _ => h v _, le_rfl]
theorem part_add (hv : v ∈ A) (α β : ℕ → ℝ) :
    part A E ok (update w v (α + β)) = part A E ok (update w v α) + part A E ok (update w v β) := by
  simp only [part, mass_update hv, ← sum_add_distrib, Pi.add_apply, add_mul, ite_add_zero]
theorem part_smul (hv : v ∈ A) (a : ℝ) (α : ℕ → ℝ) :
    part A E ok (update w v (a • α)) = a * part A E ok (update w v α) := by
  simp [part, mass_update hv, mul_sum, mul_assoc]
theorem part_superset (h : A ⊆ B) (hE : ∀ v ∉ A, Misses E v) : part B E ok w = (∏ v ∈ B \ A, w v 0) * part A E ok w := by
  simp only [part, mul_sum, mul_ite, mul_zero, mass, ← prod_sdiff h]
  --> ⊢ (∑ x ∈ E.powerset, if ok x then (∏ v ∈ B \ A, w v (deg x v)) * ∏ v ∈ A, w v (deg x v) else 0) = ∑ x ∈ E.powerset, if ok x then (∏ v ∈ B \ A, w v 0) * ∏ v ∈ A, w v (deg x v) else 0
  congr! 5 with F hF _ v hv
  --> F : Finset (Sym2 V);  hF : F ∈ E.powerset;  a✝ : ok F;  v : V;  hv : v ∈ B \ A  ⊢ deg F v = 0
  exact deg_eq_zero.2 fun e he => hE v (mem_sdiff.1 hv).2 e (mem_powerset.1 hF he)
end Model.Bonds
end
end
section
noncomputable section
namespace Model
open Finset Function Bonds
namespace Wt
/-- The weight of each degree, with the pendants `y`. -/
def dress (k : Wt) (y : Dir → ℝ) : ℕ → ℝ
  | 0 => k.w0 + k.w1 * ∑ j, y j + k.w2 * ((∑ j, y j) ^ 2 - ∑ j, y j ^ 2) / 2
  | 1 => k.w1 + k.w2 * ∑ j, y j
  | 2 => k.w2
  | _ + 3 => 0
variable (k : Wt) {y : Dir → ℝ}
theorem dress_linear : k.dress y =
    (k.w0 - k.w1) • vac.dress y + (k.w1 - k.w2) • (trail 1 one_pos).dress y + k.w2 • std.dress y := by
  ext (_ | _ | _ | n) <;> cases k <;> simp [dress, ← add_assoc]
theorem dress_zero_pos (hy : 0 ≤ y) : 0 < k.dress y 0 := by
  have := k.w0_pos; have := k.w1_nonneg; have := k.w2_nonneg
  --> this✝¹ : 0 < k.w0;  this✝ : 0 ≤ k.w1;  this : 0 ≤ k.w2
  have := Fintype.sum_nonneg hy
  --> this : 0 ≤ ∑ i, y i
  have := sub_nonneg.2 (sum_sq_le_sq_sum_of_nonneg (s := univ) fun j _ => hy j)
  --> this : 0 ≤ (∑ i, y i) ^ 2 - ∑ i, y i ^ 2
  rw [dress]; /-> ⊢ 0 < k.w0 + k.w1 * ∑ j, y j + k.w2 * ((∑ j, y j) ^ 2 - ∑ j, y j ^ 2) / 2 -/ positivity
theorem dress_nonneg (hy : 0 ≤ y) : 0 ≤ k.dress y
  | 0 => (k.dress_zero_pos hy).le
  | 1 => add_nonneg k.w1_nonneg (mul_nonneg k.w2_nonneg (Fintype.sum_nonneg hy))
  | 2 => k.w2_nonneg
  | _ + 3 => le_rfl
end Wt
namespace Inst
variable (I : Inst) (A : Finset Pt) (u v : Pt) (k : Wt) (j : Dir)
def pend : ℝ := if I.edge v j = .soft then I.xp else 0
def weight : ℕ → ℝ := (I.w v).dress (I.pend v)
def bonds : Finset (Sym2 Pt) := I.finite.toFinset.image fun e => s(e.1, e.1 + step e.2)
/-- A cycle with the sites `c` is forbidden. -/
def Bad (c : Finset Pt) : Prop := min #c 255 ≤ I.nMax ∧ ∀ p ∈ c, I.low p → min #c 255 ≤ I.nAll
def Z : ℝ := part A I.bonds (Good I.Bad) I.weight
/-- `A` has both ends of every live edge. A larger set only multiplies `Z` by a constant. -/
def Covers : Prop := ∀ p j, I.edge p j = .live → p ∈ A
def cover : Finset Pt := insert u (insert v (I.finite.toFinset.image Prod.fst))
theorem covers_cover : I.Covers (I.cover u v) :=
  fun p j h => mem_insert_of_mem (mem_insert_of_mem (mem_image.2 ⟨(p, j), by simpa, rfl⟩))
theorem left_mem_cover : u ∈ I.cover u v := mem_insert_self ..
theorem right_mem_cover : v ∈ I.cover u v := mem_insert_of_mem (mem_insert_self ..)
theorem exists_cover : ∃ A, I.Covers A ∧ u ∈ A ∧ v ∈ A := ⟨_, I.covers_cover u v, left_mem_cover .., right_mem_cover ..⟩
theorem mem_bonds : s(v, u) ∈ I.bonds ↔ ∃ j ∈ I.liveDirs v, v + step j = u := by
  simp only [bonds, mem_image, Set.Finite.mem_toFinset, Set.mem_ofPred_eq, Sym2.eq_iff, mem_liveDirs]
  --> ⊢ (∃ a, I.edge a.1 a.2 = Link.live ∧ (a.1 = v ∧ a.1 + step a.2 = u ∨ a.1 = u ∧ a.1 + step a.2 = v)) ↔ ∃ j, I.edge v j = Link.live ∧ v + step j = u
  constructor
  --> ⊢ (∃ a, I.edge a.1 a.2 = Link.live ∧ (a.1 = v ∧ a.1 + step a.2 = u ∨ a.1 = u ∧ a.1 + step a.2 = v)) → ∃ j, I.edge v j = Link.live ∧ v + step j = u
  · rintro ⟨⟨p, j⟩, h, ⟨rfl, rfl⟩ | ⟨rfl, rfl⟩⟩
    --> p : Pt;  j : Dir;  h : I.edge (p, j).1 (p, j).2 = Link.live
    --> ⊢ ∃ j_1, I.edge (p, j).1 j_1 = Link.live ∧ (p, j).1 + step j_1 = (p, j).1 + step (p, j).2
    exacts [⟨j, h, rfl⟩, ⟨opp j, by rwa [I.edge_opp], by simp⟩]
  --> ⊢ (∃ j, …) → ∃ a, I.edge a.1 a.2 = Link.live ∧ (a.1 = v ∧ a.1 + step a.2 = u ∨ a.1 = u ∧ a.1 + step a.2 = v)
  · exact fun ⟨j, h, e⟩ => ⟨(v, j), h, .inl ⟨rfl, e⟩⟩
theorem pend_nonneg : 0 ≤ I.pend v := fun _ => ite_nonneg I.xp_pos.le le_rfl
theorem weight_nonneg : 0 ≤ I.weight := fun v => Wt.dress_nonneg _ (I.pend_nonneg v)
theorem Z_pos : 0 < I.Z A :=
  part_pos I.weight_nonneg (fun v => Wt.dress_zero_pos _ (I.pend_nonneg v)) fun _ _ ⟨_, h, _⟩ => by simp at h
@[simp] theorem pend_set : (I.set v k).pend = I.pend := rfl
@[simp] theorem bonds_set : (I.set v k).bonds = I.bonds := rfl
@[simp] theorem bad_set : (I.set v k).Bad = I.Bad := rfl
@[simp] theorem bad_del : (I.del v j).Bad = I.Bad := rfl
theorem weight_set : (I.set v k).weight = update I.weight v (k.dress (I.pend v)) := by
  funext p
  --> p : Pt  ⊢ (I.set v k).weight p = update I.weight v (k.dress (I.pend v)) p
  by_cases h : p = v <;> simp [weight, h]
variable {I A u v j}
namespace Covers
variable (h : I.Covers A)
include h
theorem set (v k) : (I.set v k).Covers A := h
theorem misses (v) (hv : v ∉ A) : Misses I.bonds v := by
  rintro _ he ⟨u, rfl⟩
  --> u : Pt;  he : s(v, u) ∈ I.bonds  ⊢ False
  obtain ⟨j, hj, -⟩ := (mem_bonds ..).1 he
  --> j : Dir;  hj : j ∈ I.liveDirs v
  exact hv (h v j (by simpa using hj))
theorem cover_subset (hu : u ∈ A) (hv : v ∈ A) : I.cover u v ⊆ A :=
  insert_subset hu (insert_subset hv (image_subset_iff.2 fun e he => h e.1 e.2 (by simpa using he)))
/-- Ratios of sums that differ only at `u` and `v` don't depend on the set of sites. -/
theorem exists_factor (hu : u ∈ A) (hv : v ∈ A) : ∃ c ≠ 0, ∀ ok w, (∀ p, p ≠ u → p ≠ v → w p = I.weight p) →
    part A I.bonds ok w = c * part (I.cover u v) I.bonds ok w := by
  refine ⟨∏ p ∈ A \ I.cover u v, I.weight p 0, (prod_pos fun p _ => Wt.dress_zero_pos _ (I.pend_nonneg p)).ne', ?_⟩
  --> ⊢ ∀ (ok : Finset (Sym2 Pt) → Prop) (w : Pt → ℕ → ℝ), … → part A I.bonds ok w = (∏ p ∈ A \ I.cover u v, I.weight p 0) * part (I.cover u v) I.bonds ok w
  intro ok w hw
  --> ok : Finset (Sym2 Pt) → Prop;  w : Pt → ℕ → ℝ;  hw : ∀ (p : Pt), p ≠ u → p ≠ v → w p = I.weight p
  rw [part_superset (h.cover_subset hu hv) (I.covers_cover u v).misses, prod_congr rfl fun p hp => ?_]
  --> p : Pt;  hp : p ∈ A \ I.cover u v  ⊢ w p 0 = I.weight p 0
  have hp := (mem_sdiff.1 hp).2
  --> hp : p ∉ I.cover u v
  rw [hw p (ne_of_mem_of_not_mem (left_mem_cover ..) hp).symm (ne_of_mem_of_not_mem (right_mem_cover ..) hp).symm]
end Covers
end Inst
end Model
end
end
section
noncomputable section
namespace Model.Inst
open Finset Function Bonds
variable (I : Inst) (u v b : Pt) (k k' : Wt) (i j : Dir) (acc : Finset Pt → Prop) {A : Finset Pt}
/-- `Z[k] / Z[vac]`. -/
def rel : ℝ := (I.set v k).Z (I.cover v v) / (I.set v .vac).Z (I.cover v v)
/-- `Z[(0,1,0)] / Z[vac]`, with the pendants of `v` included. -/
irreducible_def L : ℝ := I.rel v (.trail 1 one_pos) - 1
/-- `Z[(0,0,1)] / Z[vac]`. -/
irreducible_def P : ℝ := I.rel v .std - I.rel v (.trail 1 one_pos)
/-- The sum of `Z(path vac) / Z` over the paths of standard sites from `u` to `b` whose set of sites is accepted. -/
irreducible_def paths : ℝ :=
  part (I.cover u b) I.bonds (fun F => Good I.Bad F ∧ Joined F u b acc) (shift b (shift u I.weight)) / I.Z (I.cover u b)
/-- `Z / Z[vac]`. -/
def D : ℝ := (I.w v).total (I.L v) (I.P v)
def t : ℝ := 1 / I.D v
def x : ℝ := ((I.w v).w1 + (I.w v).w2 * I.L v) / I.D v
/-- `Z[k] / Z`. -/
def ratio : ℝ := k.total (I.L v) (I.P v) / I.D v
/-- The message in slot `j`, if `v` is left as `k`. -/
def xk : ℝ :=
  match I.edge v j with
  | .dead => 0
  | .soft => I.xp
  | .live => (I.move v k j).x (v + step j)
/-- The message in slot `j`, if `v` is left as `vac`. There is no need to delete the edge. -/
def xv : ℝ :=
  match I.edge v j with
  | .dead => 0
  | .soft => I.xp
  | .live => (I.set v .vac).x (v + step j)
/-- `x_i x_{j|i}`. -/
def pair : ℝ := I.xv v i * (I.given v i).xv v j
section
variable {I v k j}
theorem xv_live (h : I.edge v j = .live) : I.xv v j = (I.set v .vac).x (v + step j) := by rw [xv, h]
theorem xv_not_live (h : I.edge v j ≠ .live) : I.xv v j = I.pend v j := by
  cases e : I.edge v j <;> simp_all [xv, pend]
theorem xv_given_not_live (h : I.edge v j ≠ .live) : (I.given v i).xv v j = I.xv v j :=
  (xv_not_live (I := I.given v i) h).trans (xv_not_live h).symm
end
theorem x_eq_ratio : I.x v = (I.w v).w1 * I.ratio v (I.w v).sh := by
  cases h : I.w v <;> simp [x, ratio, Wt.total, h]
namespace Covers
variable {I u v b} (h : I.Covers A)
include h
theorem Z_set_rel (hv : v ∈ A) : (I.set v k).Z A = I.rel v k * (I.set v .vac).Z A := by
  obtain ⟨c, -, hc⟩ := h.exists_factor hv hv
  --> c : ℝ
  --> hc : ∀ (ok : Finset (Sym2 Pt) → Prop) (w : Pt → ℕ → ℝ), (∀ (p : Pt), p ≠ v → p ≠ v → w p = I.weight p) → part A I.bonds ok w = c * part (I.cover v v) I.bonds ok w
  have e (k) : (I.set v k).Z A = c * (I.set v k).Z (I.cover v v) := hc _ _ (by simp +contextual [weight_set])
  rw [e, e, rel, mul_left_comm, div_mul_cancel₀ _ (Z_pos ..).ne']
theorem Z_set_total (hv : v ∈ A) : (I.set v k).Z A = k.total (I.L v) (I.P v) * (I.set v .vac).Z A := by
  have e (k : Wt) : part A I.bonds (Good I.Bad) (update I.weight v (k.dress (I.pend v))) = (I.set v k).Z A := by
    simp [Z, weight_set]
  rw [← e, k.dress_linear]
  --> ⊢ part A I.bonds (Good I.Bad) (update I.weight v ((k.w0 - k.w1) • Wt.vac.dress (I.pend v) + (k.w1 - k.w2) • (Wt.trail 1 ⋯).dress (I.pend v) + k.w2 • Wt.std.dress (I.pend v))) = …
  simp only [part_add hv, part_smul hv, e]
  --> ⊢ (k.w0 - k.w1) * (I.set v Wt.vac).Z A + (k.w1 - k.w2) * (I.set v (Wt.trail 1 ⋯)).Z A + k.w2 * (I.set v Wt.std).Z A = …
  rw [h.Z_set_rel .std hv, h.Z_set_rel (.trail ..) hv, Wt.total, L_def, P_def]
  --> ⊢ … + (k.w1 - k.w2) * (I.rel v (Wt.trail 1 ⋯) * (I.set v Wt.vac).Z A) + k.w2 * (I.rel v Wt.std * (I.set v Wt.vac).Z A) = (k.w0 + k.w1 * (I.rel v (Wt.trail 1 Wt.sh._proof_1) - 1) + k.w2 * (I.rel v Wt.std - I.rel v (Wt.trail 1 Wt.sh._proof_1))) * (I.set v Wt.vac).Z A
  ring
theorem Z_set (hv : v ∈ A) : (I.set v k).Z A = I.ratio v k * I.Z A := by
  have e : I.Z A = I.D v * (I.set v .vac).Z A := by rw [D, ← h.Z_set_total _ hv, set_self rfl]
  rw [e, h.Z_set_total k hv, ratio, ← mul_assoc, div_mul_cancel₀ _ (left_ne_zero_of_mul (e ▸ (I.Z_pos A).ne'))]
end Covers
variable {k k'} in
theorem rel_mono (h : k.dress (I.pend v) ≤ k'.dress (I.pend v)) : I.rel v k ≤ I.rel v k' := by
  refine div_le_div_of_nonneg_right (part_le_part (weight_nonneg _) ?_) (Z_pos ..).le
  --> ⊢ (I.set v k).weight ≤ (I.set v k').weight
  simpa [weight_set, update_le_update_iff]
theorem L_nonneg : 0 ≤ I.L v := by
  rw [L_def, sub_nonneg]
  --> ⊢ 1 ≤ I.rel v (Wt.trail 1 Wt.sh._proof_1)
  refine (div_self (Z_pos ..).ne').ge.trans (I.rel_mono v (k := .vac) ?_)
  --> ⊢ Wt.vac.dress (I.pend v) ≤ (Wt.trail 1 Wt.sh._proof_1).dress (I.pend v)
  rintro (_ | _ | _ | n) <;> simp [Wt.dress, Fintype.sum_nonneg (I.pend_nonneg v)]
theorem P_nonneg : 0 ≤ I.P v := by
  rw [P_def, sub_nonneg]
  --> ⊢ I.rel v (Wt.trail 1 Wt.sh._proof_1) ≤ I.rel v Wt.std
  refine I.rel_mono v ?_
  --> ⊢ (Wt.trail 1 Wt.sh._proof_1).dress (I.pend v) ≤ Wt.std.dress (I.pend v)
  have := sum_sq_le_sq_sum_of_nonneg (s := univ) fun j _ => I.pend_nonneg v j
  --> this : ∑ i, I.pend v i ^ 2 ≤ (∑ i, I.pend v i) ^ 2
  rintro (_ | _ | _ | n) <;> simp [Wt.dress, Fintype.sum_nonneg (I.pend_nonneg v), le_div_iff₀, this]
theorem paths_nonneg : 0 ≤ I.paths u b acc := by
  rw [paths_def]
  --> ⊢ 0 ≤ part (I.cover u b) I.bonds (fun F => Good I.Bad F ∧ Bonds.Joined F u b acc) (shift b (shift u I.weight)) / I.Z (I.cover u b)
  exact div_nonneg (part_nonneg (shift_nonneg (shift_nonneg I.weight_nonneg _) _)) (Z_pos ..).le
theorem D_pos : 0 < I.D v := Wt.total_pos _ (L_nonneg ..) (P_nonneg ..)
theorem ratio_pos : 0 < I.ratio v k := div_pos (k.total_pos (L_nonneg ..) (P_nonneg ..)) (D_pos ..)
theorem x_nonneg : 0 ≤ I.x v := x_eq_ratio .. ▸ mul_nonneg (Wt.w1_nonneg _) (ratio_pos ..).le
theorem xk_nonneg : 0 ≤ I.xk v k j := by unfold xk; split; /-> x✝ : Link;  heq✝ : I.edge v j = Link.dead  ⊢ 0 ≤ 0 -/ exacts [le_rfl, I.xp_pos.le, x_nonneg ..]
section view
variable (F : Frame)
end view
section del
variable {I v j}
end del
/-- Both sides are `Z[u := k, v := k'] / Z`. -/
theorem ratio_comm {u v : Pt} (h : u ≠ v) (k k') :
    I.ratio u k * (I.set u k).ratio v k' = I.ratio v k' * (I.set v k').ratio u k := by
  obtain ⟨A, hA, hu, hv⟩ := I.exists_cover u v
  --> A : Finset Pt;  hA : I.Covers A;  hu : u ∈ A;  hv : v ∈ A
  have e := congrArg (Z · A) (I.set_comm h k k')
  --> e : ((I.set u k).set v k').Z A = ((I.set v k').set u k).Z A
  simp only [(hA.set _ _).Z_set _ hu, (hA.set _ _).Z_set _ hv, hA.Z_set _ hu, hA.Z_set _ hv] at e
  --> e : (I.set u k).ratio v k' * (I.ratio u k * I.Z A) = (I.set v k').ratio u k * (I.ratio v k' * I.Z A)
  exact mul_right_cancel₀ (I.Z_pos A).ne' (by linear_combination e)
theorem x_ratio_comm {u v : Pt} (h : u ≠ v) (k) :
    I.x u * (I.set u (I.w u).sh).ratio v k = I.ratio v k * (I.set v k).x u := by
  simp only [x_eq_ratio, mul_assoc, I.ratio_comm h, set_w, if_neg h, mul_left_comm]
theorem x_comm {u v : Pt} (h : u ≠ v) : I.x u * (I.set u (I.w u).sh).x v = I.x v * (I.set v (I.w v).sh).x u := by
  rw [x_eq_ratio _ v, mul_left_comm, I.x_ratio_comm h, I.x_eq_ratio v, set_w, if_neg h.symm, mul_assoc]
section
variable {I v i j}
theorem pair_live (hi : I.edge v i = .live) (hj : I.edge v j = .live) :
    I.pair v i j = (I.set v .vac).x (v + step i) *
      ((I.set v .vac).set (v + step i) ((I.set v .vac).w (v + step i)).sh).x (v + step j) := by
  rw [pair, xv_live hi, xv_live (I := I.given v i) hj, ← given_set, given_live (I := I.set v .vac) hi]
theorem pair_not_live (h : ¬(I.edge v i = .live ∧ I.edge v j = .live)) : I.pair v i j = I.xv v i * I.xv v j := by
  rcases not_and_or.1 h with h | h
  --> h : ¬I.edge v i = Link.live
  exacts [by rw [pair, given_not_live h], by rw [pair, xv_given_not_live i h]]
end
theorem pair_comm : I.pair v i j = I.pair v j i := by
  obtain rfl | hne := eq_or_ne i j
  --> ⊢ I.pair v i i = I.pair v i i
  · rfl
  --> hne : i ≠ j
  by_cases h : I.edge v i = .live ∧ I.edge v j = .live
  --> h : I.edge v i = Link.live ∧ I.edge v j = Link.live
  · rw [pair_live h.1 h.2, pair_live h.2 h.1, x_comm _ (by simpa)]
  --> h : ¬(I.edge v i = Link.live ∧ I.edge v j = Link.live)
  · rw [pair_not_live h, pair_not_live (h ∘ And.symm), mul_comm]
section
end
end Model.Inst
end
end
section
noncomputable section
namespace Model
open Finset
namespace Inst
variable (I : Inst) (u v : Pt) (k : Wt) (s : Search) (i j : Dir)
/-- The search may be completed by a path from `v` whose sites are `c`. -/
def Accepts (c : Finset Pt) : Prop :=
  s.nMin < s.moves + #c ∧ s.Fits #c ∧ ((∃ p ∈ c, I.low p ∧ p ≠ v) → min (s.moves + #c) 255 ≤ s.nLow)
/-- The sum of `Z(path vac) / Z` over the paths of standard sites from `v` that complete the search. -/
irreducible_def G : ℝ := ∑ i ∈ s.mask, I.paths v (s.target + step i) (I.Accepts v s)
def Gj : ℝ := if I.edge v j = .live then (I.set v .vac).G (v + step j) (s.push (I.low (v + step j))) else 0
/-- `C_ij`: the forbidden cycles that leave `v` through slot `i` and return through slot `j`. -/
def cyc : ℝ := if I.edge v j = .live then I.Gj v (I.fresh v {j}) i else 0
/-- The cycles through the target of `s` that have a length allowed by `s`. The mask is ignored. -/
def cycles : ℝ := ∑ j, I.Gj s.target (s.withMask (Ioi j ∩ I.liveDirs s.target)) j
def C : ℝ := I.cycles (I.fresh v ∅)
theorem G_nonneg : 0 ≤ I.G v s := G_def .. ▸ sum_nonneg fun _ _ => paths_nonneg ..
theorem Gj_nonneg : 0 ≤ I.Gj v s j := ite_nonneg (G_nonneg ..) le_rfl
section
end
section view
end view
end Inst
end Model
end
end
section
noncomputable section
namespace Model
open Finset
namespace Stage
variable (S : Stage)
def wt : Kind → Wt
  | .vac | .pend => .vac
  | .std => .std
  | .trail n => .trail (S.trailMu n) (S.trailMu_pos n)
attribute [simp] wt.eq_1 wt.eq_2 wt.eq_3 wt.eq_4
/-- The stage on a finite set of sites. The edges that leave it are soft. -/
@[simps] def inst (A : Finset Pt) : Inst where
  xp := S.xp
  nAll := S.nAll
  nMax := S.nMax
  low p := Below p
  w _ := .std
  edge p j := if p ∈ A ∧ p + step j ∈ A ∧ ¬S.Soft p j then .live else .soft
  xp_pos := S.xp_pos
  edge_opp p j := by simp only [S.soft_opp, step_opp, add_neg_cancel_right, and_left_comm]
  finite := (A ×ˢ univ).finite_toSet.subset fun e => by by_cases h : e.1 ∈ A <;> simp [h]
end Stage
/-- A deep environment: a finite set of sites that reaches well beyond any legal word. -/
structure Env (S : Stage) where
  sites : Finset Pt
  deep : ∀ p, norm1 p ≤ 1000 → p ∈ sites
instance (S : Stage) : Nonempty (Env S) :=
  ⟨Icc (-1000, -1000, -1000) (1000, 1000, 1000), fun p => by simp only [norm1, mem_Icc, Prod.le_def]; /-> ⊢ p.1.natAbs + p.2.1.natAbs + p.2.2.natAbs ≤ 1000 → (-1000 ≤ p.1 ∧ -1000 ≤ p.2.1 ∧ -1000 ≤ p.2.2) ∧ p.1 ≤ 1000 ∧ p.2.1 ≤ 1000 ∧ p.2.2 ≤ 1000 -/ omega⟩
namespace Env
variable {S : Stage} (E : Env S)
def inst : Walk → Inst
  | .start _ => S.inst E.sites
  | .push w k j => (inst w).move w.tip (S.wt k) j
variable (w : Walk) (k : Kind) (s : Search) (p : Pt) (j : Dir)
def L : ℝ := (E.inst w).L w.tip
def P : ℝ := (E.inst w).P w.tip
def C : ℝ := (E.inst w).C w.tip
def x : ℝ := (E.inst w).x w.tip
def G : ℝ := (E.inst w).G w.tip s
/-- `x_j^k`. The plain `x_j` is `xk w .vac j`. -/
def xk : ℝ := (E.inst w).xk w.tip (S.wt k) j
def Gj : ℝ := (E.inst w).Gj w.tip s j
/-- `Z / Z°`. -/
def D : ℝ := S.mu w.tipKind + E.L w + w.tipKind.w2 * E.P w
theorem P_nonneg : 0 ≤ E.P w := Inst.P_nonneg ..
theorem xk_nonneg : 0 ≤ E.xk w k j := Inst.xk_nonneg ..
theorem Gj_nonneg : 0 ≤ E.Gj w s j := Inst.Gj_nonneg ..
end Env
end Model
end
end
section
noncomputable section
namespace Word
open Model Numerics Finset
def kindCode : Kind → ℕ
  | .std => 0
  | .trail n => n % 4 + 1
  | .vac => 5
  | .pend => 6
attribute [simp] kindCode.eq_1 kindCode.eq_2 kindCode.eq_3 kindCode.eq_4
/-- The kind that a move leaves. -/
def moveKind (n : ℕ) : Kind := if n = 5 then .vac else .trail (n - 1)
@[simp] theorem moveKind_five : moveKind 5 = .vac := rfl
theorem kindCode_spec (k : Kind) : (kindCode k = 0 ↔ k = .std) ∧ (kindCode k = 5 ↔ k = .vac) ∧
    (kindCode k = 6 ↔ k = .pend) ∧ (kindCode k < 5 ↔ k.Open) ∧ kindCode k ≤ 6 := by
  cases k <;> simp
  --> n✝ : ℕ  ⊢ ¬n✝ % 4 = 4 ∧ ¬n✝ % 4 = 5 ∧ n✝ % 4 + 1 < 5 ∧ n✝ % 4 < 6
  omega
theorem stageMu_spec : ∀ n < stageCount, ∀ k < 8, 2048 ≤ stageMu (8 * n + k) ∧ stageMu (8 * n + k) ≤ 65536 ∧
    (k = 0 ∨ 5 ≤ k → stageMu (8 * n + k) = 4096) := by decide +kernel
@[simps] def stageOf (n : ℕ) : Stage where
  xp := pendant / 4096
  trailMu t := stageMu (8 * (n % stageCount) + (t % 4 + 1)) / 4096
  nAll := binCut (n - 1)
  nMax := binCut n
  xp_pos := div_pos (Nat.cast_pos.2 (by decide)) (by norm_num)
  trailMu_pos t := by
    --> ⊢ 0 < ↑(stageMu (8 * (n % stageCount) + (t % 4 + 1))) / 4096
    have := (stageMu_spec _ (Nat.mod_lt n (by decide)) (t % 4 + 1) (by omega)).1
    --> this : 2048 ≤ stageMu (8 * (n % stageCount) + (t % 4 + 1))
    positivity
def maskSet (m : ℕ) : Finset Dir := {i | m / 2 ^ i.val % 2 = 1}
def targetOf (s : ℕ) : Pt := ((s % 256 : ℕ) - 128, (s / 256 % 256 : ℕ) - 128, (s / 65536 % 256 : ℕ) - 128)
@[simps] def searchOf (s mask : ℕ) : Search where
  target := targetOf s
  mask := maskSet mask
  moves := s / 4294967296 % 256
  nMin := s / 1099511627776 % 256
  nLow := s / 281474976710656 % 256
  nMax := s / 72057594037927936
/-- The macro `ends`. -/
abbrev endsOf (s v j : ℕ) : ℕ :=
  if s / 4294967296 % 256 = 0 then firstEnds (8 * (v / 33554432 % 1024) + j % 8) % 64 else s / 16777216 % 64
/-- The macro `closes`. -/
abbrev closesOf (s : ℕ) : ℕ := s / 1073741824 % 2
structure Node where
  facts : Facts
  stage : ℕ
  env : Env (stageOf stage)
  walk : Walk
  f : Fin 48
  /-- The kind that the last move left. -/
  last : Kind
  stage_lt : stage < stageCount
  legal : walk.Legal
  length_le : walk.length ≤ 70
  tip_le : norm1 walk.tip ≤ walk.length + 1
  eq_push : ∃ w : Walk, walk = w.push last (absDir f 4)
  not_soft : ∀ p d, walk.Deleted p d → ¬(stageOf stage).Soft p d
  first_eq : kindCode (walk.kindAt walk.first) < 4 → walk.first = 0
namespace Node
variable (N : Node) (p : Pt) (d : Dir) (k j s : ℕ)
abbrev S : Stage := stageOf N.stage
abbrev frame : Frame := frameAt N.walk.tip N.f
abbrev dir : Dir := absDir N.f (toDir j)
abbrev kindAt : Kind := N.walk.kindAt (N.frame.pt p)
abbrev Deleted : Prop := N.walk.Deleted (N.frame.pt p) (absDir N.f d)
abbrev Soft : Prop := N.S.Soft (N.frame.pt p) (absDir N.f d)
abbrev Low : Prop := Below (N.frame.pt p)
def cycles : ℕ := if N.stage ≥ 1 then 1 else 0
def kind : ℕ := kindCode N.walk.tipKind
def slot : ℕ := kindCode (N.S.slot N.walk (N.dir j))
def lane : ℕ := kindCode (N.kindAt (step d)) + (if N.Deleted 0 d then 5 else 0) + if N.Soft 0 d then 16 else 0
def usedBit : ℕ := min (kindCode (N.kindAt (step d))) 1
def lowBit : ℕ := if N.Low (step d) then 1 else 0
/-- The slot word. -/
def slots : ℕ :=
  ∑ j ∈ range 5, (N.lane (toDir j) * 32 ^ j + N.usedBit (toDir j) * 2 ^ (25 + j) + N.lowBit (toDir j) * 2 ^ (30 + j))
/-- The search that goes on into slot `j`. -/
def search (s j : ℕ) : Search := searchOf s (endsOf s N.slots j)
def mu : ℝ := stageMu (8 * N.stage + k) / 4096
def w2 : ℝ := if N.kind = 0 then 1 else 0
def y : ℝ := if N.last = .vac then 3 / 8 else 0
abbrev x : ℝ := N.env.x N.walk
abbrev L : ℝ := N.env.L N.walk
abbrev P : ℝ := N.env.P N.walk
abbrev C : ℝ := N.env.C N.walk
abbrev D : ℝ := N.env.D N.walk
def xk : ℝ := N.env.xk N.walk (moveKind k) (N.dir j)
def Gj (s j : ℕ) : ℝ := N.env.Gj N.walk ((N.search s j).map N.frame) (N.dir j)
def G : ℝ := N.w2 * (closesOf s + ∑ j ∈ range 5, N.Gj s j) / N.D
theorem w2_eq : N.w2 = N.walk.tipKind.w2 := by simp only [w2, kind, Kind.w2_eq, kindCode_spec]
theorem xk_nonneg : 0 ≤ N.xk k j := Env.xk_nonneg ..
theorem Gj_nonneg (s j) : 0 ≤ N.Gj s j := Env.Gj_nonneg ..
def inst : Inst := (N.env.inst N.walk).view N.frame
end Node
end Word
end
end
section
noncomputable section
namespace Word
open Model Numerics Finset
theorem norm1_eq_zero {p : Pt} : norm1 p = 0 ↔ p = 0 := by simp [norm1, Prod.ext_iff, and_assoc]
def kernel (cycles k : ℕ) (p : Pt) (kind : ℕ) : ℕ :=
  if norm1 p ≤ scanRadius then atCell (siteKernel cycles k) p kind else siteKernel cycles k 128 128 228 kind
def siteLanes (p : Pt) (kind : ℕ) : ℕ :=
  ∑ j ∈ range 5, if p = step (toDir j) then kind * 32 ^ j + min kind 1 * 2 ^ (25 + j) else 0
def edgeLanes (p : Pt) (d : Dir) : ℕ := if p = 0 ∧ d.val < 5 then 5 * 32 ^ d.val else 0
variable {p : Pt} {c k m : ℕ}
def scanEntry (id k : ℕ) : ℕ := scanRows (2 * visibleRow (id % 262144) + (k + 6))
/-- `row` holds the change made by the move with kinds `m` from `p` in direction `d`. -/
def RowOk (c k m row : ℕ) (p : Pt) (d : Dir) : Prop :=
  wrapAdd (scanEntry row k) (atCell (siteTerm c k) p (m - 5)) =
    atCell (siteTerm c k) p (min m 5) + withSlots k (edgeLanes p d + edgeLanes (p + step d) (opp d)) 0
namespace Node
variable (N : Node)
def decoder : ℕ := (64 * N.stage + N.f) * 64
end Node
def Node.wall (N : Node) : ℕ :=
  ∑ j ∈ range 5, ((if N.Soft 0 (toDir j) then 16 else 0) * 32 ^ j + N.lowBit (toDir j) * 2 ^ (30 + j))
end Word
end
end
section
namespace Apriori
open Model Word Numerics Finset
/-- The slots of a site that was entered in direction `d`. -/
abbrev children (d : Dir) : Finset Dir := univ.erase (opp d)
variable {p : Pt} {d : Dir} {n : ℕ}
theorem norm1_add_le_succ (h : norm1 p ≤ n) : norm1 (p + step d) ≤ n + 1 := by grw [norm1_add_step_le, h]
theorem norm1_sub_le_succ (h : norm1 p ≤ n) : norm1 (p - step d) ≤ n + 1 := by
  simpa [sub_eq_add_neg] using norm1_add_le_succ (d := opp d) h
open Lean.Parser.Tactic in
/-- Rewrites the macros `distance`, `neighbour` and `opposite`, given a bound on the distance. -/
macro "cells " "[" args:simpLemma,* "]" loc:(location)? : tactic => `(tactic|
  simp (disch := (repeat first | with_reducible apply norm1_add_le_succ | with_reducible apply norm1_sub_le_succ); omega) only
    [atCell, ← opp_val, neighbour_eq, distance_eq, step_opp, ← sub_eq_add_neg, norm1_eq_zero, Fin.val_inj, holds_iff,
      sum_range (n := 6), $args,*] $[$loc]?)
def nearIndex (p : Pt) : ℕ := byte p.1 - 113 + 31 * (byte p.2.1 - 113) + 961 * (byte p.2.2 - 113)
end Apriori
end
section
namespace Apriori
open Model Word Numerics Finset
def boxed (r : ℕ) (x : ℤ) : ℕ := min (x + r).toNat (2 * r)
abbrev atSpot {α : Type} (r : ℕ) (f : ℕ → ℕ → ℕ → α) (q : Pt) : α := f (boxed r q.1) (boxed r q.2.1) (boxed r q.2.2)
end Apriori
end
section
noncomputable section
namespace Apriori
open Model Word Numerics Finset
def form (F : Pt → ℕ → ℕ) (k : Pt →₀ ℕ) (p : Pt) : ℕ := ∑ r ∈ k.support, F (r - p) (k r)
def census (k : Pt →₀ ℕ) (p : Pt) (d : Dir) : ℕ := ∑ e ∈ children d, 6 ^ k (p + step e)
/-- `k'` is `k`, perhaps with a bond at `q`. -/
def Shift (k k' : Pt →₀ ℕ) (q : Pt) : Prop := k' = k ∨ k' = k.update q (shiftedClass (k q))
variable {F : Pt → ℕ → ℕ} {k k' : Pt →₀ ℕ} {p q δ : Pt} {c t a : ℕ} {d i : Dir}
def starAt (d : Dir) (own near : ℕ → ℕ) (δ : Pt) (a : ℕ) : ℕ :=
  (if δ = 0 then own a else 0) + ∑ e ∈ children d, if δ - step e = 0 then near a else 0
variable {own near : ℕ → ℕ}
def J (c t : ℕ) (d : Dir) (δ : Pt) (a : ℕ) : ℕ := atCell (influence c t d) δ a
def spread (c t : ℕ) (d : Dir) (δ : Pt) (a : ℕ) : ℕ := ∑ e ∈ children d, J c t e (δ - step e) a
def source (c t : ℕ) (d : Dir) (δ : Pt) (a : ℕ) : ℕ :=
  if t = 0 then (costGain c * spread c 1 d δ a + 16777215) / 16777216 else spread c 0 d δ a + spread c 2 d δ a
end Apriori
end
end
section
namespace Apriori
open Finset
section sums
variable {ι : Type} [DecidableEq ι] {S : Finset ι} {x ℓ h d : ι → ℝ} {Q : ι → ι → ℝ} {θ : ℝ}
end sums
section convex
variable {ι : Type} [DecidableEq ι] (q : ι → ι → ℝ) (S : Finset ι) (w0 w2 U : ℝ) (x : ι → ℝ) (ℓ : ι → ℕ → ℝ)
def InOrder (ℓ : ℕ → ℝ) : Prop := 3 / 4 * ℓ 0 ≤ ℓ 2 ∧ ℓ 2 ≤ ℓ 1 ∧ ℓ 1 ≤ ℓ 0 ∧ ℓ 0 ≤ 3 / 4 ∧ 0 ≤ ℓ 3
/-- `v` lies between two of the vertices `V`. -/
def OnSide (V : Set (ℕ → ℝ)) (v : ℕ → ℝ) : Prop :=
  ∃ a ∈ V, ∃ b ∈ V, ∃ s ≥ 0, 0 ≤ 1 - s ∧ InOrder a ∧ InOrder b ∧ (∀ n < 3, b n ≤ a n) ∧ v = fun n => (1 - s) * a n + s * b n
def rowSum (i : ι) : ℝ := ∑ j ∈ S.erase i, ((1 - q i j) * ℓ j 1 + q i j * ℓ j 2)
def pairSum : ℝ := ∑ i ∈ S, x i * rowSum q S ℓ i
def UpperOk : Prop := 1 + w2 * ∑ i ∈ S, ℓ i 0 ≤ (U + ∑ i ∈ S, ℓ i 3) * (w0 + ∑ i ∈ S, ℓ i 0 + w2 * pairSum q S (ℓ · 0) ℓ / 2)
end convex
end Apriori
end
section
namespace Apriori
open Model Finset
variable (I : Inst) (p : Pt) (b j : Dir)
/-- Slot `b` is dead, or leads to a `vac`. -/
structure Closed : Prop where
  xv : I.xv p b = 0
  given : I.given p b = I
def SlotHigh (h : ℝ) : Prop := ∀ i ≠ j, (I.given p i).xv p j ≤ h
/-- `x` bounds slot `j`. Its pairs lie between `x_i ℓ`, if there are no cycles, and `x_i m`, if the cycles take `x_i t / 2`. -/
def SlotLow (x ℓ m : ℝ) : Prop := x ≤ I.xv p j ∧ ∀ i ≠ j, ℓ ≤ (I.given p i).xv p j ∧ ∀ q ≥ 0, 0 ≤ 1 - q →
  I.cyc p i j ≤ q / 2 * I.xv p i * ((I.set p .vac).given p i).t (p + step j) → I.xv p i * (ℓ - q * (ℓ - m)) ≤ I.pair p i j - I.cyc p i j
/-- What follows if there are at most `n` messages, with upper bounds that add up to `H`. -/
def Sums (n : ℕ) (H : ℝ) : Prop := I.L p ≤ H ∧ I.P p ≤ (n - 1) / (2 * n) * H * I.L p
end Apriori
end
section
noncomputable section
namespace Apriori
open Model Word Numerics Finset
structure InClass (c a : ℕ) (w : Wt) : Prop where
  lt : a < 5
  std : w = .std ↔ a = 0
  vac : w = .vac ↔ a = 3
  lo : classMuLo c a / 4096 ≤ w.w0
  hi : w.w0 ≤ classMuHi c a / 4096
  largest : 1 / w.w0 ≤ largestMessage c / 16777216
structure Labels (c : ℕ) (I : Inst) (k : Pt →₀ ℕ) : Prop where
  facts : Facts
  hc : c < 2
  xp : I.xp = pendant / 4096
  wall : c = 0 → I.nMax = 0
  inClass : ∀ p, InClass c (k p) (I.w p)
  cuts : ∀ p, #{d | I.edge p d = .dead} ≤ maxCuts (k p)
variable {c a n : ℕ} {w : Wt} {I : Inst} {k : Pt →₀ ℕ} {p : Pt} {i j : Dir}
namespace Labels
variable (h : Labels c I k)
include h
end Labels
variable {hit w0 w2 least most gain : ℕ} {x ℓ m : ℝ}
def Between (I : Inst) (p : Pt) (n least most : ℕ) : Prop := least / 16777216 ≤ I.L p ∧ Sums I p n (most / 16777216)
abbrev LowsOk (c w0 a least most gain n : ℕ) (x ℓ m : ℝ) : Prop :=
  4096 * x ≤ lowest 0 w0 a least most n ∧ 4096 * ℓ ≤ lowest 0 w0 a least (most + gain) n ∧ 4096 * m ≤ lowest c w0 a least (most + gain) n
def vertices (c a cut : ℕ) : Set (ℕ → ℝ) :=
  (fun v n => vertexData c v n / 4096) '' {v | v < vertexCount ∧ vertexClass v = a ∧ vertexCut v = cut}
def hitShare (i j : Dir) : ℝ := if i = opp j then 1 / 2 else 1
end Apriori
end
end
section
noncomputable section
namespace Word
open Model Numerics Finset
def number : Walk → ℕ
  | .start _ => 0
  | .push w k d => 64 * number w + (6 * (kindCode w.tipKind + kindCode k) + d)
def digit (W i : ℕ) : ℕ := W / 64 ^ i % 64
def limb (W i : ℕ) : ℕ := W / 64 ^ i % 2 ^ 60
variable {w : Walk} {k : Kind} {d : Dir}
/-- `head` is the program's `at`. -/
structure State where (head search w0 w1 w2 w3 w4 w5 w6 : ℕ)
/-- The macro `push`. -/
abbrev State.push (s : State) (v kind j searching extra : ℕ) : State :=
  letI run (f : ℕ → ℕ → ℕ → ℕ → ℕ → ℕ → ℕ → ℕ → ℕ → ℕ → ℕ → ℕ → ℕ → ℕ → ℕ) :=
    f s.head s.search s.w0 s.w1 s.w2 s.w3 s.w4 s.w5 s.w6 v kind j searching extra
  open Hint in
  ⟨run pushed_at, run pushed_search, run pushed_word_0, run pushed_word_1, run pushed_word_2, run pushed_word_3,
    run pushed_word_4, run pushed_word_5, run pushed_word_6⟩
/-- The search of the macro `fresh`. -/
abbrev freshOf (head : ℕ) : ℕ := freshSearch (2 * (head / 512 % 32) + if head / 16384 % 4194304 < 1767532 then 0 else 1)
structure Node.Valid (N : Node) (s : ℕ) : Prop where
  moves_le : s / 4294967296 % 256 ≤ N.walk.length
  nMax_lt : s / 72057594037927936 < 256
  target_zero : s / 4294967296 % 256 = 0 → targetOf s = 0
  target_vac : s / 4294967296 % 256 ≠ 0 → N.kindAt (targetOf s) = .vac
structure Rep (N : Node) (s : State) : Prop extends N.Valid s.search where
  head : s.head % 2 ^ 36 = N.kind + N.f * 8 + N.stage * 512 + place N.walk.tip * 16384
  limbs : letI l := limb (number N.walk)
    s.w0 = l 0 ∧ s.w1 = l 10 ∧ s.w2 = l 20 ∧ s.w3 = l 30 ∧ s.w4 = l 40 ∧ s.w5 = l 50 ∧ s.w6 = l 60
namespace Rep
variable {N : Node} {s : State} (h : Rep N s)
include h
end Rep
/-- `v` is `look(s).slots`. -/
def Node.Slots (N : Node) (v : ℕ) : Prop := v % 2 ^ 35 = N.slots
namespace Node
namespace Slots
end Slots
end Node
end Word
end
end
section
noncomputable section
namespace Word
open Model Numerics Finset
theorem norm1_le_length {w : Walk} {q : Pt} (h : w.kindAt q ≠ .std) : norm1 (w.tip - q) ≤ w.length := by
  induction w with
  --> h : (Walk.start p✝).kindAt q ≠ Kind.std  ⊢ norm1 ((Walk.start p✝).tip - q) ≤ (Walk.start p✝).length
  | start => simp at h
  | push w k d ih =>
    --> k : Kind;  d : Dir;  ih : w.kindAt q ≠ Kind.std → norm1 (w.tip - q) ≤ w.length
    --> h : (w.push k d).kindAt q ≠ Kind.std  ⊢ norm1 ((w.push k d).tip - q) ≤ (w.push k d).length
    rw [Walk.tip, add_sub_right_comm]
    --> ⊢ norm1 (w.tip - q + step d) ≤ (w.push k d).length
    refine (norm1_add_step_le _ _).trans (Nat.succ_le_succ ?_)
    --> ⊢ norm1 (w.tip - q) ≤ w.length
    by_cases e : q = w.tip <;> simp_all
namespace Node
variable (N : Node) {p : Pt} {w : Walk} {d : Dir} {k i : ℕ}
theorem norm1_le (h : N.kindAt p ≠ .std) : norm1 p ≤ 70 := by
  rw [← norm1_pt_sub_origin N.frame, norm1_sub_comm]
  --> ⊢ norm1 (N.frame.origin - N.frame.pt p) ≤ 70
  exact (norm1_le_length h).trans N.length_le
/-- The sites that aren't standard, in local coordinates. -/
def sites : Finset Pt := {p ∈ ball 70 | N.kindAt p ≠ .std}
@[simp] theorem mem_sites : p ∈ N.sites ↔ N.kindAt p ≠ .std := by simpa [sites] using N.norm1_le
def total (k : ℕ) : ℕ := ∑ p ∈ N.sites, kernel N.cycles k p (kindCode (N.kindAt p))
/-- `look(s).words[k]`. -/
def word (k : ℕ) : ℕ := N.total (k + 1) % 18446744073709551616
def siteSum (k : ℕ) (w : Walk) : ℕ := ∑ p ∈ ball 70, atCell (siteTerm N.cycles k) p (kindCode (w.kindAt (N.frame.pt p)))
def edgeSum (w : Walk) : ℕ := ∑ d, if w.Deleted (N.frame.pt 0) (N.frame.dir d) then edgeLanes 0 d else 0
def placeAt : ℕ → ℕ
  | 0 => 1767532
  | i + 1 => min (wrapAdd (placeAt i) (stepBack (N.decoder + digit (number N.walk) i))) 4194303
def termAt (k i : ℕ) : ℕ := scanEntry (wrapAdd (cellId (N.placeAt (i + 1))) (moveId (N.decoder + digit (number N.walk) i))) k
def tail (k i : ℕ) : ℕ := ∑ a ∈ Ico i 70, N.termAt k a
variable (hk : k < scanWidth)
include hk
end Node
namespace Rep
variable {N : Node} {s : State} (h : Rep N s) {k : ℕ} (hk : k < scanWidth)
include h hk
end Rep
set_option hygiene false in
macro "unroll " N:ident h:ident : tactic => `(tactic| rcases Node.length_cases $N with length | length | length <;>
  simp only [Rep.limbs $h, length, ↓reduceIte, Rep.fields $h, ← Node.decoder.eq_1, limb_digits, ← Node.wall_eq, scanEntry, sum_range_succ,
    sum_range_zero, Node.termAt, Node.placeAt, zero_add, Nat.reduceAdd, wrapAdd_entry, Nat.mod_add_mod, add_assoc])
set_option hygiene false in
open Lean Elab Command in
elab "prove_looks" : command => for k in [:64] do
  let word := Name.str `Numerics.Hint s!"looked_word_{k}"
  unless (← getEnv).contains word do break
  elabCommand (← `(
    theorem $(mkIdent (.str `Rep s!"look_{k}")) {N : Node} {s : Word.State} (h : Rep N s) :
        $(mkIdent word) s.head s.w0 s.w1 s.w2 s.w3 s.w4 s.w5 s.w6 = N.word $(quote k) := by
      have total := N.wall_add_tail (k := $(quote k) + 1) (by decide)
      simp only [withSlots.eq, Nat.add_one_ne_zero, if_false, Nat.zero_add (N.tail ..), Nat.ModEq] at total
      rewrite [$(mkIdent (word ++ `eq)):ident, Node.word, ← total, h.column (by decide)]
      unroll N h))
end Word
end
end
section
noncomputable section
namespace Apriori
open Model Word Numerics Finset
variable (N : Node) (s j : ℕ)
/-- The macro `unitWeights`. -/
def w0 : ℕ := stageMu (8 * N.stage + N.kind) + (if N.last = .vac then 1 else 0) * 1536
def w1 : ℕ := if N.kind = 0 then 4096 + (if N.last = .vac then 1 else 0) * 1536 else 4096
def w2 : ℕ := if N.kind = 0 then 1 else 0
def lane (e : ℕ) : ℕ := laneOf (8 * j + e) (N.word j)
def beside : ℕ := besideOrigin (place N.walk.tip % 256)
def row : ℕ :=
  slotType (16 * N.cycles + 8 * beside N + N.slot j) * 205230734231040 + ∑ e ∈ children (toDir j), siteEntry (128 * N.cycles + lane N j e)
def lowEntry : ℕ := lowRows ((row N j + lane N j 6) / 64 % 4194304)
def highEntry : ℕ := highRows ((row N j / 4294967296 + lane N j 7 / 32) % 1048576)
def nextWorth : ℕ := childWorth ((row N j / 4503599627370496 + lane N j 6 / 32) % 2048)
def plain : ℕ := lowEntry N j % 65536
def lo : ℕ := lowEntry N j / 65536 % 65536
def loY : ℕ := lowEntry N j / 4294967296 % 65536
def gap : ℕ := lowEntry N j / 281474976710656
def hi : ℕ := highEntry N j % 65536
def hiY : ℕ := highEntry N j / 65536 % 65536
def slotSpread : ℕ := highEntry N j / 4294967296 % 256
def slotClosing : ℕ := highEntry N j / 1099511627776 % 512
def slotWorth : ℕ := highEntry N j / 562949953421312
abbrev atHighs {α : Type} (f : ℕ → ℕ → ℕ → ℕ → ℕ → α) : α := f (highEntry N 0) (highEntry N 1) (highEntry N 2) (highEntry N 3) (highEntry N 4)
def others (f : ℕ → ℕ) (j : ℕ) : ℕ := if j < 4 then (if j < 2 then f 2 + f 3 else f 0 + f 1) + f 4 + f (j ^^^ 1) else f 0 + f 1 + (f 2 + f 3)
def smallest (f : ℕ → ℕ) : ℕ := f 0 ⊓ f 1 ⊓ f 2 ⊓ f 3 ⊓ f 4
def largest (f : ℕ → ℕ) : ℕ := f 0 ⊔ f 1 ⊔ f 2 ⊔ f 3 ⊔ f 4
def hits : ℕ := w2 N * (pairLane (2 * N.stage + if place N.walk.tip < 1767532 then 0 else 1) * largest (slotSpread N))
def loss : ℕ := (min (hits N * nextWorth N j) 33554432 * gap N j + 33554431) / 33554432
def width : ℕ := wrapSub (hi N j) (plain N j) % 65536
def net : ℕ := wrapSub (w2 N * lo N j) (loss N j) % 65536
def outward : ℕ := plain N j * (others (net N) j + if j < 4 then loss N (j ^^^ 1) / 2 else 0)
def inward : ℕ := others (plain N) j * net N j + if j < 4 then plain N (j ^^^ 1) * (loss N j / 2) else 0
def base : ℕ := 2 * (w0 N * 4096 + w1 N * (others (plain N) 4 + plain N 4))
def tHi : ℕ := 137438953472 / (base N + (others (outward N) 4 + outward N 4)) + 1
def weightQ (mu : ℕ) : ℕ := largestRatio (mu + others (plain N) j) 1 (base N + others (outward N) j + inward N j)
  (2 * w1 N + smallest (others (net N)) + net N j) (others (width N) j) (tHi N)
def weightV : ℕ :=
  largestRatio (32768 + 3 * plain N j) 3 (base N + others (inward N) j + outward N j) (2 * (w1 N + others (net N) j)) (hi N j) (tHi N)
def pattern : ℕ := N.slots / 33554432 % 1024
def slotLane : ℕ := slotRow s (pattern N) (pattern N / 2 ^ (5 + j) % 2) / 4096 ^ j % 4096
def cHi : ℕ := atHighs N (cycleBound (2 * N.stage + if place N.walk.tip < 1767532 then 0 else 1) (pattern N))
def worth (s : State) (tight : ℕ) : ℕ := atHighs N (searchWorth s.head s.search s.w0 s.w1 s.w2 s.w3 s.w4 s.w5 s.w6) tight
def hit (s : State) (tight j : ℕ) : ℕ := slotHit (slotLane N s.search j) (highEntry N j) (worth N s tight)
end Apriori
end
end
section
noncomputable section
namespace Apriori
open Model Word Numerics Finset
def siteCode (k : Pt →₀ ℕ) (p : Pt) (d : Dir) : ℕ := 32 * k p + ∑ e ∈ children d, codeWeight (k (p + step e))
def packed (c k : ℕ) (δ : Pt) (a : ℕ) : ℕ := atCell (classKernel c k) δ a
def laneKernel (c j n : ℕ) (δ : Pt) (a : ℕ) : ℕ := laneOf (8 * j + n) (packed c (j + 1) δ a)
variable {c k a n : ℕ} {δ p : Pt} {j e : Dir}
variable (N : Node)
/-- The slots of the tip don't depend on its kind. -/
abbrev emptied : Inst := N.inst.set 0 .vac
def labels : Pt →₀ ℕ := .onFinset (insert 0 N.sites) (fun p => if p = 0 then 3 else siteClass N.cycles (kindCode (N.kindAt p)))
  fun p => not_imp_comm.1 (by simp +contextual [siteClass.eq])
end Apriori
end
end
section
noncomputable section
namespace Apriori
open Model Word Numerics Finset
variable (c : ℕ) (I : Inst) (k : Pt →₀ ℕ) (p : Pt) (E : Finset Dir) (d : Dir)
def Edgy : Prop := (∀ e, I.edge p e ≠ .soft) ∧ ∃ e ∈ children d, k (p + step e) = 3
/-- The class of the child `d`, if the standard children in `E` count as `EDGY`. -/
def shape : ℕ := if d ∈ E ∧ k (p + step d) = 0 then 5 else k (p + step d)
def Capped (U : ℕ) : Prop := ∃ E, (∀ e ∈ E, Edgy I k (p + step e) e) ∧ censusUpper c (k p) (∑ e ∈ children d, 6 ^ shape k p E e) ≤ U
def Bounded : Prop := ∀ {k p d U}, Labels c I k → k p = 3 → I.edge p d = .live → Capped c I k (p + step d) d U →
  I.x (p + step d) ≤ (U + form (J c 0 d) k (p + step d) + kernelSpill c 0 : ℕ) / 16777216
end Apriori
end
end
section
noncomputable section
namespace Apriori
open Model Word Numerics Finset
def harmAt (e : Dir) (q : Pt) (a : ℕ) : ℕ :=
  (∑ f ∈ children e, if q - step e - step f = 0 then childLoss a else 0) + 7 * J 1 0 e (q - step e) a
def support (c : ℕ) (k : Pt →₀ ℕ) (T : Pt) (e : Dir) : ℕ := supportLeft c (form (harmAt e) k T)
def halves (I : Inst) (u : Pt) : ℝ := ∑ f, min (I.xv u f) (1 / 2)
end Apriori
end
end
section
noncomputable section
namespace Apriori
open Model Word Numerics Finset
/-- `n a` of the `k e` are `a`. -/
def Counts (S : Finset Dir) (k : Dir → ℕ) (n : ℕ → ℕ) : Prop := ∀ f : ℕ → ℕ, ∑ e ∈ S, f (k e) = n 0 * f 0 + n 1 * f 1 + n 2 * f 2 + n 3 * f 3
namespace Labels
end Apriori.Labels
end
end
section
noncomputable section
namespace Apriori
open Model Word Numerics Finset
def weight (n : ℕ) : ℝ := 1 + n / 4096 + (n - 3584 : ℕ) / 12288
variable (c : ℕ) (k : Pt →₀ ℕ) (I : Inst) (s : Search) (v T q : Pt) (d e : Dir) (level : ℕ)
def endWeight : ℝ := weight (if q = step e then support c k T e else support c k T e - lastHarm)
def weighted (ends : Finset Dir) : ℝ := ∑ e ∈ ends, endWeight c k s.target q e * I.G v (s.withMask {e})
/-- The search has entered the standard site `v` in direction `d`. -/
structure Seek : Prop where
  labels : Labels c I k
  site : v = s.target + q
  std : I.w v = .std
  back : I.w (v + step (opp d)) ≠ .std
  target : k s.target = 3
  lt : level < 4
  fits : level < 3 → ¬s.Fits (norm1 q + 2 * level)
def Weighted : Prop := ∀ {c k s v q d level m}, Seek c k I s v q d level → m < 64 → weighted c k I s v q (maskSet m) ≤
  atSpot 5 hitTable q m d level / 4096 * I.x v + (if level = 0 then 0 else atSpot 5 endsAt q m : ℕ) / 3
namespace Seek
end Seek
end Apriori
end
end
section
noncomputable section
namespace Word
open Model Numerics Finset
def cellCode (p : Pt) : ℕ := byte p.1 + 256 * byte p.2.1 + 65536 * byte p.2.2
variable {p : Pt} {s m : ℕ}
/-- `t` is the search `σ`, except that an end at the tip has moved from the mask to `closes`. -/
structure Closed (t : ℕ) (σ : Search) : Prop where
  closes : closesOf t = σ.closes 0
  mask : ∀ d, σ.target ≠ -step d → (d ∈ maskSet (t / 16777216 % 64) ↔ d ∈ σ.mask)
end Word
end
end
section
noncomputable section
namespace Apriori
open Model Word Numerics Finset
variable (N : Node) (i j : ℕ)
/-- `1 / t`. -/
def den : ℝ := w0 N / 4096 + w1 N / 4096 * N.L + N.w2 * N.P
def rise : ℝ := 4096 * N.xk 5 j - plain N j
def netPair : ℝ := 16777216 * w2 N * ((emptied N).pair 0 (toDir i) (toDir j) - (emptied N).cyc 0 (toDir i) (toDir j))
def bonus : ℕ := if i ^^^ 1 = j then loss N j / 2 else 0
end Apriori
end
end
section
noncomputable section
namespace Apriori
open Model Word Numerics Finset
def IsRow (row : ℕ) (q : Pt) : Prop := row % 65536 = 2 * (14895 + q.1 + 31 * q.2.1 + 961 * q.2.2) % 65536
def rowHarm (row e : ℕ) : ℕ := harmLane (harmRows row) (harmRows (row + 1)) e
variable (N : Node) (row : ℕ) (T : Pt) (e : Dir)
def rowAt : ℕ → ℕ
  | 0 => row
  | i + 1 => rowAt i % 65536 + harmStep (64 * N.f + digit (number N.walk) i)
def harmTotal (word i : ℕ) : ℕ := ∑ a ∈ range (i + 1), harmRows (rowAt N row a + word)
def harmSum (e i : ℕ) : ℕ := ∑ a ∈ range (i + 1), rowHarm (rowAt N row a) e
def walkHarm (w : Walk) : ℕ := ∑ p ∈ (labels N).support, harmAt e (p - T) (siteClass 1 (kindCode (w.kindAt (N.frame.pt p))))
end Apriori
end
end
section
namespace Apriori
open Model Word Numerics Finset
variable {N : Node} {s j w : ℕ} {e : Dir}
def slackOf (s limit : ℕ) : ℕ := min ((limit + 2 - (s / 4294967296 % 256 + norm1 (-targetOf s))) / 2) 4
/-- `w` bounds the reciprocal weights of the ends that are allowed after slot `j`. -/
def Worth (N : Node) (s j w : ℕ) : Prop :=
  N.slot j = 0 → ∀ e ∈ maskSet (endsOf s N.slots j), 1 / weight (support N.cycles (labels N) (targetOf s) e - lastHarm) ≤ w / 256
end Apriori
end
section
noncomputable section
namespace Word
open Model Numerics Finset
namespace Node
structure CanMove (N : Node) (κ : Kind) (j : Fin 5) : Prop where
  length_lt : N.walk.length < 70
  slot : (N.S.slot N.walk (N.dir j)).Open
  kind : κ = .vac ∨ κ.IsTrail ∧ N.walk.tipKind = .std
variable {N : Node} {κ : Kind} {j : Fin 5} {s v m : ℕ} (move : N.CanMove κ j)
@[simps stage walk f last] def child : Node where
  __ := N
  walk := N.walk.push κ (N.dir j)
  f := next N.f j
  last := κ
  legal := N.legal.push (move.length_lt.trans (by decide)) move.slot move.kind
  length_le := move.length_lt
  tip_le := (norm1_add_step_le _ _).trans (Nat.succ_le_succ N.tip_le)
  eq_push := ⟨N.walk, by rw [absDir_next_four]⟩
  not_soft p d := by
    --> ⊢ (N.walk.push κ (N.dir ↑j)).Deleted p d → ¬(stageOf N.stage).Soft p d
    have := (Stage.open_slotAt.1 move.slot).2.1
    --> this : ¬N.S.Soft N.walk.tip (N.dir ↑j)
    rintro ((⟨rfl, rfl⟩ | ⟨rfl, rfl⟩) | h)
    --> ⊢ ¬(stageOf N.stage).Soft N.walk.tip (N.dir ↑j)
    exacts [this, by rwa [Stage.soft_opp], N.not_soft _ _ h]
  first_eq h := N.first_eq (by obtain rfl | ⟨-, std⟩ := move.kind <;> by_cases e : N.walk.first = N.walk.tip <;> simp_all [Walk.tipKind])
end Node
/-- The state `t` represents the node `M`, which the move `(kind, j)` reaches from `N`. -/
structure Child (N : Node) (kind j : ℕ) (M : Node) (t : State) : Prop where
  rep : Rep M t
  stage_eq : M.stage = N.stage
  kind_eq : M.kind = N.slot j
  last_eq : M.last = moveKind kind
  x_eq : M.x = N.xk kind j
end Word
end
end
section
noncomputable section
namespace Core
open Word Numerics Finset
open Apriori (den)
variable (N : Node) (s kind j : ℕ)
def pairs : ℝ := N.w2 * N.P
def paths : ℝ := closesOf s + ∑ j ∈ range 5, N.Gj s j
instance : IsNonneg (N.xk kind j) := ⟨N.xk_nonneg ..⟩
instance : IsNonneg (pairs N) := ⟨mul_nonneg (N.w2_eq ▸ Model.Kind.w2_nonneg _) (N.env.P_nonneg _)⟩
instance : IsNonneg (paths N s) := ⟨add_nonneg (Nat.cast_nonneg _) (sum_nonneg fun _ _ => N.Gj_nonneg ..)⟩
scoped macro_rules | `(tactic| gcongr_discharger) => `(tactic| with_reducible apply IsNonneg.le)
def linear (d0 a0 a1 a2 a3 a4 : ℕ) : ℝ :=
  (d0 - Z0) / 32 + 128 * ((a0 - ZL) * N.xk 5 0 + (a1 - ZL) * N.xk 5 1 + (a2 - ZL) * N.xk 5 2 + (a3 - ZL) * N.xk 5 3 + (a4 - ZL) * N.xk 5 4)
/-- `den N` times the value of a tensor, in FINE units. -/
def tensor (linear paths : ℝ) (gamma plus : ℕ) : ℝ := linear + 2 ^ 26 * ((gamma - ZC) * paths + (plus - ZC) * den N)
def Target (s : State) (d0 a0 a1 a2 a3 a4 gamma plus : ℕ) (q : ℝ) : Prop :=
  Rep N s ∧ q * den N ≤ tensor N (linear N d0 a0 a1 a2 a3 a4) (paths N s.search) gamma plus
def factor (scale : ℕ) : ℝ := scale / 2 ^ 23 * ((N.mu kind + if kind = 5 then 3 / 8 * N.xk 5 j else N.L - N.xk 5 j) / den N)
structure FactorOk (scale bound range need : ℕ) : Prop where
  lt : j < 5
  le : factor N kind j scale ≤ (bound + 1) / 2 ^ 22
  covers : max (factor N kind j scale) (bound / 2 ^ 22) * (range * 2 ^ 26) ≤ need
/-- `q` is a target for the child of a term. -/
structure TermOk (scale bound slope gamma plus range need : ℕ) (q : ℝ) : Prop extends FactorOk N kind j scale bound range need where
  move : kind = 5 ∨ 1 ≤ kind ∧ kind ≤ 4 ∧ N.kind = 0 ∧ gamma = ZC
  std : gamma = ZC ∨ N.slot j = 0
  value : (q - 2 ^ 26 * (plus - ZC)) * (1 + (if kind = 5 then 3 / 8 else 0) * N.xk kind j) ≤
    128 * ((slope * 65536 : ℕ) - ZL) * N.xk kind j + 2 ^ 26 * ((gamma - ZC) * N.Gj s j)
  le_range : q ≤ range * 2 ^ 26
def RestOk (d0 a0 a1 a2 a3 a4 gamma plus range need : ℕ) (q : ℝ) : Prop :=
  q * den N ≤ tensor N (linear N d0 a0 a1 a2 a3 a4) N.C gamma plus ∧ q ≤ range * 2 ^ 26 ∧ range * 67108864 ≤ need
end Core
end
end
section
namespace Core
open Prob Word Numerics
section
open Lean Elab
/-- The program's variables for a state. Their number depends on the hints. -/
def stateNames : CoreM (Array Ident) :=
  return ((← getConstInfo ``Body.visit).type.getForallBinderNames.filter (·.toString.startsWith "s_")).toArray.map mkIdent
scoped elab "variable_state" : command => do Command.elabCommand (← `(variable {$(← Command.liftCoreM stateNames)* : ℕ}))
scoped elab "∀_state, " p:term : term => do Term.elabTerm (← `(∀ {$(← stateNames)* : ℕ}, $p)) none
/-- `f` applied to those variables. -/
scoped elab "⟪" f:term "⟫" : term => do Term.elabTerm (← `(($f) $(← stateNames)*)) none
scoped elab "state%" : term => do
  Term.elabTerm (← `(Word.State.mk $((← stateNames).take (getStructureFields (← getEnv) ``Word.State).size)*)) none
end
structure Sound (r : Rec) : Prop where
  uses (k) : 0 < k → every% Uses (pruned k) fun d => r.visit d k
  visit : ∀_state, ∀ {N k m d0 a0 a1 a2 a3 a4 gamma plus b θ A tag q} {range : ℕ}, 0 < k →
    Target N state% d0 a0 a1 a2 a3 a4 gamma plus q → q ≤ range * 2 ^ 26 →
    Packed (Est (min m 1) b θ A q) ((tickets m).bind fun t => lawOf fun d => ⟪r.visit d k⟫ d0 a0 a1 a2 a3 a4 gamma plus b range θ A t tag)
end Core
namespace Numerics
end Numerics
namespace Core.Sound
end Core.Sound
end
section
noncomputable section
namespace Core
open Word Numerics Finset
open Apriori (den)
variable {N : Node} {s : State} {d0 a0 a1 a2 a3 a4 gamma plus drop : ℕ} {q : ℝ}
/-- The slopes are too large by `drop`. -/
def RestValue (N : Node) (drop d0 a0 a1 a2 a3 a4 gamma plus : ℕ) (q : ℝ) : Prop :=
  q * den N ≤ tensor N (linear N d0 a0 a1 a2 a3 a4 - 128 * drop * N.L) N.C gamma plus
def trailTarget (N : Node) (plus trail j x : ℕ) : ℝ := sign (plus - ZC) * (2 ^ 48 * N.xk (trail % 4 + 1) j - 2 ^ 30 * x)
def vacTarget (N : Node) (s j beta gamma plus : ℕ) : ℝ :=
  2 ^ 26 * ((beta - 2 ^ 24) * N.xk 5 j + (gamma - ZC) * N.Gj s j + (plus - 2 ^ 24)) / (1 + 3 / 8 * N.xk 5 j)
end Core
end
end
section
namespace Core
open Prob Word Numerics
variable_state
variable {j kind scale bound guess range need tag b θ A t n x y size charge gate unit count : ℕ} {q : ℝ}
abbrev ticketCount (need unit most : ℕ) : ℕ := if unit = 0 then most else min (need / unit + 1) most
namespace Sound
end Core.Sound
end
section
namespace Core
open Prob Word Numerics
variable_state
set_option hygiene false in
/-- Identifies the a-priori bounds that `visit` computes. -/
macro "numbers " h:term : tactic => `(tactic| simp +zetaDelta -implicitDefEqProofs only [↓unitWeights_eq $h, Rep.fields $h,
  ↓(Rep.slots $h).slots, cycles_eq, Rep.look_0 $h, Rep.look_1 $h, Rep.look_2 $h, Rep.look_3 $h, Rep.look_4 $h,
  Apriori.bounded_eq, Apriori.boundedQ_eq (Rep.slots $h), Apriori.boundedV_eq $h, Apriori.weights_eq, List.map, and_self])
end Core
end
section
namespace Final
open Word Numerics Finset
noncomputable def evalForm (n : ℕ) (form m : ℕ → ℝ) : ℝ := ∑ l ∈ range (momentCount n), form l * m l
structure RootNode (n first kind j search : ℕ) (m : ℕ → ℝ) (N : Node) : Prop where
  rep (extra : ℕ) :
    Rep N ⟨rootAt n first kind j search + extra * 68719476736, rootSearch n first j search, rootWord n first kind j search, 0, 0, 0, 0, 0, 0⟩
  std : N.kind = 0
  y_eq : N.y = if kind = 5 then 3 / 8 else 0
  pos : 0 < evalForm n (wordForm n first kind j search 0) m
  x_eq : evalForm n (wordForm n first kind j search 1) m = N.x * evalForm n (wordForm n first kind j search 0) m
  G_eq : evalForm n (searchForm n first kind j search) m = N.G (rootSearch n first j search) * evalForm n (wordForm n first kind j search 0) m
structure Moments (n : ℕ) (m : ℕ → ℝ) : Prop where
  zero : m 0 = 1
  pos (after : ℕ) : 0 < evalForm n (stageForm n after) m
  root {first kind j search : ℕ} : isRoot n first kind j search = 1 → ∃ N, RootNode n first kind j search m N
noncomputable def increment (n : ℕ) (m : ℕ → ℝ) : ℝ := (evalForm n (stageForm n 1) m).log - (evalForm n (stageForm n 0) m).log
end Final
end
section
noncomputable section
namespace Final
open Prob Word Numerics Finset
variable (m : ℕ → ℕ → ℝ) (i : ℕ)
abbrev numerator : ℝ := evalForm (queryStage i) (numeratorForm i) (m (queryStage i))
abbrev denominator : ℝ := evalForm (queryStage i) (denominatorForm i) (m (queryStage i))
structure Query : Prop where
  stage_lt : queryStage i < stageCount
  pos : 0 < denominator m i
  tame {budget : ℕ} {ρ : ℝ} (e : ℝ → ℝ) : 0 ≤ ρ → ρ * budget ≤ 2 ^ 48 → (∀ x, e x ≤ ρ * (numerator m i / denominator m i - x)) →
    Tame .univ fun d => e (runQuery d i budget)
end Final
end
end
section
noncomputable section
namespace Final
open Model Word Numerics
def approach (n first : ℕ) : Walk :=
  if first = 6 then .start 0 else (Walk.start (step (toDir first))).push (if n = 0 then .trail 3 else .vac) (opp (toDir first))
def rootWalk (n first kind j : ℕ) : Walk := (approach n first).push (moveKind kind) (toDir j)
def laterDirs : Dir → Finset Dir := ![{2, 4}, {0, 2, 3, 4, 5}, {4}, {0, 2, 4, 5}, ∅, {0, 2, 4}]
def cornerSearch (S : Stage) (i : Dir) : Search := ⟨step i, {d | d ≠ opp i ∧ ¬Below (step i + step d)}, 2, S.nAll, 0, S.nMax⟩
def searchFor (S : Stage) (first j search : ℕ) : Search :=
  if first = 6 then ((if search = 1 then S.fresh (.start 0) else S.rootSearch) (laterDirs (toDir j))).push (Below (step (toDir j)))
  else cornerSearch S (toDir first)
def rootG {S : Stage} (E : Env S) (w : Walk) (first j search : ℕ) : ℝ :=
  if search = 0 then 0 else if search = 3 then 1 / E.D w else E.G w (searchFor S first j search)
/-- The walk uses no soft edge. -/
def firm (S : Stage) : Walk → Bool
  | .start _ => true
  | .push w _ j => ¬S.Soft w.tip j ∧ firm S w
instance decidableLegal : DecidablePred Walk.Legal
  | .start _ => Nat.decLe ..
  | .push w _ _ => @instDecidableAnd _ _ (decidableLegal w) _
instance decidableEqSearch : DecidableEq Search := fun _ _ => decidable_of_iff' _ Search.ext_iff
def frameFor (first j : ℕ) : Fin 48 := .ofNat 48 (rootFrame (3 * first + j))
abbrev WalkOk (n first kind j search : ℕ) (w : Walk) : Prop :=
  w.Legal ∧ w.length ≤ 70 ∧ norm1 w.tip ≤ w.length + 1 ∧ absDir (frameFor first j) 4 = toDir j ∧ firm (stageOf n) w ∧
    kindCode w.tipKind = 0 ∧ rootAt n first kind j search % 2 ^ 36 = kindCode w.tipKind + frameFor first j * 8 + n * 512 + place w.tip * 16384 ∧
    number w = rootWord n first kind j search ∧ number w < 4096 ∧ (kindCode (w.kindAt w.first) < 4 → w.first = 0)
abbrev SearchOk (search s : ℕ) (w : Walk) (F : Frame) (σ τ : Search) : Prop :=
  (σ.moves ≤ w.length ∧ σ.nMax < 256 ∧ (σ.moves = 0 → σ.target = 0) ∧ (σ.moves ≠ 0 → w.kindAt (F.pt σ.target) = .vac)) ∧
    if search = 0 then s = 8421504
    else σ.moves ≠ 0 ∧ if search = 3 then closesOf s = 1 ∧ σ.mask = ∅ else closesOf s = 0 ∧ ¬σ.Closes 0 ∧ σ.map F = τ
def rootOk (n first kind j search : ℕ) : Bool :=
  letI w := rootWalk n first kind j
  letI s := rootSearch n first j search
  WalkOk n first kind j search w &&
    SearchOk search s w (frameAt w.tip (frameFor first j)) (searchOf s (s / 16777216 % 64)) (searchFor (stageOf n) first j search)
end Final
end
end
section
noncomputable section
namespace Model.Inst
open Finset
variable (I : Inst) (v : Pt) (i j : Dir) (T : Finset Dir)
theorem given_comm : (I.given v i).given v j = (I.given v j).given v i := by
  refine Inst.ext rfl rfl rfl rfl (funext fun p => ?_) rfl
  --> p : Pt  ⊢ ((I.given v i).given v j).w p = ((I.given v j).given v i).w p
  dsimp only [given]
  --> ⊢ (if p = v + step j ∧ I.edge v j = Link.live then (if p = v + step i ∧ I.edge v i = Link.live then (I.w p).sh else I.w p).sh else if p = v + step i ∧ I.edge v i = Link.live then (I.w p).sh else I.w p) = if p = v + step i ∧ I.edge v i = Link.live then (if p = v + step j ∧ I.edge v j = Link.live then (I.w p).sh else I.w p).sh else if p = v + step j ∧ I.edge v j = Link.live then (I.w p).sh else I.w p
  split_ifs <;> rfl
def withBond (f : Inst → ℝ) (I : Inst) : ℝ := I.xv v j * f (I.given v j)
instance : LeftCommutative (withBond v) :=
  ⟨fun i j f => funext fun I => by simp only [withBond, ← mul_assoc, ← pair.eq_1, I.pair_comm v i, I.given_comm v i]⟩
def moment : ℝ := T.1.foldr (withBond v) 1 I
@[simp] theorem moment_empty : I.moment v ∅ = 1 := rfl
end Model.Inst
end
end
section
noncomputable section
namespace Model
open Finset Function Bonds
namespace Inst
/-- Makes the edges `T` of `v` soft. -/
@[simps] def soften (I : Inst) (v : Pt) (T : Finset Dir) : Inst :=
  { I with
    edge := fun p i => if ∃ j ∈ T, SameEdge v j p i then .soft else I.edge p i
    edge_opp := fun p i => by simp only [sameEdge_opp, I.edge_opp]
    finite := I.finite.subset fun _ he => ((ite_eq_iff.1 he).resolve_left (by simp)).2 }
/-- The factor by which that changes `Z[vac]`. -/
def softFactor (I : Inst) (v : Pt) (T : Finset Dir) : ℝ := ∑ U ∈ T.powerset, I.xp ^ #U * I.moment v U
variable {I : Inst} {A : Finset Pt} {v : Pt} {j : Dir} {T : Finset Dir}
/-- `Z` before the origin's turn, in the units in which it is `D` afterwards. An isolated site counts as 1. -/
def before (I : Inst) : ℝ := if I.nMax = 0 then I.softFactor 0 (I.liveDirs 0) else I.D 0 + I.cycles ⟨0, ∅, 0, I.nAll, 0, I.nMax⟩
/-- The entropy gained in the origin's turn. -/
def gain (I : Inst) : ℝ := (I.D 0).log - I.before.log
end Inst
end Model
end
end
section
noncomputable section
namespace Model.Sweep
open Finset Function Bonds
/-- `A` as seen from `v`. -/
def around (A : Finset Pt) (v : Pt) : Finset Pt := A.image (· - v)
/-- The change in `f A B` when the origin leaves the set `B` of sites that wait for their turn. -/
def inc (f : Finset Pt → (Pt → Prop) → ℝ) (A : Finset Pt) : ℝ := f A Below - f A fun p => Below p ∨ p = 0
variable {xp : ℝ} (hxp : 0 < xp) (A : Finset Pt) (soft soft' low low' : Pt → Prop) (m n m' n' : ℕ)
open Classical in
/-- An edge is soft if its lower end is. -/
@[simps] def inst : Inst where
  xp := xp
  nAll := m
  nMax := n
  low p := low p
  w _ := .std
  edge p j := if p ∈ A ∧ p + step j ∈ A ∧ ¬soft (lowEnd p j) then .live else .soft
  xp_pos := hxp
  edge_opp p j := by simp only [lowEnd_opp, step_opp, add_neg_cancel_right, and_left_comm]
  finite := (A ×ˢ univ).finite_toSet.subset fun e => by by_cases h : e.1 ∈ A <;> simp [h]
def logZ : ℝ := ((inst hxp A soft low m n).Z A).log
/-- All edges within `A` are live, and the lengths up to `n` are forbidden. -/
def full : ℝ := logZ hxp A (fun _ => False) (fun _ => False) 0 n
def wallInc : Finset Pt → ℝ := inc fun A B => logZ hxp A B (fun _ => False) 0 0
def cycleInc : Finset Pt → ℝ := inc fun A B => logZ hxp A (fun _ => False) B m n
end Model.Sweep
end
end
section
noncomputable section
namespace Model.Sweep
open Finset Function Bonds SimpleGraph
variable (L : ℕ)
def toPt : Problem.Site ≃+ Pt where
  toFun x := (x 0, x 1, x 2)
  invFun p := ![p.1, p.2.1, p.2.2]
  left_inv x := by ext i; /-> i : Fin (Nat.succ 2)  ⊢ (fun p => ![p.1, p.2.1, p.2.2]) ((fun x => (x 0, x 1, x 2)) x) i = x i -/ fin_cases i <;> rfl
  map_add' _ _ := rfl
def embed : Problem.cube L ↪ Pt := (Embedding.subtype _).trans toPt.toEquiv.toEmbedding
/-- The sites of the cube that are at least `r` from its faces. -/
def core (r : ℕ) : Finset Pt := Ico (r : ℤ) (L - r) ×ˢ Ico (r : ℤ) (L - r) ×ˢ Ico (r : ℤ) (L - r)
attribute [local irreducible] Problem.cube Problem.grid core embed
section
open Classical
end
variable {xp : ℝ} (hxp : 0 < xp) {n : ℕ}
/-- The last instance of the sweep. -/
abbrev last (n : ℕ) : Inst := inst hxp (core L 0) (fun _ => False) (fun _ => False) 0 n
/-- The soft edges that leave the cube change `log Z` by at most this much at each site. -/
def slack (n : ℕ) (v : Pt) : ℝ := ((last L hxp n).weight v 0).log
end Model.Sweep
end
end
section
namespace Model
/-- Stage 0 has the wall, and stages 1 to `N` forbid longer and longer cycles. -/
structure Plan (S : ℕ → Stage) (N : ℕ) : Prop where
  wall : (S 0).nMax = 0
  next : ∀ n < N, (S (n + 1)).xp = (S n).xp ∧ (S (n + 1)).nAll = (S n).nMax
  grows : ∀ n < N, (S n).nMax < 255 ∧ (S n).nMax < (S (n + 1)).nMax
  last : 255 ≤ (S N).nMax
namespace Plan
open Finset Filter Sweep
variable (S : ℕ → Stage) (N : ℕ)
/-- The entropy gained at the origin of a finite set. -/
noncomputable def total (A : Finset Pt) : ℝ := ∑ n ∈ range (N + 1), ((S n).inst A).gain
end Plan
end Model
end
section
noncomputable section
namespace Final.Forms
open Model Word Numerics Finset
variable {n : ℕ} {f g m : ℕ → ℝ} {c : ℝ}
variable (E : Env (stageOf n)) (m)
def GivesX (first kind j search : ℕ) : Prop := 0 < evalForm n (wordForm n first kind j search 0) m ∧
  evalForm n (wordForm n first kind j search 1) m = E.x (rootWalk n first kind j) * evalForm n (wordForm n first kind j search 0) m
def GivesRoot (first kind j search : ℕ) : Prop := GivesX m E first kind j search ∧ evalForm n (searchForm n first kind j search) m =
  rootG E (rootWalk n first kind j) first j search * evalForm n (wordForm n first kind j search 0) m
structure Describes : Prop where
  zero : m 0 = 1
  stage (after) : evalForm n (stageForm n after) m = if after = 0 then (E.inst (.start 0)).before else (E.inst (.start 0)).D 0
  root {first kind j search} : isRoot n first kind j search = 1 → GivesRoot m E first kind j search
/-- `Z` after a move from the origin along `d`, with bonds in the slots `T`. -/
def afterMove (n kind : ℕ) (d : Dir) (M : Finset Dir → ℝ) (T : Finset Dir) : ℝ :=
  if kind = 5 then M T else stageMu (8 * n + kind) / 4096 * M T + ∑ i, if i ≠ d then M (insert i T) else 0
end Final.Forms
end
end
section
noncomputable section
namespace Final.Forms.Wall
open Model Word Numerics Finset
variable (E : Env (stageOf 0)) {first kind j search : ℕ}
def dirsOf (l : ℕ) : Finset Dir := {d | l / axisBit d % 2 = 1}
def moments (l : ℕ) : ℝ := (E.inst (.start 0)).moment 0 (dirsOf l)
/-- The moment of the slots `T` and `first`, or 0 if they overlap. -/
def withFirst (first : ℕ) (T : Finset Dir) : ℝ := if ∃ d ∈ T, d.val = first then 0 else
  (∏ d ∈ T, if d.val % 2 = 0 then 1 else (pendant / 4096 : ℝ)) * moments E (axisBit first + ∑ d ∈ T, axisBit d)
set_option hygiene false in
macro "expand_moments" loc:(Lean.Parser.Tactic.location)? : tactic => `(tactic| (
  simp +decide only [withFirst, ↓reduceIte] $(loc)?
  simp (disch := decide) only [↓prod_insert, ↓sum_insert, ↓prod_singleton, ↓sum_singleton, ↓prod_empty, ↓sum_empty, ↓reduceIte,
    Fin.coe_ofNat_eq_mod, toDir, Fin.val_ofNat, axisBit_eq, eval_zero, eval_add, eval_mul, eval_unit, momentCount.eq, moments_zero,
    Nat.reduceAdd, Nat.reduceMul, Nat.reduceMod, Nat.reduceLT, one_ne_zero] $(loc)?))
end Final.Forms.Wall
end
end
section
noncomputable section
namespace Final.Forms.Cycles
open Model Word Numerics Finset
variable {n : ℕ} (E : Env (stageOf n)) {first kind j search : ℕ}
def products (j : Dir) : ℝ := ∑ i, if i ≠ j then (E.inst (.start 0)).moment 0 {i, j} else 0
def forbidden (j : Dir) : ℝ := E.Gj (.start 0) ((stageOf n).fresh (.start 0) (laterDirs j)) j
def vacant (i : ℕ) : ℝ := 1 / E.D (rootWalk n 6 5 i)
def corner (i j : ℕ) : ℝ := E.x (rootWalk n i 5 j) * vacant E i
def added (i j : ℕ) : ℝ := E.G (rootWalk n i 5 j) (cornerSearch (stageOf n) (toDir i)) * vacant E i
def moments (l : ℕ) : ℝ :=
  (1 :: [(E.inst (.start 0)).xv 0, products E, forbidden E].flatMap (fun f => [f 0, f 1, f 2, f 3, f 4, f 5]) ++
    vacant E 2 :: vacant E 4 :: [corner E, added E].flatMap fun f => [f 2 0, f 4 0, f 4 2]).getD l 0
variable (hS : (stageOf n).nMax ≠ 0)
include hS
set_option hygiene false in
macro "look_up_moments " hn:term:max : tactic => `(tactic| simp only [eval_zero, eval_add, eval_sub, eval_mul, eval_div, eval_range,
  eval_unit, momentCount.eq, if_neg $hn, ↓sum_range_succ, ↓sum_range_zero, Nat.reduceAdd, Nat.reduceMul, Nat.reduceLT, one_ne_zero, ↓reduceIte,
  moments, List.flatMap_cons, List.flatMap_nil, List.cons_append, List.nil_append, List.getD_cons_zero, List.getD_cons_succ])
end Final.Forms.Cycles
end
end
section
noncomputable section
namespace Final
open Prob Numerics Finset
abbrev bottom (m : ℕ → ℕ → ℝ) (n : ℕ) : ℝ := evalForm n (stageForm n (1 - wantUpper)) (m n)
def jobWeight (m : ℕ → ℕ → ℝ) (i : ℕ) : ℝ := jobMultiplier i * denominator m i / bottom m (queryStage i)
def linearised (m : ℕ → ℕ → ℝ) : ℝ :=
  ∑ n ∈ range stageCount, stageLevel n + ∑ i ∈ range jobCount, jobWeight m i * (numerator m i / denominator m i)
section
end
end Final
end
end

/-! # Round 2 -/
section
namespace PP
open Lean Meta Elab Tactic
section
variable (P Q R : Prop) (α β : Type)
end
section
variable (p q : Prop) {_ : Decidable p} {_ : Decidable q}
end
section
variable {a b c m n i : ℕ}
theorem no_wrap (h : (b * c).blt m = true) : (if b < a then a * c else a * c % m) = a * c :=
  ite_eq_left_iff.2 fun k => Nat.mod_eq_of_lt ((Nat.mul_le_mul_right c (Nat.not_lt.1 k)).trans_lt (Nat.blt_eq.mp h))
#pace no_wrap
end
end PP
end
section
theorem Numerics.pp_negate0.eq (pp_a0 : ℕ) : Numerics.pp_negate0 Numerics.Z Numerics.Z Numerics.Z pp_a0 = (18446744073709551616 - pp_a0) % 18446744073709551616 := by
  delta Numerics.pp_negate0
  --> ⊢ (have pp_p := pp_a0; if pp_p = 0 then 0 else 18446744073709551615 - (pp_p - 1)) = …
  simp -failIfUnchanged only [] <;> pp_arith
#pace Numerics.pp_negate0.eq
theorem Numerics.pp_negate.eq (pp_a0 : ℕ) : Numerics.pp_negate pp_a0 = (18446744073709551616 - pp_a0) % 18446744073709551616 := by
  delta Numerics.pp_negate
  --> ⊢ pp_negate0 Z Z Z pp_a0 = (18446744073709551616 - pp_a0) % 18446744073709551616
  simp -failIfUnchanged only [Numerics.pp_negate0.eq] <;> pp_arith
#pace Numerics.pp_negate.eq
theorem Numerics.wrapAdd.eq (pp_a0 pp_a1 : ℕ) : Numerics.wrapAdd pp_a0 pp_a1 = (pp_a0 + pp_a1) % 18446744073709551616 := by
  delta Numerics.wrapAdd
  --> ⊢ (have pp_p := pp_a0; have pp_q := pp_a1; have pp_j := pp_lowSum pp_p pp_q; have pp_n := pp_negate pp_p; if 18446744073709551615 < pp_p ∨ 18446744073709551615 < pp_q then (pp_a0 + pp_a1) % (18446744073709551615 + 1) else if pp_q < pp_n then pp_negate (pp_n - pp_q) else pp_q - pp_n) = …
  simp -failIfUnchanged only [Numerics.pp_negate.eq] <;> pp_arith
#pace Numerics.wrapAdd.eq
theorem Numerics.wrapSub.eq (pp_a0 pp_a1 : ℕ) : Numerics.wrapSub pp_a0 pp_a1 = (pp_a0 + (18446744073709551616 - pp_a1)) % 18446744073709551616 := by
  delta Numerics.wrapSub
  --> ⊢ wrapAdd pp_a0 (pp_negate pp_a1) = (pp_a0 + (18446744073709551616 - pp_a1)) % 18446744073709551616
  simp -failIfUnchanged only [Numerics.pp_negate.eq, Numerics.wrapAdd.eq] <;> pp_arith
#pace Numerics.wrapSub.eq
theorem Numerics.wrapTimes2.eq (pp_a0 : ℕ) : Numerics.wrapTimes2 pp_a0 = pp_a0 * 2 % 18446744073709551616 := by
  delta Numerics.wrapTimes2
  --> ⊢ (have pp_p := pp_a0; wrapAdd pp_p pp_p) = pp_a0 * 2 % 18446744073709551616
  simp -failIfUnchanged only [Numerics.wrapAdd.eq] <;> pp_wrap
#pace Numerics.wrapTimes2.eq
theorem Numerics.wrapTimes4.eq (pp_a0 : ℕ) : Numerics.wrapTimes4 pp_a0 = pp_a0 * 4 % 18446744073709551616 := by
  delta Numerics.wrapTimes4
  --> ⊢ (have pp_p := pp_a0; wrapTimes2 (wrapTimes2 pp_p)) = pp_a0 * 4 % 18446744073709551616
  simp -failIfUnchanged only [Numerics.wrapTimes2.eq] <;> pp_wrap
#pace Numerics.wrapTimes4.eq
theorem Numerics.wrapTimes8.eq (pp_a0 : ℕ) : Numerics.wrapTimes8 pp_a0 = pp_a0 * 8 % 18446744073709551616 := by
  delta Numerics.wrapTimes8
  --> ⊢ (have pp_p := pp_a0; wrapTimes4 (wrapTimes2 pp_p)) = pp_a0 * 8 % 18446744073709551616
  simp -failIfUnchanged only [Numerics.wrapTimes2.eq, Numerics.wrapTimes4.eq] <;> pp_wrap

-- Left out here: 12 repetitive declarations (eq, eq, eq, …, eq).
theorem Numerics.wrapTimes129.eq (pp_a0 : ℕ) : Numerics.wrapTimes129 pp_a0 = pp_a0 * 129 % 18446744073709551616 := by
  delta Numerics.wrapTimes129
  --> ⊢ (have pp_p := pp_a0; wrapAdd (wrapTimes128 pp_p) pp_p) = pp_a0 * 129 % 18446744073709551616
  simp -failIfUnchanged only [Numerics.wrapTimes128.eq, Numerics.wrapAdd.eq] <;> pp_wrap
#pace Numerics.wrapTimes129.eq
theorem Numerics.wrapTimes1032.eq (pp_a0 : ℕ) : Numerics.wrapTimes1032 pp_a0 = pp_a0 * 1032 % 18446744073709551616 := …  -- left out, as it's much like another proof
#pace Numerics.wrapTimes1032.eq
theorem Numerics.wrapTimes3.eq (pp_a0 : ℕ) : Numerics.wrapTimes3 pp_a0 = pp_a0 * 3 % 18446744073709551616 := …  -- left out, as it's much like another proof
#pace Numerics.wrapTimes3.eq
theorem Numerics.wrapTimes9.eq (pp_a0 : ℕ) : Numerics.wrapTimes9 pp_a0 = pp_a0 * 9 % 18446744073709551616 := …  -- left out, as it's much like another proof
#pace Numerics.wrapTimes9.eq
theorem Numerics.wrapTimes5.eq (pp_a0 : ℕ) : Numerics.wrapTimes5 pp_a0 = pp_a0 * 5 % 18446744073709551616 := …  -- left out, as it's much like another proof
#pace Numerics.wrapTimes5.eq
theorem Numerics.wrapTimes25.eq (pp_a0 : ℕ) : Numerics.wrapTimes25 pp_a0 = pp_a0 * 25 % 18446744073709551616 := by
  delta Numerics.wrapTimes25
  --> ⊢ (have pp_p := pp_a0; wrapAdd (wrapTimes8 (wrapAdd (wrapTimes2 pp_p) pp_p)) pp_p) = pp_a0 * 25 % 18446744073709551616
  simp -failIfUnchanged only [Numerics.wrapTimes2.eq, Numerics.wrapAdd.eq, Numerics.wrapTimes8.eq] <;> pp_wrap

-- Left out here: 47 repetitive declarations (eq, eq, eq, …, eq).
theorem Numerics.wrapTimes4791.eq (pp_a0 : ℕ) : Numerics.wrapTimes4791 pp_a0 = pp_a0 * 4791 % 18446744073709551616 := by
  delta Numerics.wrapTimes4791
  --> ⊢ (have pp_p := pp_a0; wrapAdd (wrapTimes2 (wrapAdd (wrapTimes2 (wrapAdd (wrapTimes4 (wrapAdd (wrapTimes2 (wrapAdd (wrapTimes4 (wrapAdd (wrapTimes4 (wrapAdd (wrapTimes8 pp_p) pp_p)) pp_p)) pp_p)) pp_p)) pp_p)) pp_p)) pp_p) = pp_a0 * 4791 % 18446744073709551616
  simp -failIfUnchanged only [Numerics.wrapTimes8.eq, Numerics.wrapAdd.eq, Numerics.wrapTimes4.eq, Numerics.wrapTimes2.eq] <;> pp_wrap

-- Left out here: 24 repetitive declarations (eq, eq, eq, …, eq).
theorem Numerics.pp_get_xPlane.eq (pp_a0 : ℕ) : Numerics.pp_get_xPlane Numerics.Z Numerics.Z Numerics.Z Numerics.Z Numerics.Z Numerics.Z Numerics.Z Numerics.Z Numerics.Z Numerics.Z Numerics.Z Numerics.Z Numerics.Z Numerics.Z Numerics.Z Numerics.Z Numerics.Z Numerics.Z Numerics.Z Numerics.Z Numerics.Z Numerics.Z Numerics.Z Numerics.Z Numerics.Z Numerics.Z Numerics.Z Numerics.Z Numerics.Z Numerics.Z Numerics.Z Numerics.Z Numerics.Z Numerics.Z Numerics.Z Numerics.Z Numerics.Z Numerics.Z Numerics.Z Numerics.Z Numerics.Z Numerics.Z Numerics.Z Numerics.Z Numerics.Z Numerics.Z Numerics.Z Numerics.Z Numerics.Z pp_a0 = Numerics.«xPlane» pp_a0 := by
  delta Numerics.pp_get_xPlane
  simp -failIfUnchanged only [] <;> pp_arith
#pace Numerics.pp_get_xPlane.eq
theorem Numerics.pp_copy.eq (pp_a0 : ℕ) : Numerics.pp_copy pp_a0 = pp_a0 := by
  delta Numerics.pp_copy
  --> ⊢ pp_a0 = pp_a0
  simp -failIfUnchanged only [] <;> pp_arith
#pace Numerics.pp_copy.eq
theorem Numerics.pp_get_xByte.eq (pp_a0 : ℕ) : Numerics.pp_get_xByte Numerics.Z Numerics.Z Numerics.Z Numerics.Z Numerics.Z Numerics.Z Numerics.Z Numerics.Z Numerics.Z Numerics.Z Numerics.Z Numerics.Z Numerics.Z Numerics.Z Numerics.Z Numerics.Z Numerics.Z Numerics.Z Numerics.Z Numerics.Z Numerics.Z Numerics.Z Numerics.Z Numerics.Z Numerics.Z Numerics.Z Numerics.Z Numerics.Z Numerics.Z Numerics.Z Numerics.Z Numerics.Z Numerics.Z Numerics.Z Numerics.Z Numerics.Z Numerics.Z Numerics.Z Numerics.Z Numerics.Z Numerics.Z Numerics.Z Numerics.Z Numerics.Z Numerics.Z Numerics.Z Numerics.Z Numerics.Z Numerics.Z pp_a0 = Numerics.«xByte» pp_a0 := by
  delta Numerics.pp_get_xByte
  simp -failIfUnchanged only [] <;> pp_arith
#pace Numerics.pp_get_xByte.eq
theorem Numerics.pp_atMost.eq (pp_a0 pp_a1 : ℕ) : Numerics.pp_atMost pp_a0 pp_a1 = pp_a1 := by
  delta Numerics.pp_atMost
  --> ⊢ (have pp_j := if pp_a0 < pp_a1 then pp_trap pp_0 else 0; pp_a1) = pp_a1
  simp -failIfUnchanged only [] <;> pp_arith
#pace Numerics.pp_atMost.eq
theorem Numerics.pp_get_shiftedByte.eq (pp_a0 : ℕ) : Numerics.pp_get_shiftedByte Numerics.Z Numerics.Z Numerics.Z Numerics.Z Numerics.Z Numerics.Z Numerics.Z Numerics.Z Numerics.Z Numerics.Z Numerics.Z Numerics.Z Numerics.Z Numerics.Z Numerics.Z Numerics.Z Numerics.Z Numerics.Z Numerics.Z Numerics.Z Numerics.Z Numerics.Z Numerics.Z Numerics.Z Numerics.Z Numerics.Z Numerics.Z Numerics.Z Numerics.Z Numerics.Z Numerics.Z Numerics.Z Numerics.Z Numerics.Z Numerics.Z Numerics.Z Numerics.Z Numerics.Z Numerics.Z Numerics.Z Numerics.Z Numerics.Z Numerics.Z Numerics.Z Numerics.Z Numerics.Z Numerics.Z Numerics.Z Numerics.Z pp_a0 = Numerics.«shiftedByte» pp_a0 := by
  delta Numerics.pp_get_shiftedByte
  simp -failIfUnchanged only [] <;> pp_arith
#pace Numerics.pp_get_shiftedByte.eq
theorem Numerics.pp_get_xFirstPlane.eq (pp_a0 : ℕ) : Numerics.pp_get_xFirstPlane Numerics.Z Numerics.Z Numerics.Z Numerics.Z Numerics.Z Numerics.Z Numerics.Z Numerics.Z Numerics.Z Numerics.Z Numerics.Z Numerics.Z Numerics.Z Numerics.Z Numerics.Z Numerics.Z Numerics.Z Numerics.Z Numerics.Z Numerics.Z Numerics.Z Numerics.Z Numerics.Z Numerics.Z Numerics.Z Numerics.Z Numerics.Z Numerics.Z Numerics.Z Numerics.Z Numerics.Z Numerics.Z Numerics.Z Numerics.Z Numerics.Z Numerics.Z Numerics.Z Numerics.Z Numerics.Z Numerics.Z Numerics.Z Numerics.Z Numerics.Z Numerics.Z Numerics.Z Numerics.Z Numerics.Z Numerics.Z Numerics.Z pp_a0 = Numerics.«xFirstPlane» pp_a0 := by
  delta Numerics.pp_get_xFirstPlane
  simp -failIfUnchanged only [] <;> pp_arith
#pace Numerics.pp_get_xFirstPlane.eq
theorem Numerics.pp_max.eq (pp_a0 pp_a1 : ℕ) : Numerics.pp_max pp_a0 pp_a1 = max pp_a0 pp_a1 := by
  delta Numerics.pp_max
  --> ⊢ (have pp_p := pp_a0; have pp_q := pp_a1; if pp_p < pp_q then pp_q else pp_p) = max pp_a0 pp_a1
  simp -failIfUnchanged only [] <;> pp_arith
#pace Numerics.pp_max.eq
theorem Numerics.pp_subMax.eq (pp_a0 pp_a1 : ℕ) : Numerics.pp_subMax pp_a0 pp_a1 = pp_a0 - pp_a1 := by
  delta Numerics.pp_subMax
  --> ⊢ pp_max pp_a0 pp_a1 - pp_a1 = pp_a0 - pp_a1
  simp -failIfUnchanged only [Numerics.pp_max.eq] <;> pp_arith
#pace Numerics.pp_subMax.eq
theorem Numerics.pp_mul32.eq (pp_a0 pp_a1 : ℕ) : Numerics.pp_mul32 Numerics.Z Numerics.Z Numerics.Z Numerics.Z Numerics.Z Numerics.Z pp_a0 pp_a1 = (pp_a0 * pp_a1) := by
  delta Numerics.pp_mul32
  --> ⊢ (have pp_j := if 4294967295 < pp_a0 ∨ 4294967297 < pp_a1 then pp_trap pp_0 else 0; pp_a0 * pp_a1) = pp_a0 * pp_a1
  simp -failIfUnchanged only [] <;> pp_arith
#pace Numerics.pp_mul32.eq
theorem Numerics.pp_add63.eq (pp_a0 pp_a1 : ℕ) : Numerics.pp_add63 Numerics.Z Numerics.Z Numerics.Z pp_a0 pp_a1 = (pp_a0 + pp_a1) := by
  delta Numerics.pp_add63
  --> ⊢ (have pp_j := if 9223372036854775807 < pp_a0 ∨ 9223372036854775808 < pp_a1 then pp_trap pp_0 else 0; if 9223372036854775807 < pp_a0 ∨ 9223372036854775808 < pp_a1 then pp_a0 + pp_a1 else 18446744073709551615 - (18446744073709551615 - pp_a0 - pp_a1)) = pp_a0 + pp_a1
  simp -failIfUnchanged only [] <;> pp_arith
#pace Numerics.pp_add63.eq
theorem Numerics.pp_add_18446744073709551614.eq (pp_a0 pp_a1 : ℕ) : Numerics.pp_add_18446744073709551614 Numerics.Z Numerics.Z Numerics.Z pp_a0 pp_a1 = (pp_a0 + pp_a1) := by
  delta Numerics.pp_add_18446744073709551614
  --> ⊢ (have pp_j := if 18446744073709551614 < pp_a0 ∨ 1 < pp_a1 then pp_trap pp_0 else 0; if 18446744073709551614 < pp_a0 ∨ 1 < pp_a1 then pp_a0 + pp_a1 else 18446744073709551615 - (18446744073709551615 - pp_a0 - pp_a1)) = pp_a0 + pp_a1
  simp -failIfUnchanged only [] <;> pp_arith
#pace Numerics.pp_add_18446744073709551614.eq
theorem Numerics.pp_min.eq (pp_a0 pp_a1 : ℕ) : Numerics.pp_min pp_a0 pp_a1 = min pp_a0 pp_a1 := by
  delta Numerics.pp_min
  --> ⊢ (have pp_p := pp_a0; have pp_q := pp_a1; if pp_p < pp_q then pp_p else pp_q) = min pp_a0 pp_a1
  simp -failIfUnchanged only [] <;> pp_arith
#pace Numerics.pp_min.eq
theorem Numerics.pp_isZero.eq (pp_a0 : ℕ) : Numerics.pp_isZero pp_a0 = if pp_a0 = 0 then 1 else 0 := by
  delta Numerics.pp_isZero
  --> ⊢ 1 / pp_add63 Z Z Z (pp_min pp_a0 1) 1 = if pp_a0 = 0 then 1 else 0
  simp -failIfUnchanged only [Numerics.pp_min.eq, Numerics.pp_add63.eq] <;> (rcases pp_a0 with _ | _ <;> simp)
#pace Numerics.pp_isZero.eq
theorem Numerics.pp_mul1.eq (pp_a0 pp_a1 : ℕ) : Numerics.pp_mul1 Numerics.Z Numerics.Z Numerics.Z Numerics.Z Numerics.Z Numerics.Z pp_a0 pp_a1 = (pp_a0 * pp_a1) := by
  delta Numerics.pp_mul1
  simp -failIfUnchanged only [] <;> pp_arith
#pace Numerics.pp_mul1.eq
theorem Numerics.pp_pick.eq (pp_a0 pp_a1 pp_a2 : ℕ) : Numerics.pp_pick Numerics.Z Numerics.Z Numerics.Z Numerics.Z Numerics.Z Numerics.Z pp_a0 pp_a1 pp_a2 = if pp_a0 = 1 then pp_a1 else pp_a2 := by
  delta Numerics.pp_pick
  --> ⊢ (have pp_f := pp_a0; have pp_p := pp_a1; have pp_q := pp_a2; have pp_j := if 1 < pp_f then pp_trap pp_0 else 0; if 1 < pp_f ∨ 18446744073709551615 < pp_p ∨ 18446744073709551615 < pp_q then if pp_f = 1 then pp_p else pp_q else wrapAdd pp_q (pp_mul1 Z Z Z Z Z Z pp_f (wrapSub pp_p pp_q))) = if pp_a0 = 1 then pp_a1 else pp_a2
  simp -failIfUnchanged only [Numerics.wrapSub.eq, Numerics.pp_mul1.eq, Numerics.wrapAdd.eq] <;> (rcases pp_a0 with _ | _ | _ <;> pp_arith)
#pace Numerics.pp_pick.eq
theorem Numerics.pp_select0.eq (pp_a0 pp_a1 pp_a2 : ℕ) : Numerics.pp_select0 Numerics.Z pp_a0 pp_a1 pp_a2 = if (pp_a0 = 0) then pp_a1 else pp_a2 := by
  delta Numerics.pp_select0
  --> ⊢ (have pp_v0 := pp_a0; have pp_v1 := pp_a1; have pp_v2 := pp_a2; pp_pick Z Z Z Z Z Z (pp_isZero pp_v0) pp_v1 pp_v2) = if pp_a0 = 0 then pp_a1 else pp_a2
  simp -failIfUnchanged only [Numerics.pp_isZero.eq, Numerics.pp_pick.eq] <;> pp_select <;> pp_arith
#pace Numerics.pp_select0.eq
theorem Numerics.pp_get_targetKey.eq (pp_a0 : ℕ) : Numerics.pp_get_targetKey Numerics.Z Numerics.Z Numerics.Z Numerics.Z Numerics.Z Numerics.Z Numerics.Z Numerics.Z Numerics.Z Numerics.Z Numerics.Z Numerics.Z Numerics.Z Numerics.Z Numerics.Z Numerics.Z Numerics.Z Numerics.Z Numerics.Z Numerics.Z Numerics.Z Numerics.Z Numerics.Z Numerics.Z Numerics.Z Numerics.Z Numerics.Z Numerics.Z Numerics.Z Numerics.Z Numerics.Z Numerics.Z Numerics.Z Numerics.Z Numerics.Z Numerics.Z Numerics.Z Numerics.Z Numerics.Z Numerics.Z Numerics.Z Numerics.Z Numerics.Z Numerics.Z Numerics.Z Numerics.Z Numerics.Z Numerics.Z Numerics.Z pp_a0 = Numerics.«targetKey» pp_a0 := by
  delta Numerics.pp_get_targetKey
  simp -failIfUnchanged only [] <;> pp_arith
#pace Numerics.pp_get_targetKey.eq
theorem Numerics.pp_get_hitRows.eq (pp_a0 : ℕ) : Numerics.pp_get_hitRows Numerics.Z Numerics.Z Numerics.Z Numerics.Z Numerics.Z Numerics.Z Numerics.Z Numerics.Z Numerics.Z Numerics.Z Numerics.Z Numerics.Z Numerics.Z Numerics.Z Numerics.Z Numerics.Z Numerics.Z Numerics.Z Numerics.Z Numerics.Z Numerics.Z Numerics.Z Numerics.Z Numerics.Z Numerics.Z Numerics.Z Numerics.Z Numerics.Z Numerics.Z Numerics.Z Numerics.Z Numerics.Z Numerics.Z Numerics.Z Numerics.Z Numerics.Z Numerics.Z Numerics.Z Numerics.Z Numerics.Z Numerics.Z Numerics.Z Numerics.Z Numerics.Z Numerics.Z Numerics.Z Numerics.Z Numerics.Z Numerics.Z pp_a0 = Numerics.«hitRows» pp_a0 := by
  delta Numerics.pp_get_hitRows
  simp -failIfUnchanged only [] <;> pp_arith
#pace Numerics.pp_get_hitRows.eq
theorem Numerics.pp_get_kernelSpill.eq (pp_a0 pp_a1 : ℕ) : Numerics.pp_get_kernelSpill Numerics.Z Numerics.Z Numerics.Z Numerics.Z Numerics.Z Numerics.Z Numerics.Z Numerics.Z Numerics.Z Numerics.Z Numerics.Z Numerics.Z Numerics.Z Numerics.Z Numerics.Z Numerics.Z Numerics.Z Numerics.Z Numerics.Z Numerics.Z Numerics.Z Numerics.Z Numerics.Z Numerics.Z Numerics.Z Numerics.Z Numerics.Z Numerics.Z Numerics.Z Numerics.Z Numerics.Z Numerics.Z Numerics.Z Numerics.Z Numerics.Z Numerics.Z Numerics.Z Numerics.Z Numerics.Z Numerics.Z Numerics.Z Numerics.Z Numerics.Z Numerics.Z Numerics.Z Numerics.Z Numerics.Z Numerics.Z Numerics.Z Numerics.Z Numerics.Z Numerics.Z Numerics.Z Numerics.Z pp_a0 pp_a1 = Numerics.«kernelSpill» pp_a0 pp_a1 := by
  delta Numerics.pp_get_kernelSpill
  simp -failIfUnchanged only [] <;> pp_arith
#pace Numerics.pp_get_kernelSpill.eq
theorem Numerics.pp_subMin.eq (pp_a0 pp_a1 : ℕ) : Numerics.pp_subMin pp_a0 pp_a1 = pp_a0 - pp_a1 := by
  delta Numerics.pp_subMin
  --> ⊢ pp_a0 - pp_min pp_a0 pp_a1 = pp_a0 - pp_a1
  simp -failIfUnchanged only [Numerics.pp_min.eq] <;> pp_arith
#pace Numerics.pp_subMin.eq
theorem Numerics.pp_add_13835058055282163712.eq (pp_a0 pp_a1 : ℕ) : Numerics.pp_add_13835058055282163712 Numerics.Z Numerics.Z Numerics.Z pp_a0 pp_a1 = (pp_a0 + pp_a1) := by
  delta Numerics.pp_add_13835058055282163712
  simp -failIfUnchanged only [] <;> pp_arith
#pace Numerics.pp_add_13835058055282163712.eq
theorem Numerics.pp_get_ingredient.eq (pp_a0 : ℕ) : Numerics.pp_get_ingredient Numerics.Z Numerics.Z Numerics.Z Numerics.Z Numerics.Z Numerics.Z Numerics.Z Numerics.Z Numerics.Z Numerics.Z Numerics.Z Numerics.Z Numerics.Z Numerics.Z Numerics.Z Numerics.Z Numerics.Z Numerics.Z Numerics.Z Numerics.Z Numerics.Z Numerics.Z Numerics.Z Numerics.Z Numerics.Z Numerics.Z Numerics.Z Numerics.Z Numerics.Z Numerics.Z Numerics.Z Numerics.Z Numerics.Z Numerics.Z Numerics.Z Numerics.Z Numerics.Z Numerics.Z Numerics.Z Numerics.Z Numerics.Z Numerics.Z Numerics.Z Numerics.Z Numerics.Z Numerics.Z Numerics.Z Numerics.Z Numerics.Z pp_a0 = Numerics.«ingredient» pp_a0 := by
  delta Numerics.pp_get_ingredient
  simp -failIfUnchanged only [] <;> pp_arith
#pace Numerics.pp_get_ingredient.eq
theorem Numerics.pp_get_roughInputs.eq (pp_a0 : ℕ) : Numerics.pp_get_roughInputs Numerics.Z Numerics.Z Numerics.Z Numerics.Z Numerics.Z Numerics.Z Numerics.Z Numerics.Z Numerics.Z Numerics.Z Numerics.Z Numerics.Z Numerics.Z Numerics.Z Numerics.Z Numerics.Z Numerics.Z Numerics.Z Numerics.Z Numerics.Z Numerics.Z Numerics.Z Numerics.Z Numerics.Z Numerics.Z Numerics.Z Numerics.Z Numerics.Z Numerics.Z Numerics.Z Numerics.Z Numerics.Z Numerics.Z Numerics.Z Numerics.Z Numerics.Z Numerics.Z Numerics.Z Numerics.Z Numerics.Z Numerics.Z Numerics.Z Numerics.Z Numerics.Z Numerics.Z Numerics.Z Numerics.Z Numerics.Z Numerics.Z pp_a0 = Numerics.«roughInputs» pp_a0 := by
  delta Numerics.pp_get_roughInputs
  simp -failIfUnchanged only [] <;> pp_arith
#pace Numerics.pp_get_roughInputs.eq
theorem Numerics.pp_get_roughRounding.eq (pp_a0 : ℕ) : Numerics.pp_get_roughRounding Numerics.Z Numerics.Z Numerics.Z Numerics.Z Numerics.Z Numerics.Z Numerics.Z Numerics.Z Numerics.Z Numerics.Z Numerics.Z Numerics.Z Numerics.Z Numerics.Z Numerics.Z Numerics.Z Numerics.Z Numerics.Z Numerics.Z Numerics.Z Numerics.Z Numerics.Z Numerics.Z Numerics.Z Numerics.Z Numerics.Z Numerics.Z Numerics.Z Numerics.Z Numerics.Z Numerics.Z Numerics.Z Numerics.Z Numerics.Z Numerics.Z Numerics.Z Numerics.Z Numerics.Z Numerics.Z Numerics.Z Numerics.Z Numerics.Z Numerics.Z Numerics.Z Numerics.Z Numerics.Z Numerics.Z Numerics.Z Numerics.Z pp_a0 = Numerics.«roughRounding» pp_a0 := by
  delta Numerics.pp_get_roughRounding
  simp -failIfUnchanged only [] <;> pp_arith
#pace Numerics.pp_get_roughRounding.eq
theorem Numerics.pp_get_fineInputs.eq (pp_a0 : ℕ) : Numerics.pp_get_fineInputs Numerics.Z Numerics.Z Numerics.Z Numerics.Z Numerics.Z Numerics.Z Numerics.Z Numerics.Z Numerics.Z Numerics.Z Numerics.Z Numerics.Z Numerics.Z Numerics.Z Numerics.Z Numerics.Z Numerics.Z Numerics.Z Numerics.Z Numerics.Z Numerics.Z Numerics.Z Numerics.Z Numerics.Z Numerics.Z Numerics.Z Numerics.Z Numerics.Z Numerics.Z Numerics.Z Numerics.Z Numerics.Z Numerics.Z Numerics.Z Numerics.Z Numerics.Z Numerics.Z Numerics.Z Numerics.Z Numerics.Z Numerics.Z Numerics.Z Numerics.Z Numerics.Z Numerics.Z Numerics.Z Numerics.Z Numerics.Z Numerics.Z pp_a0 = Numerics.«fineInputs» pp_a0 := by
  delta Numerics.pp_get_fineInputs
  simp -failIfUnchanged only [] <;> pp_arith
#pace Numerics.pp_get_fineInputs.eq
theorem Numerics.pp_get_fineRounding.eq (pp_a0 : ℕ) : Numerics.pp_get_fineRounding Numerics.Z Numerics.Z Numerics.Z Numerics.Z Numerics.Z Numerics.Z Numerics.Z Numerics.Z Numerics.Z Numerics.Z Numerics.Z Numerics.Z Numerics.Z Numerics.Z Numerics.Z Numerics.Z Numerics.Z Numerics.Z Numerics.Z Numerics.Z Numerics.Z Numerics.Z Numerics.Z Numerics.Z Numerics.Z Numerics.Z Numerics.Z Numerics.Z Numerics.Z Numerics.Z Numerics.Z Numerics.Z Numerics.Z Numerics.Z Numerics.Z Numerics.Z Numerics.Z Numerics.Z Numerics.Z Numerics.Z Numerics.Z Numerics.Z Numerics.Z Numerics.Z Numerics.Z Numerics.Z Numerics.Z Numerics.Z Numerics.Z pp_a0 = Numerics.«fineRounding» pp_a0 := by
  delta Numerics.pp_get_fineRounding
  simp -failIfUnchanged only [] <;> pp_arith
#pace Numerics.pp_get_fineRounding.eq
theorem Numerics.pp_nonzero.eq (pp_a0 : ℕ) : Numerics.pp_nonzero pp_a0 = if pp_a0 = 0 then 0 else 1 := by
  delta Numerics.pp_nonzero
  --> ⊢ pp_isZero (pp_isZero pp_a0) = if pp_a0 = 0 then 0 else 1
  simp -failIfUnchanged only [Numerics.pp_isZero.eq] <;> pp_arith
#pace Numerics.pp_nonzero.eq
theorem Numerics.pp_lt.eq (pp_a0 pp_a1 : ℕ) : Numerics.pp_lt pp_a0 pp_a1 = if pp_a0 < pp_a1 then 1 else 0 := by
  delta Numerics.pp_lt
  --> ⊢ pp_nonzero (pp_subMin pp_a1 pp_a0) = if pp_a0 < pp_a1 then 1 else 0
  simp -failIfUnchanged only [Numerics.pp_subMin.eq, Numerics.pp_nonzero.eq] <;> pp_arith
#pace Numerics.pp_lt.eq
theorem Numerics.pp_select1.eq (pp_a0 pp_a1 pp_a2 pp_a3 : ℕ) : Numerics.pp_select1 Numerics.Z pp_a0 pp_a1 pp_a2 pp_a3 = if (pp_a0 < pp_a1) then pp_a2 else pp_a3 := by
  delta Numerics.pp_select1
  --> ⊢ (have pp_v0 := pp_a0; have pp_v1 := pp_a1; have pp_v2 := pp_a2; have pp_v3 := pp_a3; pp_pick Z Z Z Z Z Z (pp_lt pp_v0 pp_v1) pp_v2 pp_v3) = …
  simp -failIfUnchanged only [Numerics.pp_lt.eq, Numerics.pp_pick.eq] <;> pp_select <;> pp_arith

-- Left out here: 10 repetitive declarations (eq, eq, eq, …, eq).
theorem Numerics.pp_same.eq (pp_a0 pp_a1 : ℕ) : Numerics.pp_same pp_a0 pp_a1 = if pp_a0 = pp_a1 then 1 else 0 := by
  delta Numerics.pp_same
  --> ⊢ (if 18446744073709551615 < pp_a0 ∨ 18446744073709551615 < pp_a1 then if pp_a0 = pp_a1 then 1 else 0 else pp_isZero (wrapSub pp_a0 pp_a1)) = if pp_a0 = pp_a1 then 1 else 0
  simp -failIfUnchanged only [Numerics.wrapSub.eq, Numerics.pp_isZero.eq] <;> pp_arith
#pace Numerics.pp_same.eq
theorem Numerics.pp_select2.eq (pp_a0 pp_a1 pp_a2 pp_a3 : ℕ) : Numerics.pp_select2 Numerics.Z pp_a0 pp_a1 pp_a2 pp_a3 = if (pp_a0 = pp_a1) then pp_a2 else pp_a3 := by
  delta Numerics.pp_select2
  --> ⊢ (have pp_v0 := pp_a0; have pp_v1 := pp_a1; have pp_v2 := pp_a2; have pp_v3 := pp_a3; pp_pick Z Z Z Z Z Z (pp_same pp_v0 pp_v1) pp_v2 pp_v3) = …
  simp -failIfUnchanged only [Numerics.pp_same.eq, Numerics.pp_pick.eq] <;> pp_select <;> pp_arith
#pace Numerics.pp_select2.eq
theorem Numerics.pp_get_gPattern.eq (pp_a0 : ℕ) : Numerics.pp_get_gPattern Numerics.Z Numerics.Z Numerics.Z Numerics.Z Numerics.Z Numerics.Z Numerics.Z Numerics.Z Numerics.Z Numerics.Z Numerics.Z Numerics.Z Numerics.Z Numerics.Z Numerics.Z Numerics.Z Numerics.Z Numerics.Z Numerics.Z Numerics.Z Numerics.Z Numerics.Z Numerics.Z Numerics.Z Numerics.Z Numerics.Z Numerics.Z Numerics.Z Numerics.Z Numerics.Z Numerics.Z Numerics.Z Numerics.Z Numerics.Z Numerics.Z Numerics.Z Numerics.Z Numerics.Z Numerics.Z Numerics.Z Numerics.Z Numerics.Z Numerics.Z Numerics.Z Numerics.Z Numerics.Z Numerics.Z Numerics.Z Numerics.Z pp_a0 = Numerics.«gPattern» pp_a0 := by
  delta Numerics.pp_get_gPattern
  simp -failIfUnchanged only [] <;> pp_arith
#pace Numerics.pp_get_gPattern.eq
theorem Numerics.pp_get_gLiteral.eq (pp_a0 : ℕ) : Numerics.pp_get_gLiteral Numerics.Z Numerics.Z Numerics.Z Numerics.Z Numerics.Z Numerics.Z Numerics.Z Numerics.Z Numerics.Z Numerics.Z Numerics.Z Numerics.Z Numerics.Z Numerics.Z Numerics.Z Numerics.Z Numerics.Z Numerics.Z Numerics.Z Numerics.Z Numerics.Z Numerics.Z Numerics.Z Numerics.Z Numerics.Z Numerics.Z Numerics.Z Numerics.Z Numerics.Z Numerics.Z Numerics.Z Numerics.Z Numerics.Z Numerics.Z Numerics.Z Numerics.Z Numerics.Z Numerics.Z Numerics.Z Numerics.Z Numerics.Z Numerics.Z Numerics.Z Numerics.Z Numerics.Z Numerics.Z Numerics.Z Numerics.Z Numerics.Z pp_a0 = Numerics.«gLiteral» pp_a0 := by
  delta Numerics.pp_get_gLiteral
  simp -failIfUnchanged only [] <;> pp_arith
#pace Numerics.pp_get_gLiteral.eq
theorem Numerics.pp_positive.eq (pp_a0 : ℕ) : Numerics.pp_positive pp_a0 = min pp_a0 1 := by
  delta Numerics.pp_positive
  --> ⊢ pp_nonzero pp_a0 = min pp_a0 1
  simp -failIfUnchanged only [Numerics.pp_nonzero.eq] <;> pp_arith
#pace Numerics.pp_positive.eq
theorem Numerics.pp_get_gHeader.eq (pp_a0 : ℕ) : Numerics.pp_get_gHeader Numerics.Z Numerics.Z Numerics.Z Numerics.Z Numerics.Z Numerics.Z Numerics.Z Numerics.Z Numerics.Z Numerics.Z Numerics.Z Numerics.Z Numerics.Z Numerics.Z Numerics.Z Numerics.Z Numerics.Z Numerics.Z Numerics.Z Numerics.Z Numerics.Z Numerics.Z Numerics.Z Numerics.Z Numerics.Z Numerics.Z Numerics.Z Numerics.Z Numerics.Z Numerics.Z Numerics.Z Numerics.Z Numerics.Z Numerics.Z Numerics.Z Numerics.Z Numerics.Z Numerics.Z Numerics.Z Numerics.Z Numerics.Z Numerics.Z Numerics.Z Numerics.Z Numerics.Z Numerics.Z Numerics.Z Numerics.Z Numerics.Z pp_a0 = Numerics.«gHeader» pp_a0 := by
  delta Numerics.pp_get_gHeader
  simp -failIfUnchanged only [] <;> pp_arith
#pace Numerics.pp_get_gHeader.eq
theorem Numerics.pp_get_allTables.eq (pp_a0 : ℕ) : Numerics.pp_get_allTables Numerics.Z Numerics.Z Numerics.Z Numerics.Z Numerics.Z Numerics.Z Numerics.Z Numerics.Z Numerics.Z Numerics.Z Numerics.Z Numerics.Z Numerics.Z Numerics.Z Numerics.Z Numerics.Z Numerics.Z Numerics.Z Numerics.Z Numerics.Z Numerics.Z Numerics.Z Numerics.Z Numerics.Z Numerics.Z Numerics.Z Numerics.Z Numerics.Z Numerics.Z Numerics.Z Numerics.Z Numerics.Z Numerics.Z Numerics.Z Numerics.Z Numerics.Z Numerics.Z Numerics.Z Numerics.Z Numerics.Z Numerics.Z Numerics.Z Numerics.Z Numerics.Z Numerics.Z Numerics.Z Numerics.Z Numerics.Z Numerics.Z pp_a0 = Numerics.«allTables» pp_a0 := by
  delta Numerics.pp_get_allTables
  simp -failIfUnchanged only [] <;> pp_arith
#pace Numerics.pp_get_allTables.eq
theorem Numerics.pp_times64.eq (pp_a0 : ℕ) : Numerics.pp_times64 Numerics.Z pp_a0 = pp_a0 * 64 := by
  delta Numerics.pp_times64
  --> ⊢ (have pp_j := if 288230376151711743 < pp_a0 then pp_trap pp_0 else 0; if 288230376151711743 < pp_a0 then pp_a0 * 64 else wrapTimes64 pp_a0) = pp_a0 * 64
  simp -failIfUnchanged only [Numerics.wrapTimes64.eq] <;> exact PP.no_wrap rfl
#pace Numerics.pp_times64.eq
theorem Numerics.pp_part_stepBack.eq (pp_a0 : ℕ) : Numerics.pp_part_stepBack Numerics.Z Numerics.Z Numerics.Z Numerics.Z Numerics.Z Numerics.Z Numerics.Z Numerics.Z Numerics.Z Numerics.Z Numerics.Z Numerics.Z Numerics.Z Numerics.Z Numerics.Z Numerics.Z Numerics.Z Numerics.Z Numerics.Z Numerics.Z Numerics.Z Numerics.Z Numerics.Z Numerics.Z Numerics.Z Numerics.Z Numerics.Z Numerics.Z Numerics.Z Numerics.Z Numerics.Z Numerics.Z Numerics.Z Numerics.Z Numerics.Z Numerics.Z Numerics.Z Numerics.Z Numerics.Z Numerics.Z Numerics.Z Numerics.Z Numerics.Z Numerics.Z Numerics.Z Numerics.Z Numerics.Z Numerics.Z Numerics.Z Numerics.Z Numerics.Z Numerics.Z Numerics.Z Numerics.Z Numerics.Z Numerics.Z Numerics.Z pp_a0 = Numerics.«stepBack» pp_a0 := by
  delta Numerics.pp_part_stepBack
  --> ⊢ (have pp_p := pp_a0; have pp_j := if 131072 ≤ pp_p then pp_trap pp_0 else 0; if 131072 ≤ pp_p then stepBack (pp_copy pp_p) else pp_get_allTables Z Z Z Z Z Z Z Z Z Z Z Z Z Z Z Z Z Z Z Z Z Z Z Z Z Z Z Z Z Z Z Z Z Z Z Z Z Z Z Z Z Z Z Z Z Z Z Z Z (pp_add63 Z Z Z pp_p 1390256)) = stepBack pp_a0
  simp -failIfUnchanged only [Numerics.pp_copy.eq, Numerics.pp_add63.eq, Numerics.pp_get_allTables.eq] <;> pp_part Numerics.allTables
#pace Numerics.pp_part_stepBack.eq
theorem Numerics.pp_part_cellId.eq (pp_a0 : ℕ) : Numerics.pp_part_cellId Numerics.Z Numerics.Z Numerics.Z Numerics.Z Numerics.Z Numerics.Z Numerics.Z Numerics.Z Numerics.Z Numerics.Z Numerics.Z Numerics.Z Numerics.Z Numerics.Z Numerics.Z Numerics.Z Numerics.Z Numerics.Z Numerics.Z Numerics.Z Numerics.Z Numerics.Z Numerics.Z Numerics.Z Numerics.Z Numerics.Z Numerics.Z Numerics.Z Numerics.Z Numerics.Z Numerics.Z Numerics.Z Numerics.Z Numerics.Z Numerics.Z Numerics.Z Numerics.Z Numerics.Z Numerics.Z Numerics.Z Numerics.Z Numerics.Z Numerics.Z Numerics.Z Numerics.Z Numerics.Z Numerics.Z Numerics.Z Numerics.Z Numerics.Z Numerics.Z Numerics.Z Numerics.Z Numerics.Z Numerics.Z Numerics.Z Numerics.Z pp_a0 = Numerics.«cellId» pp_a0 := by
  delta Numerics.pp_part_cellId
  --> ⊢ (have pp_p := pp_a0; have pp_j := if 4194304 ≤ pp_p then pp_trap pp_0 else 0; if 4194304 ≤ pp_p then cellId (pp_copy pp_p) else pp_get_allTables Z Z Z Z Z Z Z Z Z Z Z Z Z Z Z Z Z Z Z Z Z Z Z Z Z Z Z Z Z Z Z Z Z Z Z Z Z Z Z Z Z Z Z Z Z Z Z Z Z (pp_add63 Z Z Z pp_p 16928528)) = cellId pp_a0
  simp -failIfUnchanged only [Numerics.pp_copy.eq, Numerics.pp_add63.eq, Numerics.pp_get_allTables.eq] <;> pp_part Numerics.allTables
#pace Numerics.pp_part_cellId.eq
theorem Numerics.pp_part_moveId.eq (pp_a0 : ℕ) : Numerics.pp_part_moveId Numerics.Z Numerics.Z Numerics.Z Numerics.Z Numerics.Z Numerics.Z Numerics.Z Numerics.Z Numerics.Z Numerics.Z Numerics.Z Numerics.Z Numerics.Z Numerics.Z Numerics.Z Numerics.Z Numerics.Z Numerics.Z Numerics.Z Numerics.Z Numerics.Z Numerics.Z Numerics.Z Numerics.Z Numerics.Z Numerics.Z Numerics.Z Numerics.Z Numerics.Z Numerics.Z Numerics.Z Numerics.Z Numerics.Z Numerics.Z Numerics.Z Numerics.Z Numerics.Z Numerics.Z Numerics.Z Numerics.Z Numerics.Z Numerics.Z Numerics.Z Numerics.Z Numerics.Z Numerics.Z Numerics.Z Numerics.Z Numerics.Z Numerics.Z Numerics.Z Numerics.Z Numerics.Z Numerics.Z Numerics.Z Numerics.Z Numerics.Z pp_a0 = Numerics.«moveId» pp_a0 := by
  delta Numerics.pp_part_moveId
  --> ⊢ (have pp_p := pp_a0; have pp_j := if 131072 ≤ pp_p then pp_trap pp_0 else 0; if 131072 ≤ pp_p then moveId (pp_copy pp_p) else pp_get_allTables Z Z Z Z Z Z Z Z Z Z Z Z Z Z Z Z Z Z Z Z Z Z Z Z Z Z Z Z Z Z Z Z Z Z Z Z Z Z Z Z Z Z Z Z Z Z Z Z Z (pp_add63 Z Z Z pp_p 1259184)) = moveId pp_a0
  simp -failIfUnchanged only [Numerics.pp_copy.eq, Numerics.pp_add63.eq, Numerics.pp_get_allTables.eq] <;> pp_part Numerics.allTables
#pace Numerics.pp_part_moveId.eq
theorem Numerics.pp_part_scanRows.eq (pp_a0 : ℕ) : Numerics.pp_part_scanRows Numerics.Z Numerics.Z Numerics.Z Numerics.Z Numerics.Z Numerics.Z Numerics.Z Numerics.Z Numerics.Z Numerics.Z Numerics.Z Numerics.Z Numerics.Z Numerics.Z Numerics.Z Numerics.Z Numerics.Z Numerics.Z Numerics.Z Numerics.Z Numerics.Z Numerics.Z Numerics.Z Numerics.Z Numerics.Z Numerics.Z Numerics.Z Numerics.Z Numerics.Z Numerics.Z Numerics.Z Numerics.Z Numerics.Z Numerics.Z Numerics.Z Numerics.Z Numerics.Z Numerics.Z Numerics.Z Numerics.Z Numerics.Z Numerics.Z Numerics.Z Numerics.Z Numerics.Z Numerics.Z Numerics.Z Numerics.Z Numerics.Z Numerics.Z Numerics.Z Numerics.Z Numerics.Z Numerics.Z Numerics.Z Numerics.Z Numerics.Z pp_a0 = Numerics.«scanRows» pp_a0 := by
  delta Numerics.pp_part_scanRows
  --> ⊢ (have pp_p := pp_a0; have pp_j := if 524358 ≤ pp_p then pp_trap pp_0 else 0; if 524358 ≤ pp_p then scanRows (pp_copy pp_p) else pp_get_allTables Z Z Z Z Z Z Z Z Z Z Z Z Z Z Z Z Z Z Z Z Z Z Z Z Z Z Z Z Z Z Z Z Z Z Z Z Z Z Z Z Z Z Z Z Z Z Z Z Z (pp_add63 Z Z Z pp_p 0)) = scanRows pp_a0
  simp -failIfUnchanged only [Numerics.pp_copy.eq, Numerics.pp_add63.eq, Numerics.pp_get_allTables.eq] <;> pp_part Numerics.allTables
#pace Numerics.pp_part_scanRows.eq
theorem Numerics.pp_finished.eq (pp_a0 : ℕ) : Numerics.pp_finished Numerics.Z Numerics.Z Numerics.Z Numerics.Z Numerics.Z Numerics.Z pp_a0 = pp_a0 := by
  delta Numerics.pp_finished
  --> ⊢ (have pp_p := pp_a0; have pp_j := pp_fence Z Z Z Z pp_p; pp_p) = pp_a0
  simp -failIfUnchanged only [] <;> pp_arith
#pace Numerics.pp_finished.eq
theorem Numerics.pp_get_blockRows.eq (pp_a0 : ℕ) : Numerics.pp_get_blockRows Numerics.Z Numerics.Z Numerics.Z Numerics.Z Numerics.Z Numerics.Z Numerics.Z Numerics.Z Numerics.Z Numerics.Z Numerics.Z Numerics.Z Numerics.Z Numerics.Z Numerics.Z Numerics.Z Numerics.Z Numerics.Z Numerics.Z Numerics.Z Numerics.Z Numerics.Z Numerics.Z Numerics.Z Numerics.Z Numerics.Z Numerics.Z Numerics.Z Numerics.Z Numerics.Z Numerics.Z Numerics.Z Numerics.Z Numerics.Z Numerics.Z Numerics.Z Numerics.Z Numerics.Z Numerics.Z Numerics.Z Numerics.Z Numerics.Z Numerics.Z Numerics.Z Numerics.Z Numerics.Z Numerics.Z Numerics.Z Numerics.Z pp_a0 = Numerics.«blockRows» pp_a0 := by
  delta Numerics.pp_get_blockRows
  simp -failIfUnchanged only [] <;> pp_arith
#pace Numerics.pp_get_blockRows.eq
theorem Numerics.pp_mul10.eq (pp_a0 pp_a1 : ℕ) : Numerics.pp_mul10 Numerics.Z Numerics.Z Numerics.Z Numerics.Z Numerics.Z Numerics.Z pp_a0 pp_a1 = (pp_a0 * pp_a1) := by
  delta Numerics.pp_mul10
  simp -failIfUnchanged only [] <;> pp_arith
#pace Numerics.pp_mul10.eq
theorem Numerics.pp_le.eq (pp_a0 pp_a1 : ℕ) : Numerics.pp_le pp_a0 pp_a1 = if pp_a0 ≤ pp_a1 then 1 else 0 := by
  delta Numerics.pp_le
  --> ⊢ pp_isZero (pp_subMin pp_a0 pp_a1) = if pp_a0 ≤ pp_a1 then 1 else 0
  simp -failIfUnchanged only [Numerics.pp_subMin.eq, Numerics.pp_isZero.eq] <;> pp_arith
#pace Numerics.pp_le.eq
theorem Numerics.pp_select3.eq (pp_a0 pp_a1 pp_a2 pp_a3 : ℕ) : Numerics.pp_select3 Numerics.Z pp_a0 pp_a1 pp_a2 pp_a3 = if (pp_a0 ≤ pp_a1) then pp_a2 else pp_a3 := by
  delta Numerics.pp_select3
  --> ⊢ (have pp_v0 := pp_a0; have pp_v1 := pp_a1; have pp_v2 := pp_a2; have pp_v3 := pp_a3; pp_pick Z Z Z Z Z Z (pp_le pp_v0 pp_v1) pp_v2 pp_v3) = …
  simp -failIfUnchanged only [Numerics.pp_le.eq, Numerics.pp_pick.eq] <;> pp_select <;> pp_arith
#pace Numerics.pp_select3.eq
theorem Numerics.pp_part_freshLanes.eq (pp_a0 : ℕ) : Numerics.pp_part_freshLanes Numerics.Z Numerics.Z Numerics.Z Numerics.Z Numerics.Z Numerics.Z Numerics.Z Numerics.Z Numerics.Z Numerics.Z Numerics.Z Numerics.Z Numerics.Z Numerics.Z Numerics.Z Numerics.Z Numerics.Z Numerics.Z Numerics.Z Numerics.Z Numerics.Z Numerics.Z Numerics.Z Numerics.Z Numerics.Z Numerics.Z Numerics.Z Numerics.Z Numerics.Z Numerics.Z Numerics.Z Numerics.Z Numerics.Z Numerics.Z Numerics.Z Numerics.Z Numerics.Z Numerics.Z Numerics.Z Numerics.Z Numerics.Z Numerics.Z Numerics.Z Numerics.Z Numerics.Z Numerics.Z Numerics.Z Numerics.Z Numerics.Z Numerics.Z Numerics.Z Numerics.Z Numerics.Z Numerics.Z Numerics.Z Numerics.Z Numerics.Z pp_a0 = Numerics.«freshLanes» pp_a0 := by
  delta Numerics.pp_part_freshLanes
  --> ⊢ (have pp_p := pp_a0; have pp_j := if 524288 ≤ pp_p then pp_trap pp_0 else 0; if 524288 ≤ pp_p then freshLanes (pp_copy pp_p) else pp_get_allTables Z Z Z Z Z Z Z Z Z Z Z Z Z Z Z Z Z Z Z Z Z Z Z Z Z Z Z Z Z Z Z Z Z Z Z Z Z Z Z Z Z Z Z Z Z Z Z Z Z (pp_add63 Z Z Z pp_p 2406080)) = freshLanes pp_a0
  simp -failIfUnchanged only [Numerics.pp_copy.eq, Numerics.pp_add63.eq, Numerics.pp_get_allTables.eq] <;> pp_part Numerics.allTables
#pace Numerics.pp_part_freshLanes.eq
theorem Numerics.pp_mul16.eq (pp_a0 pp_a1 : ℕ) : Numerics.pp_mul16 Numerics.Z Numerics.Z Numerics.Z Numerics.Z Numerics.Z Numerics.Z pp_a0 pp_a1 = (pp_a0 * pp_a1) := by
  delta Numerics.pp_mul16
  simp -failIfUnchanged only [] <;> pp_arith
#pace Numerics.pp_mul16.eq
theorem Numerics.pp_mul64.eq (pp_a0 pp_a1 : ℕ) : Numerics.pp_mul64 Numerics.Z Numerics.Z Numerics.Z Numerics.Z Numerics.Z Numerics.Z pp_a0 pp_a1 = (pp_a0 * pp_a1) := by
  delta Numerics.pp_mul64
  simp -failIfUnchanged only [] <;> pp_arith
#pace Numerics.pp_mul64.eq
theorem Numerics.pp_add64.eq (pp_a0 pp_a1 : ℕ) : Numerics.pp_add64 Numerics.Z Numerics.Z Numerics.Z pp_a0 pp_a1 = (pp_a0 + pp_a1) := by
  delta Numerics.pp_add64
  simp -failIfUnchanged only [] <;> pp_arith
#pace Numerics.pp_add64.eq
theorem Numerics.pp_part_firstEnds.eq (pp_a0 : ℕ) : Numerics.pp_part_firstEnds Numerics.Z Numerics.Z Numerics.Z Numerics.Z Numerics.Z Numerics.Z Numerics.Z Numerics.Z Numerics.Z Numerics.Z Numerics.Z Numerics.Z Numerics.Z Numerics.Z Numerics.Z Numerics.Z Numerics.Z Numerics.Z Numerics.Z Numerics.Z Numerics.Z Numerics.Z Numerics.Z Numerics.Z Numerics.Z Numerics.Z Numerics.Z Numerics.Z Numerics.Z Numerics.Z Numerics.Z Numerics.Z Numerics.Z Numerics.Z Numerics.Z Numerics.Z Numerics.Z Numerics.Z Numerics.Z Numerics.Z Numerics.Z Numerics.Z Numerics.Z Numerics.Z Numerics.Z Numerics.Z Numerics.Z Numerics.Z Numerics.Z Numerics.Z Numerics.Z Numerics.Z Numerics.Z Numerics.Z Numerics.Z Numerics.Z Numerics.Z pp_a0 = Numerics.«firstEnds» pp_a0 := by
  delta Numerics.pp_part_firstEnds
  --> ⊢ (have pp_p := pp_a0; have pp_j := if 8192 ≤ pp_p then pp_trap pp_0 else 0; if 8192 ≤ pp_p then firstEnds (pp_copy pp_p) else pp_get_allTables Z Z Z Z Z Z Z Z Z Z Z Z Z Z Z Z Z Z Z Z Z Z Z Z Z Z Z Z Z Z Z Z Z Z Z Z Z Z Z Z Z Z Z Z Z Z Z Z Z (pp_add63 Z Z Z pp_p 638224)) = firstEnds pp_a0
  simp -failIfUnchanged only [Numerics.pp_copy.eq, Numerics.pp_add63.eq, Numerics.pp_get_allTables.eq] <;> pp_part Numerics.allTables
#pace Numerics.pp_part_firstEnds.eq
theorem Numerics.pp_select4.eq (pp_a0 pp_a1 pp_a2 pp_a3 pp_a4 pp_a5 : ℕ) : Numerics.pp_select4 Numerics.Z Numerics.Z Numerics.Z Numerics.Z Numerics.Z Numerics.Z Numerics.Z Numerics.Z Numerics.Z Numerics.Z Numerics.Z Numerics.Z pp_a0 pp_a1 pp_a2 pp_a3 pp_a4 pp_a5 = if ((pp_a0 ≤ pp_a1) ∧ (pp_a2 < pp_a3)) then pp_a4 else pp_a5 := by
  delta Numerics.pp_select4
  --> ⊢ (have pp_v0 := pp_a0; have pp_v1 := pp_a1; have pp_v2 := pp_a2; have pp_v3 := pp_a3; have pp_v4 := pp_a4; have pp_v5 := pp_a5; pp_pick Z Z Z Z Z Z (pp_mul1 Z Z Z Z Z Z (pp_le pp_v0 pp_v1) (pp_lt pp_v2 pp_v3)) pp_v4 pp_v5) = …
  simp -failIfUnchanged only [Numerics.pp_le.eq, Numerics.pp_lt.eq, Numerics.pp_mul1.eq, Numerics.pp_pick.eq] <;> pp_select <;> pp_arith
#pace Numerics.pp_select4.eq
theorem Numerics.pp_times16777216.eq (pp_a0 : ℕ) : Numerics.pp_times16777216 Numerics.Z pp_a0 = pp_a0 * 16777216 := …  -- left out, as it's much like another proof
#pace Numerics.pp_times16777216.eq
theorem Numerics.pp_times4294967296.eq (pp_a0 : ℕ) : Numerics.pp_times4294967296 Numerics.Z pp_a0 = pp_a0 * 4294967296 := …  -- left out, as it's much like another proof
#pace Numerics.pp_times4294967296.eq
theorem Numerics.pp_times1099511627776.eq (pp_a0 : ℕ) : Numerics.pp_times1099511627776 Numerics.Z pp_a0 = pp_a0 * 1099511627776 := …  -- left out, as it's much like another proof
#pace Numerics.pp_times1099511627776.eq
theorem Numerics.pp_times72057594037927936.eq (pp_a0 : ℕ) : Numerics.pp_times72057594037927936 Numerics.Z pp_a0 = pp_a0 * 72057594037927936 := …  -- left out, as it's much like another proof
#pace Numerics.pp_times72057594037927936.eq
theorem Numerics.pp_mul40.eq (pp_a0 pp_a1 : ℕ) : Numerics.pp_mul40 Numerics.Z Numerics.Z Numerics.Z Numerics.Z Numerics.Z Numerics.Z pp_a0 pp_a1 = (pp_a0 * pp_a1) := by
  delta Numerics.pp_mul40
  simp -failIfUnchanged only [] <;> pp_arith
#pace Numerics.pp_mul40.eq
theorem Numerics.pp_times1024.eq (pp_a0 : ℕ) : Numerics.pp_times1024 Numerics.Z pp_a0 = pp_a0 * 1024 := …  -- left out, as it's much like another proof
#pace Numerics.pp_times1024.eq
theorem Numerics.pp_mul_2740189134785.eq (pp_a0 pp_a1 : ℕ) : Numerics.pp_mul_2740189134785 Numerics.Z Numerics.Z Numerics.Z Numerics.Z Numerics.Z Numerics.Z pp_a0 pp_a1 = (pp_a0 * pp_a1) := by
  delta Numerics.pp_mul_2740189134785
  --> ⊢ (have pp_j := if 2740189134785 < pp_a0 ∨ 6731923 < pp_a1 then pp_trap pp_0 else 0; pp_a0 * pp_a1) = pp_a0 * pp_a1
  simp -failIfUnchanged only [] <;> pp_arith
#pace Numerics.pp_mul_2740189134785.eq
theorem Numerics.pp_add_18446744073701163008.eq (pp_a0 pp_a1 : ℕ) : Numerics.pp_add_18446744073701163008 Numerics.Z Numerics.Z Numerics.Z pp_a0 pp_a1 = (pp_a0 + pp_a1) := by
  delta Numerics.pp_add_18446744073701163008
  simp -failIfUnchanged only [] <;> pp_arith
#pace Numerics.pp_add_18446744073701163008.eq
theorem Numerics.pp_select5.eq (pp_a0 pp_a1 pp_a2 pp_a3 : ℕ) : Numerics.pp_select5 Numerics.Z pp_a0 pp_a1 pp_a2 pp_a3 = if (pp_a0 > pp_a1) then pp_a2 else pp_a3 := by
  delta Numerics.pp_select5
  --> ⊢ (have pp_v0 := pp_a0; have pp_v1 := pp_a1; have pp_v2 := pp_a2; have pp_v3 := pp_a3; pp_pick Z Z Z Z Z Z (pp_lt pp_v1 pp_v0) pp_v2 pp_v3) = …
  simp -failIfUnchanged only [Numerics.pp_lt.eq, Numerics.pp_pick.eq] <;> pp_select <;> pp_arith
#pace Numerics.pp_select5.eq
theorem Numerics.pp_part_harmStep.eq (pp_a0 : ℕ) : Numerics.pp_part_harmStep Numerics.Z Numerics.Z Numerics.Z Numerics.Z Numerics.Z Numerics.Z Numerics.Z Numerics.Z Numerics.Z Numerics.Z Numerics.Z Numerics.Z Numerics.Z Numerics.Z Numerics.Z Numerics.Z Numerics.Z Numerics.Z Numerics.Z Numerics.Z Numerics.Z Numerics.Z Numerics.Z Numerics.Z Numerics.Z Numerics.Z Numerics.Z Numerics.Z Numerics.Z Numerics.Z Numerics.Z Numerics.Z Numerics.Z Numerics.Z Numerics.Z Numerics.Z Numerics.Z Numerics.Z Numerics.Z Numerics.Z Numerics.Z Numerics.Z Numerics.Z Numerics.Z Numerics.Z Numerics.Z Numerics.Z Numerics.Z Numerics.Z Numerics.Z Numerics.Z Numerics.Z Numerics.Z Numerics.Z Numerics.Z Numerics.Z Numerics.Z pp_a0 = Numerics.«harmStep» pp_a0 := by
  delta Numerics.pp_part_harmStep
  --> ⊢ (have pp_p := pp_a0; have pp_j := if 4096 ≤ pp_p then pp_trap pp_0 else 0; if 4096 ≤ pp_p then harmStep (pp_copy pp_p) else pp_get_allTables Z Z Z Z Z Z Z Z Z Z Z Z Z Z Z Z Z Z Z Z Z Z Z Z Z Z Z Z Z Z Z Z Z Z Z Z Z Z Z Z Z Z Z Z Z Z Z Z Z (pp_add63 Z Z Z pp_p 562784)) = harmStep pp_a0
  simp -failIfUnchanged only [Numerics.pp_copy.eq, Numerics.pp_add63.eq, Numerics.pp_get_allTables.eq] <;> pp_part Numerics.allTables
#pace Numerics.pp_part_harmStep.eq
theorem Numerics.pp_part_harmRows.eq (pp_a0 : ℕ) : Numerics.pp_part_harmRows Numerics.Z Numerics.Z Numerics.Z Numerics.Z Numerics.Z Numerics.Z Numerics.Z Numerics.Z Numerics.Z Numerics.Z Numerics.Z Numerics.Z Numerics.Z Numerics.Z Numerics.Z Numerics.Z Numerics.Z Numerics.Z Numerics.Z Numerics.Z Numerics.Z Numerics.Z Numerics.Z Numerics.Z Numerics.Z Numerics.Z Numerics.Z Numerics.Z Numerics.Z Numerics.Z Numerics.Z Numerics.Z Numerics.Z Numerics.Z Numerics.Z Numerics.Z Numerics.Z Numerics.Z Numerics.Z Numerics.Z Numerics.Z Numerics.Z Numerics.Z Numerics.Z Numerics.Z Numerics.Z Numerics.Z Numerics.Z Numerics.Z Numerics.Z Numerics.Z Numerics.Z Numerics.Z Numerics.Z Numerics.Z Numerics.Z Numerics.Z pp_a0 = Numerics.«harmRows» pp_a0 := by
  delta Numerics.pp_part_harmRows
  --> ⊢ (have pp_p := pp_a0; have pp_j := if 2883585 ≤ pp_p then pp_trap pp_0 else 0; if 2883585 ≤ pp_p then harmRows (pp_copy pp_p) else pp_get_allTables Z Z Z Z Z Z Z Z Z Z Z Z Z Z Z Z Z Z Z Z Z Z Z Z Z Z Z Z Z Z Z Z Z Z Z Z Z Z Z Z Z Z Z Z Z Z Z Z Z (pp_add63 Z Z Z pp_p 9850624)) = harmRows pp_a0
  simp -failIfUnchanged only [Numerics.pp_copy.eq, Numerics.pp_add63.eq, Numerics.pp_get_allTables.eq] <;> pp_part Numerics.allTables
#pace Numerics.pp_part_harmRows.eq
theorem Numerics.pp_select6.eq (pp_a0 pp_a1 pp_a2 pp_a3 : ℕ) : Numerics.pp_select6 Numerics.Z pp_a0 pp_a1 pp_a2 pp_a3 = if (pp_a0 ≥ pp_a1) then pp_a2 else pp_a3 := by
  delta Numerics.pp_select6
  --> ⊢ (have pp_v0 := pp_a0; have pp_v1 := pp_a1; have pp_v2 := pp_a2; have pp_v3 := pp_a3; pp_pick Z Z Z Z Z Z (pp_le pp_v1 pp_v0) pp_v2 pp_v3) = …
  simp -failIfUnchanged only [Numerics.pp_le.eq, Numerics.pp_pick.eq] <;> pp_select <;> pp_arith
#pace Numerics.pp_select6.eq
theorem Numerics.pp_times262144.eq (pp_a0 : ℕ) : Numerics.pp_times262144 Numerics.Z pp_a0 = pp_a0 * 262144 := …  -- left out, as it's much like another proof
#pace Numerics.pp_times262144.eq
theorem Numerics.pp_times16.eq (pp_a0 : ℕ) : Numerics.pp_times16 Numerics.Z pp_a0 = pp_a0 * 16 := …  -- left out, as it's much like another proof
#pace Numerics.pp_times16.eq
theorem Numerics.pp_times4096.eq (pp_a0 : ℕ) : Numerics.pp_times4096 Numerics.Z pp_a0 = pp_a0 * 4096 := …  -- left out, as it's much like another proof
#pace Numerics.pp_times4096.eq
theorem Numerics.pp_select7.eq (pp_a0 pp_a1 pp_a2 pp_a3 : ℕ) : Numerics.pp_select7 Numerics.Z pp_a0 pp_a1 pp_a2 pp_a3 = if (pp_a0 ≠ pp_a1) then pp_a2 else pp_a3 := by
  delta Numerics.pp_select7
  --> ⊢ (have pp_v0 := pp_a0; have pp_v1 := pp_a1; have pp_v2 := pp_a2; have pp_v3 := pp_a3; pp_pick Z Z Z Z Z Z (pp_isZero (pp_same pp_v0 pp_v1)) pp_v2 pp_v3) = …
  simp -failIfUnchanged only [Numerics.pp_same.eq, Numerics.pp_isZero.eq, Numerics.pp_pick.eq] <;> pp_select <;> pp_arith
#pace Numerics.pp_select7.eq
theorem Numerics.pp_times8.eq (pp_a0 : ℕ) : Numerics.pp_times8 Numerics.Z pp_a0 = pp_a0 * 8 := …  -- left out, as it's much like another proof
#pace Numerics.pp_times8.eq
theorem Numerics.pp_times512.eq (pp_a0 : ℕ) : Numerics.pp_times512 Numerics.Z pp_a0 = pp_a0 * 512 := …  -- left out, as it's much like another proof
#pace Numerics.pp_times512.eq
theorem Numerics.pp_times16384.eq (pp_a0 : ℕ) : Numerics.pp_times16384 Numerics.Z pp_a0 = pp_a0 * 16384 := …  -- left out, as it's much like another proof
#pace Numerics.pp_times16384.eq
theorem Numerics.wrapTimes68719476736.eq (pp_a0 : ℕ) : Numerics.wrapTimes68719476736 pp_a0 = pp_a0 * 68719476736 % 18446744073709551616 := …  -- left out, as it's much like another proof
#pace Numerics.wrapTimes68719476736.eq
theorem Numerics.pp_times68719476736.eq (pp_a0 : ℕ) : Numerics.pp_times68719476736 Numerics.Z pp_a0 = pp_a0 * 68719476736 := …  -- left out, as it's much like another proof
#pace Numerics.pp_times68719476736.eq
theorem Numerics.pp_times65536.eq (pp_a0 : ℕ) : Numerics.pp_times65536 Numerics.Z pp_a0 = pp_a0 * 65536 := …  -- left out, as it's much like another proof
#pace Numerics.pp_times65536.eq
theorem Numerics.pp_select8.eq (pp_a0 pp_a1 pp_a2 pp_a3 pp_a4 pp_a5 : ℕ) : Numerics.pp_select8 Numerics.Z Numerics.Z Numerics.Z Numerics.Z Numerics.Z Numerics.Z Numerics.Z pp_a0 pp_a1 pp_a2 pp_a3 pp_a4 pp_a5 = if ((pp_a0 ≥ pp_a1) ∨ (pp_a2 ≥ pp_a3)) then pp_a4 else pp_a5 := by
  delta Numerics.pp_select8
  --> ⊢ (have pp_v0 := pp_a0; have pp_v1 := pp_a1; have pp_v2 := pp_a2; have pp_v3 := pp_a3; have pp_v4 := pp_a4; have pp_v5 := pp_a5; pp_pick Z Z Z Z Z Z (pp_nonzero (pp_add63 Z Z Z (pp_le pp_v1 pp_v0) (pp_le pp_v3 pp_v2))) pp_v4 pp_v5) = …
  simp -failIfUnchanged only [Numerics.pp_le.eq, Numerics.pp_add63.eq, Numerics.pp_nonzero.eq, Numerics.pp_pick.eq] <;> pp_select <;> pp_arith
#pace Numerics.pp_select8.eq
theorem Numerics.pp_mul56.eq (pp_a0 pp_a1 : ℕ) : Numerics.pp_mul56 Numerics.Z Numerics.Z Numerics.Z Numerics.Z Numerics.Z Numerics.Z pp_a0 pp_a1 = (pp_a0 * pp_a1) := by
  delta Numerics.pp_mul56
  simp -failIfUnchanged only [] <;> pp_arith
#pace Numerics.pp_mul56.eq
theorem Numerics.pp_mul47.eq (pp_a0 pp_a1 : ℕ) : Numerics.pp_mul47 Numerics.Z Numerics.Z Numerics.Z Numerics.Z Numerics.Z Numerics.Z pp_a0 pp_a1 = (pp_a0 * pp_a1) := by
  delta Numerics.pp_mul47
  simp -failIfUnchanged only [] <;> pp_arith
#pace Numerics.pp_mul47.eq
theorem Numerics.pp_select9.eq (pp_a0 pp_a1 pp_a2 pp_a3 pp_a4 pp_a5 pp_a6 pp_a7 pp_a8 pp_a9 pp_a10 pp_a11 pp_a12 pp_a13 : ℕ) : Numerics.pp_select9 Numerics.Z Numerics.Z Numerics.Z Numerics.Z Numerics.Z Numerics.Z Numerics.Z Numerics.Z Numerics.Z Numerics.Z Numerics.Z Numerics.Z Numerics.Z Numerics.Z Numerics.Z Numerics.Z Numerics.Z Numerics.Z Numerics.Z Numerics.Z Numerics.Z Numerics.Z Numerics.Z Numerics.Z Numerics.Z Numerics.Z Numerics.Z Numerics.Z Numerics.Z Numerics.Z Numerics.Z pp_a0 pp_a1 pp_a2 pp_a3 pp_a4 pp_a5 pp_a6 pp_a7 pp_a8 pp_a9 pp_a10 pp_a11 pp_a12 pp_a13 = if ((pp_a0 > pp_a1) ∨ ((pp_a2 > pp_a3) ∨ ((pp_a4 > pp_a5) ∨ ((pp_a6 > pp_a7) ∨ ((pp_a8 > pp_a9) ∨ (pp_a10 < pp_a11)))))) then pp_a12 else pp_a13 := by
  delta Numerics.pp_select9
  simp -failIfUnchanged only [Numerics.pp_lt.eq, Numerics.pp_add63.eq, Numerics.pp_nonzero.eq, Numerics.pp_pick.eq] <;> pp_select <;> pp_arith
#pace Numerics.pp_select9.eq
theorem Numerics.pp_select10.eq (pp_a0 pp_a1 pp_a2 : ℕ) : Numerics.pp_select10 Numerics.Z pp_a0 pp_a1 pp_a2 = if (pp_a0 ≠ 0) then pp_a1 else pp_a2 := by
  delta Numerics.pp_select10
  --> ⊢ (have pp_v0 := pp_a0; have pp_v1 := pp_a1; have pp_v2 := pp_a2; pp_pick Z Z Z Z Z Z (pp_nonzero pp_v0) pp_v1 pp_v2) = if pp_a0 ≠ 0 then pp_a1 else pp_a2
  simp -failIfUnchanged only [Numerics.pp_nonzero.eq, Numerics.pp_pick.eq] <;> pp_select <;> pp_arith
#pace Numerics.pp_select10.eq
theorem Numerics.pp_add_18446744073709420544.eq (pp_a0 pp_a1 : ℕ) : Numerics.pp_add_18446744073709420544 Numerics.Z Numerics.Z Numerics.Z pp_a0 pp_a1 = (pp_a0 + pp_a1) := by
  delta Numerics.pp_add_18446744073709420544
  simp -failIfUnchanged only [] <;> pp_arith
#pace Numerics.pp_add_18446744073709420544.eq
theorem Numerics.pp_add54.eq (pp_a0 pp_a1 : ℕ) : Numerics.pp_add54 Numerics.Z Numerics.Z Numerics.Z pp_a0 pp_a1 = (pp_a0 + pp_a1) := by
  delta Numerics.pp_add54
  simp -failIfUnchanged only [] <;> pp_arith
#pace Numerics.pp_add54.eq
theorem Numerics.pp_part_placeId.eq (pp_a0 : ℕ) : Numerics.pp_part_placeId Numerics.Z Numerics.Z Numerics.Z Numerics.Z Numerics.Z Numerics.Z Numerics.Z Numerics.Z Numerics.Z Numerics.Z Numerics.Z Numerics.Z Numerics.Z Numerics.Z Numerics.Z Numerics.Z Numerics.Z Numerics.Z Numerics.Z Numerics.Z Numerics.Z Numerics.Z Numerics.Z Numerics.Z Numerics.Z Numerics.Z Numerics.Z Numerics.Z Numerics.Z Numerics.Z Numerics.Z Numerics.Z Numerics.Z Numerics.Z Numerics.Z Numerics.Z Numerics.Z Numerics.Z Numerics.Z Numerics.Z Numerics.Z Numerics.Z Numerics.Z Numerics.Z Numerics.Z Numerics.Z Numerics.Z Numerics.Z Numerics.Z Numerics.Z Numerics.Z Numerics.Z Numerics.Z Numerics.Z Numerics.Z Numerics.Z Numerics.Z pp_a0 = Numerics.«placeId» pp_a0 := …  -- left out, as it's much like another proof
#pace Numerics.pp_part_placeId.eq
theorem Numerics.pp_within.eq (pp_a0 pp_a1 pp_a2 : ℕ) : Numerics.pp_within Numerics.Z Numerics.Z pp_a0 pp_a1 pp_a2 = pp_a2 := by
  delta Numerics.pp_within
  --> ⊢ (have pp_j := if pp_a2 < pp_a0 ∨ pp_a1 < pp_a2 then pp_trap pp_0 else 0; pp_a2) = pp_a2
  simp -failIfUnchanged only [] <;> pp_arith
#pace Numerics.pp_within.eq
theorem Numerics.pp_part_wallSlots.eq (pp_a0 : ℕ) : Numerics.pp_part_wallSlots Numerics.Z Numerics.Z Numerics.Z Numerics.Z Numerics.Z Numerics.Z Numerics.Z Numerics.Z Numerics.Z Numerics.Z Numerics.Z Numerics.Z Numerics.Z Numerics.Z Numerics.Z Numerics.Z Numerics.Z Numerics.Z Numerics.Z Numerics.Z Numerics.Z Numerics.Z Numerics.Z Numerics.Z Numerics.Z Numerics.Z Numerics.Z Numerics.Z Numerics.Z Numerics.Z Numerics.Z Numerics.Z Numerics.Z Numerics.Z Numerics.Z Numerics.Z Numerics.Z Numerics.Z Numerics.Z Numerics.Z Numerics.Z Numerics.Z Numerics.Z Numerics.Z Numerics.Z Numerics.Z Numerics.Z Numerics.Z Numerics.Z Numerics.Z Numerics.Z Numerics.Z Numerics.Z Numerics.Z Numerics.Z Numerics.Z Numerics.Z pp_a0 = Numerics.«wallSlots» pp_a0 := …  -- left out, as it's much like another proof
#pace Numerics.pp_part_wallSlots.eq
theorem Numerics.pp_select11.eq (pp_a0 pp_a1 pp_a2 pp_a3 pp_a4 pp_a5 : ℕ) : Numerics.pp_select11 Numerics.Z Numerics.Z Numerics.Z Numerics.Z Numerics.Z Numerics.Z Numerics.Z Numerics.Z Numerics.Z Numerics.Z Numerics.Z Numerics.Z Numerics.Z Numerics.Z Numerics.Z Numerics.Z Numerics.Z Numerics.Z Numerics.Z Numerics.Z Numerics.Z Numerics.Z Numerics.Z pp_a0 pp_a1 pp_a2 pp_a3 pp_a4 pp_a5 = if ((pp_a0 = 0) ∧ ((pp_a1 = pp_a2) ∧ (pp_a3 = 0))) then pp_a4 else pp_a5 := by
  delta Numerics.pp_select11
  --> ⊢ (have pp_v0 := pp_a0; have pp_v1 := pp_a1; have pp_v2 := pp_a2; have pp_v3 := pp_a3; have pp_v4 := pp_a4; have pp_v5 := pp_a5; pp_pick Z Z Z Z Z Z (pp_mul1 Z Z Z Z Z Z (pp_isZero pp_v0) (pp_mul1 Z Z Z Z Z Z (pp_same pp_v1 pp_v2) (pp_isZero pp_v3))) pp_v4 pp_v5) = …
  simp -failIfUnchanged only [Numerics.pp_isZero.eq, Numerics.pp_same.eq, Numerics.pp_mul1.eq, Numerics.pp_pick.eq] <;> pp_select <;> pp_arith

-- Left out here: 19 repetitive declarations (eq, eq, eq, …, eq).
theorem Numerics.pp_select12.eq (pp_a0 pp_a1 pp_a2 pp_a3 pp_a4 : ℕ) : Numerics.pp_select12 Numerics.Z Numerics.Z Numerics.Z Numerics.Z Numerics.Z Numerics.Z Numerics.Z Numerics.Z Numerics.Z Numerics.Z Numerics.Z Numerics.Z pp_a0 pp_a1 pp_a2 pp_a3 pp_a4 = if ((pp_a0 < pp_a1) ∧ (pp_a2 = 0)) then pp_a3 else pp_a4 := by
  delta Numerics.pp_select12
  --> ⊢ (have pp_v0 := pp_a0; have pp_v1 := pp_a1; have pp_v2 := pp_a2; have pp_v3 := pp_a3; have pp_v4 := pp_a4; pp_pick Z Z Z Z Z Z (pp_mul1 Z Z Z Z Z Z (pp_lt pp_v0 pp_v1) (pp_isZero pp_v2)) pp_v3 pp_v4) = …
  simp -failIfUnchanged only [Numerics.pp_lt.eq, Numerics.pp_isZero.eq, Numerics.pp_mul1.eq, Numerics.pp_pick.eq] <;> pp_select <;> pp_arith

-- Left out here: 129 repetitive declarations (eq, eq, eq, …, visit).
theorem Numerics.Rec.run_zero : Numerics.Rec.run 0 = .zero := by
  unfold Numerics.Rec.run Numerics.Rec.zero
  rw [Numerics.Rec.mk.injEq]
  pp_fields (exact if_pos rfl)
#pace Numerics.Rec.run_zero
theorem Numerics.Rec.run_succ (n : ℕ) : Numerics.Rec.run (n + 1) = (Numerics.Rec.run n).step := by
  rw [Numerics.Rec.run.eq_1 (n + 1), Numerics.Rec.step, Numerics.Rec.mk.injEq]
  pp_fields (refine (if_neg (Nat.succ_ne_zero n)).trans ?_; rewrite [Nat.add_sub_cancel]; /-> x✝⁴² : Chance.Draw  ⊢ (long) -/ first | with_reducible apply Numerics.est.«visit»)
#pace Numerics.Rec.run_succ
attribute [irreducible] Numerics.Rec.run
theorem Numerics.Rec.run_induction {P : Numerics.Rec → Prop} (zero : P .zero) (step : ∀ r, P r → P r.step) (n : ℕ) : P (.run n) := by
  induction n with
  --> ⊢ P (run 0)
  | zero => rwa [Numerics.Rec.run_zero]
  --> ih : P (run n)  ⊢ P (run (n + 1))
  | succ n ih => rw [Numerics.Rec.run_succ]; /-> ⊢ P (run n).step -/ exact step _ ih
#pace Numerics.Rec.run_induction
theorem Numerics.«visit».eq : Numerics.«visit» = (Numerics.Rec.run Numerics.Rec.fuel).«visit» := …  -- left out, as it's much like another proof
#pace Numerics.«visit».eq
end
section
namespace Core
open Real
theorem log_le_half_sub_inv {y : ℝ} (h : 1 ≤ y) : log y ≤ (y - y⁻¹) / 2 := by
  rw [← sinh_log (by linarith)]
  --> ⊢ log y ≤ sinh (log y)
  exact self_le_sinh_iff.2 (log_nonneg h)
#pace log_le_half_sub_inv
theorem neg_log_one_sub_le {t : ℝ} (h : t < 1) : -log (1 - t) ≤ t + t ^ 2 / (2 * (1 - max t 0)) := …  -- left out, as it's proved elsewhere
#pace neg_log_one_sub_le
theorem tangent_ineq {w : ℝ} (h : 1023 / 1024 ≤ w) (t : ℝ) : 1 - w * t - 513 / 1024 * (w - 1) ^ 2 ≤ exp (-t) := by
  have pos : 0 < w := by linarith
  have line := add_one_le_exp (-t - log w)
  --> line : -t - log w + 1 ≤ rexp (-t - log w)
  have curve := neg_log_one_sub_le (t := 1 - w⁻¹) (by simpa)
  --> curve : -log (1 - (1 - w⁻¹)) ≤ 1 - w⁻¹ + (1 - w⁻¹) ^ 2 / (2 * (1 - max (1 - w⁻¹) 0))
  have : 512 / 513 / w ≤ 1 - max (1 - w⁻¹) 0 := le_sub_comm.1 (max_le (by field_simp; linarith) (by field_simp; /-> ⊢ 0 * 513 * w ≤ 513 * w - 512 -/ linarith))
  rw [exp_sub, exp_log pos, le_div_iff₀ pos] at line
  --> line : (-t - log w + 1) * w ≤ rexp (-t)
  grw [sub_sub_cancel, log_inv, neg_neg, ← this] at curve
  --> curve : log w ≤ 1 - w⁻¹ + (1 - w⁻¹) ^ 2 / (2 * (512 / 513 / w))
  grw [← line, curve]
  --> ⊢ 1 - w * t - 513 / 1024 * (w - 1) ^ 2 ≤ (-t - (1 - w⁻¹ + (1 - w⁻¹) ^ 2 / (2 * (512 / 513 / w))) + 1) * w
  exact le_of_eq (by field)
#pace tangent_ineq
theorem exp_neg_le (n : ℕ) {x : ℝ} (h : n * 0.7 ≤ x) : exp (-x) ≤ (2 ^ n)⁻¹ := by
  grw [← le_log_iff_exp_le (by positivity), log_inv, log_pow, ← h, log_two_lt_d9.le.trans (c := 0.7) (by norm_num)]
#pace exp_neg_le
theorem wrap_ineq {t s : ℝ} (ht : t ≤ 127 / 128) (hs : |t| ≤ s * (1 - max t 0)) : exp (-t - |t| * min (s / 2) 4) ≤ 1 - t := by
  obtain e | e := min_choice (s / 2) 4 <;> rw [e]
  --> e : min (s / 2) 4 = s / 2  ⊢ rexp (-t - |t| * (s / 2)) ≤ 1 - t
  · have : t ^ 2 / (2 * (1 - max t 0)) ≤ |t| * (s / 2) := by
      rw [div_le_iff₀ (by grind), ← sq_abs]
      --> ⊢ |t| ^ 2 ≤ |t| * (s / 2) * (2 * (1 - max t 0))
      linear_combination |t| * hs
    rw [← le_log_iff_exp_le (by linarith)]
    --> ⊢ -t - |t| * (s / 2) ≤ log (1 - t)
    linarith [neg_log_one_sub_le (t := t) (by linarith)]
  --> e : min (s / 2) 4 = 4  ⊢ rexp (-t - |t| * 4) ≤ 1 - t
  rcases le_total t 0 with h | h
  --> h : t ≤ 0
  · exact (exp_le_one_iff.2 (by grind)).trans (by linarith)
  --> h : 0 ≤ t
  have chord := convexOn_exp.2 (Set.mem_univ (-(635 / 128))) (Set.mem_univ 0) (show 0 ≤ t * (128 / 127) by linarith)
    (by linarith) (add_sub_cancel ..)
  --> chord : rexp ((t * (128 / 127)) • -(635 / 128) + (1 - t * (128 / 127)) • 0) ≤ (t * (128 / 127)) • rexp (-(635 / 128)) + (1 - t * (128 / 127)) • rexp 0
  grw [exp_neg_le 7 (by norm_num), exp_zero] at chord
  --> chord : … ≤ (t * (128 / 127)) • (2 ^ 7)⁻¹ + (1 - t * (128 / 127)) • 1
  rw [abs_of_nonneg h]
  --> ⊢ rexp (-t - t * 4) ≤ 1 - t
  simp only [smul_eq_mul] at chord
  --> chord : rexp (t * (128 / 127) * -(635 / 128) + (1 - t * (128 / 127)) * 0) ≤ t * (128 / 127) * (2 ^ 7)⁻¹ + (1 - t * (128 / 127)) * 1
  exact (exp_le_exp.2 (by linarith)).trans (chord.trans (by linarith))
#pace wrap_ineq
theorem split_ineq {s σ : ℝ} (hσ : 1 ≤ σ) (hs : 1 ≤ s * σ) (u : ℝ) :
    min 1 s * (1 - exp (-u)) ≤ min s (u + (σ - 1) * max (u - s + σ) 0) := by
  have pos : 0 < s := by nlinarith
  refine le_min (by grw [← (exp_pos _).le, min_le_right]; simp) ?_
  --> ⊢ min 1 s * (1 - rexp (-u)) ≤ u + (σ - 1) * max (u - s + σ) 0
  rcases le_total 1 s with h | h
  --> h : 1 ≤ s
  · grw [min_eq_left h, ← le_max_right, ← add_one_le_exp] <;> linarith
  --> h : s ≤ 1
  have h1 := log_le_half_sub_inv hσ
  --> h1 : log σ ≤ (σ - σ⁻¹) / 2
  have h2 := log_le_half_sub_inv ((one_le_inv₀ pos).2 h)
  --> h2 : log s⁻¹ ≤ (s⁻¹ - s⁻¹⁻¹) / 2
  have h3 : s⁻¹ - σ⁻¹ ≤ σ - s := by rw [inv_sub_inv pos.ne' (by linarith)]; /-> ⊢ (σ - s) / (s * σ) ≤ σ - s -/ exact div_le_self (by linarith) hs
  rw [log_inv, inv_inv] at h2
  --> h2 : -log s ≤ (s⁻¹ - s) / 2
  have key : exp (log σ + (s - σ - u)) ≤ exp (log s + -u) := exp_le_exp.2 (by linarith)
  grw [exp_add, exp_add, exp_log pos, exp_log (by linarith), ← add_one_le_exp (s - σ - u)] at key
  --> key : σ * (s - σ - u + 1) ≤ s * rexp (-u)
  grw [min_eq_right h, ← le_max_left] <;> linarith
#pace split_ineq
end Core
end
section
namespace Core
theorem cast_sub_le {a b : ℕ} {x : ℝ} (h0 : 0 ≤ x) (h : a - b ≤ x) : (a - b : ℕ) ≤ x := by
  rcases le_total a b with le | le <;> simp [*]
#pace cast_sub_le
theorem cast_sub_sub (x z : ℕ) : ((x - z : ℕ) - (z - x : ℕ) : ℝ) = x - z :=
  sub_eq_sub_iff_add_eq_add.2 (by norm_cast; omega)
#pace cast_sub_sub
end Core
end
section
set_option autoImplicit false
namespace Prob
open MeasureTheory ProbabilityTheory Chance
variable {I J : Set Res} {X Y : Draw → ℝ}
/-- Markov's inequality, for any set. -/
theorem markov (hX : Uses I X) (h0 : ∀ d, 0 ≤ X d) {S : Set Draw} {t : ℝ} (ht : 0 ≤ t)
    (hS : ∀ d ∈ S, t ≤ X d) : t * law.real S ≤ E X :=
  (mul_le_mul_of_nonneg_left (measureReal_mono hS) ht).trans
    (mul_meas_ge_le_integral_of_nonneg (.of_forall h0) hX.integrable t)
#pace markov
end Prob
end
section
noncomputable section
namespace Prob
open Chance Finset
variable {α β γ : Type}
namespace Law
variable (μ : Law α) (ν : α → Law β) {f g : α → ℝ} {b c : ℝ}
@[simp] theorem bind_pure : (μ.bind fun a => pure a) = μ := by ext; /-> x✝ : α → ℝ  ⊢ (μ.bind fun a => pure a).E x✝ = μ.E x✝ -/ simp
#pace bind_pure
@[simp] theorem bind_const (ν : Law β) : (μ.bind fun _ => ν) = ν := by ext; /-> x✝ : β → ℝ  ⊢ (μ.bind fun x => ν).E x✝ = ν.E x✝ -/ simp
#pace bind_const
theorem bind_map (g : α → β) (κ : β → Law γ) : (μ.bind fun a => pure (g a)).bind κ = μ.bind fun a => κ (g a) := by ext; /-> x✝ : γ → ℝ  ⊢ ((μ.bind fun a => pure (g a)).bind κ).E x✝ = (μ.bind fun a => κ (g a)).E x✝ -/ simp
#pace bind_map
theorem ite_bind (p : Prop) [Decidable p] (μ' : Law α) : (ite p μ μ').bind ν = ite p (μ.bind ν) (μ'.bind ν) := by split <;> rfl
#pace ite_bind
theorem le_E (h : ∀ a, c ≤ f a) : c ≤ μ.E f := by simpa using μ.mono h
#pace le_E
theorem E_le (h : ∀ a, f a ≤ c) : μ.E f ≤ c := by simpa using μ.mono h
#pace E_le
theorem affine_le (h : ∀ a, b + c * f a ≤ g a) : b + c * μ.E f ≤ μ.E g := by simpa only [add, mul, const] using μ.mono h
#pace affine_le
theorem le_affine (h : ∀ a, g a ≤ b + c * f a) : μ.E g ≤ b + c * μ.E f := by simpa only [add, mul, const] using μ.mono h
#pace le_affine
end Law
variable {I J : Set Res} {X Y : Draw → α} {μ ν : Law α} {n : ℕ}
@[simp] theorem unif_one : unif 1 = .pure 0 := by ext; /-> x✝ : ℕ → ℝ  ⊢ (unif 1).E x✝ = (Law.pure 0).E x✝ -/ simp [E_unif]
#pace unif_one
theorem unif_congr {μ ν : ℕ → Law α} (hn : 0 < n) (h : ∀ i < n, μ i = ν i) : (unif n).bind μ = (unif n).bind ν := by
  ext f
  --> f : α → ℝ  ⊢ ((unif n).bind μ).E f = ((unif n).bind ν).E f
  rw [Law.E_bind, Law.E_bind, E_unif hn, E_unif hn, sum_congr rfl fun i hi => by rw [h i (mem_range.1 hi)]]
#pace unif_congr
theorem unif_comm (hn : 0 < n) (μ : Law α) (ν : ℕ → α → Law β) :
    ((unif n).bind fun i => μ.bind fun a => ν i a) = μ.bind fun a => (unif n).bind fun i => ν i a := by
  ext f
  --> f : β → ℝ
  --> ⊢ ((unif n).bind fun i => μ.bind fun a => ν i a).E f = (μ.bind fun a => (unif n).bind fun i => ν i a).E f
  simp only [Law.E_bind, E_unif hn, div_eq_inv_mul, Law.mul]
  --> ⊢ ((↑n)⁻¹ * ∑ a ∈ range n, μ.E fun a_1 => (ν a a_1).E f) = (↑n)⁻¹ * μ.E fun a => ∑ a_1 ∈ range n, (ν a_1 a).E f
  congr 1
  --> ⊢ (∑ a ∈ range n, μ.E fun a_1 => (ν a a_1).E f) = μ.E fun a => ∑ a_1 ∈ range n, (ν a_1 a).E f
  clear hn
  induction n <;> simp [sum_range_succ, Law.add, *]
#pace unif_comm
theorem unif_mul {m : ℕ} (hm : 0 < m) (hn : 0 < n) (ν : ℕ → Law α) :
    (unif (m * n)).bind ν = (unif m).bind fun i => (unif n).bind fun j => ν (m * j + i) := by
  ext f
  --> f : α → ℝ
  --> ⊢ ((unif (m * n)).bind ν).E f = ((unif m).bind fun i => (unif n).bind fun j => ν (m * j + i)).E f
  simp only [Law.E_bind, E_unif hm, E_unif hn, E_unif (Nat.mul_pos hm hn), ← sum_div, div_div, Nat.cast_mul, mul_comm (n : ℝ)]
  --> ⊢ (∑ a ∈ range (m * n), (ν a).E f) / (↑m * ↑n) = (∑ i ∈ range m, ∑ a ∈ range n, (ν (m * a + i)).E f) / (↑m * ↑n)
  congr 1
  --> ⊢ ∑ a ∈ range (m * n), (ν a).E f = ∑ i ∈ range m, ∑ a ∈ range n, (ν (m * a + i)).E f
  clear hn
  induction n <;> simp [mul_add, sum_range_add, sum_add_distrib, *]
#pace unif_mul
theorem E_unif_lt {c : ℕ} (hc : c ≤ n) (μ : ℕ → Law α) (ν : Law α) (f) :
    n * ((unif n).bind fun i => if i < c then μ i else ν).E f = c * ((unif c).bind μ).E f + (n - c) * ν.E f := by
  obtain ⟨m, rfl⟩ := Nat.exists_eq_add_of_le hc
  --> m : ℕ;  hc : c ≤ c + m
  --> ⊢ ↑(c + m) * ((unif (c + m)).bind fun i => if i < c then μ i else ν).E f = ↑c * ((unif c).bind μ).E f + (↑(c + m) - ↑c) * ν.E f
  rw [Law.E_bind, Law.E_bind, mul_E_unif, mul_E_unif, sum_range_add, sum_congr rfl fun i hi => by rw [if_pos (mem_range.1 hi)]]
  --> ⊢ ∑ i ∈ range c, (μ i).E f + ∑ x ∈ range m, (if c + x < c then μ (c + x) else ν).E f = ∑ i ∈ range c, (μ i).E f + (↑(c + m) - ↑c) * ν.E f
  simp
#pace E_unif_lt
theorem Has.map (h : Has I X μ) (g : α → β) : Has I (fun d => g (X d)) (μ.bind fun a => .pure (g a)) :=
  .intro (h.uses.map g) (by simp [h.E_eq])
#pace Has.map
end Prob
end
end
section
namespace Core
open Prob
variable {m n : ℕ} {J : Law ℕ → Prop} {K K' : ℕ → Law ℕ}
theorem tickets_small (h : m ≤ 1) : tickets m = .pure m := by
  interval_cases m <;> simp [tickets]
#pace tickets_small
theorem tickets_digit (F : ℕ → ℕ → Law ℕ) :
    ((tickets (n + 2)).bind fun t => F (t % 1024) (t / 1024)) = (unif 1024).bind fun p => (tickets (n + 1)).bind fun t => F p t := by
  simp only [tickets_succ]
  --> ⊢ ((unif (1024 ^ (n + 1))).bind fun u => F ((1024 ^ (n + 1) + u) % 1024) ((1024 ^ (n + 1) + u) / 1024)) = (unif 1024).bind fun p => (unif (1024 ^ n)).bind fun u => F p (1024 ^ n + u)
  rw [pow_succ', unif_mul (by decide) (by positivity)]
  --> ⊢ ((unif 1024).bind fun i => (unif (1024 ^ n)).bind fun j => F ((1024 * 1024 ^ n + (1024 * j + i)) % 1024) ((1024 * 1024 ^ n + (1024 * j + i)) / 1024)) = …
  refine unif_congr (by decide) fun p hp => ?_
  --> p : ℕ;  hp : p < 1024
  --> ⊢ ((unif (1024 ^ n)).bind fun j => F ((1024 * 1024 ^ n + (1024 * j + p)) % 1024) ((1024 * 1024 ^ n + (1024 * j + p)) / 1024)) = …
  congr! 3 <;> omega
#pace tickets_digit
theorem refill (h : ∀ n, (min m 1 = 0 → n = 5) → J ((tickets (n + 2)).bind K)) :
    J ((tickets m).bind fun t =>
      (if t > 1 then .pure t else (unif 1152921504606846976).bind fun u => .pure (1152921504606846976 + u)).bind K) := by
  rcases le_or_gt m 1 with hm | hm
  --> hm : m ≤ 1
  · simpa [tickets_small hm, hm.not_gt, tickets_succ, Law.bind_assoc] using h 5 fun _ => rfl
  --> hm : 1 < m
  · obtain ⟨n, rfl⟩ := Nat.exists_eq_add_of_le' hm
    --> n : ℕ;  h : ∀ (n_1 : ℕ), (min (n + Nat.succ 1) 1 = 0 → n_1 = 5) → J ((tickets (n_1 + 2)).bind K)
    --> hm : 1 < n + Nat.succ 1  ⊢ J ((tickets (n + Nat.succ 1)).bind …)
    simpa [tickets_succ, Nat.lt_add_right _ (Nat.one_lt_pow' n 1022)] using h n (by omega)
#pace refill
attribute [irreducible] tickets
end Core
end
section
namespace Prob
open Chance Finset Real
variable {α β : Type}
namespace Safe
variable {μ : Law α} {e e' : α → ℝ} {f : β → ℝ}
theorem mono (h : Safe μ e) (he : ∀ a, e' a ≤ e a) : Safe μ e' := (μ.mono fun a => exp_le_exp.2 (he a)).trans h
#pace mono
theorem zero : Safe μ fun _ => 0 := by simp [Safe]
#pace zero
theorem pure {a : α} (h : e a ≤ 0) : Safe (.pure a) e := by simpa [Safe]
#pace pure
theorem bind {ν : α → Law β} (h : Safe μ e) (hν : ∀ a, Safe (ν a) fun b => f b - e a) : Safe (μ.bind ν) f := by
  refine (Law.E_bind ..).trans_le ((μ.mono fun a => ?_).trans h)
  --> a : α  ⊢ ((ν a).E fun a => rexp (f a)) ≤ rexp (e a)
  simpa only [Safe, exp_sub, div_eq_inv_mul, Law.mul, inv_mul_le_one₀ (exp_pos _)] using hν a
#pace bind
theorem map {g : α → β} (h : Safe μ e) (hf : ∀ a, f (g a) ≤ e a) : Safe (μ.bind fun a => .pure (g a)) f :=
  h.bind fun a => pure (sub_nonpos.2 (hf a))
#pace map
theorem slower {ρ σ : ℝ} (h : Safe μ fun a => σ * e a) (hρ : 0 ≤ ρ) (le : ρ ≤ σ) : Safe μ fun a => ρ * e a := by
  obtain ⟨s, r, hs, hr, sum, rfl⟩ := Icc_subset_segment ⟨hρ, le⟩
  --> s r : ℝ;  hs : 0 ≤ s;  hr : 0 ≤ r;  sum : s + r = 1;  hρ : 0 ≤ s • 0 + r • σ;  le : s • 0 + r • σ ≤ σ
  --> ⊢ Safe μ fun a => (s • 0 + r • σ) * e a
  refine (μ.le_affine (b := s) (c := r) fun a => ?_).trans (by grw [← sum]; /-> ⊢ s + r * μ.E ?m.76 ≤ s + r -/ exact add_le_add le_rfl (mul_le_of_le_one_right hr h))
  --> a : α  ⊢ rexp ((fun a => (s • 0 + r • σ) * e a) a) ≤ s + r * rexp ((fun a => σ * e a) a)
  simpa [mul_assoc] using convexOn_exp.2 (Set.mem_univ 0) (Set.mem_univ (σ * e a)) hs hr sum
#pace slower
theorem truncate {c δ : ℝ} (h : Safe μ e) (hc : exp c ≤ δ) : Safe μ fun a => max (e a) c - δ := by
  have (a : α) : exp (max (e a) c) ≤ δ + 1 * exp (e a) := by grind [exp_pos]
  simp only [Safe, exp_sub, div_eq_inv_mul, Law.mul]
  --> ⊢ ((rexp δ)⁻¹ * μ.E fun a => rexp (max (e a) c)) ≤ 1
  grw [μ.le_affine this, id (α := _ ≤ _) h, one_mul, add_one_le_exp, inv_mul_le_one]
#pace truncate
end Safe
variable {I : Set Res} {i j n : ℕ} {c need : ℝ}
theorem Tame.sum {e : ℕ → Draw → ℝ} (hc : c ≤ 0) (h : ∀ i < n, Tame I (e i)) :
    Tame (⋃ i < n, partAt i) fun d => c + ∑ i ∈ range n, e i (part d i) := by
  induction n with
  --> h : ∀ i < 0, Tame I (e i)
  --> ⊢ Tame (⋃ i, ⋃ (_ : i < 0), partAt i) fun d => c + ∑ i ∈ range 0, e i (part d i)
  | zero => exact ⟨.const (c + 0), 0, le_rfl, fun r hr _ => by simpa [(Has.pure _).eq] using .pure (by nlinarith)⟩
  | succ n ih =>
    --> ih : (∀ i < n, Tame I (e i)) → Tame (⋃ i, ⋃ (_ : i < n), partAt i) fun d => c + ∑ i ∈ range n, e i (part d i)
    --> h : ∀ i < n + 1, Tame I (e i)
    --> ⊢ Tame (⋃ i, ⋃ (_ : i < n + 1), partAt i) fun d => c + ∑ i ∈ range (n + 1), e i (part d i)
    obtain ⟨hX, ε, hε, first⟩ := ih fun i hi => h i (by omega)
    --> hX : Uses (⋃ i, ⋃ (_ : i < n), partAt i) fun d => c + ∑ i ∈ range n, e i (part d i);  ε : ℝ
    --> hε : 0 ≤ ε
    --> first : ∀ (r : ℝ), 0 ≤ r → r * (1 + ε) ≤ 1 → Safe (lawOf fun d => c + ∑ i ∈ range n, e i (part d i)) fun x => r * (x + 22 * ε)
    obtain ⟨hY, ε', hε', last⟩ := h n (by omega)
    --> hY : Uses I (e n);  ε' : ℝ;  hε' : 0 ≤ ε'
    --> last : ∀ (r : ℝ), 0 ≤ r → r * (1 + ε') ≤ 1 → Safe (lawOf (e n)) fun x => r * (x + 22 * ε')
    have both := hX.has.bind (fun _ => ⟨rfl⟩) (fun x => (hY.has.part n).map (x + ·)) (by simp [Set.disjoint_left, partAt]; /-> ⊢ ∀ b < n, 2 * position b (Sum.inr b) = 1 → b = n → ¬2 * position n (Sum.inr b) = 1 -/ omega)
    --> both : Has ((⋃ i, ⋃ (_ : i < n), partAt i) ∪ partAt n) (fun x => c + ∑ i ∈ range n, e i (part x i) + e n (part x n)) ((lawOf fun d => c + ∑ i ∈ range n, e i (part d i)).bind fun x => (lawOf (e n)).bind fun a => Law.pure (x + a))
    simp only [Tame, Set.biUnion_lt_succ, sum_range_succ, ← add_assoc, both.eq]
    --> ⊢ (Uses ((⋃ k, ⋃ (_ : k < n), partAt k) ∪ partAt n) fun d => c + ∑ i ∈ range n, e i (part d i) + e n (part d n)) ∧ ∃ ε, 0 ≤ ε ∧ ∀ (r : ℝ), 0 ≤ r → r * (1 + ε) ≤ 1 → Safe ((lawOf fun d => c + ∑ i ∈ range n, e i (part d i)).bind fun x => (lawOf (e n)).bind fun a => Law.pure (x + a)) fun x => r * (x + 22 * ε)
    exact ⟨both.uses, ε + ε', by positivity, fun r hr le =>
      (first r hr (by nlinarith)).bind fun x => (last r hr (by nlinarith)).map fun y => by linarith⟩
#pace Tame.sum
theorem Rare.const (need : ℝ) : Rare need fun _ => need ≤ 0 :=
  ⟨.const _, by rw [(Has.pure _).eq, Law.E_pure]; /-> ⊢ (if need ≤ 0 then 1 else 0) ≤ rexp (-need) -/ split_ifs <;> simp [exp_nonneg, *]⟩
#pace Rare.const
theorem Tame.rare {e : Draw → ℝ} {p : ℝ → Draw → Prop} (h : Tame I e) (le : need ≤ 22) (next : ∀ x, Rare x (p x)) (ne : i ≠ j) :
    Rare need fun d => p (need - e (part d i)) (part d j) := by
  obtain ⟨he, ε, hε, safe⟩ := h
  --> he : Uses I e;  ε : ℝ;  hε : 0 ≤ ε
  --> safe : ∀ (r : ℝ), 0 ≤ r → r * (1 + ε) ≤ 1 → Safe (lawOf e) fun x => r * (x + 22 * ε)
  have both := (he.has.part i).bind (fun _ => ⟨rfl⟩) (fun x => (next (need - x)).1.has.part j) (by simp [Set.disjoint_left, partAt, ne])
  --> both : Has (partAt i ∪ partAt j) (fun x => p (need - e (part x i)) (part x j)) ((lawOf e).bind fun x => lawOf (p (need - x)))
  refine ⟨both.uses.simple, ?_⟩
  --> ⊢ ((lawOf fun d => p (need - e (part d i)) (part d j)).E fun a => if a then 1 else 0) ≤ rexp (-need)
  grw [both.eq, Law.E_bind, ← mul_le_of_le_one_right (exp_nonneg _) (safe (1 + ε)⁻¹ (by positivity) inv_mul_le_one), ← Law.mul]
  --> ⊢ ((lawOf e).E fun a => (lawOf (p (need - a))).E fun a => if a then 1 else 0) ≤ (lawOf e).E fun a => rexp (-need) * rexp ((fun x => (1 + ε)⁻¹ * (x + 22 * ε)) a)
  refine Law.mono _ fun x => (le_min (a := exp 0) (Law.E_le _ fun _ => by split <;> simp) (next _).2).trans ?_
  --> x : ℝ
  --> ⊢ min (rexp 0) (rexp (-(need - x))) ≤ rexp (-need) * rexp ((fun x => (1 + ε)⁻¹ * (x + 22 * ε)) x)
  rw [← exp_monotone.map_min, ← exp_add, exp_le_exp, le_neg_add_iff_add_le, le_inv_mul_iff₀ (by positivity)]
  --> ⊢ (1 + ε) * (need + min 0 (-(need - x))) ≤ x + 22 * ε
  nlinarith [min_le_left 0 (-(need - x)), min_le_right 0 (-(need - x))]
#pace Tame.rare
theorem Tame.part {e : Draw → ℝ} (h : Tame I e) (i : ℕ) : Tame (partAt i) fun d => e (part d i) :=
  ⟨(h.1.has.part i).uses, (h.1.has.part i).eq ▸ h.2⟩
#pace Tame.part
theorem Rare.part {p : Draw → Prop} (h : Rare need p) (i : ℕ) : Rare need fun d => p (part d i) :=
  ⟨(h.1.has.part i).uses.simple, (h.1.has.part i).eq ▸ h.2⟩
#pace Rare.part
theorem Rare.final {p : Draw → Prop} {S : Set Draw} (h : Rare 20.726 p) (hS : 1 / 10 ^ 9 < law.real S) : ∃ d ∈ S, ¬p d := by
  classical
  by_contra! always
  --> always : ∀ d ∈ S, p d  ⊢ False
  have small := markov (h.1.map fun a => if a then 1 else 0) (fun _ => by positivity) zero_le_one fun d hd => (if_pos (always d hd)).ge
  --> small : 1 * law.real S ≤ E fun d => if p d then 1 else 0
  have : 2 ^ 30 * (-0.0685 + 1) ≤ exp 20.726 := by
    grw [add_one_le_exp, ← exp_log (show 0 < (2 : ℝ) ^ 30 by norm_num), ← exp_add, log_pow, log_two_lt_d9.le]
    --> ⊢ rexp (↑30 * 0.6931471808 + -685e-4) ≤ rexp 20.726
    norm_num
  have := inv_anti₀ (by norm_num) this
  --> this : (rexp 20.726)⁻¹ ≤ (2 ^ 30 * (-685e-4 + 1))⁻¹
  linarith [exp_neg 20.726, h.1.E_law _ ▸ h.2]
#pace Rare.final
end Prob
end
section
noncomputable section
namespace Core
open Prob Real
@[simp] theorem val_zero : val ZF = 0 := by simp [val]
#pace val_zero
@[gcongr] theorem val_mono {x y : ℕ} (h : x ≤ y) : val x ≤ val y := by simpa [val]
#pace val_mono
theorem val_min (x y : ℕ) : val (min x y) = min (val x) (val y) := Monotone.map_min @val_mono
#pace val_min
theorem val_shift (x : ℕ) : val (ZF + x) = x := by simp [val]
#pace val_shift
theorem le_val_add (x y : ℕ) : val x + val y ≤ val (x + y - ZF) := by unround; /-> ⊢ ↑x - 9007199254740992 + (↑y - 9007199254740992) ≤ ↑x + ↑y - 9007199254740992 - 9007199254740992 -/ linarith
#pace le_val_add
variable {m n c b b' θ θ' A A' x : ℕ} {C C' q r w : ℝ} {μ ν : Law ℕ} {K : ℕ → Law ℕ} {g : ℕ → ℕ}
theorem debt_nonneg (b θ A ρ) : 0 ≤ debt b θ A ρ := by unfold debt; /-> ⊢ 0 ≤ ↑A / 2 ^ 31 * max (ρ * ↑b - ↑θ / 2 ^ 30) 0 -/ positivity
#pace debt_nonneg
@[simp] theorem debt_zero (ρ) : debt b θ 0 ρ = 0 := by simp [debt]
#pace debt_zero
theorem Mean.mono (h : Mean C q μ) (hC : C ≤ C') (hq : r ≤ q) : Mean C' r μ :=
  hq.trans (h.trans (μ.mono fun _ => by gcongr))
#pace Mean.mono
theorem Mean.pure (h : q ≤ val x) (hC : q ≤ C) : Mean C q (.pure x) := by simp [Mean, *]
#pace Mean.pure
theorem Mean.bind (h : Mean C q μ) (hw : 0 ≤ w) (hK : ∀ y, Mean C' (w * min (val y) C) (K y)) : Mean C' (w * q) (μ.bind K) := by
  grw [Mean, Law.E_bind, ← μ.affine_le (b := 0) fun y => (zero_add _).trans_le (hK y), ← id (α := _ ≤ _) h, zero_add]
#pace Mean.bind
theorem Mean.map (h : Mean C q μ) (hw : 0 ≤ w) (hC : w * C ≤ C') (hg : ∀ y, w * val y ≤ val (g y)) :
    Mean C' (w * q) (μ.bind fun y => .pure (g y)) :=
  h.bind hw fun y => .pure (by grw [min_le_left, hg]) (by grw [min_le_right, hC])
#pace Mean.map
theorem Mean.add (h : Mean C q μ) (h' : Mean C' r ν) : Mean (C + C') (q + r) (μ.bind fun x => ν.bind fun y => .pure (x + y - ZF)) := by
  have := μ.mono fun x => ν.mono fun y => min_add_min_le_min_add_add.trans (min_le_min_right (C + C') (le_val_add x y))
  --> this : (μ.E fun x => ν.E fun y => min (val x) C + min (val y) C') ≤ μ.E fun x => ν.E fun y => min (val (x + y - 9007199254740992)) (C + C')
  simp only [Law.add, Law.const] at this
  --> this : ((μ.E fun a => min (val a) C) + ν.E fun a => min (val a) C') ≤ …
  simpa [Mean] using (add_le_add h h').trans this
#pace Mean.add
theorem Mean.roulette (hc : 0 < c) (hn : c ≤ n) (h : Mean C (r + n / c * q) ((unif c).bind K)) (h' : Mean C r ν) :
    Mean C (r + q) ((unif n).bind fun i => if i < c then K i else ν) := by
  have : 0 ≤ (n : ℝ) - c := by simpa
  refine le_of_mul_le_mul_left ?_ (Nat.cast_pos.2 (hc.trans_le hn))
  --> ⊢ ↑n * (r + q) ≤ ↑n * ((unif n).bind fun i => if i < c then K i else ν).E fun x => min (val x) C
  grw [E_unif_lt hn, ← id (α := _ ≤ _) h, ← id (α := _ ≤ _) h']
  --> ⊢ ↑n * (r + q) ≤ ↑c * (r + ↑n / ↑c * q) + (↑n - ↑c) * r
  exact le_of_eq (by field)
#pace Mean.roulette
theorem Exp.intro (h : ∀ ρ : ℝ, 0 ≤ ρ → ρ * b ≤ 1 → Safe μ fun x => ρ * (q - val x) - debt b θ A ρ) : Exp b θ A q μ := ⟨0, by simpa⟩
#pace Exp.intro
theorem Exp.fast (pos : 0 < b) (h : ∀ ρ : ℝ, 0 ≤ ρ → ρ * b ≤ 1 → (min θ 1073741824 : ℕ) / 2 ^ 30 ≤ ρ * b →
    Safe μ fun x => ρ * (q - val x) - debt b θ A ρ) : Exp b θ A q μ := .intro fun ρ hρ hb => by
  --> ⊢ Safe μ fun x => ρ * (q - val x) - debt b θ A ρ
  refine (le_total ..).elim (h ρ hρ hb) fun slow => ?_
  --> slow : ρ * ↑b ≤ ↑(min θ 1073741824) / 2 ^ 30
  obtain ⟨σ, hσ, e⟩ : ∃ σ : ℝ, 0 ≤ σ ∧ σ * b = (min θ 1073741824 : ℕ) / 2 ^ 30 := ⟨_, by positivity, div_mul_cancel₀ _ (by positivity)⟩
  have free : debt b θ A σ = 0 := by rw [debt, max_eq_right (by grw [e, min_le_left, sub_self]), mul_zero]
  have safe := h σ hσ (by grw [e, min_le_right]; norm_num) e.ge
  --> safe : Safe μ fun x => σ * (q - val x) - debt b θ A σ
  simp only [free, sub_zero] at safe
  --> safe : Safe μ fun x => σ * (q - val x)
  exact (safe.slower hρ (le_of_mul_le_mul_right (e ▸ slow) (by positivity))).mono fun _ => sub_le_self _ (debt_nonneg ..)
#pace Exp.fast
theorem Exp.safe (h : Exp b θ 0 q μ) : ∀ ρ : ℝ, 0 ≤ ρ → ρ * b ≤ 1 → Safe μ fun x => ρ * (q - val x) := by simpa [Exp] using h
#pace Exp.safe
theorem Exp.pure (h : q ≤ val x) : Exp b θ A q (.pure x) := .intro fun ρ hρ _ => .pure (by grw [← debt_nonneg, h]; /-> ⊢ ρ * (val x - val x) - 0 ≤ 0 -/ simp)
#pace Exp.pure
theorem Exp.mono (h : Exp b θ A' r μ) (hA : A' ≤ A) (hq : q ≤ r) : Exp b θ A q μ :=
  h.imp fun ε ⟨zero, hε, safe⟩ => ⟨fun _ => zero (by omega), hε, fun ρ hρ hb => (safe ρ hρ hb).mono fun _ => by unfold debt; /-> ⊢ ρ * (q + 22 * ε - val x✝) - ↑A / 2 ^ 31 * max (ρ * ↑b - ↑θ / 2 ^ 30) 0 ≤ ρ * (r + 22 * ε - val x✝) - ↑A' / 2 ^ 31 * max (ρ * ↑b - ↑θ / 2 ^ 30) 0 -/ gcongr⟩
#pace Exp.mono
theorem Exp.add (h : Exp b θ A q μ) (h' : Exp b θ A' r ν) :
    Exp b θ (A + A') (q + r) (μ.bind fun x => ν.bind fun y => .pure (x + y - ZF)) := by
  obtain ⟨ε, zero, hε, safe⟩ := h
  --> ε : ℝ;  zero : A = 0 → ε = 0;  hε : 0 ≤ ε
  --> safe : ∀ (ρ : ℝ), 0 ≤ ρ → ρ * (↑b + ε) ≤ 1 → Safe μ fun x => ρ * (q + 22 * ε - val x) - debt b θ A ρ
  obtain ⟨ε', zero', hε', safe'⟩ := h'
  --> ε' : ℝ;  zero' : A' = 0 → ε' = 0;  hε' : 0 ≤ ε'
  --> safe' : ∀ (ρ : ℝ), 0 ≤ ρ → ρ * (↑b + ε') ≤ 1 → Safe ν fun x => ρ * (r + 22 * ε' - val x) - debt b θ A' ρ
  refine ⟨ε + ε', by grind only, by positivity, fun ρ hρ hb =>
    (safe ρ hρ (by nlinarith)).bind fun x => (safe' ρ hρ (by nlinarith)).map fun y => ?_⟩
  --> ρ : ℝ;  hρ : 0 ≤ ρ;  hb : ρ * (↑b + (ε + ε')) ≤ 1;  x y : ℕ
  --> ⊢ ρ * (q + r + 22 * (ε + ε') - val (x + y - 9007199254740992)) - debt b θ (A + A') ρ - (ρ * (q + 22 * ε - val x) - debt b θ A ρ) ≤ ρ * (r + 22 * ε' - val y) - debt b θ A' ρ
  push_cast [debt]
  --> ⊢ … - (↑A + ↑A') / 2 ^ 31 * max (ρ * ↑b - ↑θ / 2 ^ 30) 0 - (ρ * (q + 22 * ε - val x) - ↑A / 2 ^ 31 * max (ρ * ↑b - ↑θ / 2 ^ 30) 0) ≤ ρ * (r + 22 * ε' - val y) - ↑A' / 2 ^ 31 * max (ρ * ↑b - ↑θ / 2 ^ 30) 0
  linear_combination ρ * le_val_add x y
#pace Exp.add
theorem Exp.tame {I : Set Res} {X : Chance.Draw → ℕ} {e : ℕ → ℝ} {ρ : ℝ}
    (h : Exp b 1073741824 A q ((lawOf X).bind fun y => .pure (g y))) (hX : Uses I X) (hρ : 0 ≤ ρ)
    (hb : ρ * b ≤ 1) (he : ∀ x, e x ≤ ρ * (q - val x)) : Tame I fun d => e (g (X d)) := by
  rw [← (hX.has.map g).eq] at h
  --> h : Exp b 1073741824 A q (lawOf fun d => g (X d))
  replace hX := hX.map g
  --> hX : Uses I fun d => g (X d)
  obtain ⟨ε, -, hε, safe⟩ := h
  --> ε : ℝ;  hε : 0 ≤ ε
  --> safe : ∀ (ρ : ℝ), 0 ≤ ρ → ρ * (↑b + ε) ≤ 1 → Safe (lawOf fun d => g (X d)) fun x => ρ * (q + 22 * ε - val x) - debt b 1073741824 A ρ
  refine ⟨hX.map e, ρ * ε, by positivity, fun r hr le => (hX.has.map e).eq ▸ ?_⟩
  --> r : ℝ;  hr : 0 ≤ r;  le : r * (1 + ρ * ε) ≤ 1
  --> ⊢ Safe ((lawOf fun d => g (X d)).bind fun a => Law.pure (e a)) fun x => r * (x + 22 * (ρ * ε))
  have le : r * ρ * (b + ε) ≤ 1 := by nlinarith
  refine (safe _ (by positivity) le).map fun x => ?_
  --> x : ℕ  ⊢ r * (e x + 22 * (ρ * ε)) ≤ r * ρ * (q + 22 * ε - val x) - debt b 1073741824 A (r * ρ)
  grw [← hε] at le
  --> le : r * ρ * (↑b + 0) ≤ 1
  grw [he, debt, max_eq_right (by push_cast; /-> ⊢ r * ρ * ↑b - 1073741824 / 2 ^ 30 ≤ 0 -/ linarith)]
  --> ⊢ r * (ρ * (q - val x) + 22 * (ρ * ε)) ≤ r * ρ * (q + 22 * ε - val x) - ↑A / 2 ^ 31 * 0
  linarith
#pace Exp.tame
/-- A sure term `f * q`. Its child was called as if `f ≤ high`. `K` multiplies the result by `f`, and adds a fine if that was wrong. -/
theorem Exp.sure {f high κ : ℝ} {lent boost θ'' : ℕ} (child : Exp b' θ' A' q μ) (hf : 0 ≤ f)
    (hK : ∀ y, Exp b θ'' 0 (f * val y + (lent + boost : ℕ) / 2 ^ 31 * b' * max (f - high) 0) (K y))
    (hκ : 0 ≤ κ ∧ κ ≤ 1) (hb : high * b' ≤ κ * b) (hθ : κ * θ ≤ θ') (hA : A' ≤ A) (hlent : θ' < 2 ^ 30 → lent = A')
    (hboost : f * b' ≤ b ∨ A ≠ 0 ∧ boost = 22 * 2 ^ 31) : Exp b θ A (f * q) (μ.bind K) := by
  obtain ⟨ε, zero, hε, safe⟩ := child
  --> ε : ℝ;  zero : A' = 0 → ε = 0;  hε : 0 ≤ ε
  --> safe : ∀ (ρ : ℝ), 0 ≤ ρ → ρ * (↑b' + ε) ≤ 1 → Safe μ fun x => ρ * (q + 22 * ε - val x) - debt b' θ' A' ρ
  obtain ⟨κ0, κ1⟩ := hκ
  --> κ0 : 0 ≤ κ;  κ1 : κ ≤ 1
  refine ⟨f * ε + max (f * b' - b) 0, by grind, by positivity, fun ρ hρ le => ?_⟩
  --> ρ : ℝ;  hρ : 0 ≤ ρ;  le : ρ * (↑b + (f * ε + max (f * ↑b' - ↑b) 0)) ≤ 1
  --> ⊢ Safe (μ.bind K) fun x => ρ * (f * q + 22 * (f * ε + max (f * ↑b' - ↑b) 0) - val x) - debt b θ A ρ
  have rate : ρ * f * (b' + ε) ≤ 1 := by linear_combination le + ρ * le_max_left (f * b' - b) 0
  refine (safe _ (by positivity) rate).bind fun y => ((hK y).safe ρ hρ (le.trans' (by gcongr; exact le_add_of_nonneg_right (by positivity)))).mono fun z => ?_
  --> y z : ℕ
  --> ⊢ ρ * (… - val z) - debt b θ A ρ - (ρ * f * (q + 22 * ε - val y) - debt b' θ' A' (ρ * f)) ≤ ρ * (f * val y + ↑(lent + boost) / 2 ^ 31 * ↑b' * max (f - high) 0 - val z)
  have split : f * b' ≤ κ * b + b' * max (f - high) 0 := by linear_combination hb + (b' : ℝ) * le_max_left (f - high) 0
  have boosted : max (f * b' - b) 0 ≤ boost / 2 ^ 31 / 22 * (b' * max (f - high) 0) := by
    obtain h | ⟨-, rfl⟩ := hboost
    --> h : f * ↑b' ≤ ↑b
    exacts [by rw [max_eq_right (by linarith)]; positivity, max_le (by grw [split, κ1]; norm_num) (by positivity)]
  have owed : A' * max (ρ * f * b' - θ' / 2 ^ 30) 0 ≤ lent * (ρ * b' * max (f - high) 0) + A * max (ρ * b - θ / 2 ^ 30) 0 := by
    rcases lt_or_ge θ' (2 ^ 30) with h | h
    --> h : θ' < 2 ^ 30
    · have : κ * (ρ * b - θ / 2 ^ 30) ≤ max (ρ * b - θ / 2 ^ 30) 0 :=
        (mul_le_mul_of_nonneg_left (le_max_left ..) κ0).trans (mul_le_of_le_one_left (le_max_right ..) κ1)
      have : max (ρ * f * b' - θ' / 2 ^ 30) 0 ≤ ρ * b' * max (f - high) 0 + max (ρ * b - θ / 2 ^ 30) 0 :=
        max_le (by linear_combination ρ * split + this + hθ / 2 ^ 30) (by positivity)
      rw [hlent h]
      --> ⊢ … ≤ ↑A' * (ρ * ↑b' * max (f - high) 0) + ↑A * max (ρ * ↑b - ↑θ / 2 ^ 30) 0
      linear_combination (A' : ℝ) * this + max (ρ * b - θ / 2 ^ 30) 0 * (mod_cast hA : (A' : ℝ) ≤ A)
    --> h : 2 ^ 30 ≤ θ'
    · rify at h
      --> h : 2 ^ 30 ≤ ↑θ'
      rw [max_eq_right (by linear_combination rate + ρ * f * hε + h / 2 ^ 30), mul_zero]
      --> ⊢ 0 ≤ ↑lent * (ρ * ↑b' * max (f - high) 0) + ↑A * max (ρ * ↑b - ↑θ / 2 ^ 30) 0
      positivity
  push_cast [debt]
  --> ⊢ … - ↑A / 2 ^ 31 * max (ρ * ↑b - ↑θ / 2 ^ 30) 0 - (ρ * f * (q + 22 * ε - val y) - ↑A' / 2 ^ 31 * max (ρ * f * ↑b' - ↑θ' / 2 ^ 30) 0) ≤ ρ * (f * val y + (↑lent + ↑boost) / 2 ^ 31 * ↑b' * max (f - high) 0 - val z)
  linear_combination 22 * ρ * boosted + owed / 2 ^ 31
#pace Exp.sure
theorem Exp.split {σ cap : ℝ} (h : Exp b' θ 0 q μ) (hσ : 1 ≤ σ) (pos : 0 < b') (gap : b' ≤ (cap - q) * σ) (hcap : cap ≤ b)
    (hg : ∀ y, min cap (val y + (σ - 1) * max (val y - cap + σ * b') 0) ≤ val (g y)) :
    Lin b q (μ.bind fun y => .pure (g y)) := fun C hC _ => by
  --> ⊢ Mean C q (μ.bind fun y => Law.pure (g y))
  have mean : (μ.E fun y => exp (-((val y - q) / b'))) ≤ 1 :=
    (h.safe (b' : ℝ)⁻¹ (by positivity) inv_mul_le_one).mono fun _ => by simp [field]
  have hb : (b' : ℝ) ≠ 0 := by positivity
  obtain ⟨s, rfl⟩ : ∃ s, cap = q + b' * s := ⟨(cap - q) / b', by field⟩
  have hs : 1 ≤ s * σ := le_of_mul_le_mul_left (by linarith) (Nat.cast_pos.2 pos)
  have : 0 ≤ s := by nlinarith
  rw [Mean, Law.E_bind]
  --> ⊢ q ≤ μ.E fun a => (Law.pure (g a)).E fun x => min (val x) C
  refine le_trans ?_ (μ.affine_le (b := q + b' * min 1 s) (c := -(b' * min 1 s)) (f := fun y => exp (-((val y - q) / b'))) fun y => ?_)
  --> ⊢ q ≤ q + ↑b' * min 1 s + -(↑b' * min 1 s) * μ.E fun y => rexp (-((val y - q) / ↑b'))
  · linear_combination b' * min 1 s * mean
  --> y : ℕ
  --> ⊢ q + ↑b' * min 1 s + -(↑b' * min 1 s) * rexp (-((val y - q) / ↑b')) ≤ (Law.pure (g y)).E fun x => min (val x) C
  obtain ⟨u, hu⟩ : ∃ u, val y = q + b' * u := ⟨(val y - q) / b', by field⟩
  have key := mul_le_mul_of_nonneg_left (split_ineq hσ hs u) b'.cast_nonneg
  --> key : ↑b' * (min 1 s * (1 - rexp (-u))) ≤ ↑b' * min s (u + (σ - 1) * max (u - s + σ) 0)
  rw [mul_min_of_nonneg _ _ b'.cast_nonneg, mul_add, mul_left_comm _ (σ - 1), mul_max_of_nonneg _ _ b'.cast_nonneg] at key
  --> key : ↑b' * (min 1 s * (1 - rexp (-u))) ≤ min (↑b' * s) (↑b' * u + (σ - 1) * max (↑b' * (u - s + σ)) (↑b' * 0))
  grw [Law.E_pure, ← hg, ← hC, ← hcap, min_eq_left (min_le_left ..), hu, add_sub_cancel_left, mul_div_cancel_left₀ _ hb]
  --> ⊢ q + ↑b' * min 1 s + -(↑b' * min 1 s) * rexp (-u) ≤ min (q + ↑b' * s) (q + ↑b' * u + (σ - 1) * max (q + ↑b' * u - (q + ↑b' * s) + σ * ↑b') 0)
  rw [le_min_iff] at key ⊢
  --> key : ↑b' * (min 1 s * (1 - rexp (-u))) ≤ ↑b' * s ∧ ↑b' * (min 1 s * (1 - rexp (-u))) ≤ ↑b' * u + …
  --> ⊢ … ≤ q + ↑b' * s ∧ q + ↑b' * min 1 s + -(↑b' * min 1 s) * rexp (-u) ≤ q + ↑b' * u + …
  ring_nf at key ⊢
  --> key : ↑b' * min 1 s - ↑b' * min 1 s * rexp (-u) ≤ ↑b' * s ∧ ↑b' * min 1 s - ↑b' * min 1 s * rexp (-u) ≤ ↑b' * u + σ * max (↑b' * u - ↑b' * s + ↑b' * σ) 0 - max (↑b' * u - ↑b' * s + ↑b' * σ) 0
  --> ⊢ ↑b' * min 1 s - ↑b' * min 1 s * rexp (-u) + q ≤ ↑b' * s + q ∧ ↑b' * min 1 s - ↑b' * min 1 s * rexp (-u) + q ≤ ↑b' * u + σ * max (↑b' * u - ↑b' * s + ↑b' * σ) 0 - max (↑b' * u - ↑b' * s + ↑b' * σ) 0 + q
  constructor <;> linarith
#pace Exp.split
theorem Est.pure (h : q ≤ val x) : Est m b θ A q (.pure x) := by
  unfold Est
  --> ⊢ if m = 0 then Exp b θ A q (Law.pure x) else Lin b q (Law.pure x)
  split
  --> h✝ : m = 0  ⊢ Exp b θ A q (Law.pure x)
  exacts [.pure h, fun _ _ => .pure h]
#pace Est.pure
theorem Est.always (h : ∀ y, q ≤ val (g y)) : Est m b θ A q (μ.bind fun y => .pure (g y)) := by
  unfold Est
  --> ⊢ if m = 0 then Exp b θ A q (μ.bind fun y => Law.pure (g y)) else Lin b q (μ.bind fun y => Law.pure (g y))
  split
  --> h✝ : m = 0  ⊢ Exp b θ A q (μ.bind fun y => Law.pure (g y))
  · exact .intro fun ρ hρ _ => Safe.zero.map fun y => by grw [← debt_nonneg, h y]; /-> ρ : ℝ;  hρ : 0 ≤ ρ;  x✝ : ρ * ↑b ≤ 1;  y : ℕ  ⊢ ρ * (val (g y) - val (g y)) - 0 ≤ 0 -/ simp
  --> h✝ : ¬m = 0  ⊢ Lin b q (μ.bind fun y => Law.pure (g y))
  · exact fun C _ hC => by simpa [Mean] using μ.le_E fun y => le_min (h y) hC
#pace Est.always
theorem Est.exp (h : Est m b θ A q μ) (hm : m = 0) : Exp b θ A q μ := by rwa [Est, if_pos hm] at h
#pace Est.exp
theorem Est.lin (h : Est m b θ A q μ) (hm : m ≠ 0) : Lin b q μ := by rwa [Est, if_neg hm] at h
#pace Est.lin
theorem Est.theta (h : Est m b θ' 0 q μ) : Est m b θ 0 q μ := by simpa only [Est, Exp, debt_zero] using h
#pace Est.theta
theorem Est.map (hw : 0 < w) (h : Est m b' θ A (q / w) μ) (hb : w * b' ≤ b) (hg : ∀ y, w * val y ≤ val (g y)) :
    Est m b θ A q (μ.bind fun y => .pure (g y)) := by
  obtain ⟨q, rfl⟩ : ∃ r, q = w * r := ⟨q / w, by field⟩
  --> ⊢ Est m b θ A (w * q) (μ.bind fun y => Law.pure (g y))
  rw [Est, mul_div_cancel_left₀ _ hw.ne'] at h
  --> h : if m = 0 then Exp b' θ A q μ else Lin b' q μ
  rw [Est]
  --> ⊢ if m = 0 then Exp b θ A (w * q) (μ.bind fun y => Law.pure (g y)) else Lin b (w * q) (μ.bind fun y => Law.pure (g y))
  split_ifs at h ⊢
  --> h✝ : m = 0;  h : Exp b' θ A q μ  ⊢ Exp b θ A (w * q) (μ.bind fun y => Law.pure (g y))
  · obtain ⟨ε, zero, hε, safe⟩ := h
    --> ε : ℝ;  zero : A = 0 → ε = 0;  hε : 0 ≤ ε
    --> safe : ∀ (ρ : ℝ), 0 ≤ ρ → ρ * (↑b' + ε) ≤ 1 → Safe μ fun x => ρ * (q + 22 * ε - val x) - debt b' θ A ρ
    refine ⟨w * ε, by grind only, by positivity, fun ρ hρ le => (safe (ρ * w) (by positivity) (by nlinarith)).map fun y => ?_⟩
    --> ρ : ℝ;  hρ : 0 ≤ ρ;  le : ρ * (↑b + w * ε) ≤ 1;  y : ℕ
    --> ⊢ ρ * (w * q + 22 * (w * ε) - val (g y)) - debt b θ A ρ ≤ ρ * w * (q + 22 * ε - val y) - debt b' θ A (ρ * w)
    grw [debt, debt, ← hg, ← hb, mul_assoc ρ w b']
    --> ⊢ ρ * (w * q + 22 * (w * ε) - w * val y) - ↑A / 2 ^ 31 * max (ρ * (w * ↑b') - ↑θ / 2 ^ 30) 0 ≤ ρ * w * (q + 22 * ε - val y) - ↑A / 2 ^ 31 * max (ρ * (w * ↑b') - ↑θ / 2 ^ 30) 0
    linarith
  --> h✝ : ¬m = 0;  h : Lin b' q μ  ⊢ Lin b (w * q) (μ.bind fun y => Law.pure (g y))
  · exact fun C hC hq => (h (C / w) ((le_div_iff₀' hw).2 (hb.trans hC)) ((le_div_iff₀' hw).2 hq)).map hw.le (by simp [field]) hg
#pace Est.map
attribute [irreducible] Exp Est
variable {P J : Law ℕ → Prop}
theorem packed_eq (y c : ℕ) : (y * 256 + c % 256) / 256 = y ∧ (y * 256 + c % 256) % 256 = c % 256 := by omega
#pace packed_eq
theorem With.bind {g} (h : With g P μ) (next : ∀ c ν, P ν → J (ν.bind fun y => K (g y c))) : J (μ.bind K) := by
  obtain ⟨c, ν, rfl, h⟩ := h
  --> c : ℕ;  ν : Law ℕ;  h : P ν  ⊢ J ((ν.bind fun y => Law.pure (g y c)).bind K)
  simpa only [Law.bind_map] using next c ν h
#pace With.bind
theorem With.unpack (h : Packed P (μ.bind K)) : P (μ.bind fun t => (K t).bind fun y => .pure (y / 256)) := by
  rw [← Law.bind_assoc]
  --> ⊢ P ((μ.bind K).bind fun y => Law.pure (y / 256))
  exact h.bind fun _ _ _ => by simpa only [packed_eq, Law.bind_pure]
#pace With.unpack
theorem peel {K' F : ℕ → Law ℕ} (h : ∀ x, K' x = (K x).bind F) : μ.bind K' = (μ.bind K).bind F := by
  rw [Law.bind_assoc, funext h]
#pace peel
end Core
end
end
section
namespace Core
open Prob Numerics
theorem val_giveUp (range : ℕ) : val (ZF + range * 67108864) = range * 2 ^ 26 := by norm_num [val]
#pace val_giveUp
theorem cast_magnitude (x z : ℕ) : (magnitude x z : ℝ) = |(x - z : ℝ)| := by simp [max_sub_min_eq_abs']
#pace cast_magnitude
theorem abs_val (y : ℕ) : |val y| = magnitude y ZF := (cast_magnitude ..).symm
#pace abs_val
theorem magnitude_mul_sign {x z up : ℕ} (h : up = 0 ↔ x ≤ z) : magnitude x z * sign up = x - z := by
  rw [← Nat.cast_le (α := ℝ)] at h
  --> h : up = 0 ↔ ↑x ≤ ↑z
  rw [cast_magnitude, sign]
  --> ⊢ (|↑x - ↑z| * if up = 0 then -1 else 1) = ↑x - ↑z
  grind
#pace magnitude_mul_sign
theorem magnitude_val (y : ℕ) : magnitude y ZF * sign (min (y - ZF) 1) = val y := magnitude_mul_sign (by omega)
#pace magnitude_val
theorem mulDown_eq (x y n : ℕ) : x / n * y + x % n * y / n = x * y / n := by
  rcases n.eq_zero_or_pos with rfl | hn
  · simp
  · rw [← Nat.mul_add_div hn, ← mul_assoc, ← add_mul, Nat.div_add_mod]
#pace mulDown_eq
theorem mulFine_eq (x y : ℕ) : mulFine x y = x * y / 2 ^ 48 := by
  have (n : ℕ) : x * y = n * n * (x / n * (y / n)) + n * (x / n * (y % n)) + y * (x % n) := by
    linear_combination y * (x.div_add_mod n).symm + n * (x / n) * (y.div_add_mod n).symm
  simp only [mulFine.eq, mulDown_eq, this 16777216]
  --> ⊢ x / 16777216 * (y / 16777216) + (x / 16777216 * (y % 16777216) + y * (x % 16777216) / 16777216) / 16777216 = (16777216 * 16777216 * (x / 16777216 * (y / 16777216)) + 16777216 * (x / 16777216 * (y % 16777216)) + y * (x % 16777216)) / 2 ^ 48
  omega
#pace mulFine_eq
theorem divFine_le (x y : ℕ) : (y / 2 ^ 48 * divFine x y : ℝ) ≤ x := by
  rewrite [divFine.eq]
  --> ⊢ ↑y / 2 ^ 48 * ↑(have e := 9223372036854775808 / (x + y / 1099511627776 + 1); min (x * e / (mulFine y e + 1)) 1125899906842624) ≤ ↑x
  lets
  --> e : ℕ  ⊢ ↑y / 2 ^ 48 * ↑(min (x * e / (mulFine y e + 1)) 1125899906842624) ≤ ↑x
  clear_value e
  rcases e.eq_zero_or_pos with rfl | he
  --> ⊢ ↑y / 2 ^ 48 * ↑(min (x * 0 / (mulFine y 0 + 1)) 1125899906842624) ≤ ↑x
  · simp
  --> he : e > 0
  grw [min_le_left, Nat.cast_div_le, ← mul_div_assoc, div_le_iff₀ (by positivity), mulFine_eq]
  --> ⊢ ↑y / 2 ^ 48 * ↑(x * e) ≤ ↑x * ↑(y * e / 2 ^ 48 + 1)
  unround
  --> ⊢ ↑y / 2 ^ 48 * (↑x * ↑e) ≤ ↑x * (↑y * ↑e / ↑(2 ^ 48) - 1 + 1)
  linarith
#pace divFine_le
theorem le_weighed (w y : ℕ) : w / 2 ^ 48 * val y ≤ val (ZF + mulFine w (y - ZF) + min (y - ZF) 1 - mulFine w (ZF - y)) := by
  rcases le_or_gt y ZF with h | h
  --> h : y ≤ 9007199254740992
  · simp only [mulFine_eq, Nat.sub_eq_zero_of_le h, mul_zero, Nat.zero_div, Nat.zero_min]
    --> ⊢ ↑w / 2 ^ 48 * val y ≤ val (9007199254740992 + 0 + 0 - w * (9007199254740992 - y) / 2 ^ 48)
    unround
    --> ⊢ ↑w / 2 ^ 48 * (↑y - 9007199254740992) ≤ 9007199254740992 + 0 + 0 - ↑w * ↑(9007199254740992 - y) / ↑(2 ^ 48) - 9007199254740992
    push_cast [h]
    --> ⊢ … ≤ 9007199254740992 + 0 + 0 - ↑w * (9007199254740992 - ↑y) / 281474976710656 - 9007199254740992
    linarith
  --> h : 9007199254740992 < y
  · simp only [mulFine_eq, Nat.sub_eq_zero_of_le h.le, show min (y - ZF) 1 = 1 by omega]
    --> ⊢ ↑w / 2 ^ 48 * val y ≤ val (9007199254740992 + w * (y - 9007199254740992) / 2 ^ 48 + 1 - w * 0 / 2 ^ 48)
    unround
    --> ⊢ ↑w / 2 ^ 48 * (↑y - 9007199254740992) ≤ 9007199254740992 + (↑w * (↑y - 9007199254740992) / ↑(2 ^ 48) - 1) + 1 - ↑w * 0 / ↑(2 ^ 48) - 9007199254740992
    linarith
#pace le_weighed
theorem le_fine (charge b : ℕ) : (charge / 2 ^ 31 * b : ℝ) ≤ (mulFine (charge * 131072) b + min charge 1 : ℕ) := by
  obtain rfl | pos := charge.eq_zero_or_pos
  --> ⊢ ↑0 / 2 ^ 31 * ↑b ≤ ↑(mulFine (0 * 131072) b + min 0 1)
  · simp
  --> pos : charge > 0
  · rw [min_eq_right pos, mulFine_eq]; unround; /-> ⊢ ↑charge / 2 ^ 31 * ↑b ≤ ↑charge * 131072 * ↑b / ↑(2 ^ 48) - 1 + 1 -/ linarith
#pace le_fine
theorem abs_min_le {x y : ℝ} (h : 0 ≤ y) : |min x y| ≤ |x| := by grind
#pace abs_min_le
theorem le_signed (y a c : ℕ) : a / c * val y ≤ val (signed y (magnitude y ZF * a / c)) := by
  rw [val, ← Nat.cast_ofNat, ← magnitude_mul_sign Nat.sub_eq_zero_iff_le, sign, signed]
  --> ⊢ ↑a / ↑c * (↑(magnitude y 9007199254740992) * if y - 9007199254740992 = 0 then -1 else 1) ≤ val (if y > 9007199254740992 then 9007199254740993 + magnitude y 9007199254740992 * a / c else 9007199254740992 - magnitude y 9007199254740992 * a / c)
  generalize magnitude y ZF = size
  --> size : ℕ
  --> ⊢ ↑a / ↑c * (↑size * …) ≤ val (if y > 9007199254740992 then 9007199254740993 + size * a / c else 9007199254740992 - size * a / c)
  split_ifs <;> first | omega | unround; exact le_of_eq (by ring)
#pace le_signed
theorem le_product (y count f : ℕ) : 1024 / count * (f / 2 ^ 22 * val y) ≤ val (product y count f) := by
  grw [product, mulDown_eq, Nat.div_div_eq_div_mul, ← le_signed]
  --> ⊢ 1024 / ↑count * (↑f / 2 ^ 22 * val y) ≤ ↑f / ↑(4096 * count) * val y
  exact le_of_eq (by push_cast; /-> ⊢ 1024 / ↑count * (↑f / 2 ^ 22 * val y) = ↑f / (4096 * ↑count) * val y -/ ring)
#pace le_product
theorem weighed_eq (f y : ℕ) : ZF + mulFine (f * 67108864) (y - ZF) + min (y - ZF) 1 - mulFine (f * 67108864) (ZF - y) = product y 1024 f := by
  have (n : ℕ) : mulFine (f * 67108864) n = n * f / 4096 / 1024 := by rw [mulFine_eq, mul_right_comm, mul_comm f]; /-> ⊢ n * f * 67108864 / 2 ^ 48 = n * f / 4096 / 1024 -/ omega
  rw [product, mulDown_eq, this, this, signed, magnitude]
  --> ⊢ 9007199254740992 + (y - 9007199254740992) * f / 4096 / 1024 + min (y - 9007199254740992) 1 - (9007199254740992 - y) * f / 4096 / 1024 = if y > 9007199254740992 then 9007199254740993 + (max y 9007199254740992 - min y 9007199254740992) * f / 4096 / 1024 else 9007199254740992 - (max y 9007199254740992 - min y 9007199254740992) * f / 4096 / 1024
  rcases le_or_gt y ZF with h | h
  --> h : y ≤ 9007199254740992
  exacts [by simp [h, h.not_gt], by simp [h, h.le]; /-> h : 9007199254740992 < y  ⊢ … = 9007199254740993 + (y - 9007199254740992) * f / 4096 / 1024 -/ omega]
#pace weighed_eq
theorem Mean.amplify {count cap : ℕ} {C unit q : ℝ} {μ : Law ℕ} (h : Mean C q μ) (pos : 0 < count) (hC : C ≤ count * unit) (hcap : C ≤ cap) :
    Mean (unit * 1024) (1024 / count * q) (μ.bind fun y => .pure (amplify (min y (ZF + cap)) count)) := by
  refine h.bind (by positivity) fun y => .pure ?_ (by grw [min_le_right, hC]; /-> y : ℕ  ⊢ 1024 / ↑count * (↑count * unit) ≤ unit * 1024 -/ exact le_of_eq (by field))
  --> y : ℕ  ⊢ 1024 / ↑count * min (val y) C ≤ val (Core.amplify (min y (9007199254740992 + cap)) count)
  grw [← le_signed, val_min, val_shift, hcap, Nat.cast_ofNat]
#pace Mean.amplify
theorem Est.packed {m b θ A range code : ℕ} {q : ℝ} {μ ν : Law ℕ}
    (e : ν = μ.bind fun y => .pure (truncated m b A range y * 256 + code % 256))
    (hq : q ≤ range * 2 ^ 26) (h : Est m b θ A q μ) : Packed (Est m b θ A q) ν := by
  refine ⟨code, μ.bind fun y => .pure (truncated m b A range y), by rw [e, Law.bind_map], ?_⟩
  --> ⊢ Est m b θ A q (μ.bind fun y => Law.pure (truncated m b A range y))
  unfold truncated
  --> ⊢ Est m b θ A q (μ.bind fun y => Law.pure (if max m A ≠ 0 then y else min y (9007199254740992 + range * 67108864 + 24 * (b + 1)) + (b / 17179869184 + 1)))
  by_cases free : max m A ≠ 0
  --> free : max m A ≠ 0
  · simpa only [if_pos free, Law.bind_pure]
  --> free : ¬max m A ≠ 0
  obtain ⟨rfl, rfl⟩ : m = 0 ∧ A = 0 := by omega
  --> ⊢ Est 0 b θ 0 q (μ.bind fun y => Law.pure (if max 0 0 ≠ 0 then y else …))
  rw [Est, if_pos rfl]
  --> ⊢ Exp b θ 0 q …
  refine .intro fun ρ hρ hb => ?_
  --> ρ : ℝ;  hρ : 0 ≤ ρ;  hb : ρ * ↑b ≤ 1  ⊢ Safe … fun x => ρ * (q - val x) - debt b θ 0 ρ
  obtain ⟨σ, pos, e⟩ : ∃ σ : ℝ, 0 ≤ σ ∧ σ * (b + 1) = ρ + 1 := ⟨(ρ + 1) / (b + 1), by positivity, by field⟩
  have le : ρ ≤ σ := le_of_mul_le_mul_right (by linarith) b.cast_add_one_pos
  simp only [debt_zero, sub_zero, if_neg free]
  --> ⊢ Safe (μ.bind fun y => Law.pure (… + (b / 17179869184 + 1))) fun x => ρ * (q - val x)
  refine .slower ((((h.exp rfl).safe σ pos (by linarith)).truncate (exp_neg_le 34 (x := 24) (by norm_num))).map fun y => ?_) hρ le
  --> y : ℕ  ⊢ σ * (q - val …) ≤ max (σ * (q - val y)) (-24) - (2 ^ 34)⁻¹
  grw [val, Nat.cast_add, Nat.cast_succ, ← le_cast_div']
  --> ⊢ σ * (q - (↑(min y …) + ((↑b + 1) / ↑17179869184 - 1 + 1) - 9007199254740992)) ≤ …
  obtain e' | e' := min_choice y (ZF + range * 67108864 + 24 * (b + 1))
  --> e' : min y (9007199254740992 + range * 67108864 + 24 * (b + 1)) = y
  · grw [e', ← le_max_left, val]; push_cast; /-> ⊢ σ * (q - (↑y + ((↑b + 1) / 17179869184 - 1 + 1) - 9007199254740992)) ≤ σ * (q - (↑y - 9007199254740992)) - (2 ^ 34)⁻¹ -/ linarith
  --> e' : min y (9007199254740992 + range * 67108864 + 24 * (b + 1)) = 9007199254740992 + range * 67108864 + 24 * (b + 1)
  · grw [e', ← le_max_right, hq]; push_cast; /-> ⊢ σ * (↑range * 2 ^ 26 - (9007199254740992 + ↑range * 67108864 + 24 * (↑b + 1) + ((↑b + 1) / 17179869184 - 1 + 1) - 9007199254740992)) ≤ -24 - (2 ^ 34)⁻¹ -/ linarith
#pace Est.packed
theorem exp_wrap_le {b : ℕ} {ρ : ℝ} (hρ : 0 ≤ ρ) (hb : ρ * b ≤ 1) (θ A z : ℕ) :
    Real.exp (-(ρ * val (wrap z b θ A)) - debt b θ A ρ) ≤ 1 + -ρ * min (val z) (wrapCap b) := by
  rewrite [wrap.eq]
  lets y
  --> cap up down size slope rate : ℕ
  --> ⊢ Real.exp (-(ρ * val (9007199254740993 + up + (size / 16777216 * min (slope * rate / 1073741824 + 1) 67108864 + size % 16777216 * min (slope * rate / 1073741824 + 1) 67108864 / 16777216) - down)) - debt b θ A ρ) ≤ 1 + -ρ * min (val z) ↑(wrapCap b)
  have small : up * 128 ≤ b * 127 ∧ (up = 0 ∨ down = 0) ∧ (size = 0 ∨ 0 < (b - up) / 131072) := by omega
  have clamped : min (val z) cap ≤ up - down := by
    have : min z (ZF + cap) + down ≤ ZF + up := by omega
    clear_value up down cap
    rify at this
    --> this : min (↑z) (9007199254740992 + ↑cap) + ↑down ≤ 9007199254740992 + ↑up
    grind [val]
  freeze size slope rate
  --> size_eq : size = up + down;  slope_eq : slope = size * 64 / ((b - up) / 131072) + 1
  --> rate_eq : rate = if slope * slope / 65536 < A then θ else 1073741824
  clear_value up down
  have steep : (size : ℝ) ≤ slope / 2 ^ 23 * (b - up) := by
    grw [← Nat.cast_sub (by omega), ← (b - up).div_mul_le_self 131072]
    --> ⊢ ↑size ≤ ↑slope / 2 ^ 23 * ↑((b - up) / 131072 * 131072)
    rcases small.2.2 with h | h
    --> h : size = 0
    · rw [h, Nat.cast_zero]; /-> ⊢ 0 ≤ ↑slope / 2 ^ 23 * ↑((b - up) / 131072 * 131072) -/ positivity
    --> h : 0 < (b - up) / 131072
    rw [slope_eq]
    --> ⊢ ↑size ≤ ↑(size * 64 / ((b - up) / 131072) + 1) / 2 ^ 23 * ↑((b - up) / 131072 * 131072)
    generalize (b - up) / 131072 = m at h
    --> m : ℕ;  h : 0 < m  ⊢ ↑size ≤ ↑(size * 64 / m + 1) / 2 ^ 23 * ↑(m * 131072)
    unround
    --> ⊢ ↑size ≤ (↑size * 64 / ↑m - 1 + 1) / 2 ^ 23 * (↑m * 131072)
    exact le_of_eq (by field)
  have owed : (slope / 2 ^ 23 : ℝ) * (slope / 2 ^ 24) * max (ρ * b - rate / 2 ^ 30) 0 ≤ debt b θ A ρ := by
    rw [rate_eq]
    --> ⊢ ↑slope / 2 ^ 23 * (↑slope / 2 ^ 24) * max (ρ * ↑b - ↑(if slope * slope / 65536 < A then θ else 1073741824) / 2 ^ 30) 0 ≤ debt b θ A ρ
    split_ifs with h
    --> h : slope * slope / 65536 < A
    --> ⊢ ↑slope / 2 ^ 23 * (↑slope / 2 ^ 24) * max (ρ * ↑b - ↑θ / 2 ^ 30) 0 ≤ debt b θ A ρ
    · have : (slope * slope : ℝ) ≤ A * 65536 := by norm_cast; /-> ⊢ slope * slope ≤ A * 65536 -/ omega
      exact mul_le_mul_of_nonneg_right (by linarith only [this]) (le_max_right ..)
    --> h : ¬slope * slope / 65536 < A
    --> ⊢ ↑slope / 2 ^ 23 * (↑slope / 2 ^ 24) * max (ρ * ↑b - ↑1073741824 / 2 ^ 30) 0 ≤ debt b θ A ρ
    · grw [hb, ← debt_nonneg]; /-> ⊢ ↑slope / 2 ^ 23 * (↑slope / 2 ^ 24) * max (1 - ↑1073741824 / 2 ^ 30) 0 ≤ 0 -/ norm_num
  obtain ⟨small, sides, -⟩ := small
  --> small : up * 128 ≤ b * 127;  sides : up = 0 ∨ down = 0
  have parts : |ρ * (up - down)| = ρ * size ∧ max (ρ * (up - down)) 0 = ρ * up := by
    rcases sides with h | h <;> simp [size_eq, h, hρ, mul_nonneg, abs_of_nonneg]
  grw [neg_mul, clamped, mulDown_eq]
  --> ⊢ Real.exp (-(ρ * val (9007199254740993 + up + size * … / 16777216 - down)) - debt b θ A ρ) ≤ 1 + -(ρ * (↑up - ↑down))
  rify at small
  --> small : ↑up * 128 ≤ ↑b * 127
  refine le_trans (Real.exp_le_exp.2 ?_) (wrap_ineq (s := ρ * b * slope / 2 ^ 23)
    (by linear_combination (ρ * small + 127 * hb) / 128 + mul_nonneg hρ down.cast_nonneg) ?_)
  --> ⊢ … - debt b θ A ρ ≤ -(ρ * (↑up - ↑down)) - |ρ * (↑up - ↑down)| * min (ρ * ↑b * ↑slope / 2 ^ 23 / 2) 4
  · have gap : min (ρ * b * slope / 2 ^ 23 / 2) 4 ≤
        min (slope * rate / 1073741824 : ℝ) 67108864 / 2 ^ 24 + slope / 2 ^ 24 * max (ρ * b - rate / 2 ^ 30) 0 := by
      obtain e | e := min_choice (slope * rate / 1073741824 : ℝ) 67108864 <;> rw [e]
      --> e : min (↑slope * ↑rate / 1073741824) 67108864 = ↑slope * ↑rate / 1073741824
      --> ⊢ … ≤ ↑slope * ↑rate / 1073741824 / 2 ^ 24 + …
      · exact min_le_of_left_le (by linear_combination (slope : ℝ) / 2 ^ 24 * le_max_left (ρ * b - rate / 2 ^ 30) 0)
      --> e : min (↑slope * ↑rate / 1073741824) 67108864 = 67108864
      --> ⊢ min (ρ * ↑b * ↑slope / 2 ^ 23 / 2) 4 ≤ 67108864 / 2 ^ 24 + ↑slope / 2 ^ 24 * max (ρ * ↑b - ↑rate / 2 ^ 30) 0
      · exact min_le_of_right_le (by linear_combination (slope : ℝ) / 2 ^ 24 * le_max_right (ρ * b - rate / 2 ^ 30) 0)
    have : ρ * size ≤ slope / 2 ^ 23 := by grw [steep, ← up.cast_nonneg]; /-> ⊢ ρ * (↑slope / 2 ^ 23 * (↑b - 0)) ≤ ↑slope / 2 ^ 23 -/ linear_combination slope / 2 ^ 23 * hb
    grw +useKAbstract [parts.1, gap, ← owed, ← this]
    --> ⊢ … - ρ * ↑size * (↑slope / 2 ^ 24) * max (ρ * ↑b - ↑rate / 2 ^ 30) 0 ≤ -(ρ * (↑up - ↑down)) - ρ * ↑size * (min (↑slope * ↑rate / 1073741824) 67108864 / 2 ^ 24 + ↑slope / 2 ^ 24 * max (ρ * ↑b - ↑rate / 2 ^ 30) 0)
    have := IsNonneg.mk hρ
    --> this : IsNonneg ρ
    unround
    --> ⊢ -(ρ * (9007199254740993 + ↑up + (↑size * min (↑slope * ↑rate / 1073741824 - 1 + 1) 67108864 / 16777216 - 1) - ↑down - 9007199254740992)) - … ≤ …
    simp only [sub_add_cancel]
    --> ⊢ -(ρ * (9007199254740993 + ↑up + (↑size * … / 16777216 - 1) - ↑down - 9007199254740992)) - ρ * ↑size * (↑slope / 2 ^ 24) * max (ρ * ↑b - ↑rate / 2 ^ 30) 0 ≤ -(ρ * (↑up - ↑down)) - ρ * ↑size * (min (↑slope * ↑rate / 1073741824) 67108864 / 2 ^ 24 + …)
    linarith
  --> ⊢ |ρ * (↑up - ↑down)| ≤ ρ * ↑b * ↑slope / 2 ^ 23 * (1 - max (ρ * (↑up - ↑down)) 0)
  · grw [parts.1, parts.2, steep]
    --> ⊢ ρ * (↑slope / 2 ^ 23 * (↑b - ↑up)) ≤ ρ * ↑b * ↑slope / 2 ^ 23 * (1 - ρ * ↑up)
    linear_combination ρ * slope / 2 ^ 23 * up * hb
#pace exp_wrap_le
section
variable {b θ A unit count tilt : ℕ} {q r ρ : ℝ} {μ : Law ℕ} {K : ℕ → Law ℕ}
theorem Mean.safe (h : Mean (wrapCap b) (1024 / count * r) μ) (e : (unif count).bind K = μ.bind fun z => .pure (wrap z b θ A))
    (pos : 0 < count) (le : count ≤ 1024) (hρ : 0 ≤ ρ) (hb : ρ * b ≤ 1) (hq : 1 - ρ * r ≤ Real.exp (-(ρ * q))) :
    Safe ((unif 1024).bind fun p => if p < count then K p else .pure ZF) fun x => ρ * (q - val x) - debt b θ A ρ := by
  refine le_of_mul_le_mul_left ?_ (Nat.cast_pos.2 (pos.trans_le le))
  --> ⊢ (↑1024 * ….E fun a => Real.exp ((fun x => ρ * (q - val x) - debt b θ A ρ) a)) ≤ ↑1024 * 1
  have : 0 ≤ ((1024 : ℕ) - count : ℝ) := by simpa
  simp only [mul_sub, sub_eq_add_neg (ρ * q), add_sub_assoc, Real.exp_add, Law.mul]
  --> ⊢ ↑1024 * (Real.exp (ρ * q) * … fun a => Real.exp (-(ρ * val a) - debt b θ A ρ)) ≤ ↑1024 * 1
  rw [mul_left_comm, E_unif_lt le, e, Law.E_bind]
  --> ⊢ Real.exp (ρ * q) * ((↑count * μ.E fun a => (Law.pure (wrap a b θ A)).E …) + (↑1024 - ↑count) * (Law.pure 9007199254740992).E fun a => Real.exp (-(ρ * val a) - debt b θ A ρ)) ≤ ↑1024 * 1
  simp only [Law.E_pure]
  --> ⊢ Real.exp (ρ * q) * ((↑count * μ.E fun a => Real.exp (-(ρ * val (wrap a b θ A)) - debt b θ A ρ)) + (↑1024 - ↑count) * Real.exp (-(ρ * val 9007199254740992) - debt b θ A ρ)) ≤ ↑1024 * 1
  grw [Law.le_affine _ (exp_wrap_le hρ hb θ A), neg_mul, ← id (α := _ ≤ _) h, ← debt_nonneg]
  --> ⊢ Real.exp (ρ * q) * (↑count * (1 + -(ρ * (1024 / ↑count * r))) + (↑1024 - ↑count) * Real.exp (-(ρ * val 9007199254740992) - 0)) ≤ ↑1024 * 1
  have : Real.exp (ρ * q) * (1 - ρ * r) ≤ 1 := by grw [hq, ← Real.exp_add]; /-> ⊢ Real.exp (ρ * q + -(ρ * q)) ≤ 1 -/ simp
  exact le_of_eq_of_le (by simp; field) (mul_le_mul_of_nonneg_left this (by simp))
#pace Mean.safe
theorem Mean.wrap (h : Mean (unit * 1024) (1024 / count * q) μ) (hu : unit ≤ ticketWorth b) (pos : 0 < count) (le : count ≤ 1024) :
    Exp b θ A q ((unif 1024).bind fun p => if p < count then μ.bind fun z => .pure (wrap z b θ A) else .pure ZF) :=
  .intro fun _ hρ hb => (h.mono (by norm_cast; grind only) le_rfl).safe (Law.bind_const ..) pos le hρ hb (Real.one_sub_le_exp_neg _)
#pace Mean.wrap
theorem Mean.tangent (h : Mean (ticketWorth b * 1024 : ℕ) (1024 / count * q) μ) (large : 0 < ticketWorth b) (pos : 0 < count) (hρ : 0 ≤ ρ)
    (fast : (min θ 1073741824 : ℕ) / 2 ^ 30 ≤ ρ * b) (tilt : ℕ) :
    ∃ r, 1 - ρ * r ≤ Real.exp (-(ρ * q)) ∧ Mean (wrapCap b) (1024 / count * r) (μ.bind fun z => .pure (tangent z tilt count b θ)) := by
  simp only [tangent.eq]
  generalize hs : 4190208 + tilt % 8192 = slope
  --> slope : ℕ;  hs : 4190208 + tilt % 8192 = slope  ⊢ (long)
  generalize min θ _ = θ at fast ⊢
  --> fast : ↑θ / 2 ^ 30 ≤ ρ * ↑b  ⊢ (long)
  generalize hl : _ / (θ * count) + 1 = lift
  --> lift : ℕ
  --> hl : (max slope 4194304 - min slope 4194304) * (max slope 4194304 - min slope 4194304) * 537919488 / (θ * count) + 1 = lift
  --> ⊢ (long)
  generalize he : _ * lift / 131072 + 1 = extra
  --> extra : ℕ;  he : (b / 131072 + 1) * lift / 131072 + 1 = extra  ⊢ (long)
  by_cases plain : θ * count = 0 ∨ lift > 16777216 <;> simp only [plain, ↓reduceIte]
  --> plain : θ * count = 0 ∨ lift > 16777216
  --> ⊢ ∃ r, 1 - ρ * r ≤ Real.exp (-(ρ * q)) ∧ Mean (↑(wrapCap b)) (1024 / ↑count * r) (μ.bind fun z => Law.pure z)
  · exact ⟨q, Real.one_sub_le_exp_neg _, by rw [Law.bind_pure]; /-> ⊢ Mean (↑(wrapCap b)) (1024 / ↑count * q) μ -/ exact h.mono (by norm_cast; grind only) le_rfl⟩
  --> plain : ¬(θ * count = 0 ∨ lift > 16777216)  ⊢ (long)
  obtain ⟨⟨hθ, -⟩, small⟩ : (θ ≠ 0 ∧ count ≠ 0) ∧ lift ≤ 16777216 := by simpa using plain
  have near : 4190208 ≤ slope ∧ slope ≤ 4198400 := by omega
  refine ⟨slope / 2 ^ 22 * q + count / 1024 * extra, (tangent_ineq (w := slope / 2 ^ 22) (by grw [← near.1]; norm_num) _).trans' ?_, ?_⟩
  --> ⊢ 1 - ρ * (↑slope / 2 ^ 22 * q + ↑count / 1024 * ↑extra) ≤ 1 - ↑slope / 2 ^ 22 * (ρ * q) - 513 / 1024 * (↑slope / 2 ^ 22 - 1) ^ 2
  · have h1 : (b * lift / 2 ^ 34 : ℝ) ≤ extra := by rw [← he]; unround; /-> ⊢ ↑b * ↑lift / 2 ^ 34 ≤ (↑b / 131072 - 1 + 1) * ↑lift / 131072 - 1 + 1 -/ exact le_of_eq (by ring)
    have h2 : ((slope - (4194304 : ℕ)) ^ 2 * 537919488 / (θ * count) : ℝ) ≤ lift := by
      grw [← sq_abs, ← cast_magnitude, ← hl, Nat.cast_succ, ← le_cast_div]; push_cast; /-> ⊢ ↑(magnitude slope 4194304) ^ 2 * 537919488 / (↑θ * ↑count) ≤ ↑(max slope 4194304 - min slope 4194304) * ↑(max slope 4194304 - min slope 4194304) * 537919488 / (↑θ * ↑count) - 1 + 1 -/ exact le_of_eq (by ring)
    have : 513 / 1024 * (slope / 2 ^ 22 - 1) ^ 2 ≤ ρ * b * lift * count / 2 ^ 44 := by grw [← fast, ← h2]; /-> ⊢ … ≤ ↑θ / 2 ^ 30 * ((↑slope - ↑4194304) ^ 2 * 537919488 / (↑θ * ↑count)) * ↑count / 2 ^ 44 -/ exact le_of_eq (by push_cast; /-> ⊢ … = ↑θ / 2 ^ 30 * ((↑slope - 4194304) ^ 2 * 537919488 / (↑θ * ↑count)) * ↑count / 2 ^ 44 -/ field)
    linear_combination this + ρ * count / 1024 * h1
  have room : (slope / 2 ^ 22 * (ticketWorth b * 1024 : ℕ) + extra : ℝ) ≤ wrapCap b := by
    have : extra ≤ 898 * (b / 131072 - 1) := by grw [← he, small]; unfold ticketWorth at large; /-> large : 0 < (b / 131072 - 1) * 126  ⊢ (b / 131072 + 1) * 16777216 / 131072 + 1 ≤ 898 * (b / 131072 - 1) -/ omega
    grw [near.2, this]; push_cast; /-> ⊢ 4198400 / 2 ^ 22 * (↑(b / 131072 - 1) * 126 * 1024) + 898 * ↑(b / 131072 - 1) ≤ ↑(b / 131072 - 1) * 130048 -/ exact le_of_eq (by ring)
  grw [Mean, Law.E_bind, ← μ.affine_le (b := extra) (c := slope / 2 ^ 22) (f := fun z => min (val z) (ticketWorth b * 1024 : ℕ)), ← id (α := _ ≤ _) h]
  --> ⊢ 1024 / ↑count * (↑slope / 2 ^ 22 * q + ↑count / 1024 * ↑extra) ≤ ↑extra + ↑slope / 2 ^ 22 * (1024 / ↑count * q)
  · exact le_of_eq (by field)
  intro z
  --> z : ℕ  ⊢ (long)
  have := le_product (min z (ZF + ticketWorth b * 1024)) 1024 slope
  --> this : 1024 / ↑1024 * (↑slope / 2 ^ 22 * val (min z (9007199254740992 + ticketWorth b * 1024))) ≤ val (product (min z (9007199254740992 + ticketWorth b * 1024)) 1024 slope)
  --> ⊢ (long)
  rw [val_min, val_shift, val.eq_1 (product ..)] at this
  --> this : 1024 / ↑1024 * (↑slope / 2 ^ 22 * min (val z) ↑(ticketWorth b * 1024)) ≤ ↑… - 9007199254740992
  --> ⊢ (long)
  rw [Law.E_pure]
  exact le_min (by rw [val.eq_1 (_ + _), Nat.cast_add]; linear_combination this) (by grw [min_le_right, ← room, add_comm])
#pace Mean.tangent
theorem Mean.finish (h : Mean (unit * 1024) (1024 / count * q) μ) (hu : 0 < unit ∧ unit ≤ ticketWorth b) (pos : 0 < count) (le : count ≤ 1024)
    (e : (unif count).bind K = μ.bind fun z => .pure (Numerics.wrap (Numerics.tangent z tilt count b θ) b θ A)) :
    Exp b θ A q ((unif 1024).bind fun p => if p < count then K p else .pure ZF) := .fast (by grind only) fun ρ hρ hb fast => by
  --> ⊢ Safe ((unif 1024).bind fun p => if p < count then K p else Law.pure 9007199254740992) fun x => ρ * (q - val x) - debt b θ A ρ
  obtain ⟨r, hq, mean⟩ := (h.mono (by grw [hu.2, Nat.cast_mul _ 1024, Nat.cast_ofNat]) le_rfl).tangent (hu.1.trans_le hu.2) pos hρ fast tilt
  --> r : ℝ;  hq : 1 - ρ * r ≤ Real.exp (-(ρ * q))
  --> mean : Mean (↑(wrapCap b)) (1024 / ↑count * r) (μ.bind fun z => Law.pure (Numerics.tangent z tilt count b θ))
  exact mean.safe (by rw [e, Law.bind_map]) pos le hρ hb hq
#pace Mean.finish
end
theorem le_split (cap b steep y : ℕ) :
    min (val cap) (val y + (steep / 64 + 1 - 1) * max (val y - val cap + (steep / 64 + 1) * b) 0) ≤
      val (min (min y cap + ((min y cap + b * (steep + 64) / 64 + 1 - cap) * steep + 63) / 64) cap) := by
  rcases le_total cap y with h | h
  --> h : cap ≤ y
  · simp [h]
  --> h : y ≤ cap
  have : max (val y - val cap + (steep / 64 + 1) * b) 0 ≤ (y + b * (steep + 64) / 64 + 1 - cap : ℕ) :=
    max_le (by unround; linarith) (Nat.cast_nonneg _)
  grw [add_sub_cancel_right, this, min_eq_left h, val_min]
  --> ⊢ min (val cap) (val y + ↑steep / 64 * ↑(y + b * (steep + 64) / 64 + 1 - cap)) ≤ min (val (y + ((y + b * (steep + 64) / 64 + 1 - cap) * steep + 63) / 64)) (val cap)
  generalize _ - cap = excess
  --> excess : ℕ
  --> ⊢ min (val cap) (val y + ↑steep / 64 * ↑excess) ≤ min (val (y + (excess * steep + 63) / 64)) (val cap)
  refine (min_comm ..).trans_le (min_le_min_right _ ?_)
  --> ⊢ val y + ↑steep / 64 * ↑excess ≤ val (y + (excess * steep + 63) / 64)
  grw [val, val, Nat.cast_add, ← le_cast_div']
  --> ⊢ ↑y - 9007199254740992 + ↑steep / 64 * ↑excess ≤ ↑y + ((↑(excess * steep + 63) + 1) / ↑64 - 1) - 9007199254740992
  push_cast
  --> ⊢ ↑y - 9007199254740992 + ↑steep / 64 * ↑excess ≤ ↑y + ((↑excess * ↑steep + 63 + 1) / 64 - 1) - 9007199254740992
  linarith
#pace le_split
end Core
end
section
noncomputable section
namespace Core
open Prob Numerics Finset
variable {m n b θ A A' x unit need length phase : ℕ} {q r : ℝ} {K : ℕ → ℕ → Law ℕ}
theorem Est.scaled {μ count} (h : Est m b θ A q μ) (hq : q ≤ need) (pos : 0 < count) :
    Scaled m b θ A unit need count q (μ.bind fun y => .pure (if m = 0 then y else amplify (min y (ZF + b)) count)) :=
  ⟨fun hm _ _ => by simpa [hm] using h.exp hm,
    fun hm hb le => by simpa only [if_neg hm] using (h.lin hm b le_rfl (by grw [hq, le])).amplify pos (by simp [hb]) le_rfl⟩
#pace Est.scaled
theorem lt_ticketsIn (hu : phase < unit) (h : phase < length) (p : ℕ) : p * unit + phase < length ↔ p < ticketsIn length phase unit := by
  rw [Nat.lt_succ_iff, Nat.le_div_iff_mul_le hu.pos]
  --> ⊢ p * unit + phase < length ↔ p * unit ≤ length - (phase + 1)
  omega
#pace lt_ticketsIn
theorem Shared.picked {F} (h : Shared θ A unit need q F) : Picked b θ A unit length need q fun offset t =>
    letI ticket := if t = 0 then if length ≤ unit * 1024 then 1 else 0 else t
    letI count := if ticket = 0 then 1024 else (length - (offset % unit + 1)) / unit % 1024 + 1
    F (offset - offset % unit) count (if ticket = 0 then b else count * unit) ticket b (if t = 0 then ticket else 0) := by
  have lin (n phase wraps) (hp : phase < unit) (room : need + phase < length) : letI count := ticketsIn length phase unit
      With (finish count b wraps θ A) (Mean (unit * 1024) (1024 / count * q))
        ((tickets (n + 1)).bind fun t => (unif count).bind fun p => F (p * unit) count (count * unit) t b wraps) :=
    (h _ _ _ _ _ (Nat.succ_pos _)).imp fun _ => Exists.imp fun _ => And.imp_right fun h =>
      h.2 (by simp) rfl (by have := lt_ticketsIn (length := length) hp (by omega) (ticketsIn length phase unit); /-> n phase wraps : ℕ;  hp : phase < unit;  room : need + phase < length;  x✝ : Law ℕ;  h : Scaled (min (n + 1) 1) (ticketsIn length phase unit * unit) θ A unit need ((length - (phase + 1)) / unit).succ q x✝;  this : ticketsIn length phase unit * unit + phase < length ↔ ticketsIn length phase unit < ticketsIn length phase unit  ⊢ need ≤ ticketsIn length phase unit * unit -/ omega)
  simp only [← unif_comm (Nat.succ_pos _) (tickets _)] at lin
  --> lin : ∀ (n phase wraps : ℕ), phase < unit → need + phase < length → With … … ((unif ((length - (phase + 1)) / unit).succ).bind fun i => (tickets (n + 1)).bind fun a => F (i * unit) (ticketsIn length phase unit) … a b wraps)
  refine .symm ⟨fun n phase hp room le => ?_, fun hu room => ?_⟩
  --> n phase : ℕ;  hp : phase < unit;  room : need + phase < length
  --> le : ticketsIn length phase unit ≤ 1024
  --> ⊢ Mean (↑unit * 1024) (1024 / ↑(ticketsIn length phase unit) * q) ((unif (ticketsIn length phase unit)).bind fun p => (tickets (n + 1)).bind ((fun offset t => …) (p * unit + phase)))
  · obtain ⟨_, ν, e, mean⟩ := lin n phase 0 hp room
    --> ν : Law ℕ
    --> e : ((unif ((length - (phase + 1)) / unit).succ).bind fun i => (tickets (n + 1)).bind fun a => F (i * unit) (ticketsIn length phase unit) (ticketsIn length phase unit * unit) a b 0) = ν.bind fun y => Law.pure (finish (ticketsIn length phase unit) b 0 θ A y w✝)
    --> mean : Mean (↑unit * 1024) (1024 / ↑(ticketsIn length phase unit) * q) ν
    convert mean
    simpa [tickets_succ, Nat.mod_eq_of_lt hp, Nat.mod_eq_of_lt le, finish] using e
  --> hu : unit ≤ ticketWorth b;  room : need < length
  --> ⊢ Exp b θ A q ((unif 1024).bind fun p => if p * unit < length then (fun offset t => …) (p * unit) 0 else Law.pure 9007199254740992)
  by_cases rare : length ≤ unit * 1024
  --> rare : length ≤ unit * 1024
  · have iff : ∀ p, p * unit < length ↔ _ := lt_ticketsIn (phase := 0) (by omega) room.pos
    --> iff : ∀ (p : ℕ), p * unit < length ↔ p < ticketsIn length 0 unit
    have le : ticketsIn length 0 unit ≤ 1024 := by have := iff 1024; /-> this : 1024 * unit < length ↔ 1024 < ticketsIn length 0 unit -/ omega
    obtain ⟨tilt, ν, e, mean⟩ := lin 0 0 1 (by omega) room
    --> tilt : ℕ;  ν : Law ℕ
    --> e : ((unif ((length - (0 + 1)) / unit).succ).bind fun i => (tickets (0 + 1)).bind fun a => F (i * unit) (ticketsIn length 0 unit) (ticketsIn length 0 unit * unit) a b 1) = ν.bind fun y => Law.pure (finish (ticketsIn length 0 unit) b 1 θ A y tilt)
    --> mean : Mean (↑unit * 1024) (1024 / ↑(ticketsIn length 0 unit) * q) ν
    simp only [finish, if_neg one_ne_zero] at e
    --> e : … = ν.bind fun y => Law.pure (wrap (tangent y tilt (ticketsIn length 0 unit) b θ) b θ A)
    simpa [rare, iff, Nat.mod_eq_of_lt le, tickets_small] using mean.finish ⟨by omega, hu⟩ (Nat.succ_pos _) le e
  --> rare : ¬length ≤ unit * 1024
  · rw [unif_congr (by decide) fun p hp => if_pos (by grw [hp.le]; /-> p : ℕ;  hp : p < 1024  ⊢ 1024 * unit < length -/ omega)]
    --> ⊢ Exp b θ A q ((unif 1024).bind fun p => …)
    obtain ⟨_, ν, e, est, -⟩ := h 0 b 1024 b 0 (by decide)
    --> ν : Law ℕ
    --> e : ((tickets 0).bind fun t => (unif 1024).bind fun p => F (p * unit) 1024 b t b 0) = ν.bind fun y => Law.pure (finish 1024 b 0 θ A y w✝)
    --> est : min 0 1 = 0 → 1024 = 1024 → unit ≤ ticketWorth b → Exp b θ A q ν
    convert est rfl rfl hu
    simpa [rare, tickets_small, finish] using e
#pace Shared.picked
theorem Each.nil : Each 0 b θ 0 0 fun _ x => .pure x := by simp [Each]
#pace Each.nil
theorem Each.cons {R} (rest : Each n b θ A' r R) (h : Picked b θ A unit (need + 1) need q K) (hu : unit ≤ ticketWorth b) :
    Each (n + 1) b θ (A + A') (q + r) fun t x => (addPick K (need + 1) (t % 1024 * unit) 0 x).bind (R (t / 1024)) := fun _ _ μ hμ => by
  --> ⊢ Exp b θ (x✝¹ + (A + A')) (x✝ + (q + r)) ((tickets (n + 1 + 1)).bind fun t => μ.bind ((fun t x => (addPick K (need + 1) (t % 1024 * unit) 0 x).bind (R (t / 1024))) t))
  rw [tickets_digit fun p t => μ.bind fun x => (addPick K (need + 1) (p * unit) 0 x).bind (R t), unif_comm (by decide)]
  --> ⊢ Exp b θ (x✝¹ + (A + A')) (x✝ + (q + r)) ((tickets (n + 1)).bind fun a => (unif 1024).bind fun i => μ.bind fun x => (addPick K (need + 1) (i * unit) 0 x).bind (R a))
  simpa [unif_comm _ μ, add_assoc, Law.bind_assoc, Law.ite_bind] using rest (hμ.add (h.1 hu need.lt_succ_self))
#pace Each.cons
theorem wrapSub_of_le (h : length ≤ x) (hx : x < 2 ^ 64) : wrapSub x length = x - length := by
  rw [wrapSub.eq]; /-> ⊢ (x + (18446744073709551616 - length)) % 18446744073709551616 = x - length -/ omega
#pace wrapSub_of_le
theorem wrapSub_of_lt (h : x < length) (hx : length ≤ 2 ^ 64) : wrapSub x length = x + (2 ^ 64 - length) := by
  rw [wrapSub.eq]; /-> ⊢ (x + (18446744073709551616 - length)) % 18446744073709551616 = x + (2 ^ 64 - length) -/ omega
#pace wrapSub_of_lt
theorem Line.nil : Line n unit 0 0 fun _ _ x => .pure x := by simp [Line]
#pace Line.nil
theorem Line.cons {R} (rest : Line n unit length r R) (h : Picked b θ A unit (need + unit) need q K) :
    Line n unit (need + unit + length) (q + r) fun offset t x => (addPick K (need + unit) offset t x).bind (R (wrapSub offset (need + unit)) t) := by
  intro short hu
  --> short : need + unit + length < 2 ^ 64;  hu : unit < 2 ^ 54  ⊢ (long)
  obtain ⟨past, rest⟩ := rest (by omega) hu
  --> past : ∀ (offset t : ℕ), length ≤ offset → offset < 2 ^ 64 → R offset t = Law.pure
  --> rest : ∀ (x phase count : ℕ), phase < unit → count ≤ 1024 → length ≤ count * unit + phase → 1024 * r ≤ ∑ p ∈ range count, ((tickets (n + 1)).bind fun t => R (p * unit + phase) t x).E fun z => min (val z - val x) (↑unit * 1024)
  --> ⊢ (long)
  unfold addPick
  refine ⟨fun _ _ _ _ => by simp (disch := omega) only [if_neg, wrapSub_of_le, past, Law.bind_pure], fun x phase count hp le covers => ?_⟩
  --> x phase count : ℕ;  hp : phase < unit;  le : count ≤ 1024
  --> covers : need + unit + length ≤ count * unit + phase
  --> ⊢ 1024 * (q + r) ≤ ∑ p ∈ range count, ((tickets (n + 1)).bind fun t => (fun offset t x => (if offset < need + unit then (K offset t).bind fun y => Law.pure (x + y - 9007199254740992) else Law.pure x).bind …) (p * unit + phase) t x).E fun z => min (val z - val x) (↑unit * 1024)
  have iff := lt_ticketsIn hp (hp.trans_le (unit.le_add_left need))
  --> iff : ∀ (p : ℕ), p * unit + phase < need + unit ↔ p < ticketsIn (need + unit) phase unit
  have mean := h.2 n phase hp (by omega)
  --> mean : ticketsIn (need + unit) phase unit ≤ 1024 → Mean (↑unit * 1024) (1024 / ↑(ticketsIn (need + unit) phase unit) * q) ((unif (ticketsIn (need + unit) phase unit)).bind fun p => (tickets (n + 1)).bind (K (p * unit + phase)))
  unfold ticketsIn at iff mean
  --> iff : ∀ (p : ℕ), p * unit + phase < need + unit ↔ p < (need + unit - (phase + 1)) / unit + 1
  --> mean : (need + unit - (phase + 1)) / unit + 1 ≤ 1024 → Mean (↑unit * 1024) (1024 / ↑((need + unit - (phase + 1)) / unit + 1) * q) ((unif ((need + unit - (phase + 1)) / unit + 1)).bind …)
  generalize _ / unit = last at iff mean
  --> last : ℕ;  iff : ∀ (p : ℕ), p * unit + phase < need + unit ↔ p < last + 1
  --> mean : last + 1 ≤ 1024 → Mean (↑unit * 1024) (1024 / ↑(last + 1) * q) ((unif (last + 1)).bind …)
  obtain ⟨count, rfl⟩ := Nat.exists_eq_add_of_le (not_lt.1 ((iff count).not.1 (by omega)))
  --> le : last + 1 + count ≤ 1024;  covers : need + unit + length ≤ (last + 1 + count) * unit + phase
  --> ⊢ 1024 * (q + r) ≤ ∑ p ∈ range (last + 1 + count), …
  obtain ⟨next, e⟩ := Nat.exists_eq_add_of_le (not_lt.1 ((iff _).not.2 (lt_irrefl _)))
  --> next : ℕ;  e : (last + 1) * unit + phase = need + unit + next
  have bounds := And.intro (iff last) (Nat.mul_le_mul_right unit le)
  --> bounds : (last * unit + phase < need + unit ↔ last < last + 1) ∧ (last + 1 + count) * unit ≤ 1024 * unit
  simp only [add_mul] at bounds covers e
  --> bounds : (last * unit + phase < need + unit ↔ last < last + 1) ∧ last * unit + 1 * unit + count * unit ≤ 1024 * unit
  --> covers : need + unit + length ≤ last * unit + 1 * unit + count * unit + phase
  --> e : last * unit + 1 * unit + phase = need + unit + next
  grw [sum_range_add, mul_add, rest x next count (by omega) (by omega) (by omega),
    show 1024 * q = (last + 1 : ℕ) * (1024 / (last + 1 : ℕ) * q) by field, id (α := _ ≤ _) (mean (by omega)), Law.E_bind, mul_E_unif]
  refine add_le_add (sum_le_sum fun p hp => ?_) (sum_le_sum fun p hp => ?_) <;> rw [mem_range] at hp
  --> p : ℕ;  hp : p < last + 1
  --> ⊢ (((tickets (n + 1)).bind (K (p * unit + phase))).E fun x => min (val x) (↑unit * 1024)) ≤ …
  · rw [← iff] at hp
    --> hp : p * unit + phase < need + unit
    simp (disch := omega) only [if_pos, wrapSub_of_lt, past, Law.E_bind, Law.E_pure]
    --> ⊢ ((tickets (n + 1)).E fun a => (K (p * unit + phase) a).E fun x => min (val x) (↑unit * 1024)) ≤ (tickets (n + 1)).E fun a => (K (p * unit + phase) a).E fun a => min (val (x + a - 9007199254740992) - val x) (↑unit * 1024)
    exact Law.mono _ fun _ => Law.mono _ fun _ => by grw [← le_val_add, add_sub_cancel_left]
  --> p : ℕ;  hp : p < count
  --> ⊢ (((tickets (n + 1)).bind fun t => R (p * unit + next) t x).E …) ≤ ((tickets (n + 1)).bind fun t => (fun offset t x => (if offset < need + unit then (K offset t).bind fun y => Law.pure (x + y - 9007199254740992) else Law.pure x).bind (R (wrapSub offset (need + unit)) t)) ((last + 1 + p) * unit + phase) t x).E fun z => min (val z - val x) (↑unit * 1024)
  · have := Nat.mul_le_mul_right unit (show p + 1 ≤ count from hp)
    --> this : (p + 1) * unit ≤ count * unit
    rw [add_mul] at this
    --> this : p * unit + 1 * unit ≤ count * unit
    simp (disch := omega) only [add_mul, if_neg, wrapSub_of_le, Law.pure_bind, Nat.sub_eq_of_eq_add (c := p * unit + next), le_refl]
#pace Line.cons
theorem Line.lin {R} (h : Line n unit length r R) (fits : 0 < unit ∧ unit < 2 ^ 54 ∧ length ≤ unit * 1024) (hb : x + unit * 1024 ≤ b + ZF)
    (hq : q ≤ val x + r) : Lin b q ((tickets (n + 2)).bind fun t => R (t % 1024 * unit) (t / 1024) x) := fun C hC _ => by
  --> ⊢ Mean C q ((tickets (n + 2)).bind fun t => R (t % 1024 * unit) (t / 1024) x)
  have mean := (h (by omega) (by omega)).2 x 0 1024 fits.1 le_rfl (by omega)
  --> mean : 1024 * r ≤ ∑ p ∈ range 1024, ((tickets (n + 1)).bind fun t => R (p * unit + 0) t x).E fun z => min (val z - val x) (↑unit * 1024)
  rw [← mul_E_unif, ← Law.E_bind, Nat.cast_ofNat, mul_le_mul_iff_right₀ (by simp)] at mean
  --> mean : r ≤ ((unif 1024).bind fun p => (tickets (n + 1)).bind fun t => R (p * unit + 0) t x).E …
  grw [tickets_digit fun p t => R (p * unit) t x, Mean, hq, ← one_mul r, mean]
  --> ⊢ (val x + 1 * ((unif 1024).bind fun p => (tickets (n + 1)).bind fun t => R (p * unit + 0) t x).E fun z => min (val z - val x) (↑unit * 1024)) ≤ ((unif 1024).bind fun p => (tickets (n + 1)).bind fun t => R (p * unit) t x).E fun x => min (val x) C
  rify at hb
  --> hb : ↑x + ↑unit * 1024 ≤ ↑b + 9007199254740992
  exact Law.affine_le _ fun z => by grind [val]
#pace Line.lin
theorem least_le {gain range size margin : ℕ} {p : Prop} [Decidable p] :
    gain * range ≤ if m = 0 then gain * max range size else if p then gain * max range size else gain * (range + margin) := by
  split_ifs <;> gcongr <;> simp
#pace least_le
theorem splits_eq_zero {worth cramped w0 w1 w2 w3 w4 w5 s0 s1 s2 s3 s4 s5 : ℕ} :
    letI choose (wanted squeezed : ℕ) := if m = 0 then wanted else if w0 + w1 + w2 + w3 + w4 + w5 < unit * 1018 then wanted else squeezed
    choose 0 (if s0 + s1 + s2 + s3 + s4 + s5 < unit * 1018 ∧ cramped = 0 then 0 else 18446744073709551615) = 0 → m ≠ 0 →
      choose w0 s0 + choose w1 s1 + choose w2 s2 + choose w3 s3 + choose w4 s4 + choose w5 s5 < (if m = 0 then worth else unit) * 1018 := by
  split_ifs <;> simp_all
#pace splits_eq_zero
theorem credit_le {l0 l1 l2 l3 l4 l5 : ℕ} :
    letI step := if m = 0 then (l0 + l1 + l2 + l3 + l4 + l5 + 6 * b) / 65536 + 1 else 1
    letI share l := if m = 0 then A / 4096 * ((l + b) / step % 65536) / 16 else 0
    share l0 + share l1 + share l2 + share l3 + share l4 + share l5 ≤ A := by
  split_ifs
  swap; /-> h✝ : ¬m = 0  ⊢ (fun l => 0) l0 + (fun l => 0) l1 + (fun l => 0) l2 + (fun l => 0) l3 + (fun l => 0) l4 + (fun l => 0) l5 ≤ A -/ simp
  --> h✝ : m = 0
  --> ⊢ (fun l => A / 4096 * ((l + b) / (… + 1) % 65536) / 16) l0 + (fun l => A / 4096 * ((l + b) / (… + 1) % 65536) / 16) l1 + (fun l => A / 4096 * ((l + b) / (… + 1) % 65536) / 16) l2 + (fun l => A / 4096 * ((l + b) / (… + 1) % 65536) / 16) l3 + (fun l => A / 4096 * ((l + b) / (… + 1) % 65536) / 16) l4 + (fun l => A / 4096 * ((l + b) / (… + 1) % 65536) / 16) l5 ≤ A
  generalize e : _ / 65536 + 1 = step
  --> step : ℕ;  e : (l0 + l1 + l2 + l3 + l4 + l5 + 6 * b) / 65536 + 1 = step
  --> ⊢ (fun l => A / 4096 * ((l + b) / step % 65536) / 16) l0 + (fun l => A / 4096 * ((l + b) / step % 65536) / 16) l1 + (fun l => A / 4096 * ((l + b) / step % 65536) / 16) l2 + (fun l => A / 4096 * ((l + b) / step % 65536) / 16) l3 + (fun l => A / 4096 * ((l + b) / step % 65536) / 16) l4 + (fun l => A / 4096 * ((l + b) / step % 65536) / 16) l5 ≤ A
  have : (l0 + l1 + l2 + l3 + l4 + l5 + 6 * b : ℝ) / step ≤ 65536 := div_le_of_le_mul₀ (by simp) (by simp) (by subst e; unround; /-> ⊢ ↑l0 + ↑l1 + ↑l2 + ↑l3 + ↑l4 + ↑l5 + 6 * ↑b ≤ 65536 * ((↑l0 + ↑l1 + ↑l2 + ↑l3 + ↑l4 + ↑l5 + 6 * ↑b) / 65536 - 1 + 1) -/ linarith)
  rw [← Nat.cast_le (α := ℝ)]
  --> ⊢ ↑((fun l => A / 4096 * ((l + b) / step % 65536) / 16) l0 + (fun l => A / 4096 * ((l + b) / step % 65536) / 16) l1 + (fun l => A / 4096 * ((l + b) / step % 65536) / 16) l2 + (fun l => A / 4096 * ((l + b) / step % 65536) / 16) l3 + (fun l => A / 4096 * ((l + b) / step % 65536) / 16) l4 + (fun l => A / 4096 * ((l + b) / step % 65536) / 16) l5) ≤ ↑A
  unround
  --> ⊢ ↑A / 4096 * ((↑l0 + ↑b) / ↑step) / 16 + ↑A / 4096 * ((↑l1 + ↑b) / ↑step) / 16 + ↑A / 4096 * ((↑l2 + ↑b) / ↑step) / 16 + ↑A / 4096 * ((↑l3 + ↑b) / ↑step) / 16 + ↑A / 4096 * ((↑l4 + ↑b) / ↑step) / 16 + ↑A / 4096 * ((↑l5 + ↑b) / ↑step) / 16 ≤ ↑A
  linear_combination A / 65536 * this
#pace credit_le
theorem Packed.pure {P y code} (e : x = y * 256 + code % 256) (h : P (.pure y)) : Packed P (.pure x) := ⟨code, .pure y, by rw [Law.pure_bind, e], h⟩
#pace Packed.pure
theorem Est.sample {range code : ℕ} {pad splits n0 n1 n2 n3 n4 n5 A0 A1 A2 A3 A4 A5 q0 q1 q2 q3 q4 K0 K1 K2 K3 K4 K5 ν}
    (h0 : Picked b θ A0 unit (n0 + pad) n0 q0 K0) (h1 : Picked b θ A1 unit (n1 + pad) n1 q1 K1)
    (h2 : Picked b θ A2 unit (n2 + pad) n2 q2 K2) (h3 : Picked b θ A3 unit (n3 + pad) n3 q3 K3)
    (h4 : Picked b θ A4 unit (n4 + pad) n4 q4 K4) (h5 : Picked b θ A5 unit (n5 + pad) n5 (q - val x - (q0 + q1 + q2 + q3 + q4)) K5)
    (pad_eq : pad = if m = 0 then 1 else (b + ZF - x) / 1024 % 17592186044416)
    (unit_eq : unit = if m = 0 then ticketWorth b % 17592186044416 else (b + ZF - x) / 1024 % 17592186044416)
    (sure : m = 0 → splits = 0) (fits : splits = 0 → m ≠ 0 → n0 + n1 + n2 + n3 + n4 + n5 < unit * 1018) (credit : A0 + A1 + A2 + A3 + A4 + A5 ≤ A)
    (hn : m = 0 → n = 5) (split : m ≠ 0 → Est m b θ A q ν) (hq : q ≤ range * 2 ^ 26) :
    Packed (Est m b θ A q) <| (tickets (n + 2)).bind fun t =>
      letI add K need offset x := addPick K (need + pad) offset (if m = 0 then 0 else t / 1024) x
      letI next place need offset := if m = 0 then t / place % 1024 * unit else wrapSub offset (need + pad)
      letI o0 := max (t % 1024 * unit) splits; (add K0 n0 o0 x).bind fun x =>
      letI o1 := next 1024 n0 o0; (add K1 n1 o1 x).bind fun x =>
      letI o2 := next 1048576 n1 o1; (add K2 n2 o2 x).bind fun x =>
      letI o3 := next 1073741824 n2 o2; (add K3 n3 o3 x).bind fun x =>
      letI o4 := next 1099511627776 n3 o3; (add K4 n4 o4 x).bind fun x =>
      letI o5 := next 1125899906842624 n4 o4; (add K5 n5 o5 x).bind fun x =>
      (if splits = 0 then .pure x else ν).bind fun y => .pure (truncated m b A range y * 256 + code % 256) := by
  refine Est.packed (peel fun _ => peel fun _ => peel fun _ => peel fun _ => peel fun _ => peel fun _ => peel fun _ => rfl) hq ?_
  obtain ne | rfl := ne_or_eq splits 0
  --> ne : splits ≠ 0  ⊢ (long)
  · simpa only [if_neg ne, Law.bind_const] using split (by omega)
  --> sure : m = 0 → 0 = 0;  fits : 0 = 0 → m ≠ 0 → n0 + n1 + n2 + n3 + n4 + n5 < unit * 1018  ⊢ (long)
  by_cases hm : m = 0 <;> simp only [Est, hm, ↓reduceIte, Nat.max_zero] at pad_eq unit_eq ⊢ <;> subst pad
  --> hm : m = 0;  unit_eq : unit = ticketWorth b % 17592186044416
  --> h0 : Picked b θ A0 unit (n0 + 1) n0 q0 K0;  h1 : Picked b θ A1 unit (n1 + 1) n1 q1 K1
  --> h2 : Picked b θ A2 unit (n2 + 1) n2 q2 K2;  h3 : Picked b θ A3 unit (n3 + 1) n3 q3 K3
  --> h4 : Picked b θ A4 unit (n4 + 1) n4 q4 K4
  --> h5 : Picked b θ A5 unit (n5 + 1) n5 (q - val x - (q0 + q1 + q2 + q3 + q4)) K5  ⊢ (long)
  · have hu : unit ≤ ticketWorth b := unit_eq ▸ Nat.mod_le ..
    have each := (((((Each.nil.cons h5 hu).cons h4 hu).cons h3 hu).cons h2 hu).cons h1 hu).cons h0 hu (.pure (A := 0) (x := x) le_rfl)
    simp only [hn hm, Nat.div_div_eq_div_mul, Nat.reduceMul, Law.pure_bind] at each ⊢
    exact each.mono (by linarith) (by linarith)
  --> hm : ¬m = 0;  unit_eq : unit = (b + 9007199254740992 - x) / 1024 % 17592186044416
  --> h0 : Picked b θ A0 unit (n0 + (b + 9007199254740992 - x) / 1024 % 17592186044416) n0 q0 K0
  --> h1 : Picked b θ A1 unit (n1 + (b + 9007199254740992 - x) / 1024 % 17592186044416) n1 q1 K1
  --> h2 : Picked b θ A2 unit (n2 + (b + 9007199254740992 - x) / 1024 % 17592186044416) n2 q2 K2
  --> h3 : Picked b θ A3 unit (n3 + (b + 9007199254740992 - x) / 1024 % 17592186044416) n3 q3 K3
  --> h4 : Picked b θ A4 unit (n4 + (b + 9007199254740992 - x) / 1024 % 17592186044416) n4 q4 K4
  --> h5 : Picked b θ A5 unit (n5 + (b + 9007199254740992 - x) / 1024 % 17592186044416) n5 … K5  ⊢ (long)
  subst unit
  --> fits : 0 = 0 → m ≠ 0 → n0 + n1 + n2 + n3 + n4 + n5 < (b + 9007199254740992 - x) / 1024 % 17592186044416 * 1018
  --> h0 : Picked b θ A0 ((b + 9007199254740992 - x) / 1024 % 17592186044416) … n0 q0 K0
  --> h1 : Picked b θ A1 ((b + 9007199254740992 - x) / 1024 % 17592186044416) … n1 q1 K1
  --> h2 : Picked b θ A2 ((b + 9007199254740992 - x) / 1024 % 17592186044416) … n2 q2 K2
  --> h3 : Picked b θ A3 ((b + 9007199254740992 - x) / 1024 % 17592186044416) … n3 q3 K3
  --> h4 : Picked b θ A4 ((b + 9007199254740992 - x) / 1024 % 17592186044416) … n4 q4 K4
  --> h5 : Picked b θ A5 ((b + 9007199254740992 - x) / 1024 % 17592186044416) … n5 … K5  ⊢ (long)
  exact ((((((Line.nil.cons h5).cons h4).cons h3).cons h2).cons h1).cons h0).lin (by omega) (by omega) (by linarith)
#pace Est.sample
end Core
end
end
section
namespace Model
variable {p q v : Pt} {i j : Dir}
@[simp] theorem opp_inj : opp i = opp j ↔ i = j := by revert i j; /-> ⊢ ∀ {i j : Dir}, opp i = opp j ↔ i = j -/ decide
#pace opp_inj
theorem opp_div : ∀ j, (opp j).val / 2 = j.val / 2 := by decide
#pace opp_div
theorem step_add_step_eq_zero : step j + step i = 0 ↔ i = opp j := by revert i j; /-> ⊢ ∀ {i j : Dir}, step j + step i = 0 ↔ i = opp j -/ decide
#pace step_add_step_eq_zero
theorem add_step_ne (v : Pt) (j : Dir) : v + step j ≠ v := by simp
#pace add_step_ne
theorem add_step_add_step_eq : v + step j + step i = v ↔ i = opp j := by
  rw [add_assoc, add_eq_left, step_add_step_eq_zero]
#pace add_step_add_step_eq
@[simp] theorem not_below_zero : ¬Below 0 := by decide
#pace not_below_zero
@[simp] theorem sameEdge_self : SameEdge v j v i ↔ i = j := by simp [SameEdge]
#pace sameEdge_self
theorem sameEdge_up {a : Fin 3} : SameEdge v (up a) p i ↔ lowEnd p i = v ∧ i.val / 2 = a := by
  have h : (i = up a ↔ i.val % 2 = 0 ∧ i.val / 2 = a) ∧ (i = opp (up a) ↔ ¬i.val % 2 = 0 ∧ i.val / 2 = a) := by
    revert i a; /-> ⊢ ∀ {i : Dir} {a : Fin 3}, (i = up a ↔ ↑i % 2 = 0 ∧ ↑i / 2 = ↑a) ∧ (i = opp (up a) ↔ ¬↑i % 2 = 0 ∧ ↑i / 2 = ↑a) -/ decide
  have e : p = v + step (up a) ∧ i = opp (up a) ↔ p + step i = v ∧ i = opp (up a) :=
    and_congr_left fun hi => by rw [hi, step_opp, add_neg_eq_iff_eq_add]
  rw [SameEdge, e, h.1, h.2, lowEnd]
  --> ⊢ p = v ∧ ↑i % 2 = 0 ∧ ↑i / 2 = ↑a ∨ p + step i = v ∧ ¬↑i % 2 = 0 ∧ ↑i / 2 = ↑a ↔ (if ↑i % 2 = 0 then p else p + step i) = v ∧ ↑i / 2 = ↑a
  split_ifs with hi <;> simp only [hi] <;> simp
#pace sameEdge_up
theorem tournament_Ioi : Tournament Finset.Ioi := by decide
#pace tournament_Ioi
namespace Frame
variable (F : Frame)
@[simp] theorem dir_inj : F.dir i = F.dir j ↔ i = j := F.dir_injective.eq_iff
#pace dir_inj
@[simp] theorem pt_inj : F.pt p = F.pt q ↔ p = q := F.pt_bijective.1.eq_iff
#pace pt_inj
/-- A tournament in local directions is one in absolute directions. -/
theorem tournament {M : Dir → Finset Dir} (h : Tournament M) :
    ∃ M', Tournament M' ∧ ∀ j, M' (F.dir j) = (M j).image F.dir := by
  obtain ⟨g, hg, -⟩ := Function.bijective_iff_has_inverse.1 F.dir_bijective
  --> g : Dir → Dir;  hg : Function.LeftInverse g F.dir
  refine ⟨fun j => (M (g j)).image F.dir, ⟨?_, ?_⟩, by simp [hg _]⟩
  --> ⊢ ∀ (j : Dir), j ∉ (fun j => Finset.image F.dir (M (g j))) j
  · exact F.dir_bijective.2.forall.2 (by simpa [hg _] using h.1)
  --> ⊢ ∀ (i j : Dir), i ≠ j → (i ∈ (fun j => Finset.image F.dir (M (g j))) j ↔ j ∉ (fun j => Finset.image F.dir (M (g j))) i)
  · exact F.dir_bijective.2.forall₂.2 (by simpa [hg _] using h.2)
#pace tournament
end Frame
end Model
end
section
noncomputable section
namespace Word
open Model Numerics Finset
@[simp] theorem toDir_eq : toDir 0 = 0 ∧ toDir 1 = 1 ∧ toDir 2 = 2 ∧ toDir 3 = 3 ∧ toDir 4 = 4 ∧ toDir 5 = 5 := by decide
#pace toDir_eq
@[simp] theorem toDir_val (d : Dir) : toDir d = d := Fin.ofNat_val_eq_self d
#pace toDir_val
theorem val_toDir {n : ℕ} (h : n < 6) : (toDir n : ℕ) = n := Nat.mod_eq_of_lt h
#pace val_toDir
theorem pt_add_smul (F : Frame) (p : Pt) (n : ℤ) (d : Dir) :
    F.pt (p + n • step d) = F.pt p + n • step (F.dir d) := by
  have h (d) : step (F.dir (opp d)) = -step (F.dir d) := by rw [F.dir_opp, step_opp]
  have := And.intro (h 0) (And.intro (h 2) (h 4))
  --> this : step (F.dir (opp 0)) = -step (F.dir 0) ∧ step (F.dir (opp 2)) = -step (F.dir 2) ∧ step (F.dir (opp 4)) = -step (F.dir 4)
  rw [F.pt_add]
  --> ⊢ F.pt p + (F.pt (n • step d) - F.origin) = F.pt p + n • step (F.dir d)
  congr 1
  --> ⊢ F.pt (n • step d) - F.origin = n • step (F.dir d)
  fin_cases d <;> simp_all [Frame.pt]
#pace pt_add_smul
theorem frameAt_next (v f) (j : Fin 5) (p) :
    (frameAt (v + step (absDir f (toDir j))) (next f j)).pt p = (frameAt v f).pt ((turn j).pt p) := by
  rw [Frame.pt, Frame.pt.eq_1 (turn j), show (turn j).origin = step (toDir j) from rfl]
  --> ⊢ ….origin + (p.1 • step ((frameAt (v + step (absDir f (toDir ↑j))) (next f j)).dir 0) + p.2.1 • step ((frameAt (v + step (absDir f (toDir ↑j))) (next f j)).dir 2) + p.2.2 • step ((frameAt (v + step (absDir f (toDir ↑j))) (next f j)).dir 4)) = (frameAt v f).pt (step (toDir ↑j) + (p.1 • step ((turn j).dir 0) + p.2.1 • step ((turn j).dir 2) + p.2.2 • step ((turn j).dir 4)))
  simp only [← add_assoc, pt_add_smul, Frame.pt_step, frameAt_origin, frameAt_dir, (next_spec f j).2]
#pace frameAt_next
theorem norm1_pt_le (F : Frame) (p : Pt) : norm1 (F.pt p) ≤ norm1 F.origin + norm1 p := by
  simpa [norm1_pt_sub_origin] using norm1_add_le F.origin (F.pt p - F.origin)
#pace norm1_pt_le
theorem norm1_le_add_step (p : Pt) (d : Dir) : norm1 p ≤ norm1 (p + step d) + 1 := by
  simpa using norm1_add_step_le (p + step d) (opp d)
#pace norm1_le_add_step
theorem cast_place (p : Pt) : place p = (1767532 + p.1 + 152 * p.2.1 + 23104 * p.2.2) % 4194304 := by
  unfold place; /-> ⊢ ↑(… % 4194304).toNat = (1767532 + p.1 + 152 * p.2.1 + 23104 * p.2.2) % 4194304 -/ omega
#pace cast_place
theorem place_zero : place 0 = 1767532 := by decide +kernel
#pace place_zero
theorem place_lt (p : Pt) : place p < 4194304 := by unfold place; /-> ⊢ ((1767532 + p.1 + 152 * p.2.1 + 23104 * p.2.2) % 4194304).toNat < 4194304 -/ omega
#pace place_lt
theorem place_add_step (p : Pt) (d : Dir) : (place p + placeStep d) % 4194304 = place (p + step d) := by
  zify
  --> ⊢ (↑(place p) + ↑(placeStep ↑d)) % 4194304 = ↑(place (p + step d))
  rw [cast_place, cast_place]
  --> ⊢ ((1767532 + p.1 + 152 * p.2.1 + 23104 * p.2.2) % 4194304 + ↑(placeStep ↑d)) % 4194304 = (1767532 + (p + step d).1 + 152 * (p + step d).2.1 + 23104 * (p + step d).2.2) % 4194304
  fin_cases d <;> simp [lut% placeStep, Lut.entry_eq] <;> omega
#pace place_add_step
variable {p q : Pt}
theorem cast_place_near (h : norm1 p ≤ 75) : place p = 1767532 + p.1 + 152 * p.2.1 + 23104 * p.2.2 := by
  unfold norm1 at h
  --> h : p.1.natAbs + p.2.1.natAbs + p.2.2.natAbs ≤ 75
  rw [cast_place, Int.emod_eq_of_lt (by omega) (by omega)]
#pace cast_place_near
theorem place_sub_step (h : norm1 p ≤ 74) (d : Dir) : wrapAdd (place (p + step d)) (backStep d) = place p := by
  have after := cast_place_near ((norm1_add_step_le p d).trans (by omega))
  --> after : ↑(place (p + step d)) = 1767532 + (p + step d).1 + 152 * (p + step d).2.1 + 23104 * (p + step d).2.2
  have := cast_place_near (p := p) (by omega)
  --> this : ↑(place p) = 1767532 + p.1 + 152 * p.2.1 + 23104 * p.2.2
  have := place_lt p
  --> this : place p < 4194304
  rw [wrapAdd.eq]
  --> ⊢ (place (p + step d) + backStep ↑d) % 18446744073709551616 = place p
  generalize place (p + step d) = n at *
  --> n : ℕ;  after : ↑n = 1767532 + (p + step d).1 + 152 * (p + step d).2.1 + 23104 * (p + step d).2.2
  --> ⊢ (n + backStep ↑d) % 18446744073709551616 = place p
  fin_cases d <;> simp [lut% backStep, Lut.entry_eq] at after ⊢ <;> lia
#pace place_sub_step
theorem place_lt_origin (h : norm1 p ≤ 75) : place p < 1767532 ↔ Below p := by
  have := cast_place_near h
  --> this : ↑(place p) = 1767532 + p.1 + 152 * p.2.1 + 23104 * p.2.2
  unfold norm1 at h
  --> h : p.1.natAbs + p.2.1.natAbs + p.2.2.natAbs ≤ 75
  unfold Below
  --> ⊢ place p < 1767532 ↔ p.2.2 < 0 ∨ p.2.2 = 0 ∧ (p.2.1 < 0 ∨ p.2.1 = 0 ∧ p.1 < 0)
  rcases lt_trichotomy p.2.2 0 with _ | _ | _ <;> omega
#pace place_lt_origin
theorem placeOf_eq (h : norm1 p ≤ 75) : byte p.1 + byte p.2.1 * 152 + byte p.2.2 * 23104 - 1209364 = place p := by
  have := cast_place_near h
  --> this : ↑(place p) = 1767532 + p.1 + 152 * p.2.1 + 23104 * p.2.2
  unfold norm1 byte at *
  --> h : p.1.natAbs + p.2.1.natAbs + p.2.2.natAbs ≤ 75
  --> ⊢ (p.1 + 128).toNat + (p.2.1 + 128).toNat * 152 + (p.2.2 + 128).toNat * 23104 - 1209364 = place p
  omega
#pace placeOf_eq
theorem everywhere (ok : ℕ → ℕ → ℕ → ℕ) (hp : norm1 p ≤ 75)
    (h : ∀ z < 152, ∀ y < 152, ∀ x < 152, ok (x + 52) (y + 52) (z + 52) = 1) : atCell ok p = 1 := by
  have (x : ℤ) (h : x.natAbs ≤ 75) : byte x - 52 < 152 ∧ byte x - 52 + 52 = byte x := by unfold byte; /-> ⊢ (x + 128).toNat - 52 < 152 ∧ (x + 128).toNat - 52 + 52 = (x + 128).toNat -/ omega
  unfold norm1 at hp
  --> hp : p.1.natAbs + p.2.1.natAbs + p.2.2.natAbs ≤ 75
  have x := this p.1 (by omega)
  --> x : byte p.1 - 52 < 152 ∧ byte p.1 - 52 + 52 = byte p.1
  have y := this p.2.1 (by omega)
  --> y : byte p.2.1 - 52 < 152 ∧ byte p.2.1 - 52 + 52 = byte p.2.1
  have z := this p.2.2 (by omega)
  --> z : byte p.2.2 - 52 < 152 ∧ byte p.2.2 - 52 + 52 = byte p.2.2
  simpa only [x.2, y.2, z.2] using h _ z.1 _ y.1 _ x.1
#pace everywhere
theorem sum_ball {r R : ℕ} {f : Pt → ℕ} (h : r ≤ R) (hf : ∀ p, r < norm1 p → f p = 0) :
    ∑ p ∈ ball R, f p = ∑ p ∈ ball r, f p :=
  (sum_subset (fun p => by simpa using (le_trans · h)) fun p _ hp => hf p (by simpa using hp)).symm
#pace sum_ball
end Word
end
end
section
namespace Apriori
open Lean Meta Elab Term
set_option allowUnsafeReducibility true in
open Numerics in
attribute [irreducible] storedInfluence packedLanes kernelSpill siteDamage siteEntry besideOrigin childWorth lowRows highRows
  harmRows harmStep slightHarm touchedEnds otherEnds endsAt hitTable hitEdge hitLane hitRows freshLanes crudeHit pairLane
end Apriori
end
section
namespace Model
namespace Search
variable (s : Search) (v : Pt) (i j : Dir)
theorem within_withMask (m m' : Finset Dir) : (s.withMask m).Within (s.withMask m') :=
  ⟨rfl, rfl, le_rfl, le_rfl, le_rfl⟩
#pace within_withMask
theorem push_withMask (m low) : (s.withMask m).push low = (s.push low).withMask m := rfl
#pace push_withMask
theorem push_map (F low) : (s.map F).push low = (s.push low).map F := rfl
#pace push_map
@[simp] theorem closes_map (F : Frame) : (s.map F).closes (F.pt v) = s.closes v := by
  simp only [closes, Closes, Fits, map, Finset.exists_mem_image, ← F.pt_add_step, F.pt_inj]
  --> ⊢ (if (∃ x ∈ s.mask, v = s.target + step x) ∧ s.nMin ≤ s.moves ∧ min (s.moves + 1) 255 ≤ s.nMax then 1 else 0) = if (∃ x ∈ s.mask, v = s.target + step x) ∧ s.nMin ≤ s.moves ∧ min (s.moves + 1) 255 ≤ s.nMax then 1 else 0
  congr
#pace closes_map
theorem closes_nonneg : 0 ≤ s.closes v := by unfold closes; /-> ⊢ 0 ≤ if s.Closes v then 1 else 0 -/ positivity
#pace closes_nonneg
theorem closes_le_one : s.closes v ≤ 1 := by unfold closes; /-> ⊢ (if s.Closes v then 1 else 0) ≤ 1 -/ split <;> norm_num
#pace closes_le_one
theorem closes_of_eq_target {s : Search} {v : Pt} (h : s.target = v) : s.closes v = 0 := by
  simp [closes, Closes, h]
#pace closes_of_eq_target
variable {s v i j} {s' : Search} {low : Bool}
theorem Fits.of_push {n : ℕ} (h : (s.push low).Fits n) : s.Fits (n + 1) := by
  simp only [Fits, push] at *
  --> h : min (s.moves + 1 + n) 255 ≤ if low = true then min s.nMax s.nLow else s.nMax
  --> ⊢ min (s.moves + (n + 1)) 255 ≤ s.nMax
  split at h <;> omega
#pace Fits.of_push
theorem Near.of_push {low : Pt → Bool} (h : (s.push (low (v + step j))).Near (v + step j) i (low (s.target + step i))) :
    s.Near v i (low (s.target + step i)) := by
  obtain ⟨h1, h2⟩ := h
  --> h1 : (s.push (low (v + step j))).Fits (norm1 (v + step j - ((s.push (low (v + step j))).target + step i)) + 1)
  --> h2 : low (s.target + step i) = true → v + step j ≠ (s.push (low (v + step j))).target + step i → min ((s.push (low (v + step j))).moves + norm1 (v + step j - ((s.push (low (v + step j))).target + step i)) + 1) 255 ≤ (s.push (low (v + step j))).nLow
  have := norm1_add_step_le (v + step j - (s.target + step i)) (opp j)
  --> this : norm1 (v + step j - (s.target + step i) + step (opp j)) ≤ norm1 (v + step j - (s.target + step i)) + 1
  rw [step_opp, sub_add_eq_add_sub, add_neg_cancel_right] at this
  --> this : norm1 (v - (s.target + step i)) ≤ norm1 (v + step j - (s.target + step i)) + 1
  simp only [Near, Fits, push] at *
  --> h1 : min (s.moves + 1 + (norm1 (v + step j - (s.target + step i)) + 1)) 255 ≤ if low (v + step j) = true then min s.nMax s.nLow else s.nMax
  --> h2 : low (s.target + step i) = true → v + step j ≠ s.target + step i → min (s.moves + 1 + norm1 (v + step j - (s.target + step i)) + 1) 255 ≤ s.nLow
  --> ⊢ min (s.moves + (norm1 (v - (s.target + step i)) + 1)) 255 ≤ s.nMax ∧ (low (s.target + step i) = true → v ≠ s.target + step i → min (s.moves + norm1 (v - (s.target + step i)) + 1) 255 ≤ s.nLow)
  refine ⟨by split at h1 <;> omega, fun hl _ => ?_⟩
  --> hl : low (s.target + step i) = true;  x✝ : v ≠ s.target + step i
  --> ⊢ min (s.moves + norm1 (v - (s.target + step i)) + 1) 255 ≤ s.nLow
  by_cases e : v + step j = s.target + step i
  --> e : v + step j = s.target + step i
  · rw [if_pos (e ▸ hl)] at h1
    --> h1 : min (s.moves + 1 + (norm1 (v + step j - (s.target + step i)) + 1)) 255 ≤ min s.nMax s.nLow
    omega
  --> e : ¬v + step j = s.target + step i
  · have := h2 hl e
    --> this : min (s.moves + 1 + norm1 (v + step j - (s.target + step i)) + 1) 255 ≤ s.nLow
    omega
#pace Near.of_push
theorem Within.push (h : s.Within s') (low) : (s.push low).Within (s'.push low) :=
  ⟨h.target, congrArg (· + 1) h.moves, h.nMin, h.nLow, by cases low; /-> ⊢ (s.push false).nMax ≤ (s'.push false).nMax -/ exacts [h.nMax, min_le_min h.nMax h.nLow]⟩
#pace Within.push
theorem Within.closes (h : s.Within s')
    (hm : ∀ i ∈ s.mask, v = s.target + step i → (∀ low, s.Near v i low) → i ∈ s'.mask) : s.closes v ≤ s'.closes v := by
  by_cases hc : s.Closes v
  swap; /-> hc : ¬s.Closes v -/ exact (if_neg hc).trans_le (s'.closes_nonneg v)
  --> hc : s.Closes v
  obtain ⟨⟨i, hi, e⟩, hmin, hfit⟩ := hc
  --> i : Dir;  hi : i ∈ s.mask;  e : v = s.target + step i;  hmin : s.nMin ≤ s.moves;  hfit : s.Fits 1
  refine (s.closes_le_one v).trans (if_pos ?_).ge
  --> ⊢ s'.Closes v
  rw [Closes, Fits, h.target, h.moves]
  --> ⊢ (∃ i ∈ s'.mask, v = s.target + step i) ∧ s'.nMin ≤ s.moves ∧ min (s.moves + 1) 255 ≤ s'.nMax
  exact ⟨⟨i, hm i hi e (by simpa [Near, e]), e⟩, h.nMin.trans hmin, le_trans hfit h.nMax⟩
#pace Within.closes
end Search
end Model
end
section
namespace Model
namespace Kind
theorem open_iff {k : Kind} : k.Open ↔ k ≠ vac ∧ k ≠ pend := by cases k <;> simp
#pace open_iff
end Kind
namespace Walk
variable {w : Walk} {k : Kind} {p : Pt} {i j : Dir}
@[simp] theorem tipKind_push (w : Walk) (k j) : (w.push k j).tipKind = w.kindAt (w.tip + step j) := by
  simp [tipKind]
#pace tipKind_push
theorem deleted_opp : w.Deleted (p + step i) (opp i) ↔ w.Deleted p i := by
  induction w <;> simp [sameEdge_opp, *]
#pace deleted_opp
/-- The first move may follow any edge, even a soft one. -/
theorem legal_first (hp : norm1 p ≤ 250) (n : ℕ) (j : Dir) : ((start p).push (.trail n) j).Legal := by
  simp [Legal, hp]
#pace legal_first
theorem Legal.pop (h : (w.push k j).Legal) : w.Legal := h.1
#pace Legal.pop
theorem Legal.length_le (h : w.Legal) : w.length ≤ 250 := by
  cases w
  --> p✝ : Pt;  h : (start p✝).Legal  ⊢ (start p✝).length ≤ 250
  exacts [Nat.zero_le _, h.2.1]
#pace Legal.length_le
theorem Legal.norm1_tip_le (h : w.Legal) : norm1 w.tip ≤ 500 := by
  suffices norm1 w.tip ≤ 250 + w.length by have := h.length_le; /-> this✝ : norm1 w.tip ≤ 250 + w.length;  this : w.length ≤ 250 -/ omega
  induction w with
  --> p : Pt;  h : (start p).Legal  ⊢ norm1 (start p).tip ≤ 250 + (start p).length
  | start p => exact h
  --> k : Kind;  j : Dir;  ih : w.Legal → norm1 w.tip ≤ 250 + w.length;  h : (w.push k j).Legal
  --> ⊢ norm1 (w.push k j).tip ≤ 250 + (w.push k j).length
  | push w k j ih => exact (norm1_add_step_le _ _).trans (Nat.succ_le_succ (ih h.pop))
#pace Legal.norm1_tip_le
theorem Legal.open_tipKind (h : w.Legal) : w.tipKind.Open := by
  cases w
  --> p✝ : Pt;  h : (start p✝).Legal  ⊢ (start p✝).tipKind.Open
  exacts [trivial, tipKind_push .. ▸ h.2.2.2.2]
#pace Legal.open_tipKind
theorem Legal.move_ne (h : (w.push k j).Legal) : k ≠ .pend ∧ k ≠ .std := by
  have := h.2.2.1
  --> this : k = Kind.vac ∨ k.IsTrail ∧ w.tipKind = Kind.std
  cases k <;> simp_all
#pace Legal.move_ne
theorem Legal.kindAt_ne_pend (h : w.Legal) (p : Pt) : w.kindAt p ≠ .pend := by
  induction w with
  --> h : (start p).Legal  ⊢ (start p).kindAt p✝ ≠ Kind.pend
  | start p => simp
  --> k : Kind;  j : Dir;  ih : w.Legal → w.kindAt p ≠ Kind.pend;  h : (w.push k j).Legal
  --> ⊢ (w.push k j).kindAt p ≠ Kind.pend
  | push w k j ih => unfold kindAt; split; /-> h✝ : p = w.tip  ⊢ k ≠ Kind.pend -/ exacts [h.move_ne.1, ih h.pop]
#pace Legal.kindAt_ne_pend
/-- The tip is the only standard site that can have a deleted edge. -/
theorem Legal.eq_tip_of_deleted (h : w.Legal) (hd : w.Deleted p i) (hp : w.kindAt p = .std) : p = w.tip := by
  induction w with
  --> h : (start p).Legal;  hd : (start p).Deleted p✝ i;  hp : (start p).kindAt p✝ = Kind.std
  --> ⊢ p✝ = (start p).tip
  | start p => exact hd.elim
  | push w k j ih =>
    --> k : Kind;  j : Dir;  ih : w.Legal → w.Deleted p i → w.kindAt p = Kind.std → p = w.tip
    --> h : (w.push k j).Legal;  hd : (w.push k j).Deleted p i;  hp : (w.push k j).kindAt p = Kind.std
    --> ⊢ p = (w.push k j).tip
    have hne : p ≠ w.tip := fun e => h.move_ne.2 (by simpa [e] using hp)
    rcases hd with (hd | hd) | hd
    --> hd : p = w.tip ∧ i = j
    exacts [absurd hd.1 hne, hd.1, absurd (ih h.pop hd (by simpa [hne] using hp)) hne]
#pace Legal.eq_tip_of_deleted
end Walk
namespace Stage
variable (S : Stage) (w : Walk) (k : Kind) (p : Pt) (j : Dir)
theorem mu_pos : 0 < S.mu k := by cases k <;> simp [S.trailMu_pos]
#pace mu_pos
variable {S w k p j}
theorem not_soft (h : S.nMax ≠ 0) : ¬S.Soft p j := by simp [Soft, h]
#pace not_soft
theorem slotAt_eq_std : S.slotAt w p j = .std ↔ ¬w.Deleted p j ∧ ¬S.Soft p j ∧ w.kindAt (p + step j) = .std := by
  unfold slotAt
  --> ⊢ (if w.Deleted p j then Kind.vac else if S.Soft p j then Kind.pend else w.kindAt (p + step j)) = Kind.std ↔ …
  split_ifs <;> simp [*]
#pace slotAt_eq_std
theorem slotAt_eq_pend (h : w.Legal) : S.slotAt w p j = .pend ↔ ¬w.Deleted p j ∧ S.Soft p j := by
  unfold slotAt
  --> ⊢ (if w.Deleted p j then Kind.vac else if S.Soft p j then Kind.pend else w.kindAt (p + step j)) = Kind.pend ↔ ¬w.Deleted p j ∧ S.Soft p j
  split_ifs <;> simp [*, h.kindAt_ne_pend]
#pace slotAt_eq_pend
theorem tipKind_push (h : (S.slot w j).Open) (k : Kind) : (w.push k j).tipKind = S.slot w j := by
  simp [slot, slotAt, (open_slotAt.1 h).1, (open_slotAt.1 h).2.1]
#pace tipKind_push
end Stage
end Model
end
section
namespace Model
namespace Wt
theorem w2_eq_zero {k : Wt} (h : k ≠ std) : k.w2 = 0 := by cases k <;> simp_all
#pace w2_eq_zero
end Wt
namespace Inst
variable (I : Inst) (u v : Pt) (k k' : Wt) (i j : Dir)
@[simp] theorem set_set : (I.set v k).set v k' = I.set v k' := by
  simp +contextual [set]
#pace set_set
theorem set_del : (I.del v j).set u k = (I.set u k).del v j := rfl
#pace set_del
theorem set_view (F : Frame) : (I.view F).set v k = (I.set (F.pt v) k).view F := by
  simp [set, view]
#pace set_view
theorem del_view (F : Frame) : (I.view F).del v j = (I.del (F.pt v) (F.dir j)).view F := by
  simp only [del, view, SameEdge, ← F.pt_add_step, ← F.dir_opp, F.pt_inj, F.dir_inj]
  congr
#pace del_view
@[elab_as_elim] theorem size_induction {motive : Inst → Prop} (I : Inst)
    (step : ∀ I, (∀ J : Inst, J.size < I.size → motive J) → motive I) : motive I :=
  (measure size).wf.induction I step
#pace size_induction
variable {I v j k}
theorem size_le {J : Inst} (h : ∀ p i, J.edge p i = .live ∧ J.w p ≠ .vac → I.edge p i = .live ∧ I.w p ≠ .vac) :
    J.size ≤ I.size :=
  Set.ncard_le_ncard (fun e => h e.1 e.2) (I.finite.subset fun _ h => h.1)
#pace size_le
theorem size_lt {J : Inst} (h : ∀ p i, J.edge p i = .live ∧ J.w p ≠ .vac → I.edge p i = .live ∧ I.w p ≠ .vac)
    (hv : I.w v ≠ .vac) (hj : I.edge v j = .live) (hJ : ¬(J.edge v j = .live ∧ J.w v ≠ .vac)) : J.size < I.size :=
  Set.ncard_lt_ncard ⟨fun e => h e.1 e.2, fun h => hJ (@h (v, j) ⟨hj, hv⟩)⟩ (I.finite.subset fun _ h => h.1)
#pace size_lt
theorem size_set_le (h : I.w v = .vac → k = .vac) : (I.set v k).size ≤ I.size :=
  size_le fun p i hp => ⟨hp.1, fun e => hp.2 (by by_cases h' : p = v <;> simp_all)⟩
#pace size_set_le
theorem size_given_le (I : Inst) (v i) : (I.given v i).size ≤ I.size :=
  size_le fun p i hp => ⟨hp.1, fun e => hp.2 (by simp [e])⟩
#pace size_given_le
theorem size_del_le (I : Inst) (v j) : (I.del v j).size ≤ I.size :=
  size_le fun p i => by by_cases h : SameEdge v j p i <;> simp [h]
#pace size_del_le
theorem size_vac_lt (hv : I.w v ≠ .vac) (hj : I.edge v j = .live) : (I.set v .vac).size < I.size :=
  size_lt (by simp +contextual) hv hj (by simp)
#pace size_vac_lt
theorem size_move_lt (hv : I.w v ≠ .vac) (hj : I.edge v j = .live) (k) : (I.move v k j).size < I.size :=
  (size_set_le (I := I.del v j) (absurd · hv)).trans_lt <|
    size_lt (fun p i => by by_cases h : SameEdge v j p i <;> simp [h]) hv hj (by simp)
#pace size_move_lt
end Inst
end Model
end
section
namespace Model.Bonds
open Finset SimpleGraph
variable {V W : Type*} [DecidableEq V] [DecidableEq W]
variable {F F' : Finset (Sym2 V)} {u v a b : V} {c : Finset V} {acc bad bad' : Finset V → Prop}
namespace HasPath
theorem first_mem (h : HasPath F a b c) : a ∈ c := by cases h <;> simp
#pace first_mem
theorem last_mem (h : HasPath F a b c) : b ∈ c := by induction h <;> simp [*]
#pace last_mem
theorem eq_singleton (h : HasPath F a a c) : c = {a} := by
  cases h with
  --> ⊢ {a} = {a}
  | nil => rfl
  --> a✝ : s(a, a✝¹) ∈ F;  hu : a ∉ c✝;  h : HasPath F a✝¹ a c✝  ⊢ insert a c✝ = {a}
  | cons _ hu h => exact absurd h.last_mem hu
#pace eq_singleton
theorem uncons (h : HasPath F u b c) (hu : u ≠ b) : ∃ a c', s(u, a) ∈ F ∧ u ∉ c' ∧ HasPath F a b c' ∧ c = insert u c' := by
  cases h with
  --> hu : u ≠ u  ⊢ ∃ a c', s(u, a) ∈ F ∧ u ∉ c' ∧ HasPath F a u c' ∧ {u} = insert u c'
  | nil => exact absurd rfl hu
  --> he : s(u, a✝) ∈ F;  hu : u ∉ c✝;  h : HasPath F a✝ b c✝
  --> ⊢ ∃ a c', s(u, a) ∈ F ∧ u ∉ c' ∧ HasPath F a b c' ∧ insert u c✝ = insert u c'
  | cons he hu h => exact ⟨_, _, he, hu, h, rfl⟩
#pace uncons
theorem mono (h : HasPath F a b c) (hF : ∀ p ∈ c, ∀ q ∈ c, s(p, q) ∈ F → s(p, q) ∈ F') : HasPath F' a b c := by
  induction h with
  --> hF : ∀ p ∈ {u✝}, ∀ q ∈ {u✝}, s(p, q) ∈ F → s(p, q) ∈ F'  ⊢ HasPath F' u✝ u✝ {u✝}
  | nil => exact nil _
  | cons he hu h ih =>
    --> he : s(u✝, a✝) ∈ F;  hu : u✝ ∉ c✝;  h : HasPath F a✝ b✝ c✝
    --> ih : (∀ p ∈ c✝, ∀ q ∈ c✝, s(p, q) ∈ F → s(p, q) ∈ F') → HasPath F' a✝ b✝ c✝
    --> hF : ∀ p ∈ insert u✝ c✝, ∀ q ∈ insert u✝ c✝, s(p, q) ∈ F → s(p, q) ∈ F'
    --> ⊢ HasPath F' u✝ b✝ (insert u✝ c✝)
    exact cons (hF _ (by simp) _ (by simp [h.first_mem]) he) hu
      (ih fun p hp q hq => hF p (by simp [hp]) q (by simp [hq]))
#pace mono
theorem of_insert (h : HasPath (insert s(v, u) F) a b c) (hv : v ∉ c) : HasPath F a b c :=
  h.mono fun p hp q hq he => by simpa [ne_of_mem_of_not_mem hp hv, ne_of_mem_of_not_mem hq hv] using he
#pace of_insert
theorem to_insert (h : HasPath F a b c) (e) : HasPath (insert e F) a b c := h.mono fun _ _ _ _ => mem_insert_of_mem
#pace to_insert
theorem concat (h : HasPath F a b c) (he : s(b, u) ∈ F) (hu : u ∉ c) : HasPath F a u (insert u c) := by
  induction h with
  --> he : s(u✝, u) ∈ F;  hu : u ∉ {u✝}  ⊢ HasPath F u✝ u {u, u✝}
  | nil => rw [pair_comm]; /-> ⊢ HasPath F u✝ u {u✝, u} -/ exact cons he (by simpa [eq_comm] using hu) (nil _)
  --> he' : s(u✝, a✝¹) ∈ F;  hu' : u✝ ∉ c✝;  a✝ : HasPath F a✝¹ b✝ c✝
  --> ih : s(b✝, u) ∈ F → u ∉ c✝ → HasPath F a✝¹ u (insert u c✝);  he : s(b✝, u) ∈ F;  hu : u ∉ insert u✝ c✝
  --> ⊢ HasPath F u✝ u (insert u (insert u✝ c✝))
  | cons he' hu' _ ih => rw [insert_comm]; /-> ⊢ HasPath F u✝ u (insert u✝ (insert u c✝)) -/ exact cons he' (by grind) (ih he (by grind))
#pace concat
theorem symm (h : HasPath F a b c) : HasPath F b a c := by
  induction h with
  --> ⊢ HasPath F u✝ u✝ {u✝}
  | nil => exact nil _
  --> he : s(u✝, a✝¹) ∈ F;  hu : u✝ ∉ c✝;  a✝ : HasPath F a✝¹ b✝ c✝;  ih : HasPath F b✝ a✝¹ c✝
  --> ⊢ HasPath F b✝ u✝ (insert u✝ c✝)
  | cons he hu _ ih => exact ih.concat (Sym2.eq_swap ▸ he) hu
#pace symm
theorem not_mem (h : HasPath F a b c) (hv : Misses F v) (hb : v ≠ b) : v ∉ c := by
  induction h with
  --> hb : v ≠ u✝  ⊢ v ∉ {u✝}
  | nil => simpa
  --> he : s(u✝, a✝²) ∈ F;  a✝¹ : u✝ ∉ c✝;  a✝ : HasPath F a✝² b✝ c✝;  ih : v ≠ b✝ → v ∉ c✝;  hb : v ≠ b✝
  --> ⊢ v ∉ insert u✝ c✝
  | cons he _ _ ih => have := hv _ he; /-> this : v ∉ s(u✝, a✝²) -/ simp_all
#pace not_mem
theorem map (φ : V ↪ W) (h : HasPath F a b c) : HasPath (F.map φ.sym2Map) (φ a) (φ b) (c.map φ) := by
  induction h with
  --> ⊢ HasPath (Finset.map φ.sym2Map F) (φ u✝) (φ u✝) (Finset.map φ {u✝})
  | nil => exact nil _
  --> he : s(u✝, a✝¹) ∈ F;  hu : u✝ ∉ c✝;  a✝ : HasPath F a✝¹ b✝ c✝
  --> ih : HasPath (Finset.map φ.sym2Map F) (φ a✝¹) (φ b✝) (Finset.map φ c✝)
  --> ⊢ HasPath (Finset.map φ.sym2Map F) (φ u✝) (φ b✝) (Finset.map φ (insert u✝ c✝))
  | cons he hu _ ih => rw [map_insert]; /-> ⊢ HasPath (Finset.map φ.sym2Map F) (φ u✝) (φ b✝) (insert (φ u✝) (Finset.map φ c✝)) -/ exact cons (mem_map_of_mem φ.sym2Map he) (by simpa) ih
#pace map
theorem of_map {φ : V ↪ W} {a' b' c'} (h : HasPath (F.map φ.sym2Map) a' b' c') (hb : b' = φ b) :
    ∃ a c, a' = φ a ∧ c' = c.map φ ∧ HasPath F a b c := by
  induction h with
  --> hb : u✝ = φ b  ⊢ ∃ a c, u✝ = φ a ∧ {u✝} = Finset.map φ c ∧ HasPath F a b c
  | nil => exact ⟨b, {b}, hb, by simp [hb], nil _⟩
  | cons he hu _ ih =>
    --> he : s(u✝, a✝¹) ∈ Finset.map φ.sym2Map F;  hu : u✝ ∉ c✝
    --> a✝ : HasPath (Finset.map φ.sym2Map F) a✝¹ b✝ c✝
    --> ih : b✝ = φ b → ∃ a c, a✝¹ = φ a ∧ c✝ = Finset.map φ c ∧ HasPath F a b c;  hb : b✝ = φ b
    --> ⊢ ∃ a c, u✝ = φ a ∧ insert u✝ c✝ = Finset.map φ c ∧ HasPath F a b c
    obtain ⟨a, c, rfl, rfl, h⟩ := ih hb
    --> a : V;  c : Finset V;  he : s(u✝, φ a) ∈ Finset.map φ.sym2Map F;  h : HasPath F a b c
    --> hu : u✝ ∉ Finset.map φ c;  a✝ : HasPath (Finset.map φ.sym2Map F) (φ a) b✝ (Finset.map φ c)
    --> ih : b✝ = φ b → ∃ a_1 c_1, φ a = φ a_1 ∧ Finset.map φ c = Finset.map φ c_1 ∧ HasPath F a_1 b c_1
    --> ⊢ ∃ a c_1, u✝ = φ a ∧ insert u✝ (Finset.map φ c) = Finset.map φ c_1 ∧ HasPath F a b c_1
    obtain ⟨e, heF, he'⟩ := mem_map.1 he
    --> e : Sym2 V;  heF : e ∈ F;  he' : φ.sym2Map e = s(u✝, φ a)
    obtain ⟨u, -, rfl⟩ := Sym2.mem_map.1 (he' ▸ Sym2.mem_mk_left _ _ : _ ∈ φ.sym2Map e)
    --> u : V;  he : s(φ u, φ a) ∈ Finset.map φ.sym2Map F;  hu : φ u ∉ Finset.map φ c
    --> he' : φ.sym2Map e = s(φ u, φ a)
    --> ⊢ ∃ a c_1, φ u = φ a ∧ insert (φ u) (Finset.map φ c) = Finset.map φ c_1 ∧ HasPath F a b c_1
    exact ⟨u, insert u c, rfl, by simp, cons ((mem_map' φ.sym2Map).1 he) (by simpa using hu) h⟩
#pace of_map
end HasPath
theorem hasPath_iff :
    HasPath F a b c ↔ ∃ p : (fromEdgeSet (F : Set (Sym2 V))).Walk a b, p.IsPath ∧ p.support.toFinset = c := by
  constructor
  --> ⊢ HasPath F a b c → ∃ p, p.IsPath ∧ p.support.toFinset = c
  · intro h
    --> h : HasPath F a b c
    induction h with
    --> ⊢ ∃ p, p.IsPath ∧ p.support.toFinset = {u✝}
    | nil => exact ⟨.nil, by simp⟩
    | cons he hu h ih =>
      --> he : s(u✝, a✝) ∈ F;  hu : u✝ ∉ c✝;  h : HasPath F a✝ b✝ c✝
      --> ih : ∃ p, p.IsPath ∧ p.support.toFinset = c✝  ⊢ ∃ p, p.IsPath ∧ p.support.toFinset = insert u✝ c✝
      obtain ⟨p, hp, rfl⟩ := ih
      --> p : (fromEdgeSet ↑F).Walk a✝ b✝;  hp : p.IsPath;  hu : u✝ ∉ p.support.toFinset
      --> h : HasPath F a✝ b✝ p.support.toFinset
      --> ⊢ ∃ p_1, p_1.IsPath ∧ p_1.support.toFinset = insert u✝ p.support.toFinset
      refine ⟨.cons ⟨he, (ne_of_mem_of_not_mem h.first_mem hu).symm⟩ p, ?_, by simp [Walk.support]⟩
      --> ⊢ (Walk.cons ⋯ p).IsPath
      exact hp.cons (by simpa using hu)
  --> ⊢ (∃ p, p.IsPath ∧ p.support.toFinset = c) → HasPath F a b c
  · rintro ⟨p, hp, rfl⟩
    --> p : (fromEdgeSet ↑F).Walk a b;  hp : p.IsPath  ⊢ HasPath F a b p.support.toFinset
    induction p with
    --> hp : Walk.nil.IsPath  ⊢ HasPath F u✝ u✝ Walk.nil.support.toFinset
    | nil => exact .nil _
    | cons he p ih =>
      --> he : (fromEdgeSet ↑F).Adj u✝ v✝;  p : (fromEdgeSet ↑F).Walk v✝ w✝
      --> ih : p.IsPath → HasPath F v✝ w✝ p.support.toFinset;  hp : (Walk.cons he p).IsPath
      --> ⊢ HasPath F u✝ w✝ (Walk.cons he p).support.toFinset
      rw [Walk.cons_isPath_iff] at hp
      --> hp : p.IsPath ∧ u✝ ∉ p.support
      simpa using (ih hp.1).cons he.1 (by simpa using hp.2)
#pace hasPath_iff
theorem hasCycle_iff :
    HasCycle F v c ↔ ∃ p : (fromEdgeSet (F : Set (Sym2 V))).Walk v v, p.IsCycle ∧ p.support.toFinset = c := by
  have card {a} {p : (fromEdgeSet (F : Set (Sym2 V))).Walk a v} (hp : p.IsPath) : #p.support.toFinset = p.length + 1 := by
    simp [List.toFinset_card_of_nodup hp.support_nodup]
  simp only [Walk.isCycle_iff_isPath_tail_and_le_length]
  --> ⊢ HasCycle F v c ↔ ∃ p, (p.tail.IsPath ∧ 3 ≤ p.length) ∧ p.support.toFinset = c
  constructor
  --> ⊢ HasCycle F v c → ∃ p, (p.tail.IsPath ∧ 3 ≤ p.length) ∧ p.support.toFinset = c
  · rintro ⟨a, he, h, h3⟩
    --> a : V;  he : s(v, a) ∈ F;  h : HasPath F a v c;  h3 : 3 ≤ #c
    have adj : (fromEdgeSet (F : Set (Sym2 V))).Adj v a := ⟨he, by rintro rfl; /-> he : s(v, v) ∈ F;  h : HasPath F v v c  ⊢ False -/ simp [h.eq_singleton] at h3⟩
    obtain ⟨p, hp, rfl⟩ := hasPath_iff.1 h
    --> p : (fromEdgeSet ↑F).Walk a v;  hp : p.IsPath;  h : HasPath F a v p.support.toFinset
    --> h3 : 3 ≤ #p.support.toFinset
    --> ⊢ ∃ p_1, (p_1.tail.IsPath ∧ 3 ≤ p_1.length) ∧ p_1.support.toFinset = p.support.toFinset
    exact ⟨.cons adj p, ⟨by simpa, h3.trans_eq (card hp)⟩, by simp⟩
  --> ⊢ (∃ p, (p.tail.IsPath ∧ 3 ≤ p.length) ∧ p.support.toFinset = c) → HasCycle F v c
  · rintro ⟨_ | ⟨adj, p⟩, ⟨hp, h3⟩, rfl⟩
    --> hp : Walk.nil.tail.IsPath;  h3 : 3 ≤ Walk.nil.length  ⊢ HasCycle F v Walk.nil.support.toFinset
    · simp at h3
    --> adj : (fromEdgeSet ↑F).Adj v v✝;  p : (fromEdgeSet ↑F).Walk v✝ v;  hp : (Walk.cons adj p).tail.IsPath
    --> h3 : 3 ≤ (Walk.cons adj p).length  ⊢ HasCycle F v (Walk.cons adj p).support.toFinset
    · replace hp : p.IsPath := by simpa using hp
      exact ⟨_, adj.1, hasPath_iff.2 ⟨p, hp, by simp⟩, by simpa [card hp] using h3⟩
#pace hasCycle_iff
namespace HasCycle
theorem mem (h : HasCycle F v c) : v ∈ c := h.elim fun _ h => h.2.1.last_mem
#pace mem
theorem rotate (h : HasCycle F v c) (hu : u ∈ c) : HasCycle F u c := by
  obtain ⟨p, hp, rfl⟩ := hasCycle_iff.1 h
  --> p : (fromEdgeSet ↑F).Walk v v;  hp : p.IsCycle;  h : HasCycle F v p.support.toFinset
  --> hu : u ∈ p.support.toFinset  ⊢ HasCycle F u p.support.toFinset
  exact hasCycle_iff.2 ⟨p.rotate u (by simpa using hu), by simpa, by ext; /-> ⊢ a✝ ∈ (p.rotate u ⋯).support.toFinset ↔ a✝ ∈ p.support.toFinset -/ simp⟩
#pace rotate
theorem not_mem (h : HasCycle F u c) (hv : Misses F v) : v ∉ c :=
  fun hc => (h.rotate hc).elim fun _ h => hv _ h.1 (by simp)
#pace not_mem
theorem of_insert (h : HasCycle (insert s(v, a) F) u c) (hv : v ∉ c) : HasCycle F u c := by
  obtain ⟨b, he, h, h3⟩ := h
  --> b : V;  he : s(u, b) ∈ insert s(v, a) F;  h : HasPath (insert s(v, a) F) b u c;  h3 : 3 ≤ #c
  refine ⟨b, ?_, h.of_insert hv, h3⟩
  --> ⊢ s(u, b) ∈ F
  simpa [ne_of_mem_of_not_mem h.first_mem hv, ne_of_mem_of_not_mem h.last_mem hv] using he
#pace of_insert
theorem to_insert (h : HasCycle F u c) (e) : HasCycle (insert e F) u c :=
  h.imp fun _ h => ⟨mem_insert_of_mem h.1, h.2.1.to_insert e, h.2.2⟩
#pace to_insert
theorem two_bonds (h : HasCycle F v c) :
    ∃ a b c', a ≠ b ∧ s(v, a) ∈ F ∧ s(v, b) ∈ F ∧ v ∉ c' ∧ HasPath F a b c' ∧ c = insert v c' := by
  obtain ⟨b, hb, h, h3⟩ := h
  --> b : V;  hb : s(v, b) ∈ F;  h : HasPath F b v c;  h3 : 3 ≤ #c
  obtain ⟨a, c', ha, hv, h', rfl⟩ := h.symm.uncons (by rintro rfl; /-> hb : s(v, v) ∈ F;  h : HasPath F v v c  ⊢ False -/ simp [h.eq_singleton] at h3)
  --> a : V;  c' : Finset V;  ha : s(v, a) ∈ F;  hv : v ∉ c';  h' : HasPath F a b c'
  --> h : HasPath F b v (insert v c');  h3 : 3 ≤ #(insert v c')
  --> ⊢ ∃ a b c'_1, a ≠ b ∧ s(v, a) ∈ F ∧ s(v, b) ∈ F ∧ v ∉ c'_1 ∧ HasPath F a b c'_1 ∧ insert v c' = insert v c'_1
  refine ⟨a, b, c', ?_, ha, hb, hv, h', rfl⟩
  --> ⊢ a ≠ b
  rintro rfl
  --> hb : s(v, a) ∈ F;  h' : HasPath F a a c';  h : HasPath F a v (insert v c')  ⊢ False
  exact absurd (h3.trans (card_insert_le _ _)) (by simp [h'.eq_singleton])
#pace two_bonds
end HasCycle
theorem joined_comm : Joined F a b acc ↔ Joined F b a acc :=
  exists_congr fun _ => and_congr_left' ⟨.symm, .symm⟩
#pace joined_comm
theorem joined_self : Joined F a a acc ↔ acc {a} :=
  ⟨fun ⟨_, h, hc⟩ => h.eq_singleton ▸ hc, fun h => ⟨_, .nil _, h⟩⟩
#pace joined_self
theorem joined_insert (hv : Misses F v) (hb : v ≠ b) :
    Joined (insert s(v, a) F) v b acc ↔ Joined F a b fun c => acc (insert v c) := by
  constructor
  --> ⊢ Joined (insert s(v, a) F) v b acc → Joined F a b fun c => acc (insert v c)
  · rintro ⟨c, h, hc⟩
    --> c : Finset V;  h : HasPath (insert s(v, a) F) v b c;  hc : acc c
    obtain ⟨a', c, he, hvc, hp, rfl⟩ := h.uncons hb
    --> a' : V;  he : s(v, a') ∈ insert s(v, a) F;  hvc : v ∉ c;  hp : HasPath (insert s(v, a) F) a' b c
    --> h : HasPath (insert s(v, a) F) v b (insert v c);  hc : acc (insert v c)
    obtain rfl : a' = a := Sym2.congr_right.1 ((mem_insert.1 he).resolve_right (hv _ · (by simp)))
    --> ⊢ Joined F a' b fun c => acc (insert v c)
    exact ⟨c, hp.of_insert hvc, hc⟩
  --> ⊢ (Joined F a b fun c => acc (insert v c)) → Joined (insert s(v, a) F) v b acc
  · rintro ⟨c, h, hc⟩
    --> c : Finset V;  h : HasPath F a b c;  hc : acc (insert v c)
    exact ⟨_, (h.to_insert _).cons (mem_insert_self _ _) (h.not_mem hv hb), hc⟩
#pace joined_insert
theorem Good.of_insert {e} (h : Good bad (insert e F)) : Good bad F := fun v c hc => h v c (hc.to_insert e)
#pace Good.of_insert
/-- Two bonds at an isolated site make a new cycle exactly if their other ends were joined. -/
theorem good_insert_insert (hv : Misses F v) (hb : v ≠ b) :
    Good bad (insert s(v, a) (insert s(v, b) F)) ↔ Good bad F ∧ (a ≠ b → ¬Joined F a b fun c => bad (insert v c)) := by
  constructor
  --> ⊢ Good bad (insert s(v, a) (insert s(v, b) F)) → Good bad F ∧ (a ≠ b → ¬Joined F a b fun c => bad (insert v c))
  · refine fun h => ⟨h.of_insert.of_insert, fun hab ⟨c, hp, hc⟩ => h v _ ⟨a, by simp, ?_, ?_⟩ hc⟩
    --> h : Good bad (insert s(v, a) (insert s(v, b) F));  hab : a ≠ b
    --> x✝ : Joined F a b fun c => bad (insert v c);  c : Finset V;  hp : HasPath F a b c
    --> hc : (fun c => bad (insert v c)) c  ⊢ HasPath (insert s(v, a) (insert s(v, b) F)) a v (insert v c)
    · exact ((hp.to_insert _).to_insert _).concat (by simp) (hp.not_mem hv hb)
    --> h : Good bad (insert s(v, a) (insert s(v, b) F));  hab : a ≠ b
    --> x✝ : Joined F a b fun c => bad (insert v c);  c : Finset V;  hp : HasPath F a b c
    --> hc : (fun c => bad (insert v c)) c  ⊢ 3 ≤ #(insert v c)
    · rw [card_insert_of_notMem (hp.not_mem hv hb)]
      --> ⊢ 3 ≤ #c + 1
      exact Nat.succ_le_succ (one_lt_card.2 ⟨a, hp.first_mem, b, hp.last_mem, hab⟩)
  --> ⊢ Good bad F ∧ (a ≠ b → ¬Joined F a b fun c => bad (insert v c)) → Good bad (insert s(v, a) (insert s(v, b) F))
  · rintro ⟨hF, hab⟩ u c h hc
    --> hF : Good bad F;  hab : a ≠ b → ¬Joined F a b fun c => bad (insert v c);  u : V;  c : Finset V
    --> h : HasCycle (insert s(v, a) (insert s(v, b) F)) u c;  hc : bad c  ⊢ False
    by_cases hvc : v ∈ c
    swap; /-> hvc : v ∉ c -/ exact hF u c ((h.of_insert hvc).of_insert hvc) hc
    --> hvc : v ∈ c
    obtain ⟨a', b', c, hne, ha', hb', hnew, hp, rfl⟩ := (h.rotate hvc).two_bonds
    --> a' b' : V;  hne : a' ≠ b';  ha' : s(v, a') ∈ insert s(v, a) (insert s(v, b) F)
    --> hb' : s(v, b') ∈ insert s(v, a) (insert s(v, b) F);  hnew : v ∉ c
    --> hp : HasPath (insert s(v, a) (insert s(v, b) F)) a' b' c
    --> h : HasCycle (insert s(v, a) (insert s(v, b) F)) u (insert v c);  hc : bad (insert v c)
    --> hvc : v ∈ insert v c
    have ends {p} (h : s(v, p) ∈ insert s(v, a) (insert s(v, b) F)) : p = a ∨ p = b := by
      have : s(v, p) ∉ F := (hv _ · (by simp))
      simpa only [mem_insert, Sym2.congr_right, this, or_false] using h
    replace hp := (hp.of_insert hnew).of_insert hnew
    --> hp : HasPath F a' b' c
    rcases ends ha' with rfl | rfl <;> rcases ends hb' with rfl | rfl
    --> hne : b' ≠ b';  hp : HasPath F b' b' c;  hab : b' ≠ b → ¬Joined F b' b fun c => bad (insert v c)
    --> ha' hb' : s(v, b') ∈ insert s(v, b') (insert s(v, b) F)
    --> h : HasCycle (insert s(v, b') (insert s(v, b) F)) u (insert v c)
    --> ends : ∀ {p : V}, s(v, p) ∈ insert s(v, b') (insert s(v, b) F) → p = b' ∨ p = b
    exacts [hne rfl, hab hne ⟨c, hp, hc⟩, hab hne.symm ⟨c, hp.symm, hc⟩, hne rfl]
#pace good_insert_insert
theorem good_insert (hv : Misses F v) (hb : v ≠ b) : Good bad (insert s(v, b) F) ↔ Good bad F := by
  simpa using good_insert_insert (a := b) hv hb
#pace good_insert
theorem good_congr (h : ∀ c : Finset V, c.Nonempty → (∀ v, Misses F v → v ∉ c) → (bad c ↔ bad' c)) :
    Good bad F ↔ Good bad' F :=
  forall₃_congr fun v c hc => (h c ⟨v, hc.mem⟩ fun _ => hc.not_mem).not
#pace good_congr
theorem good_map (φ : V ↪ W) {bad : Finset W → Prop} : Good bad (F.map φ.sym2Map) ↔ Good (fun c => bad (c.map φ)) F := by
  constructor
  --> ⊢ Good bad (map φ.sym2Map F) → Good (fun c => bad (map φ c)) F
  · exact fun h v c ⟨a, he, hp, h3⟩ => h (φ v) _ ⟨φ a, mem_map_of_mem φ.sym2Map he, hp.map φ, by simpa⟩
  --> ⊢ Good (fun c => bad (map φ c)) F → Good bad (map φ.sym2Map F)
  · rintro h v c ⟨a, he, hp, h3⟩
    --> h : Good (fun c => bad (map φ c)) F;  v : W;  c : Finset W;  a : W;  he : s(v, a) ∈ map φ.sym2Map F
    --> hp : HasPath (map φ.sym2Map F) a v c;  h3 : 3 ≤ #c  ⊢ ¬bad c
    obtain ⟨e, -, he'⟩ := mem_map.1 he
    --> e : Sym2 V;  he' : φ.sym2Map e = s(v, a)
    obtain ⟨v, -, rfl⟩ := Sym2.mem_map.1 (he' ▸ Sym2.mem_mk_left _ _ : _ ∈ φ.sym2Map e)
    --> v : V;  he : s(φ v, a) ∈ map φ.sym2Map F;  hp : HasPath (map φ.sym2Map F) a (φ v) c
    --> he' : φ.sym2Map e = s(φ v, a)
    obtain ⟨a, c, rfl, rfl, hp'⟩ := hp.of_map rfl
    --> a : V;  c : Finset V;  he : s(φ v, φ a) ∈ map φ.sym2Map F;  he' : φ.sym2Map e = s(φ v, φ a)
    --> hp' : HasPath F a v c;  h3 : 3 ≤ #(map φ c);  hp : HasPath (map φ.sym2Map F) (φ a) (φ v) (map φ c)
    --> ⊢ ¬bad (map φ c)
    exact h v c ⟨a, (mem_map' φ.sym2Map).1 he, hp', by simpa using h3⟩
#pace good_map
theorem good_iff_isAcyclic : Good (fun _ => True) F ↔ (fromEdgeSet (F : Set (Sym2 V))).IsAcyclic := by
  simp only [Good, hasCycle_iff]
  --> ⊢ (∀ (v : V) (c : Finset V), (∃ p, p.IsCycle ∧ p.support.toFinset = c) → ¬True) ↔ (fromEdgeSet ↑F).IsAcyclic
  exact ⟨fun h v p hp => h v _ ⟨p, hp, rfl⟩ trivial, fun h v c ⟨p, hp, _⟩ _ => h p hp⟩
#pace good_iff_isAcyclic
end Model.Bonds
end
section
noncomputable section
namespace Model.Bonds
open Finset Function
variable {V W ι : Type*} [DecidableEq V] [DecidableEq W] [DecidableEq ι]
variable {A B : Finset V} {E F : Finset (Sym2 V)} {ok ok' : Finset (Sym2 V) → Prop} {w w' : V → ℕ → ℝ} {u v : V}
theorem deg_insert {e} (h : e ∉ F) : deg (insert e F) v = deg F v + if v ∈ e then 1 else 0 := by
  simp only [deg, card_filter, sum_insert h, add_comm]
#pace deg_insert
theorem shift_apply (n : ℕ) : shift u w v n = w v (n + if v = u then 1 else 0) := by
  by_cases h : v = u <;> simp [shift, h]
#pace shift_apply
theorem shift_of_ne (h : v ≠ u) : shift u w v = w v := update_of_ne h ..
#pace shift_of_ne
theorem shift_update (h : u ≠ v) (ω) : shift u (update w v ω) = update (shift u w) v ω := by
  simp [shift, h, update_comm h]
#pace shift_update
theorem shift_comm (u v : V) (w) : shift u (shift v w) = shift v (shift u w) := by
  obtain rfl | h := eq_or_ne u v
  --> ⊢ shift u (shift u w) = shift u (shift u w)
  exacts [rfl, by simp [shift, h, h.symm, update_comm h]]
#pace shift_comm
theorem mass_insert (h : s(v, u) ∉ F) (hu : u ≠ v) : mass A w (insert s(v, u) F) = mass A (shift u (shift v w)) F := by
  refine prod_congr rfl fun p _ => ?_
  --> p : V;  x✝ : p ∈ A  ⊢ w p (deg (insert s(v, u) F) p) = shift u (shift v w) p (deg F p)
  simp only [deg_insert h, shift_apply, Sym2.mem_iff]
  --> ⊢ w p (deg F p + if p = v ∨ p = u then 1 else 0) = w p ((deg F p + if p = u then 1 else 0) + if p = v then 1 else 0)
  grind
#pace mass_insert
theorem misses_of_mass (hv : v ∈ A) (hw : ∀ n ≠ 0, w v n = 0) (h : mass A w F ≠ 0) : Misses F v :=
  deg_eq_zero.1 (not_not.1 (mt (hw _) (prod_ne_zero_iff.1 h v hv)))
#pace misses_of_mass
theorem part_mono (hw : 0 ≤ w) (h : ∀ F, ok F → ok' F) : part A E ok w ≤ part A E ok' w :=
  sum_le_sum fun F _ => by split_ifs with h1 h2; /-> h1 : ok F;  h2 : ok' F  ⊢ mass A w F ≤ mass A w F -/ exacts [le_rfl, absurd (h F h1) h2, mass_nonneg hw, le_rfl]
#pace part_mono
theorem part_congr (h : ∀ F ⊆ E, mass A w F ≠ 0 → (ok F ↔ ok' F)) : part A E ok w = part A E ok' w :=
  sum_congr rfl fun F hF => by have := h F (mem_powerset.1 hF); /-> this : mass A w F ≠ 0 → (ok F ↔ ok' F)  ⊢ (if ok F then mass A w F else 0) = if ok' F then mass A w F else 0 -/ grind
#pace part_congr
theorem part_congr_bare (hv : v ∈ A) (hw : w v = bare) (h : ∀ F, Misses F v → (ok F ↔ ok' F)) :
    part A E ok w = part A E ok' w :=
  part_congr fun F _ hF => h F (misses_of_mass hv (by simp [hw, bare]) hF)
#pace part_congr_bare
theorem part_and_not (q : Finset (Sym2 V) → Prop) :
    part A E (fun F => ok F ∧ ¬q F) w = part A E ok w - part A E (fun F => ok F ∧ q F) w := by
  rw [part, part, part, ← sum_sub_distrib]
  --> ⊢ (∑ F ∈ E.powerset, if ok F ∧ ¬q F then mass A w F else 0) = ∑ x ∈ E.powerset, ((if ok x then mass A w x else 0) - if ok x ∧ q x then mass A w x else 0)
  exact sum_congr rfl fun F _ => by grind
#pace part_and_not
theorem part_filter (hv : v ∈ A) (hw : ∀ n ≠ 0, w v n = 0) : part A {e ∈ E | v ∉ e} ok w = part A E ok w := by
  classical
  refine sum_subset (by simp) fun F hF h => ite_eq_right_iff.2 fun _ => ?_
  --> F : Finset (Sym2 V);  hF : F ∈ E.powerset;  h : F ∉ {e ∈ E | v ∉ e}.powerset;  x✝ : ok F
  --> ⊢ mass A w F = 0
  contrapose! h
  --> h : mass A w F ≠ 0  ⊢ F ∈ {e ∈ E | v ∉ e}.powerset
  exact mem_powerset.2 fun e he => mem_filter.2 ⟨mem_powerset.1 hF he, misses_of_mass hv hw h e he⟩
#pace part_filter
theorem part_insert (h : s(v, u) ∉ E) (hu : u ≠ v) :
    part A (insert s(v, u) E) ok w = part A E ok w + part A E (fun F => ok (insert s(v, u) F)) (shift u (shift v w)) := by
  rw [part, sum_powerset_insert h]
  --> ⊢ ((∑ t ∈ E.powerset, if ok t then mass A w t else 0) + ∑ t ∈ E.powerset, if ok (insert s(v, u) t) then mass A w (insert s(v, u) t) else 0) = …
  exact congrArg _ (sum_congr rfl fun F hF => by rw [mass_insert (notMem_of_mem_powerset_of_notMem hF h) hu])
#pace part_insert
theorem part_map (φ : W ↪ V) (A E) :
    part (A.map φ) (E.map φ.sym2Map) ok w = part A E (fun F => ok (F.map φ.sym2Map)) fun p => w (φ p) := by
  have h : (E.map φ.sym2Map).powerset = E.powerset.map ⟨_, map_injective φ.sym2Map⟩ := by
    ext; /-> a✝ : Finset (Sym2 V)  ⊢ a✝ ∈ (map φ.sym2Map E).powerset ↔ a✝ ∈ map { toFun := map φ.sym2Map, inj' := ⋯ } E.powerset -/ simp [subset_map_iff, eq_comm]
  --> h : (map φ.sym2Map E).powerset = map { toFun := map φ.sym2Map, inj' := ⋯ } E.powerset
  have hd (F p) : deg (.map φ.sym2Map F) (φ p) = deg F p := by
    simp [deg, filter_map, Embedding.sym2Map]
  simp [part, h, mass, hd]
#pace part_map
/-- Expansion in the bonds at `v`, which go to `nb i` for `i ∈ S`. -/
theorem part_star_aux {nb : ι → V} (hnb : Injective nb) (hne : ∀ i, nb i ≠ v) (hE : Misses E v) (hv : v ∈ A)
    (S : Finset ι) (hw : w v = bare) {ω : ℕ → ℝ} (hω : ∀ n, ω (n + 3) = 0) :
    part A (S.image (s(v, nb ·)) ∪ E) ok (update w v ω) = ω 0 * part A E ok w
      + ω 1 * ∑ i ∈ S, part A E (fun F => ok (insert s(v, nb i) F)) (shift (nb i) w)
      + ω 2 / 2 * ∑ i ∈ S, ∑ j ∈ S.erase i,
          part A E (fun F => ok (insert s(v, nb i) (insert s(v, nb j) F))) (shift (nb j) (shift (nb i) w)) := by
  induction S using Finset.induction generalizing ok w ω with
  | empty =>
    --> ⊢ part A (image (fun x => s(v, nb x)) ∅ ∪ E) ok (update w v ω) = ω 0 * part A E ok w + ω 1 * ∑ i ∈ ∅, … + ω 2 / 2 * ∑ i ∈ ∅, ∑ j ∈ ∅.erase i, …
    rw [← update_eq_self v w, update_idem, hw]
    --> ⊢ … = ω 0 * part A E ok (update w v bare) + ω 1 * ∑ i ∈ ∅, part A E (fun F => ok (insert s(v, nb i) F)) (shift (nb i) (update w v bare)) + ω 2 / 2 * ∑ i ∈ ∅, ∑ j ∈ ∅.erase i, part A E … (shift (nb j) (shift (nb i) (update w v bare)))
    simp only [image_empty, empty_union, sum_empty, mul_zero, add_zero, part, mass_update hv, mul_sum]
    --> ⊢ (∑ x ∈ E.powerset, if ok x then ω (deg x v) * mass (A.erase v) w x else 0) = ∑ i ∈ E.powerset, ω 0 * if ok i then bare (deg i v) * mass (A.erase v) w i else 0
    refine sum_congr rfl fun F hF => ?_
    --> F : Finset (Sym2 V);  hF : F ∈ E.powerset
    --> ⊢ (if ok F then ω (deg F v) * mass (A.erase v) w F else 0) = ω 0 * if ok F then bare (deg F v) * mass (A.erase v) w F else 0
    simp [deg_eq_zero.2 fun e he => hE e (mem_powerset.1 hF he), bare]
  | insert a S ha ih =>
    --> a : ι;  ha : a ∉ S
    --> ih : ∀ {ok : Finset (Sym2 V) → Prop} {w : V → ℕ → ℝ}, w v = bare → ∀ {ω : ℕ → ℝ}, (∀ (n : ℕ), ω (n + 3) = 0) → part A (image (fun x => s(v, nb x)) S ∪ E) ok (update w v ω) = ω 0 * part A E ok w + ω 1 * ∑ i ∈ S, part A E (fun F => ok (insert s(v, nb i) F)) (shift (nb i) w) + ω 2 / 2 * ∑ i ∈ S, ∑ j ∈ S.erase i, part A E (fun F => ok (insert s(v, nb i) (insert s(v, nb j) F))) (shift (nb j) (shift (nb i) w))
    --> ⊢ part A (image (fun x => s(v, nb x)) (insert a S) ∪ E) ok (update w v ω) = ω 0 * part A E ok w + ω 1 * ∑ i ∈ insert a S, … + ω 2 / 2 * ∑ i ∈ insert a S, ∑ j ∈ (insert a S).erase i, …
    have new : s(v, nb a) ∉ S.image (s(v, nb ·)) ∪ E := by
      simpa [hnb.eq_iff, ha, hne] using (hE s(v, nb a) · (by simp))
    have pairs (f : ι → ι → ℝ) (hf : ∀ i, f i a = f a i) : ∑ i ∈ insert a S, ∑ j ∈ (insert a S).erase i, f i j
        = 2 * ∑ j ∈ S, f a j + ∑ i ∈ S, ∑ j ∈ S.erase i, f i j := by
      rw [sum_insert ha, erase_insert ha, two_mul, add_assoc, add_right_inj, ← sum_add_distrib]
      --> ⊢ ∑ x ∈ S, ∑ j ∈ (insert a S).erase x, f x j = ∑ x ∈ S, (f a x + ∑ j ∈ S.erase x, f x j)
      refine sum_congr rfl fun i hi => ?_
      --> i : ι;  hi : i ∈ S  ⊢ ∑ j ∈ (insert a S).erase i, f i j = f a i + ∑ j ∈ S.erase i, f i j
      rw [erase_insert_of_ne (by grind), sum_insert (by grind), hf]
    have hs : shift v (update w v ω) = update w v fun n => ω (n + 1) := by simp [shift]
    rw [image_insert, insert_union, part_insert new (hne a), hs, shift_update (hne a), ih hw hω,
      ih ((shift_of_ne (hne a).symm).trans hw) fun n => hω (n + 1), sum_insert ha, pairs, hω 0]
    · ring
    --> ⊢ ∀ (i : ι), part A E (fun F => ok (insert s(v, nb i) (insert s(v, nb a) F))) (shift (nb a) (shift (nb i) w)) = part A E (fun F => ok (insert s(v, nb a) (insert s(v, nb i) F))) (shift (nb i) (shift (nb a) w))
    · intro i
      --> i : ι
      simp only [shift_comm (nb a), insert_comm s(v, nb a)]
#pace part_star_aux
theorem part_star {nb : ι → V} (hnb : Injective nb) (hne : ∀ i, nb i ≠ v) {S : Finset ι}
    (hS : ∀ u, s(v, u) ∈ E ↔ ∃ i ∈ S, nb i = u) (hv : v ∈ A) (hw : w v = bare) {ω : ℕ → ℝ} (hω : ∀ n, ω (n + 3) = 0) :
    part A E ok (update w v ω) = ω 0 * part A E ok w
      + ω 1 * ∑ i ∈ S, part A E (fun F => ok (insert s(v, nb i) F)) (shift (nb i) w)
      + ω 2 / 2 * ∑ i ∈ S, ∑ j ∈ S.erase i,
          part A E (fun F => ok (insert s(v, nb i) (insert s(v, nb j) F))) (shift (nb j) (shift (nb i) w)) := by
  have hE : S.image (s(v, nb ·)) ∪ {e ∈ E | v ∉ e} = E := by
    ext e
    --> e : Sym2 V  ⊢ e ∈ image (fun x => s(v, nb x)) S ∪ {e ∈ E | v ∉ e} ↔ e ∈ E
    by_cases he : v ∈ e
    --> he : v ∈ e
    · obtain ⟨u, rfl⟩ := he
      --> u : V  ⊢ s(v, u) ∈ image (fun x => s(v, nb x)) S ∪ {e ∈ E | v ∉ e} ↔ s(v, u) ∈ E
      simp [hS, hne]
    --> he : v ∉ e
    · simp only [mem_union, mem_image, mem_filter]
      --> ⊢ (∃ a ∈ S, s(v, nb a) = e) ∨ e ∈ E ∧ v ∉ e ↔ e ∈ E
      grind
  have h := part_star_aux (ok := ok) (E := {e ∈ E | v ∉ e}) hnb hne (fun e he => (mem_filter.1 he).2) hv S hw hω
  --> h : part A (image (fun x => s(v, nb x)) S ∪ {e ∈ E | v ∉ e}) ok (update w v ω) = ω 0 * part A ({e ∈ E | v ∉ e}) ok w + ω 1 * ∑ i ∈ S, part A ({e ∈ E | v ∉ e}) (fun F => ok (insert s(v, nb i) F)) (shift (nb i) w) + ω 2 / 2 * ∑ i ∈ S, ∑ j ∈ S.erase i, part A ({e ∈ E | v ∉ e}) (fun F => ok (insert s(v, nb i) (insert s(v, nb j) F))) (shift (nb j) (shift (nb i) w))
  simpa (disch := simp [shift_of_ne (hne _).symm, hw, bare]) only [hE, part_filter hv] using h
#pace part_star
end Model.Bonds
end
end
section
noncomputable section
namespace Model
open Finset Function Bonds
namespace Wt
variable (k : Wt) {y : Dir → ℝ}
theorem dress_vac : vac.dress y = bare := by
  ext (_ | _ | _ | n) <;> simp [dress, bare]
#pace dress_vac
theorem dress_succ : (fun n => k.dress y (n + 1)) = k.w1 • k.sh.dress y := by
  ext (_ | _ | _ | n) <;> cases k <;> simp [dress]
#pace dress_succ
end Wt
namespace Inst
variable (I : Inst) (A : Finset Pt) (u v : Pt) (k : Wt) (j : Dir)
theorem shift_weight : shift u I.weight = update I.weight u ((I.w u).w1 • (I.w u).sh.dress (I.pend u)) := by
  rw [← Wt.dress_succ, shift, weight]
#pace shift_weight
theorem bonds_del : (I.del v j).bonds = I.bonds.erase s(v, v + step j) := by
  ext e
  --> e : Sym2 Pt  ⊢ e ∈ (I.del v j).bonds ↔ e ∈ I.bonds.erase s(v, v + step j)
  induction e with | _ p q
  --> p q : Pt  ⊢ s(p, q) ∈ (I.del v j).bonds ↔ s(p, q) ∈ I.bonds.erase s(v, v + step j)
  have h (i) : SameEdge v j p i ↔ s(p, p + step i) = s(v, v + step j) := by
    rw [Sym2.eq_iff]
    --> ⊢ SameEdge v j p i ↔ p = v ∧ p + step i = v + step j ∨ p = v + step j ∧ p + step i = v
    exact or_congr (and_congr_right (by simp [·])) (and_congr_right (by rw [·, add_step_add_step_eq]))
  simp only [mem_erase, mem_bonds, mem_liveDirs, del_edge, ← exists_and_left, ← and_assoc]
  --> ⊢ (∃ j_1, (if SameEdge v j p j_1 then Link.dead else I.edge p j_1) = Link.live ∧ p + step j_1 = q) ↔ ∃ x, (s(p, q) ≠ s(v, v + step j) ∧ I.edge p x = Link.live) ∧ p + step x = q
  refine exists_congr fun i => and_congr_left ?_
  --> i : Dir
  --> ⊢ p + step i = q → ((if SameEdge v j p i then Link.dead else I.edge p i) = Link.live ↔ s(p, q) ≠ s(v, v + step j) ∧ I.edge p i = Link.live)
  rintro rfl
  --> ⊢ … ↔ s(p, p + step i) ≠ s(v, v + step j) ∧ I.edge p i = Link.live
  rw [Ne, ← h]
  --> ⊢ (if SameEdge v j p i then Link.dead else I.edge p i) = Link.live ↔ ¬SameEdge v j p i ∧ I.edge p i = Link.live
  split_ifs with hs <;> simp only [hs] <;> simp
#pace bonds_del
theorem Z_view (F : Frame) : (I.view F).Z A = I.Z (A.image F.pt) := by
  let φ : Pt ↪ Pt := ⟨F.pt, F.pt_bijective.1⟩
  have hE : I.bonds = (I.view F).bonds.map φ.sym2Map := by
    ext e
    --> e : Sym2 Pt  ⊢ e ∈ I.bonds ↔ e ∈ map φ.sym2Map (I.view F).bonds
    induction e with | _ p q
    --> p q : Pt  ⊢ s(p, q) ∈ I.bonds ↔ s(p, q) ∈ map φ.sym2Map (I.view F).bonds
    obtain ⟨p, rfl⟩ := F.pt_bijective.2 p
    --> ⊢ s(F.pt p, q) ∈ I.bonds ↔ s(F.pt p, q) ∈ map φ.sym2Map (I.view F).bonds
    obtain ⟨q, rfl⟩ := F.pt_bijective.2 q
    --> ⊢ s(F.pt p, F.pt q) ∈ I.bonds ↔ s(F.pt p, F.pt q) ∈ map φ.sym2Map (I.view F).bonds
    refine .trans ?_ (mem_map' φ.sym2Map (a := s(p, q))).symm
    --> ⊢ s(F.pt p, F.pt q) ∈ I.bonds ↔ s(p, q) ∈ (I.view F).bonds
    rw [mem_bonds, mem_bonds, F.dir_bijective.2.exists]
    --> ⊢ (∃ x, F.dir x ∈ I.liveDirs (F.pt p) ∧ F.pt p + step (F.dir x) = F.pt q) ↔ ∃ j ∈ (I.view F).liveDirs p, p + step j = q
    simp only [mem_liveDirs, view_edge, ← F.pt_add_step, F.pt_inj]
  have hw : (I.view F).weight = fun p => I.weight (φ p) := by
    funext p n
    --> p : Pt;  n : ℕ  ⊢ (I.view F).weight p n = I.weight (φ p) n
    have h (f : ℝ → ℝ) : ∑ j, f ((I.view F).pend p j) = ∑ j, f (I.pend (F.pt p) j) :=
      F.dir_bijective.sum_comp fun j => f (I.pend (F.pt p) j)
    unfold weight Wt.dress
    rw [h (·), h (· ^ 2)]
    rfl
  have hb : (I.view F).Bad = fun c => I.Bad (c.map φ) := by
    funext c
    --> c : Finset Pt  ⊢ (I.view F).Bad c = I.Bad (map φ c)
    simp only [Bad, card_map, forall_mem_map]
    --> ⊢ (min (#c) 255 ≤ (I.view F).nMax ∧ ∀ p ∈ c, (I.view F).low p = true → min (#c) 255 ≤ (I.view F).nAll) = (min (#c) 255 ≤ I.nMax ∧ ∀ x ∈ c, I.low (φ x) = true → min (#c) 255 ≤ I.nAll)
    rfl
  rw [Z, Z, hE, hw, hb, show A.image F.pt = A.map φ from (map_eq_image φ A).symm, part_map]
  --> ⊢ (part A (I.view F).bonds (Good fun c => I.Bad (map φ c)) fun p => I.weight (φ p)) = part A (I.view F).bonds (fun F => Good I.Bad (map φ.sym2Map F)) fun p => I.weight (φ p)
  simp only [good_map]
#pace Z_view
variable {I A u v j}
theorem weight_vac (h : I.w v = .vac) : I.weight v = bare := by rw [weight, h, Wt.dress_vac]
#pace weight_vac
theorem weight_del (h : I.edge v j = .live) : (I.del v j).weight = I.weight := by
  funext p
  --> p : Pt  ⊢ (I.del v j).weight p = I.weight p
  refine congrArg _ (funext fun i => ?_)
  --> i : Dir  ⊢ (I.del v j).pend p i = I.pend p i
  by_cases hs : SameEdge v j p i
  --> hs : SameEdge v j p i
  · have : I.edge p i = .live := by rcases hs with ⟨rfl, rfl⟩ | ⟨rfl, rfl⟩ <;> simp [I.edge_opp, h]
    simp [pend, hs, this]
  --> hs : ¬SameEdge v j p i
  · simp [pend, hs]
#pace weight_del
theorem part_del {ok w} (hv : v ∈ A) (hw : ∀ n ≠ 0, w v n = 0) : part A (I.del v j).bonds ok w = part A I.bonds ok w := by
  rw [← part_filter hv hw, bonds_del, filter_erase, erase_eq_of_notMem (by simp), part_filter hv hw]
#pace part_del
theorem Z_del (hv : v ∈ A) (hw : I.w v = .vac) (h : I.edge v j = .live) : (I.del v j).Z A = I.Z A := by
  rw [Z, weight_del h, part_del hv (by simp [weight_vac hw, bare]), bad_del, Z]
#pace Z_del
namespace Covers
variable (h : I.Covers A)
include h
theorem del (v j) : (I.del v j).Covers A := fun p i hp => h p i (by by_cases hs : SameEdge v j p i <;> simp_all)
#pace del
theorem nbr (hj : I.edge v j = .live) : v + step j ∈ A := h _ _ ((I.edge_opp ..).trans hj)
#pace nbr
end Covers
end Inst
end Model
end
end
section
noncomputable section
namespace Model.Inst
open Finset Function Bonds
variable (I : Inst) (u v b : Pt) (k k' : Wt) (i j : Dir) (acc : Finset Pt → Prop) {A : Finset Pt}
section
variable {I v k j}
theorem x_vac (h : I.w v = .vac) : I.x v = 0 := by simp [x, h]
#pace x_vac
theorem x_std (h : I.w v = .std) : I.x v = (1 + I.L v) / (1 + I.L v + I.P v) := by simp [x, D, Wt.total, h]
#pace x_std
theorem x_trail {μ hμ} (h : I.w v = .trail μ hμ) : I.x v = 1 / (μ + I.L v) := by simp [x, D, Wt.total, h]
#pace x_trail
theorem t_std (h : I.w v = .std) : I.t v = 1 / (1 + I.L v + I.P v) := by simp [t, D, Wt.total, h]
#pace t_std
theorem xv_dead (h : I.edge v j = .dead) : I.xv v j = 0 := by rw [xv, h]
#pace xv_dead
theorem xv_soft (h : I.edge v j = .soft) : I.xv v j = I.xp := by rw [xv, h]
#pace xv_soft
theorem xk_dead (h : I.edge v j = .dead) : I.xk v k j = 0 := by rw [xk, h]
#pace xk_dead
theorem xk_soft (h : I.edge v j = .soft) : I.xk v k j = I.xp := by rw [xk, h]
#pace xk_soft
theorem xk_live (h : I.edge v j = .live) : I.xk v k j = (I.move v k j).x (v + step j) := by rw [xk, h]
#pace xk_live
theorem xk_not_live (h : I.edge v j ≠ .live) : I.xk v k j = I.xv v j := by
  cases e : I.edge v j <;> simp_all [xv, xk]
#pace xk_not_live
end
theorem ratio_vac : I.ratio v .vac = I.t v := by simp [ratio, t, Wt.total]
#pace ratio_vac
variable {I v} in
theorem ratio_sh (h : I.w v ≠ .vac) : I.ratio v (I.w v).sh = I.x v := by
  cases e : I.w v <;> simp_all [x_eq_ratio]
#pace ratio_sh
namespace Covers
variable {I u v b} (h : I.Covers A)
include h
theorem part_shift (hu : u ∈ A) : part A I.bonds (Good I.Bad) (shift u I.weight) = I.x u * I.Z A := by
  rw [shift_weight, part_smul hu, ← weight_set, x_eq_ratio, mul_assoc, ← h.Z_set _ hu]
  --> ⊢ (I.w u).w1 * part A I.bonds (Good I.Bad) (I.set u (I.w u).sh).weight = (I.w u).w1 * (I.set u (I.w u).sh).Z A
  rfl
#pace part_shift
theorem part_shift_shift (hu : u ∈ A) (hb : b ∈ A) (hne : b ≠ u) :
    part A I.bonds (Good I.Bad) (shift b (shift u I.weight)) = I.x u * (I.set u (I.w u).sh).x b * I.Z A := by
  have e := (h.set u (I.w u).sh).part_shift hb
  --> e : part A (I.set u (I.w u).sh).bonds (Good (I.set u (I.w u).sh).Bad) (shift b (I.set u (I.w u).sh).weight) = (I.set u (I.w u).sh).x b * (I.set u (I.w u).sh).Z A
  rw [bonds_set, bad_set, weight_set, shift_update hne, h.Z_set _ hu] at e
  --> e : part A I.bonds (Good I.Bad) (update (shift b I.weight) u ((I.w u).sh.dress (I.pend u))) = (I.set u (I.w u).sh).x b * (I.ratio u (I.w u).sh * I.Z A)
  rw [shift_weight, shift_update hne, part_smul hu, e, I.x_eq_ratio]
  --> ⊢ (I.w u).w1 * ((I.set u (I.w u).sh).x b * (I.ratio u (I.w u).sh * I.Z A)) = (I.w u).w1 * I.ratio u (I.w u).sh * (I.set u (I.w u).sh).x b * I.Z A
  ring
#pace part_shift_shift
theorem part_joined (hu : u ∈ A) (hb : b ∈ A) :
    part A I.bonds (fun F => Good I.Bad F ∧ Joined F u b acc) (shift b (shift u I.weight)) = I.paths u b acc * I.Z A := by
  obtain ⟨c, -, hc⟩ := h.exists_factor hu hb
  --> c : ℝ
  --> hc : ∀ (ok : Finset (Sym2 Pt) → Prop) (w : Pt → ℕ → ℝ), (∀ (p : Pt), p ≠ u → p ≠ b → w p = I.weight p) → part A I.bonds ok w = c * part (I.cover u b) I.bonds ok w
  have e : I.Z A = c * I.Z (I.cover u b) := hc _ _ fun _ _ _ => rfl
  rw [hc _ _ (by simp +contextual [shift_of_ne]), e, paths_def, mul_left_comm, div_mul_cancel₀ _ (Z_pos ..).ne']
#pace part_joined
theorem L_P_congr {J : Inst} {B} (hv : v ∈ A) (hJ : J.Covers B) (hu : u ∈ B)
    (e : ∀ k, (I.set v k).Z A = (J.set u k).Z B) : I.L v = J.L u ∧ I.P v = J.P u := by
  have hrel (k) : I.rel v k = J.rel u k :=
    mul_right_cancel₀ (Z_pos (I.set v .vac) A).ne' (by rw [← h.Z_set_rel k hv, e, e, hJ.Z_set_rel k hu])
  simp only [L_def, P_def, hrel, and_self]
#pace L_P_congr
end Covers
theorem t_pos : 0 < I.t v := one_div_pos.2 (D_pos ..)
#pace t_pos
theorem xv_nonneg : 0 ≤ I.xv v j := by unfold xv; split; exacts [le_rfl, I.xp_pos.le, x_nonneg ..]
#pace xv_nonneg
theorem pair_nonneg : 0 ≤ I.pair v i j := mul_nonneg (xv_nonneg ..) (xv_nonneg ..)
#pace pair_nonneg
theorem x_le : I.x v ≤ 1 / (I.w v).w0 := by
  rw [x, div_le_div_iff₀ (D_pos ..) (Wt.w0_pos _), D]
  --> ⊢ ((I.w v).w1 + (I.w v).w2 * I.L v) * (I.w v).w0 ≤ 1 * (I.w v).total (I.L v) (I.P v)
  cases I.w v <;> simp [Wt.total, L_nonneg, P_nonneg]
#pace x_le
variable {I v} in
theorem x_le_one (h : I.w v = .std) : I.x v ≤ 1 := by simpa [h] using I.x_le v
#pace x_le_one
theorem rel_set_self : (I.set v k).rel v k' = I.rel v k' := by simp only [rel, set_set]; /-> ⊢ (I.set v k').Z ((I.set v k).cover v v) / (I.set v Wt.vac).Z ((I.set v k).cover v v) = (I.set v k').Z (I.cover v v) / (I.set v Wt.vac).Z (I.cover v v) -/ rfl
#pace rel_set_self
@[simp] theorem L_set_self : (I.set v k).L v = I.L v := by simp only [L_def, rel_set_self]
@[simp] theorem P_set_self : (I.set v k).P v = I.P v := by simp only [P_def, rel_set_self]
@[simp] theorem xv_set_self : (I.set v k).xv v j = I.xv v j := by simp [xv]
@[simp] theorem xk_set_self : (I.set v k).xk v k' j = I.xk v k' j := by simp [xk, move]
@[simp] theorem pair_set_self : (I.set v k).pair v i j = I.pair v i j := by simp [pair, given_set]
#pace pair_set_self
section view
variable (F : Frame)
theorem L_P_view : (I.view F).L v = I.L (F.pt v) ∧ (I.view F).P v = I.P (F.pt v) := by
  obtain ⟨A, h, hv, -⟩ := (I.view F).exists_cover v v
  --> A : Finset Pt;  h : (I.view F).Covers A;  hv : v ∈ A
  refine h.L_P_congr hv ?_ (mem_image_of_mem F.pt hv) fun k => by rw [set_view, Z_view]
  --> ⊢ I.Covers (image F.pt A)
  exact F.pt_bijective.2.forall.2 fun p => F.dir_bijective.2.forall.2 fun j hj => mem_image_of_mem _ (h p j hj)
#pace L_P_view
theorem L_view : (I.view F).L v = I.L (F.pt v) := (L_P_view ..).1
#pace L_view
theorem P_view : (I.view F).P v = I.P (F.pt v) := (L_P_view ..).2
#pace P_view
theorem D_view : (I.view F).D v = I.D (F.pt v) := by simp [D, L_view, P_view]
#pace D_view
theorem t_view : (I.view F).t v = I.t (F.pt v) := by simp [t, D_view]
#pace t_view
theorem x_view : (I.view F).x v = I.x (F.pt v) := by simp [x, L_view, D_view]
#pace x_view
theorem xv_view : (I.view F).xv v j = I.xv (F.pt v) (F.dir j) := by simp [xv, set_view, x_view]
#pace xv_view
theorem xk_view : (I.view F).xk v k j = I.xk (F.pt v) k (F.dir j) := by simp [xk, move, set_view, del_view, x_view]
#pace xk_view
end view
section del
variable {I v j}
theorem L_P_del (hv : I.w v = .vac) (hj : I.edge v j = .live) {u} (hu : u ≠ v) :
    (I.del v j).L u = I.L u ∧ (I.del v j).P u = I.P u := by
  obtain ⟨A, h, huA, hvA⟩ := I.exists_cover u v
  --> A : Finset Pt;  h : I.Covers A;  huA : u ∈ A;  hvA : v ∈ A
  exact (h.del v j).L_P_congr huA h huA fun k => Z_del (I := I.set u k) hvA (by simp [hu.symm, hv]) hj
#pace L_P_del
theorem L_del (hv : I.w v = .vac) (hj : I.edge v j = .live) {u} (hu : u ≠ v) : (I.del v j).L u = I.L u :=
  (L_P_del hv hj hu).1
#pace L_del
theorem P_del (hv : I.w v = .vac) (hj : I.edge v j = .live) {u} (hu : u ≠ v) : (I.del v j).P u = I.P u :=
  (L_P_del hv hj hu).2
#pace P_del
theorem D_del (hv : I.w v = .vac) (hj : I.edge v j = .live) (u) : (I.del v j).D u = I.D u := by
  by_cases hu : u = v <;> simp [D, Wt.total, L_del hv hj, P_del hv hj, hu, hv]
#pace D_del
theorem x_del (hv : I.w v = .vac) (hj : I.edge v j = .live) (u) : (I.del v j).x u = I.x u := by
  by_cases hu : u = v <;> simp [x, L_del hv hj, D_del hv hj, hu, hv]
#pace x_del
theorem paths_del (hv : I.w v = .vac) (hj : I.edge v j = .live) : (I.del v j).paths u b acc = I.paths u b acc := by
  obtain ⟨A, h, hu, hb⟩ := I.exists_cover u b
  --> A : Finset Pt;  h : I.Covers A;  hu : u ∈ A;  hb : b ∈ A
  have e := (h.del v j).part_joined acc hu hb
  --> e : part A (I.del v j).bonds (fun F => Good (I.del v j).Bad F ∧ Bonds.Joined F u b acc) (shift b (shift u (I.del v j).weight)) = (I.del v j).paths u b acc * (I.del v j).Z A
  rw [Z_del (h v j hj) hv hj, weight_del hj, bad_del, part_del (h v j hj), h.part_joined acc hu hb] at e
  --> e : I.paths u b acc * I.Z A = (I.del v j).paths u b acc * I.Z A
  · exact (mul_right_cancel₀ (Z_pos ..).ne' e).symm
  --> e : part A (I.del v j).bonds (fun F => Good I.Bad F ∧ Bonds.Joined F u b acc) (shift b (shift u I.weight)) = (I.del v j).paths u b acc * I.Z A
  --> ⊢ ∀ (n : ℕ), n ≠ 0 → shift b (shift u I.weight) v n = 0
  · simp +contextual [shift_apply, weight_vac hv, bare]
#pace paths_del
end del
@[simp] theorem xk_vac : I.xk v .vac j = I.xv v j := by
  by_cases h : I.edge v j = .live
  --> h : I.edge v j = Link.live
  · rw [xk_live h, xv_live h]
    --> ⊢ (I.move v Wt.vac j).x (v + step j) = (I.set v Wt.vac).x (v + step j)
    exact x_del (I := I.set v .vac) (by simp) h _
  --> h : ¬I.edge v j = Link.live
  · exact xk_not_live h
#pace xk_vac
section
variable {I v i j}
end
theorem paths_comm : I.paths u b acc = I.paths b u acc := by
  simp only [paths_def, joined_comm (a := u), shift_comm u, cover, insert_comm u]
#pace paths_comm
theorem part_at {v : Pt} {ok w} (hv : v ∈ A) (hw : w v = bare) {ω : ℕ → ℝ} (hω : ∀ n, ω (n + 3) = 0) :
    part A I.bonds ok (update w v ω) = ω 0 * part A I.bonds ok w
      + ω 1 * ∑ i ∈ I.liveDirs v, part A I.bonds (fun F => ok (insert s(v, v + step i) F)) (shift (v + step i) w)
      + ω 2 / 2 * ∑ i ∈ I.liveDirs v, ∑ j ∈ (I.liveDirs v).erase i,
          part A I.bonds (fun F => ok (insert s(v, v + step i) (insert s(v, v + step j) F)))
            (shift (v + step j) (shift (v + step i) w)) :=
  part_star (by simp [Injective]) (add_step_ne v) (I.mem_bonds · v) hv hw hω
#pace part_at
variable {I v} in
/-- The family `bad` may differ from that of `I` in the cycles through `v`. -/
theorem Covers.part_set (h : I.Covers A) (hv : v ∈ A) {bad} (hbad : ∀ c, v ∉ c → (bad c ↔ I.Bad c)) :
    part A I.bonds (Good bad) (I.set v k).weight = (I.set v .vac).Z A *
      (k.dress (I.pend v) 0 + k.dress (I.pend v) 1 * ∑ i ∈ I.liveDirs v, I.xv v i
        + k.w2 / 2 * ∑ i ∈ I.liveDirs v, ∑ j ∈ (I.liveDirs v).erase i,
          (I.pair v i j - (I.set v .vac).paths (v + step i) (v + step j) fun c => bad (insert v c))) := by
  set J := I.set v .vac
  --> ⊢ … = J.Z A * (… + k.w2 / 2 * ∑ i ∈ I.liveDirs v, ∑ j ∈ (I.liveDirs v).erase i, (I.pair v i j - J.paths (v + step i) (v + step j) fun c => bad (insert v c)))
  have hJ : J.Covers A := h
  have hw : J.weight v = bare := weight_vac (by simp [J])
  have good {F} (hF : Misses F v) : Good bad F ↔ Good J.Bad F := good_congr fun c _ hc => hbad c (hc v hF)
  have zero : part A I.bonds (Good bad) J.weight = J.Z A := part_congr_bare hv hw fun _ => good
  have one (i) (hi : i ∈ I.liveDirs v) :
      part A I.bonds (fun F => Good bad (insert s(v, v + step i) F)) (shift (v + step i) J.weight) = I.xv v i * J.Z A := by
    rw [mem_liveDirs] at hi
    --> hi : I.edge v i = Link.live
    rw [xv_live hi, ← hJ.part_shift (h.nbr hi)]
    --> ⊢ … = part A J.bonds (Good J.Bad) (shift (v + step i) J.weight)
    exact part_congr_bare hv (by simpa [shift_of_ne]) fun F hF => by rw [good_insert hF (by simp), good hF]
  have two (i) (hi : i ∈ I.liveDirs v) (j) (hj : j ∈ (I.liveDirs v).erase i) :
      part A I.bonds (fun F => Good bad (insert s(v, v + step i) (insert s(v, v + step j) F)))
        (shift (v + step j) (shift (v + step i) J.weight))
      = (I.pair v i j - J.paths (v + step i) (v + step j) fun c => bad (insert v c)) * J.Z A := by
    simp only [mem_erase, mem_liveDirs] at hi hj
    --> hi : I.edge v i = Link.live;  hj : j ≠ i ∧ I.edge v j = Link.live
    rw [sub_mul, pair_live hi hj.2, ← hJ.part_shift_shift (h.nbr hi) (h.nbr hj.2) (by simp [hj.1]),
      ← hJ.part_joined _ (h.nbr hi) (h.nbr hj.2), ← part_and_not]
    --> ⊢ … = part A J.bonds (fun F => Good J.Bad F ∧ ¬Bonds.Joined F (v + step i) (v + step j) fun c => bad (insert v c)) (shift (v + step j) (shift (v + step i) J.weight))
    refine part_congr_bare hv (by simpa [shift_of_ne]) fun F hF => ?_
    --> F : Finset (Sym2 Pt);  hF : Misses F v
    --> ⊢ Good bad (insert s(v, v + step i) (insert s(v, v + step j) F)) ↔ Good J.Bad F ∧ ¬Bonds.Joined F (v + step i) (v + step j) fun c => bad (insert v c)
    simp [good_insert_insert hF, good hF, hj.1.symm]
  rw [← I.set_set v .vac, weight_set, I.part_at hv hw fun _ => rfl, zero, sum_congr rfl one,
    sum_congr rfl fun i hi => sum_congr rfl (two i hi)]
  --> ⊢ k.dress ((I.set v Wt.vac).pend v) 0 * J.Z A + k.dress ((I.set v Wt.vac).pend v) 1 * ∑ x ∈ I.liveDirs v, I.xv v x * J.Z A + k.dress ((I.set v Wt.vac).pend v) 2 / 2 * ∑ i ∈ I.liveDirs v, ∑ x ∈ (I.liveDirs v).erase i, (I.pair v i x - J.paths (v + step i) (v + step x) fun c => bad (insert v c)) * J.Z A = …
  simp only [← sum_mul, pend_set, Wt.dress.eq_3]
  --> ⊢ k.dress (I.pend v) 0 * J.Z A + k.dress (I.pend v) 1 * ((∑ i ∈ I.liveDirs v, I.xv v i) * J.Z A) + k.w2 / 2 * ((∑ i ∈ I.liveDirs v, ∑ i_1 ∈ (I.liveDirs v).erase i, (I.pair v i i_1 - J.paths (v + step i) (v + step i_1) fun c => bad (insert v c))) * J.Z A) = …
  ring
#pace Covers.part_set
theorem total_eq : k.total (I.L v) (I.P v) =
    k.dress (I.pend v) 0 + k.dress (I.pend v) 1 * ∑ i ∈ I.liveDirs v, I.xv v i
      + k.w2 / 2 * ∑ i ∈ I.liveDirs v, ∑ j ∈ (I.liveDirs v).erase i,
        (I.pair v i j - (I.set v .vac).paths (v + step i) (v + step j) fun c => I.Bad (insert v c)) := by
  obtain ⟨A, h, hv, -⟩ := I.exists_cover v v
  --> A : Finset Pt;  h : I.Covers A;  hv : v ∈ A
  refine mul_left_cancel₀ ((I.set v .vac).Z_pos A).ne' ?_
  --> ⊢ (I.set v Wt.vac).Z A * k.total (I.L v) (I.P v) = (I.set v Wt.vac).Z A * (… + …)
  rw [← h.part_set k hv fun _ _ => .rfl, mul_comm, ← h.Z_set_total k hv]
  --> ⊢ (I.set v k).Z A = part A I.bonds (Good I.Bad) (I.set v k).weight
  rfl
#pace total_eq
theorem xv_eq_pend_add : I.xv v j = I.pend v j + if I.edge v j = .live then I.xv v j else 0 := by
  cases h : I.edge v j <;> simp [xv, pend, h]
#pace xv_eq_pend_add
theorem L_eq : I.L v = ∑ j, I.xv v j := by
  rw [sum_congr rfl fun j _ => I.xv_eq_pend_add v j, sum_add_distrib, ← sum_filter]
  --> ⊢ I.L v = ∑ x, I.pend v x + ∑ a with I.edge v a = Link.live, I.xv v a
  simpa [Wt.total, Wt.dress, add_assoc, liveDirs] using I.total_eq v (.trail 1 one_pos)
#pace L_eq
theorem two_P_eq_paths : 2 * I.P v = ∑ i, ∑ j ∈ univ.erase i, I.pair v i j
    - ∑ i ∈ I.liveDirs v, ∑ j ∈ (I.liveDirs v).erase i,
        (I.set v .vac).paths (v + step i) (v + step j) fun c => I.Bad (insert v c) := by
  set S := I.liveDirs v
  --> ⊢ 2 * I.P v = … - ∑ i ∈ S, ∑ j ∈ S.erase i, …
  set y := I.pend v
  let z (j) := if j ∈ S then I.xv v j else 0
  have hz (i) : y i * z i = 0 := by cases h : I.edge v i <;> simp [y, z, S, pend, h]
  have split (i j) : I.pair v i j = y i * y j + y i * z j + z i * y j + if i ∈ S then if j ∈ S then I.pair v i j else 0 else 0 := by
    cases hi : I.edge v i <;> cases hj : I.edge v j <;> simp [y, z, S, pend, pair_not_live, xv, hi, hj]
  have row (i) : ∑ j ∈ univ.erase i, I.pair v i j = y i * (∑ j, y j + ∑ j, z j) + z i * ∑ j, y j - y i ^ 2
      + if i ∈ S then ∑ j ∈ S.erase i, I.pair v i j else 0 := by
    rw [sum_congr rfl fun j _ => split i j, sum_add_distrib, sum_ite_irrel, sum_ite_mem, erase_inter, univ_inter,
      sum_const_zero, sum_erase_eq_sub (mem_univ i)]
    --> ⊢ (∑ x, (y i * y x + y i * z x + z i * y x) - (y i * y i + y i * z i + z i * y i) + if i ∈ S then ∑ i_1 ∈ S.erase i, I.pair v i i_1 else 0) = …
    simp only [sum_add_distrib, ← mul_sum]
    --> ⊢ (y i * ∑ i, y i + y i * ∑ i, z i + z i * ∑ i, y i - (y i * y i + y i * z i + z i * y i) + …) = y i * (∑ i, y i + ∑ i, z i) + z i * ∑ i, y i - y i ^ 2 + …
    linear_combination -2 * hz i
  have e1 := I.total_eq v (.trail 1 one_pos)
  --> e1 : (Wt.trail 1 ⋯).total (I.L v) (I.P v) = (Wt.trail 1 ⋯).dress (I.pend v) 0 + (Wt.trail 1 ⋯).dress (I.pend v) 1 * ∑ i ∈ I.liveDirs v, I.xv v i + (Wt.trail 1 ⋯).w2 / 2 * ∑ i ∈ I.liveDirs v, ∑ j ∈ (I.liveDirs v).erase i, (I.pair v i j - (I.set v Wt.vac).paths (v + step i) (v + step j) fun c => I.Bad (insert v c))
  have e2 := I.total_eq v .std
  --> e2 : Wt.std.total (I.L v) (I.P v) = Wt.std.dress (I.pend v) 0 + Wt.std.dress (I.pend v) 1 * ∑ i ∈ I.liveDirs v, I.xv v i + Wt.std.w2 / 2 * ∑ i ∈ I.liveDirs v, ∑ j ∈ (I.liveDirs v).erase i, (I.pair v i j - (I.set v Wt.vac).paths (v + step i) (v + step j) fun c => I.Bad (insert v c))
  simp only [Wt.total, Wt.dress, Wt.w0, Wt.w1, Wt.w2, sum_sub_distrib] at e1 e2
  --> e1 : 1 + 1 * I.L v + 0 * I.P v = 1 + 1 * ∑ j, I.pend v j + 0 * ((∑ j, I.pend v j) ^ 2 - ∑ j, I.pend v j ^ 2) / 2 + (1 + 0 * ∑ j, I.pend v j) * ∑ i ∈ I.liveDirs v, I.xv v i + 0 / 2 * (∑ x ∈ I.liveDirs v, ∑ x_1 ∈ (I.liveDirs v).erase x, I.pair v x x_1 - ∑ x ∈ I.liveDirs v, ∑ x_1 ∈ (I.liveDirs v).erase x, (I.set v Wt.vac).paths (v + step x) (v + step x_1) fun c => I.Bad (insert v c))
  --> e2 : 1 + 1 * I.L v + 1 * I.P v = 1 + 1 * ∑ j, I.pend v j + 1 * ((∑ j, I.pend v j) ^ 2 - ∑ j, I.pend v j ^ 2) / 2 + (1 + 1 * ∑ j, I.pend v j) * ∑ i ∈ I.liveDirs v, I.xv v i + 1 / 2 * (∑ x ∈ I.liveDirs v, ∑ x_1 ∈ (I.liveDirs v).erase x, I.pair v x x_1 - ∑ x ∈ I.liveDirs v, ∑ x_1 ∈ (I.liveDirs v).erase x, (I.set v Wt.vac).paths (v + step x) (v + step x_1) fun c => I.Bad (insert v c))
  simp only [row, sum_add_distrib, sum_sub_distrib, ← sum_mul, z, sum_ite_mem, univ_inter]
  --> ⊢ 2 * I.P v = (∑ j, y j) * (∑ j, y j + ∑ x ∈ S, I.xv v x) + (∑ x ∈ S, I.xv v x) * ∑ j, y j - ∑ x, y x ^ 2 + ∑ x ∈ S, ∑ j ∈ S.erase x, I.pair v x j - …
  linear_combination 2 * (e2 - e1)
#pace two_P_eq_paths
variable {I v j} in
theorem L_del_self (hj : I.edge v j = .live) : (I.del v j).L v = ∑ i ∈ univ.erase j, I.xv v i := by
  rw [L_eq, ← sum_erase univ (a := j) (xv_dead (by simp))]
  --> ⊢ ∑ x ∈ univ.erase j, (I.del v j).xv v x = ∑ i ∈ univ.erase j, I.xv v i
  refine sum_congr rfl fun i hi => ?_
  --> i : Dir;  hi : i ∈ univ.erase j  ⊢ (I.del v j).xv v i = I.xv v i
  simp [xv, ne_of_mem_erase hi, set_del, x_del (I := I.set v .vac) (by simp) hj]
#pace L_del_self
theorem xk_trail {μ : ℝ} (h : 0 < μ) :
    I.xk v (.trail μ h) j * (μ + I.L v - I.xv v j) = μ * I.xv v j + ∑ i ∈ univ.erase j, I.pair v i j := by
  simp only [I.pair_comm v _ j, add_sub_assoc, L_eq, ← sum_erase_eq_sub (mem_univ j)]
  --> ⊢ I.xk v (Wt.trail μ h) j * (μ + ∑ j ∈ univ.erase j, I.xv v j) = μ * I.xv v j + ∑ x ∈ univ.erase j, I.pair v j x
  simp only [pair, ← mul_sum]
  --> ⊢ … = μ * I.xv v j + I.xv v j * ∑ i ∈ univ.erase j, (I.given v j).xv v i
  by_cases hj : I.edge v j = .live
  --> hj : I.edge v j = Link.live
  · have e := (I.move v .vac j).x_ratio_comm (add_step_ne v j) (.trail μ h)
    --> e : (I.move v Wt.vac j).x (v + step j) * ((I.move v Wt.vac j).set (v + step j) ((I.move v Wt.vac j).w (v + step j)).sh).ratio v (Wt.trail μ h) = (I.move v Wt.vac j).ratio v (Wt.trail μ h) * ((I.move v Wt.vac j).set v (Wt.trail μ h)).x (v + step j)
    have hg : (I.move v .vac j).set (v + step j) ((I.move v .vac j).w (v + step j)).sh = (I.given v j).move v .vac j := by
      rw [move, move, ← given_set, given_live (I := I.set v .vac) hj]
      --> ⊢ ((I.set v Wt.vac).del v j).set (v + step j) (((I.set v Wt.vac).del v j).w (v + step j)).sh = ((I.set v Wt.vac).set (v + step j) ((I.set v Wt.vac).w (v + step j)).sh).del v j
      rfl
    have hr (J : Inst) (hj : J.edge v j = .live) :
        (J.move v .vac j).ratio v (.trail μ h) = μ + ∑ i ∈ univ.erase j, J.xv v i := by
      simp [ratio, D, Wt.total, move, ← set_del, L_del_self hj]
    rw [hg, hr I hj, hr (I.given v j) hj, ← xk_live hj, xk_vac, move, set_del, set_set] at e
    --> e : I.xv v j * (μ + ∑ i ∈ univ.erase j, (I.given v j).xv v i) = (μ + ∑ i ∈ univ.erase j, I.xv v i) * ((I.set v (Wt.trail μ h)).del v j).x (v + step j)
    rw [xk_live hj, move]
    --> ⊢ ((I.set v (Wt.trail μ h)).del v j).x (v + step j) * (μ + ∑ j ∈ univ.erase j, I.xv v j) = …
    linear_combination -e
  --> hj : ¬I.edge v j = Link.live
  · rw [xk_not_live hj, given_not_live hj]
    --> ⊢ I.xv v j * (μ + ∑ j ∈ univ.erase j, I.xv v j) = μ * I.xv v j + I.xv v j * ∑ i ∈ univ.erase j, I.xv v i
    ring
#pace xk_trail
section
variable {I v k j}
/-- `x_j^k` is a convex combination of `x_j` and the `x_{j|i}`. -/
theorem le_mul_xk {a c : ℝ} (hk : k ≠ .std) (h : a ≤ c * I.xv v j)
    (h' : ∀ i ≠ j, I.edge v i = .live → a ≤ c * (I.given v i).xv v j) : a ≤ c * I.xk v k j := by
  obtain _ | _ | ⟨μ, hμ⟩ := k
  --> hk : Wt.vac ≠ Wt.std  ⊢ a ≤ c * I.xk v Wt.vac j
  · rwa [xk_vac]
  --> hk : Wt.std ≠ Wt.std  ⊢ a ≤ c * I.xk v Wt.std j
  · contradiction
  --> μ : ℝ;  hμ : 0 < μ;  hk : Wt.trail μ hμ ≠ Wt.std  ⊢ a ≤ c * I.xk v (Wt.trail μ hμ) j
  have e := I.xk_trail v j hμ
  --> e : I.xk v (Wt.trail μ hμ) j * (μ + I.L v - I.xv v j) = μ * I.xv v j + ∑ i ∈ univ.erase j, I.pair v i j
  rw [add_sub_assoc, L_eq, ← sum_erase_eq_sub (mem_univ j)] at e
  --> e : I.xk v (Wt.trail μ hμ) j * (μ + ∑ x ∈ univ.erase j, I.xv v x) = …
  have hs : a * ∑ i ∈ univ.erase j, I.xv v i ≤ c * ∑ i ∈ univ.erase j, I.pair v i j := by
    rw [mul_sum, mul_sum]
    --> ⊢ ∑ i ∈ univ.erase j, a * I.xv v i ≤ ∑ i ∈ univ.erase j, c * I.pair v i j
    refine sum_le_sum fun i hi => ?_
    --> i : Dir;  hi : i ∈ univ.erase j  ⊢ a * I.xv v i ≤ c * I.pair v i j
    rw [pair, mul_comm, mul_left_comm]
    --> ⊢ I.xv v i * a ≤ I.xv v i * (c * (I.given v i).xv v j)
    refine mul_le_mul_of_nonneg_left ?_ (xv_nonneg ..)
    --> ⊢ a ≤ c * (I.given v i).xv v j
    by_cases hl : I.edge v i = .live
    --> hl : I.edge v i = Link.live
    exacts [h' i (ne_of_mem_erase hi) hl, by rwa [given_not_live hl]]
  refine le_of_mul_le_mul_right ?_ (add_pos_of_pos_of_nonneg hμ (sum_nonneg' (s := univ.erase j) (I.xv_nonneg v)))
  --> ⊢ a * (μ + ∑ i ∈ univ.erase j, I.xv v i) ≤ c * I.xk v (Wt.trail μ hμ) j * (μ + ∑ i ∈ univ.erase j, I.xv v i)
  linear_combination hs + μ * h - c * e
#pace le_mul_xk
theorem le_xk {a : ℝ} (hk : k ≠ .std) (h : a ≤ I.xv v j)
    (h' : ∀ i ≠ j, I.edge v i = .live → a ≤ (I.given v i).xv v j) : a ≤ I.xk v k j := by
  simpa using le_mul_xk (c := 1) hk (by simpa using h) (by simpa using h')
#pace le_xk
theorem xk_le {a : ℝ} (hk : k ≠ .std) (h : I.xv v j ≤ a)
    (h' : ∀ i ≠ j, I.edge v i = .live → (I.given v i).xv v j ≤ a) : I.xk v k j ≤ a := by
  simpa using le_mul_xk (a := -a) (c := -1) hk (by simpa using h) (by simpa using h')
#pace xk_le
end
open Classical in
theorem paths_self : I.paths u u acc = (I.w u).w2 * I.t u * if acc {u} then 1 else 0 := by
  obtain ⟨A, h, hu, -⟩ := I.exists_cover u u
  --> A : Finset Pt;  h : I.Covers A;  hu : u ∈ A
  have hw : shift u (shift u I.weight) = update I.weight u ((I.w u).w2 • Wt.vac.dress (I.pend u)) := by
    simp only [shift, update_idem, update_self, Wt.dress_vac]
    --> ⊢ (update I.weight u fun n => I.weight u (n + 1 + 1)) = update I.weight u ((I.w u).w2 • bare)
    congr with (_ | n) <;> simp [weight, Wt.dress, bare]
  refine mul_right_cancel₀ (I.Z_pos A).ne' ?_
  --> ⊢ I.paths u u acc * I.Z A = ((I.w u).w2 * I.t u * if acc {u} then 1 else 0) * I.Z A
  rw [← h.part_joined acc hu hu, hw, part_smul hu, ← weight_set]
  --> ⊢ (I.w u).w2 * part A I.bonds (fun F => Good I.Bad F ∧ Bonds.Joined F u u acc) (I.set u Wt.vac).weight = …
  split_ifs with hc
  --> hc : acc {u}  ⊢ … = (I.w u).w2 * I.t u * 1 * I.Z A
  · rw [mul_one, mul_assoc, ← ratio_vac, ← h.Z_set _ hu]
    --> ⊢ … = (I.w u).w2 * (I.set u Wt.vac).Z A
    simp [joined_self, hc, Z]
  --> hc : ¬acc {u}  ⊢ … = (I.w u).w2 * I.t u * 0 * I.Z A
  · simp [joined_self, hc, part]
#pace paths_self
variable {u b} in
theorem paths_step (hne : u ≠ b) : I.paths u b acc =
    (I.w u).w2 * I.t u * ∑ j ∈ I.liveDirs u, (I.set u .vac).paths (u + step j) b fun c => acc (insert u c) := by
  obtain ⟨A, h, hu, hb⟩ := I.exists_cover u b
  --> A : Finset Pt;  h : I.Covers A;  hu : u ∈ A;  hb : b ∈ A
  set J := I.set u .vac
  --> ⊢ I.paths u b acc = (I.w u).w2 * I.t u * ∑ j ∈ I.liveDirs u, J.paths (u + step j) b fun c => acc (insert u c)
  have hw : shift b J.weight u = bare := (shift_of_ne hne).trans (weight_vac (by simp [J]))
  have e : shift b (shift u I.weight) = update (shift b J.weight) u fun n => I.weight u (n + 1) := by
    rw [← shift_update hne.symm, weight_set, update_idem]
    --> ⊢ shift b (shift u I.weight) = shift b (update I.weight u fun n => I.weight u (n + 1))
    rfl
  have zero : part A I.bonds (fun F => Good I.Bad F ∧ Joined F u b acc) (shift b J.weight) = 0 := by
    refine (part_congr_bare (ok' := fun _ => False) hu hw fun F hF => iff_false_intro ?_).trans (by simp [part])
    --> F : Finset (Sym2 Pt);  hF : Misses F u  ⊢ ¬(Good I.Bad F ∧ Bonds.Joined F u b acc)
    exact fun ⟨_, c, hp, _⟩ => hp.not_mem hF hne hp.first_mem
  have one (j) (hj : j ∈ I.liveDirs u) :
      part A I.bonds (fun F => Good I.Bad (insert s(u, u + step j) F) ∧ Joined (insert s(u, u + step j) F) u b acc)
        (shift (u + step j) (shift b J.weight)) = (J.paths (u + step j) b fun c => acc (insert u c)) * J.Z A := by
    rw [← (h.set u .vac).part_joined _ (h.nbr (by simpa using hj)) hb, shift_comm b]
    --> ⊢ … = part A (I.set u Wt.vac).bonds (fun F => Good (I.set u Wt.vac).Bad F ∧ Bonds.Joined F (u + step j) b fun c => acc (insert u c)) (shift (u + step j) (shift b (I.set u Wt.vac).weight))
    exact part_congr_bare hu (by rwa [shift_of_ne (by simp)]) fun F hF =>
      and_congr (good_insert hF (by simp)) (joined_insert hF hne)
  refine mul_right_cancel₀ (I.Z_pos A).ne' ?_
  --> ⊢ I.paths u b acc * I.Z A = ((I.w u).w2 * I.t u * …) * I.Z A
  rw [← h.part_joined acc hu hb, e, I.part_at hu hw fun _ => rfl, zero, sum_congr rfl one, ← sum_mul, h.Z_set _ hu, ratio_vac]
  simp only [weight, Wt.dress]
  ring
#pace paths_step
variable {u b} in
theorem paths_le (hne : b ≠ u) : I.paths u b acc ≤ I.x u * (I.set u (I.w u).sh).x b := by
  obtain ⟨A, h, hu, hb⟩ := I.exists_cover u b
  --> A : Finset Pt;  h : I.Covers A;  hu : u ∈ A;  hb : b ∈ A
  refine le_of_mul_le_mul_right ?_ (I.Z_pos A)
  --> ⊢ I.paths u b acc * I.Z A ≤ I.x u * (I.set u (I.w u).sh).x b * I.Z A
  rw [← h.part_joined acc hu hb, ← h.part_shift_shift hu hb hne]
  --> ⊢ part A I.bonds (fun F => Good I.Bad F ∧ Bonds.Joined F u b acc) (shift b (shift u I.weight)) ≤ part A I.bonds (Good I.Bad) (shift b (shift u I.weight))
  exact part_mono (shift_nonneg (shift_nonneg I.weight_nonneg _) _) fun _ => And.left
#pace paths_le
variable {I u v b acc} {acc' acc'' : Finset Pt → Prop}
theorem paths_congr (hne : v ≠ u) (e : ∀ c, v ∉ c → u ∈ c → (acc c ↔ acc' c)) :
    (I.set v .vac).paths u b acc = (I.set v .vac).paths u b acc' := by
  obtain ⟨A, h, hu, hb⟩ := I.exists_cover u b
  --> A : Finset Pt;  h : I.Covers A;  hu : u ∈ A;  hb : b ∈ A
  have h : (I.set v .vac).Covers (insert v A) := fun p j hj => mem_insert_of_mem (h p j hj)
  refine mul_right_cancel₀ ((I.set v .vac).Z_pos (insert v A)).ne' ?_
  --> ⊢ (I.set v Wt.vac).paths u b acc * (I.set v Wt.vac).Z (insert v A) = (I.set v Wt.vac).paths u b acc' * (I.set v Wt.vac).Z (insert v A)
  simp only [← h.part_joined _ (mem_insert_of_mem hu) (mem_insert_of_mem hb)]
  --> ⊢ part (insert v A) (I.set v Wt.vac).bonds (fun F => Good (I.set v Wt.vac).Bad F ∧ Bonds.Joined F u b acc) (shift b (shift u (I.set v Wt.vac).weight)) = part (insert v A) (I.set v Wt.vac).bonds (fun F => Good (I.set v Wt.vac).Bad F ∧ Bonds.Joined F u b acc') (shift b (shift u (I.set v Wt.vac).weight))
  refine part_congr fun F _ hF => and_congr_right' (exists_congr fun c => and_congr_right fun hp => ?_)
  --> F : Finset (Sym2 Pt);  x✝ : F ⊆ (I.set v Wt.vac).bonds
  --> hF : mass (insert v A) (shift b (shift u (I.set v Wt.vac).weight)) F ≠ 0;  c : Finset Pt
  --> hp : HasPath F u b c  ⊢ acc c ↔ acc' c
  refine e c (hp.symm.not_mem (misses_of_mass (mem_insert_self ..) ?_ hF) hne) hp.first_mem
  --> ⊢ ∀ (n : ℕ), n ≠ 0 → shift b (shift u (I.set v Wt.vac).weight) v n = 0
  simp +contextual [shift_apply, weight_vac, bare]
#pace paths_congr
theorem paths_add (h : ∀ c, acc c ↔ acc' c ∨ acc'' c) (hd : ∀ c, acc' c → ¬acc'' c) :
    I.paths u b acc = I.paths u b acc' + I.paths u b acc'' := by
  induction I using size_induction generalizing u acc acc' acc'' with | step I ih
  --> ih : ∀ (J : Inst), J.size < I.size → ∀ {u : Pt} {acc acc' acc'' : Finset Pt → Prop}, (∀ (c : Finset Pt), acc c ↔ acc' c ∨ acc'' c) → (∀ (c : Finset Pt), acc' c → ¬acc'' c) → J.paths u b acc = J.paths u b acc' + J.paths u b acc''
  obtain rfl | hne := eq_or_ne u b
  --> ih : ∀ (J : Inst), J.size < I.size → ∀ {u_1 : Pt} {acc acc' acc'' : Finset Pt → Prop}, … → … → J.paths u_1 u acc = J.paths u_1 u acc' + J.paths u_1 u acc''
  --> ⊢ I.paths u u acc = I.paths u u acc' + I.paths u u acc''
  · simp only [paths_self, ← mul_add]
    --> ⊢ ((I.w u).w2 * I.t u * if acc {u} then 1 else 0) = (I.w u).w2 * I.t u * ((if acc' {u} then 1 else 0) + if acc'' {u} then 1 else 0)
    by_cases h' : acc' {u}
    --> h' : acc' {u}
    · simp [h, h', hd]
    --> h' : ¬acc' {u}
    · by_cases h'' : acc'' {u} <;> simp [h, h', h'']
  --> hne : u ≠ b
  by_cases hu : I.w u = .vac
  --> hu : I.w u = Wt.vac
  · simp [paths_step _ _ hne, hu]
  --> hu : ¬I.w u = Wt.vac
  simp only [paths_step _ _ hne, ← mul_add, ← sum_add_distrib]
  --> ⊢ ((I.w u).w2 * I.t u * ∑ j ∈ I.liveDirs u, (I.set u Wt.vac).paths (u + step j) b fun c => acc (insert u c)) = (I.w u).w2 * I.t u * ∑ x ∈ I.liveDirs u, (((I.set u Wt.vac).paths (u + step x) b fun c => acc' (insert u c)) + (I.set u Wt.vac).paths (u + step x) b fun c => acc'' (insert u c))
  exact congrArg _ (sum_congr rfl fun j hj => ih _ (size_vac_lt hu (by simpa using hj)) (fun _ => h _) fun _ => hd _)
#pace paths_add
end Model.Inst
end
end
section
noncomputable section
namespace Model
open Finset
theorem Tournament.sum {M : Dir → Finset Dir} (hM : Tournament M) (S : Finset Dir) {f : Dir → Dir → ℝ}
    (hf : ∀ i j, f i j = f j i) : 2 * ∑ i ∈ S, ∑ j ∈ M i ∩ S, f i j = ∑ i ∈ S, ∑ j ∈ S.erase i, f i j := by
  simp only [inter_comm _ S, ← sum_ite_mem, ← filter_ne, sum_filter, two_mul]
  --> ⊢ ((∑ x ∈ S, ∑ i ∈ S, if i ∈ M x then f x i else 0) + ∑ x ∈ S, ∑ i ∈ S, if i ∈ M x then f x i else 0) = ∑ x ∈ S, ∑ a ∈ S, if x ≠ a then f x a else 0
  nth_rw 2 [sum_comm]
  --> ⊢ (… + ∑ y ∈ S, ∑ x ∈ S, if y ∈ M x then f x y else 0) = …
  simp only [← sum_add_distrib]
  --> ⊢ ∑ x ∈ S, ∑ x_1 ∈ S, ((if x_1 ∈ M x then f x x_1 else 0) + if x ∈ M x_1 then f x_1 x else 0) = …
  refine sum_congr rfl fun i _ => sum_congr rfl fun j _ => ?_
  --> i : Dir;  x✝¹ : i ∈ S;  j : Dir;  x✝ : j ∈ S
  --> ⊢ ((if j ∈ M i then f i j else 0) + if i ∈ M j then f j i else 0) = if i ≠ j then f i j else 0
  have := hM.1 i; have := hM.2 i j; have := hf i j
  --> this✝¹ : i ∉ M i;  this✝ : i ≠ j → (i ∈ M j ↔ j ∉ M i);  this : f i j = f j i
  grind
#pace Tournament.sum
namespace Inst
variable (I : Inst) (u v : Pt) (k : Wt) (s : Search) (i j : Dir)
theorem cyc_nonneg : 0 ≤ I.cyc v i j := ite_nonneg (Gj_nonneg ..) le_rfl
#pace cyc_nonneg
theorem cycles_nonneg : 0 ≤ I.cycles s := sum_nonneg fun _ _ => Gj_nonneg ..
#pace cycles_nonneg
theorem C_nonneg : 0 ≤ I.C v := cycles_nonneg ..
#pace C_nonneg
@[simp] theorem Gj_set_self : (I.set v k).Gj v s j = I.Gj v s j := by simp only [Gj, set_set]; /-> ⊢ (if (I.set v k).edge v j = Link.live then (I.set v Wt.vac).G (v + step j) (s.push ((I.set v k).low (v + step j))) else 0) = if I.edge v j = Link.live then (I.set v Wt.vac).G (v + step j) (s.push (I.low (v + step j))) else 0 -/ rfl
#pace Gj_set_self
@[simp] theorem cyc_set_self : (I.set v k).cyc v i j = I.cyc v i j := by simp only [cyc, Gj_set_self]; /-> ⊢ (if (I.set v k).edge v j = Link.live then I.Gj v ((I.set v k).fresh v {j}) i else 0) = if I.edge v j = Link.live then I.Gj v (I.fresh v {j}) i else 0 -/ rfl
#pace cyc_set_self
theorem G_eq_sum_mask : I.G v s = ∑ i ∈ s.mask, I.G v (s.withMask {i}) := by
  simp only [G_def, Search.withMask_mask, sum_singleton]
  --> ⊢ ∑ i ∈ s.mask, I.paths v (s.target + step i) (I.Accepts v s) = ∑ x ∈ s.mask, I.paths v ((s.withMask {x}).target + step x) (I.Accepts v (s.withMask {x}))
  rfl
#pace G_eq_sum_mask
theorem Gj_eq_sum_mask : I.Gj v s j = ∑ i ∈ s.mask, I.Gj v (s.withMask {i}) j := by
  simp only [Gj, sum_ite_irrel, sum_const_zero]
  --> ⊢ (if I.edge v j = Link.live then (I.set v Wt.vac).G (v + step j) (s.push (I.low (v + step j))) else 0) = if I.edge v j = Link.live then ∑ x ∈ s.mask, (I.set v Wt.vac).G (v + step j) ((s.withMask {x}).push (I.low (v + step j))) else 0
  rw [G_eq_sum_mask]
  --> ⊢ (if I.edge v j = Link.live then ∑ i ∈ (s.push (I.low (v + step j))).mask, (I.set v Wt.vac).G (v + step j) ((s.push (I.low (v + step j))).withMask {i}) else 0) = …
  rfl
#pace Gj_eq_sum_mask
variable {I v j} in
theorem G_del (hv : I.w v = .vac) (hj : I.edge v j = .live) (u s) : (I.del v j).G u s = I.G u s := by
  simp only [G_def, paths_del _ _ _ hv hj]
  --> ⊢ ∑ x ∈ s.mask, I.paths u (s.target + step x) ((I.del v j).Accepts u s) = ∑ i ∈ s.mask, I.paths u (s.target + step i) (I.Accepts u s)
  rfl
#pace G_del
section
variable {I u v s} {b : Pt} {c : Finset Pt} {acc : Finset Pt → Prop}
theorem paths_not_std (h : I.w u ≠ .std) : I.paths u b acc = 0 := by
  obtain rfl | hne := eq_or_ne u b
  --> ⊢ I.paths u u acc = 0
  exacts [by simp [paths_self, Wt.w2_eq_zero h], by simp [paths_step _ _ hne, Wt.w2_eq_zero h]]
#pace paths_not_std
theorem accepts_insert {p u' : Pt} (hv : v ∉ c) (h : (insert v c).erase u = insert p (c.erase u')) :
    I.Accepts u s (insert v c) ↔ I.Accepts u' (s.push (I.low p)) c := by
  have e : (∃ q ∈ insert v c, I.low q ∧ q ≠ u) ↔ I.low p ∨ ∃ q ∈ c, I.low q ∧ q ≠ u' := by
    have e (c : Finset Pt) (u) : (∃ q ∈ c, I.low q ∧ q ≠ u) ↔ ∃ q ∈ c.erase u, I.low q :=
      exists_congr fun q => by rw [mem_erase]; /-> hv : v ∉ c✝;  h : (insert v c✝).erase u✝ = insert p (c✝.erase u');  q : Pt  ⊢ q ∈ c ∧ I.low q = true ∧ q ≠ u ↔ (q ≠ u ∧ q ∈ c) ∧ I.low q = true -/ tauto
    rw [e, e, h, exists_mem_insert]
  simp only [Accepts, e, Search.Fits, Search.push, card_insert_of_notMem hv]
  --> ⊢ s.nMin < s.moves + (#c + 1) ∧ min (s.moves + (#c + 1)) 255 ≤ s.nMax ∧ ((I.low p = true ∨ ∃ q ∈ c, I.low q = true ∧ q ≠ u') → min (s.moves + (#c + 1)) 255 ≤ s.nLow) ↔ s.nMin < s.moves + 1 + #c ∧ (min (s.moves + 1 + #c) 255 ≤ if I.low p = true then min s.nMax s.nLow else s.nMax) ∧ ((∃ q ∈ c, I.low q = true ∧ q ≠ u') → min (s.moves + 1 + #c) 255 ≤ s.nLow)
  generalize (∃ q ∈ c, I.low q ∧ q ≠ u') = later
  --> later : Prop
  --> ⊢ s.nMin < s.moves + (#c + 1) ∧ … ∧ (I.low p = true ∨ later → …) ↔ s.nMin < s.moves + 1 + #c ∧ … ∧ (later → min (s.moves + 1 + #c) 255 ≤ s.nLow)
  grind
#pace accepts_insert
end
theorem Gj_eq_paths : I.Gj v s j = if j ∈ I.liveDirs v then
    ∑ i ∈ s.mask, (I.set v .vac).paths (v + step j) (s.target + step i) fun c => I.Accepts v s (insert v c) else 0 := by
  simp only [Gj, G_def, mem_liveDirs]
  --> ⊢ (if I.edge v j = Link.live then ∑ i ∈ (s.push (I.low (v + step j))).mask, (I.set v Wt.vac).paths (v + step j) ((s.push (I.low (v + step j))).target + step i) ((I.set v Wt.vac).Accepts (v + step j) (s.push (I.low (v + step j)))) else 0) = if I.edge v j = Link.live then … else 0
  refine if_congr .rfl (sum_congr rfl fun i _ => paths_congr (by simp) fun c hv hu => ?_) rfl
  --> i : Dir;  x✝ : i ∈ s.mask;  c : Finset Pt;  hv : v ∉ c;  hu : v + step j ∈ c
  --> ⊢ (I.set v Wt.vac).Accepts (v + step j) (s.push (I.low (v + step j))) c ↔ I.Accepts v s (insert v c)
  exact (accepts_insert (I := I) hv (by rw [erase_insert hv, insert_erase hu])).symm
#pace Gj_eq_paths
theorem G_eq : I.G v s = (I.w v).w2 * (s.closes v + ∑ j, I.Gj v s j) / I.D v := by
  have hc : s.closes v = ∑ i ∈ s.mask, if v = s.target + step i ∧ s.nMin ≤ s.moves ∧ s.Fits 1 then 1 else 0 := by
    refine .trans ?_ (sum_ite_zero _ _ (by simp +contextual) _).symm
    --> ⊢ s.closes v = if ∃ i ∈ s.mask, v = s.target + step i ∧ s.nMin ≤ s.moves ∧ s.Fits 1 then 1 else 0
    simp only [Search.closes, Search.Closes, ← and_assoc, exists_and_right]
  simp only [hc, Gj_eq_paths, sum_ite_mem, univ_inter, G_def]
  --> ⊢ ∑ i ∈ s.mask, I.paths v (s.target + step i) (I.Accepts v s) = (I.w v).w2 * ((∑ i ∈ s.mask, if v = s.target + step i ∧ s.nMin ≤ s.moves ∧ s.Fits 1 then 1 else 0) + ∑ x ∈ I.liveDirs v, ∑ i ∈ s.mask, (I.set v Wt.vac).paths (v + step x) (s.target + step i) fun c => I.Accepts v s (insert v c)) / I.D v
  rw [sum_comm, ← sum_add_distrib, mul_sum, sum_div]
  --> ⊢ … = ∑ i ∈ s.mask, (I.w v).w2 * ((if … then 1 else 0) + ∑ x ∈ I.liveDirs v, …) / I.D v
  refine sum_congr rfl fun i _ => ?_
  --> i : Dir;  x✝ : i ∈ s.mask
  --> ⊢ I.paths v (s.target + step i) (I.Accepts v s) = (I.w v).w2 * ((if v = s.target + step i ∧ s.nMin ≤ s.moves ∧ s.Fits 1 then 1 else 0) + ∑ x ∈ I.liveDirs v, (I.set v Wt.vac).paths (v + step x) (s.target + step i) fun c => I.Accepts v s (insert v c)) / I.D v
  by_cases h : v = s.target + step i
  --> h : v = s.target + step i
  · have gone (u acc) : (I.set v .vac).paths u v acc = 0 := (paths_comm ..).trans (paths_not_std (by simp))
    simp [← h, paths_self, gone, Accepts, t, div_eq_mul_inv]
  --> h : ¬v = s.target + step i
  · simp only [paths_step _ _ h, h, false_and, if_false, t]
    --> ⊢ ((I.w v).w2 * (1 / I.D v) * ∑ j ∈ I.liveDirs v, (I.set v Wt.vac).paths (v + step j) (s.target + step i) fun c => I.Accepts v s (insert v c)) = (I.w v).w2 * (0 + ∑ j ∈ I.liveDirs v, (I.set v Wt.vac).paths (v + step j) (s.target + step i) fun c => I.Accepts v s (insert v c)) / I.D v
    ring
#pace G_eq
section view
variable (F : Frame)
theorem G_view : (I.view F).G v s = I.G (F.pt v) (s.map F) := by
  induction I using size_induction generalizing v s with | step I ih
  --> ih : ∀ (J : Inst), J.size < I.size → ∀ (v : Pt) (s : Search), (J.view F).G v s = J.G (F.pt v) (s.map F)
  rw [G_eq, G_eq, D_view, view_w, s.closes_map, ← F.dir_bijective.sum_comp (I.Gj _ _)]
  --> ⊢ (I.w (F.pt v)).w2 * (s.closes v + ∑ j, (I.view F).Gj v s j) / I.D (F.pt v) = (I.w (F.pt v)).w2 * (s.closes v + ∑ i, I.Gj (F.pt v) (s.map F) (F.dir i)) / I.D (F.pt v)
  by_cases hv : I.w (F.pt v) = .vac
  --> hv : I.w (F.pt v) = Wt.vac
  · simp [hv]
  --> hv : ¬I.w (F.pt v) = Wt.vac
  congr! 4 with j
  --> j : Dir;  a✝ : j ∈ univ  ⊢ (I.view F).Gj v s j = I.Gj (F.pt v) (s.map F) (F.dir j)
  refine ite_congr rfl (fun hj => ?_) fun _ => rfl
  --> hj : I.edge (F.pt v) (F.dir j) = Link.live
  --> ⊢ ((I.view F).set v Wt.vac).G (v + step j) (s.push ((I.view F).low (v + step j))) = (I.set (F.pt v) Wt.vac).G (F.pt v + step (F.dir j)) ((s.map F).push (I.low (F.pt v + step (F.dir j))))
  simp [set_view, ih _ (size_vac_lt hv hj), s.push_map]
#pace G_view
theorem Gj_view : (I.view F).Gj v s j = I.Gj (F.pt v) (s.map F) (F.dir j) :=
  if_congr .rfl (by simp [set_view, G_view, s.push_map]) rfl
#pace Gj_view
end view
theorem two_sum_Gj {M : Dir → Finset Dir} (hM : Tournament M) :
    2 * ∑ j, I.Gj s.target (s.withMask (M j ∩ I.liveDirs s.target)) j =
      ∑ i ∈ I.liveDirs s.target, ∑ j ∈ (I.liveDirs s.target).erase i, (I.set s.target .vac).paths
        (s.target + step i) (s.target + step j) fun c => I.Accepts s.target s (insert s.target c) := by
  rw [← hM.sum _ fun _ _ => paths_comm ..]
  --> ⊢ … = 2 * ∑ i ∈ I.liveDirs s.target, ∑ j ∈ M i ∩ I.liveDirs s.target, …
  simp only [Gj_eq_paths, sum_ite_mem, univ_inter]
  --> ⊢ (2 * ∑ x ∈ I.liveDirs s.target, ∑ i ∈ (s.withMask (M x ∩ I.liveDirs s.target)).mask, (I.set s.target Wt.vac).paths (s.target + step x) ((s.withMask (M x ∩ I.liveDirs s.target)).target + step i) fun c => I.Accepts s.target (s.withMask (M x ∩ I.liveDirs s.target)) (insert s.target c)) = …
  rfl
#pace two_sum_Gj
theorem cycles_eq {M : Dir → Finset Dir} (hM : Tournament M) :
    I.cycles s = ∑ j, I.Gj s.target (s.withMask (M j ∩ I.liveDirs s.target)) j :=
  mul_left_cancel₀ two_ne_zero ((I.two_sum_Gj s tournament_Ioi).trans (I.two_sum_Gj s hM).symm)
#pace cycles_eq
theorem accepts_fresh (m c) : I.Accepts v (I.fresh v m) (insert v c) ↔ I.Bad (insert v c) := by
  have pos := (insert_nonempty v c).card_pos
  --> pos : 0 < #(insert v c)
  have mem := mem_insert_self v c
  --> mem : v ∈ insert v c
  generalize insert v c = d at *
  --> d : Finset Pt;  pos : 0 < #d;  mem : v ∈ d  ⊢ I.Accepts v (I.fresh v m) d ↔ I.Bad d
  simp only [Accepts, Bad, Search.Fits, fresh, zero_add, pos, true_and]
  --> ⊢ (min (#d) 255 ≤ if I.low v = true then min I.nMax I.nAll else I.nMax) ∧ ((∃ p ∈ d, I.low p = true ∧ p ≠ v) → min (#d) 255 ≤ I.nAll) ↔ min (#d) 255 ≤ I.nMax ∧ ∀ p ∈ d, I.low p = true → min (#d) 255 ≤ I.nAll
  generalize min #d 255 = n
  --> n : ℕ
  --> ⊢ (n ≤ …) ∧ ((∃ p ∈ d, I.low p = true ∧ p ≠ v) → n ≤ I.nAll) ↔ n ≤ I.nMax ∧ ∀ p ∈ d, I.low p = true → n ≤ I.nAll
  grind
#pace accepts_fresh
theorem cyc_eq_paths : I.cyc v i j = if I.edge v i = .live ∧ I.edge v j = .live then
    (I.set v .vac).paths (v + step i) (v + step j) fun c => I.Bad (insert v c) else 0 := by
  simp [cyc, Gj_eq_paths, accepts_fresh, ← ite_and, and_comm]
#pace cyc_eq_paths
theorem cyc_comm : I.cyc v i j = I.cyc v j i := by simp only [cyc_eq_paths, and_comm, paths_comm _ (v + step i)]
#pace cyc_comm
theorem C_eq : I.C v = ∑ i, ∑ j ∈ Ioi i, I.cyc v i j := by
  simp only [C, cycles, cyc, ← mem_liveDirs, sum_ite_mem]
  --> ⊢ ∑ j, I.Gj (I.fresh v ∅).target ((I.fresh v ∅).withMask (Ioi j ∩ I.liveDirs (I.fresh v ∅).target)) j = ∑ x, ∑ i ∈ Ioi x ∩ I.liveDirs v, I.Gj v (I.fresh v {i}) x
  exact sum_congr rfl fun i _ => Gj_eq_sum_mask ..
#pace C_eq
theorem two_P_add_C : 2 * (I.P v + I.C v) = ∑ i, ∑ j ∈ univ.erase i, I.pair v i j := by
  rw [mul_add, two_P_eq_paths, C, cycles, two_sum_Gj _ _ tournament_Ioi]
  simp only [fresh_target, accepts_fresh, sub_add_cancel]
#pace two_P_add_C
theorem P_eq : I.P v = ∑ i, ∑ j ∈ Ioi i, (I.pair v i j - I.cyc v i j) := by
  have h := tournament_Ioi.sum univ (I.pair_comm v)
  --> h : 2 * ∑ i, ∑ j ∈ Ioi i ∩ univ, I.pair v i j = ∑ i, ∑ j ∈ univ.erase i, I.pair v i j
  simp only [inter_univ, ← two_P_add_C, sum_sub_distrib, ← C_eq] at h ⊢
  --> h : 2 * ∑ x, ∑ x_1 > x, I.pair v x x_1 = 2 * (I.P v + I.C v)
  --> ⊢ I.P v = ∑ x, ∑ x_1 > x, I.pair v x x_1 - I.C v
  linarith
#pace P_eq
theorem two_P_eq : 2 * I.P v = ∑ i, ∑ j ∈ univ.erase i, (I.pair v i j - I.cyc v i j) := by
  rw [← tournament_Ioi.sum univ fun i j => by rw [pair_comm, cyc_comm]]
  --> ⊢ 2 * I.P v = 2 * ∑ i, ∑ j ∈ Ioi i ∩ univ, (I.pair v i j - I.cyc v i j)
  simp only [inter_univ, P_eq]
#pace two_P_eq
theorem pair_identity {μ : Dir → ℝ} (h : ∀ i, 0 < μ i) : 2 * (I.P v + I.C v) =
    ∑ i, (I.xk v (.trail (μ i) (h i)) i * (μ i + I.L v - I.xv v i) - μ i * I.xv v i) := by
  simp only [two_P_add_C, xk_trail, add_sub_cancel_left]
  --> ⊢ ∑ i, ∑ j ∈ univ.erase i, I.pair v i j = ∑ x, ∑ i ∈ univ.erase x, I.pair v i x
  exact sum_congr rfl fun _ _ => sum_congr rfl fun _ _ => pair_comm ..
#pace pair_identity
variable {I u v k s i j}
theorem G_not_std (h : I.w v ≠ .std) : I.G v s = 0 := by simp [G_def, paths_not_std h]
#pace G_not_std
theorem Gj_not_std (h : ¬(I.edge v j = .live ∧ I.w (v + step j) = .std)) : I.Gj v s j = 0 :=
  ite_eq_right_iff.2 fun hj => G_not_std (by simp_all)
#pace Gj_not_std
/-- The induction step for `G ≤ h x`. Use it with `size_induction` and `size_vac_lt`. -/
theorem G_le {h : ℝ} (next : Dir → ℝ) (hsum : s.closes v + ∑ j, max 0 (next j - h) ≤ h)
    (hnext : I.w v = .std → ∀ j, I.edge v j = .live → I.w (v + step j) = .std →
      (I.set v .vac).G (v + step j) (s.push (I.low (v + step j))) ≤ next j * (I.set v .vac).x (v + step j)) :
    I.G v s ≤ h * I.x v := by
  have h0 : 0 ≤ h := (add_nonneg (s.closes_nonneg v) (by positivity)).trans hsum
  by_cases hv : I.w v = .std
  swap; /-> hv : ¬I.w v = Wt.std -/ exact (G_not_std hv).trans_le (mul_nonneg h0 (x_nonneg ..))
  --> hv : I.w v = Wt.std
  have slot (j) : I.Gj v s j ≤ max 0 (next j - h) + h * I.xv v j := by
    by_cases hj : I.edge v j = .live ∧ I.w (v + step j) = .std
    --> hj : I.edge v j = Link.live ∧ I.w (v + step j) = Wt.std
    · have := mul_le_mul (le_max_right 0 (next j - h)) (x_le_one (I := I.set v .vac) (v := v + step j) (by simp [hj]))
        (x_nonneg ..) (le_max_left ..)
      --> this : (next j - h) * (I.set v Wt.vac).x (v + step j) ≤ max 0 (next j - h) * 1
      rw [Gj, if_pos hj.1, xv_live hj.1]
      --> ⊢ (I.set v Wt.vac).G (v + step j) (s.push (I.low (v + step j))) ≤ max 0 (next j - h) + h * (I.set v Wt.vac).x (v + step j)
      linarith [hnext hv j hj.1 hj.2]
    --> hj : ¬(I.edge v j = Link.live ∧ I.w (v + step j) = Wt.std)
    · exact (Gj_not_std hj).trans_le (add_nonneg (le_max_left ..) (mul_nonneg h0 (xv_nonneg ..)))
  have := sum_le_sum (s := univ) fun j _ => slot j
  --> this : ∑ i, I.Gj v s i ≤ ∑ i, (max 0 (next i - h) + h * I.xv v i)
  rw [sum_add_distrib, ← mul_sum, ← L_eq] at this
  --> this : ∑ i, I.Gj v s i ≤ ∑ x, max 0 (next x - h) + h * I.L v
  rw [G_eq, x, ← mul_div_assoc, div_le_div_iff_of_pos_right (D_pos ..), hv, Wt.w1, Wt.w2]
  --> ⊢ 1 * (s.closes v + ∑ j, I.Gj v s j) ≤ h * (1 + 1 * I.L v)
  linarith
#pace G_le
variable (I v s) in
theorem G_le_x : I.G v s ≤ I.x v := by
  induction I using size_induction generalizing v s with | step I ih
  --> ih : ∀ (J : Inst), J.size < I.size → ∀ (v : Pt) (s : Search), J.G v s ≤ J.x v
  simpa using G_le (I := I) (v := v) (s := s) (h := 1) 1 (by simp [s.closes_le_one])
    fun hv j hj _ => by simpa using ih _ (size_vac_lt (by simp [hv]) hj) _ _
#pace G_le_x
variable (I v s j) in
theorem Gj_le_xv : I.Gj v s j ≤ I.xv v j := by
  unfold Gj
  --> ⊢ (if I.edge v j = Link.live then (I.set v Wt.vac).G (v + step j) (s.push (I.low (v + step j))) else 0) ≤ I.xv v j
  split_ifs with hj
  --> hj : I.edge v j = Link.live
  --> ⊢ (I.set v Wt.vac).G (v + step j) (s.push (I.low (v + step j))) ≤ I.xv v j
  exacts [xv_live hj ▸ G_le_x .., xv_nonneg ..]
#pace Gj_le_xv
variable (I s) in
theorem cycles_le_L : I.cycles s ≤ I.L s.target := L_eq .. ▸ sum_le_sum fun _ _ => Gj_le_xv ..
#pace cycles_le_L
/-- Only the ends that are standard and near matter. -/
theorem G_mono {s' : Search} (hs : s.Within s')
    (h : ∀ i ∈ s.mask, I.w (s.target + step i) = .std → s.Near v i (I.low (s.target + step i)) → i ∈ s'.mask) :
    I.G v s ≤ I.G v s' := by
  induction I using size_induction generalizing v s s' with | step I ih
  --> ih : ∀ (J : Inst), J.size < I.size → ∀ {v : Pt} {s s' : Search}, s.Within s' → (∀ i ∈ s.mask, J.w (s.target + step i) = Wt.std → s.Near v i (J.low (s.target + step i)) → i ∈ s'.mask) → J.G v s ≤ J.G v s'
  by_cases hv : I.w v = .std
  swap; simp [G_not_std hv]
  --> hv : I.w v = Wt.std
  have := I.D_pos v
  --> this : 0 < I.D v
  rw [G_eq, G_eq, hv, Wt.w2]
  --> ⊢ 1 * (s.closes v + ∑ j, I.Gj v s j) / I.D v ≤ 1 * (s'.closes v + ∑ j, I.Gj v s' j) / I.D v
  gcongr with j
  --> ⊢ s.closes v ≤ s'.closes v
  · exact hs.closes fun i hi e hn => h i hi (e ▸ hv) (hn _)
  --> j : Dir;  a✝ : j ∈ univ  ⊢ I.Gj v s j ≤ I.Gj v s' j
  · unfold Gj
    --> ⊢ (if I.edge v j = Link.live then (I.set v Wt.vac).G (v + step j) (s.push (I.low (v + step j))) else 0) ≤ if I.edge v j = Link.live then (I.set v Wt.vac).G (v + step j) (s'.push (I.low (v + step j))) else 0
    split_ifs with hj
    swap; /-> hj : ¬I.edge v j = Link.live  ⊢ 0 ≤ 0 -/ rfl
    --> hj : I.edge v j = Link.live
    --> ⊢ (I.set v Wt.vac).G (v + step j) (s.push (I.low (v + step j))) ≤ (I.set v Wt.vac).G (v + step j) (s'.push (I.low (v + step j)))
    refine ih _ (size_vac_lt (by simp [hv]) hj) (hs.push _) fun i hi hw hn => h i hi ?_ (.of_push (low := I.low) hn)
    --> i : Dir;  hi : i ∈ (s.push (I.low (v + step j))).mask
    --> hw : (I.set v Wt.vac).w ((s.push (I.low (v + step j))).target + step i) = Wt.std
    --> hn : (s.push (I.low (v + step j))).Near (v + step j) i ((I.set v Wt.vac).low ((s.push (I.low (v + step j))).target + step i))
    --> ⊢ I.w (s.target + step i) = Wt.std
    by_cases e : s.target + step i = v <;> simp_all only [set_w, Search.push_target, if_false]
#pace G_mono
theorem G_withMask {m : Finset Dir}
    (h : ∀ i, I.w (s.target + step i) = .std → s.Near v i (I.low (s.target + step i)) → (i ∈ m ↔ i ∈ s.mask)) :
    I.G v (s.withMask m) = I.G v s :=
  (G_mono (s.within_withMask m s.mask) fun i hi hw hn => (h i hw hn).1 hi).antisymm
    (G_mono (s.within_withMask s.mask m) fun i hi hw hn => (h i hw hn).2 hi)
#pace G_withMask
theorem G_eq_zero (h : ∀ i ∈ s.mask, I.w (s.target + step i) = .std → ¬s.Near v i (I.low (s.target + step i))) :
    I.G v s = 0 := by
  rw [← G_withMask (m := ∅) fun i hw hn => iff_of_false (notMem_empty i) (h i · hw hn), G_def]
  --> ⊢ ∑ i ∈ (s.withMask ∅).mask, I.paths v ((s.withMask ∅).target + step i) (I.Accepts v (s.withMask ∅)) = 0
  rfl
#pace G_eq_zero
theorem G_of_not_fits (h : ¬s.Fits 1) : I.G v s = 0 :=
  G_eq_zero fun _ _ _ hn => h (by have := hn.1; unfold Search.Fits at *; /-> h : ¬min (s.moves + 1) 255 ≤ s.nMax;  this : min (s.moves + (norm1 (v - (s.target + step x✝²)) + 1)) 255 ≤ s.nMax  ⊢ min (s.moves + 1) 255 ≤ s.nMax -/ omega)
#pace G_of_not_fits
theorem Gj_of_not_fits (h : ¬s.Fits 2) : I.Gj v s j = 0 :=
  ite_eq_right_iff.2 fun _ => G_of_not_fits fun hf => h hf.of_push
#pace Gj_of_not_fits
/-- Extends the path at its other end, `u`. -/
theorem G_retarget (hu : u = s.target + step i) (hv : v ≠ u) :
    I.G v (s.withMask {i}) =
      (I.w u).w2 * I.t u * (I.set u .vac).G v { s.push (I.low u) with target := u, mask := I.liveDirs u } := by
  simp only [G_def, Search.withMask_mask, Search.withMask_target, sum_singleton, ← hu]
  --> ⊢ I.paths v u (I.Accepts v (s.withMask {i})) = (I.w u).w2 * I.t u * ∑ x ∈ I.liveDirs u, (I.set u Wt.vac).paths v (u + step x) ((I.set u Wt.vac).Accepts v { target := u, mask := I.liveDirs u, moves := (s.push (I.low u)).moves, nMin := (s.push (I.low u)).nMin, nLow := (s.push (I.low u)).nLow, nMax := (s.push (I.low u)).nMax })
  rw [paths_comm, paths_step _ _ hv.symm]
  --> ⊢ ((I.w u).w2 * I.t u * ∑ j ∈ I.liveDirs u, (I.set u Wt.vac).paths (u + step j) v fun c => I.Accepts v (s.withMask {i}) (insert u c)) = …
  refine congrArg _ (sum_congr rfl fun j _ => (paths_comm ..).trans (paths_congr hv.symm fun c hc _ => ?_))
  --> j : Dir;  x✝¹ : j ∈ I.liveDirs u;  c : Finset Pt;  hc : u ∉ c;  x✝ : v ∈ c
  --> ⊢ … ↔ (I.set u Wt.vac).Accepts v … c
  exact accepts_insert hc (erase_insert_of_ne hv.symm)
#pace G_retarget
theorem cyc_le_pair (h : i ≠ j) : I.cyc v i j ≤ I.pair v i j := by
  rw [cyc_eq_paths]
  --> ⊢ (if I.edge v i = Link.live ∧ I.edge v j = Link.live then (I.set v Wt.vac).paths (v + step i) (v + step j) fun c => I.Bad (insert v c) else 0) ≤ I.pair v i j
  split_ifs with hl
  --> hl : I.edge v i = Link.live ∧ I.edge v j = Link.live
  --> ⊢ ((I.set v Wt.vac).paths (v + step i) (v + step j) fun c => I.Bad (insert v c)) ≤ I.pair v i j
  exacts [pair_live hl.1 hl.2 ▸ paths_le _ _ (by simp [h.symm]), pair_nonneg ..]
#pace cyc_le_pair
theorem cyc_not_std (h : ¬(I.edge v i = .live ∧ I.w (v + step i) = .std)) : I.cyc v i j = 0 := by
  simp [cyc, Gj_not_std h]
#pace cyc_not_std
theorem cyc_of_nMax_eq_zero (h : I.nMax = 0) : I.cyc v i j = 0 :=
  ite_eq_right_iff.2 fun _ => Gj_of_not_fits (by simp [Search.Fits, h])
#pace cyc_of_nMax_eq_zero
/-- `C_ij ≤ h x_i t_{j|i}`, from a bound on the paths from neighbour `i` to the target neighbour `j`. -/
theorem cyc_le {h : ℝ} (hij : i ≠ j) (h0 : 0 ≤ h)
    (hG : ((I.set v .vac).set (v + step j) .vac).G (v + step i) ⟨v + step j, univ, 2, 0, I.nAll, (I.fresh v ∅).nMax⟩ ≤
      h * ((I.set v .vac).set (v + step j) .vac).x (v + step i)) :
    I.cyc v i j ≤ h * I.xv v i * ((I.given v i).set v .vac).t (v + step j) := by
  have pos := mul_nonneg (mul_nonneg h0 (I.xv_nonneg v i)) (((I.given v i).set v .vac).t_pos (v + step j)).le
  --> pos : 0 ≤ h * I.xv v i * ((I.given v i).set v Wt.vac).t (v + step j)
  by_cases hi : I.edge v i = .live ∧ I.w (v + step i) = .std
  swap; /-> hi : ¬(I.edge v i = Link.live ∧ I.w (v + step i) = Wt.std) -/ rwa [cyc_not_std hi]
  --> hi : I.edge v i = Link.live ∧ I.w (v + step i) = Wt.std
  by_cases hj : I.edge v j = .live ∧ I.w (v + step j) = .std
  swap; /-> hj : ¬(I.edge v j = Link.live ∧ I.w (v + step j) = Wt.std) -/ rwa [cyc_comm, cyc_not_std hj]
  --> hj : I.edge v j = Link.live ∧ I.w (v + step j) = Wt.std
  have hne : v + step i ≠ v + step j := by simpa
  have e := (I.set v .vac).x_ratio_comm hne .vac
  --> e : (I.set v Wt.vac).x (v + step i) * ((I.set v Wt.vac).set (v + step i) ((I.set v Wt.vac).w (v + step i)).sh).ratio (v + step j) Wt.vac = (I.set v Wt.vac).ratio (v + step j) Wt.vac * ((I.set v Wt.vac).set (v + step j) Wt.vac).x (v + step i)
  rw [← given_live (I := I.set v .vac) hi.1, given_set, ratio_vac, ratio_vac, ← xv_live hi.1] at e
  --> e : I.xv v i * ((I.given v i).set v Wt.vac).t (v + step j) = (I.set v Wt.vac).t (v + step j) * …
  rw [cyc, if_pos hj.1, Gj, if_pos hi.1, mul_assoc, e, mul_left_comm]
  --> ⊢ (I.set v Wt.vac).G (v + step i) ((I.fresh v {j}).push (I.low (v + step i))) ≤ (I.set v Wt.vac).t (v + step j) * (h * ((I.set v Wt.vac).set (v + step j) Wt.vac).x (v + step i))
  refine (G_retarget (u := v + step j) (s := (I.fresh v ∅).push _) rfl hne).trans_le ?_
  rw [set_w, if_neg (add_step_ne v j), hj.2, Wt.w2, one_mul]
  --> ⊢ (I.set v Wt.vac).t (v + step j) * ….G (v + step i) (have __src := ((I.fresh v ∅).push (I.low (v + step i))).push ((I.set v Wt.vac).low (v + step j)); { target := v + step j, mask := (I.set v Wt.vac).liveDirs (v + step j), moves := __src.moves, nMin := __src.nMin, nLow := __src.nLow, nMax := __src.nMax }) ≤ (I.set v Wt.vac).t (v + step j) * (h * ((I.set v Wt.vac).set (v + step j) Wt.vac).x (v + step i))
  refine mul_le_mul_of_nonneg_left (le_trans ?_ hG) (t_pos ..).le
  --> ⊢ … ≤ ….G (v + step i) { target := v + step j, mask := univ, moves := 2, nMin := 0, nLow := I.nAll, nMax := (I.fresh v ∅).nMax }
  refine G_mono ⟨rfl, rfl, le_rfl, le_rfl, ?_⟩ fun _ _ _ _ => mem_univ _
  --> ⊢ ….nMax ≤ ….nMax
  simp only [Search.push, fresh]
  split_ifs <;> omega
#pace cyc_le
end Inst
end Model
end
end
section
noncomputable section
namespace Model
open Finset
namespace Stage
variable (S : Stage)
@[simp] theorem wt_w0 (k : Kind) : (S.wt k).w0 = S.mu k := by cases k <;> rfl
#pace wt_w0
@[simp] theorem wt_w2 (k : Kind) : (S.wt k).w2 = k.w2 := by cases k <;> rfl
#pace wt_w2
@[simp] theorem wt_eq_std {k : Kind} : S.wt k = .std ↔ k = .std := by cases k <;> simp
#pace wt_eq_std
theorem wt_w1 {k : Kind} (h : k.Open) : (S.wt k).w1 = 1 := by cases k <;> simp_all
#pace wt_w1
end Stage
namespace Env
variable {S : Stage} (E : Env S)
variable (w : Walk) (k : Kind) (s : Search) (p : Pt) (j : Dir)
@[simp] theorem inst_xp : (E.inst w).xp = S.xp := by induction w <;> simp [inst, *]
@[simp] theorem inst_nAll : (E.inst w).nAll = S.nAll := by induction w <;> simp [inst, *]
@[simp] theorem inst_nMax : (E.inst w).nMax = S.nMax := by induction w <;> simp [inst, *]
@[simp] theorem inst_low : (E.inst w).low p = decide (Below p) := by induction w <;> simp [inst, *]
#pace inst_low
@[simp] theorem inst_w : (E.inst w).w p = S.wt (w.kindAt p) := by
  induction w <;> simp [inst, apply_ite S.wt, *]
#pace inst_w
theorem inst_edge : (E.inst w).edge p j =
    if w.Deleted p j then .dead else if p ∈ E.sites ∧ p + step j ∈ E.sites ∧ ¬S.Soft p j then .live else .soft := by
  induction w <;> simp [inst, ite_or, *]
#pace inst_edge
theorem inst_edge_near {w : Walk} {p : Pt} (h : w.Legal) (hp : norm1 (p - w.tip) ≤ 400) (j : Dir) :
    (E.inst w).edge p j = if w.Deleted p j then .dead else if S.Soft p j then .soft else .live := by
  have h1 := norm1_add_le (p - w.tip) w.tip
  --> h1 : norm1 (p - w.tip + w.tip) ≤ norm1 (p - w.tip) + norm1 w.tip
  have h2 := norm1_add_step_le p j
  --> h2 : norm1 (p + step j) ≤ norm1 p + 1
  have h3 := h.norm1_tip_le
  --> h3 : norm1 w.tip ≤ 500
  rw [sub_add_cancel] at h1
  --> h1 : norm1 p ≤ norm1 (p - w.tip) + norm1 w.tip
  simp [inst_edge, E.deep p (by omega), E.deep (p + step j) (by omega)]
#pace inst_edge_near
theorem inst_edge_tip {w : Walk} (h : w.Legal) (j : Dir) :
    (E.inst w).edge w.tip j = if w.Deleted w.tip j then .dead else if S.Soft w.tip j then .soft else .live :=
  E.inst_edge_near h (by simp) j
#pace inst_edge_tip
theorem inst_live {w : Walk} {j : Dir} (h : w.Legal) (hj : (S.slot w j).Open) : (E.inst w).edge w.tip j = .live := by
  simp [E.inst_edge_tip h, Stage.open_slotAt.1 hj]
#pace inst_live
theorem inst_D {w : Walk} (h : w.tipKind.Open) : (E.inst w).D w.tip = E.D w := by
  simp [Inst.D, Wt.total, D, L, P, Walk.tipKind, S.wt_w1 (k := w.kindAt w.tip) h]
#pace inst_D
theorem D_start : E.D (.start p) = 1 + E.L (.start p) + E.P (.start p) := by simp [D]
#pace D_start
theorem Gj_eq : E.Gj w s j =
    if (E.inst w).edge w.tip j = .live then E.G (w.push .vac j) (s.push (Below (w.tip + step j))) else 0 := by
  rw [← E.inst_low w]
  --> ⊢ E.Gj w s j = if (E.inst w).edge w.tip j = Link.live then E.G (w.push Kind.vac j) (s.push ((E.inst w).low (w.tip + step j))) else 0
  exact ite_congr rfl (fun hj => (Inst.G_del (I := (E.inst w).set w.tip .vac) (by simp) hj ..).symm) fun _ => rfl
#pace Gj_eq
theorem L_nonneg : 0 ≤ E.L w := Inst.L_nonneg ..
#pace L_nonneg
theorem C_nonneg : 0 ≤ E.C w := Inst.C_nonneg ..
#pace C_nonneg
theorem x_nonneg : 0 ≤ E.x w := Inst.x_nonneg ..
#pace x_nonneg
theorem G_nonneg : 0 ≤ E.G w s := Inst.G_nonneg ..
#pace G_nonneg
theorem D_pos : 0 < E.D w := by
  have := S.mu_pos w.tipKind; have := w.tipKind.w2_nonneg; have := E.L_nonneg w; have := E.P_nonneg w
  --> this✝² : 0 < S.mu w.tipKind;  this✝¹ : 0 ≤ w.tipKind.w2;  this✝ : 0 ≤ E.L w;  this : 0 ≤ E.P w
  unfold D; /-> ⊢ 0 < S.mu w.tipKind + E.L w + w.tipKind.w2 * E.P w -/ positivity
#pace D_pos
theorem x_le : E.x w ≤ 1 / S.mu w.tipKind := by simpa [x, Walk.tipKind] using (E.inst w).x_le w.tip
#pace x_le
theorem G_le_x : E.G w s ≤ E.x w := Inst.G_le_x ..
#pace G_le_x
theorem Gj_le_xk : E.Gj w s j ≤ E.xk w .vac j := (Inst.Gj_le_xv ..).trans (Inst.xk_vac ..).ge
#pace Gj_le_xk
theorem L_eq : E.L w = ∑ j, E.xk w .vac j := by simp [L, xk, Inst.L_eq]
#pace L_eq
/-- The pair identity. -/
theorem pair_eq (n : Dir → ℕ) :
    2 * (E.P w + E.C w) = ∑ i, (E.xk w (.trail (n i)) i * (S.trailMu (n i) + E.L w - E.xk w .vac i)
      - S.trailMu (n i) * E.xk w .vac i) := by
  simp only [xk, Stage.wt, Inst.xk_vac]
  --> ⊢ 2 * (E.P w + E.C w) = ∑ x, ((E.inst w).xk w.tip (Wt.trail (S.trailMu (n x)) ⋯) x * (S.trailMu (n x) + E.L w - (E.inst w).xv w.tip x) - S.trailMu (n x) * (E.inst w).xv w.tip x)
  exact Inst.pair_identity _ _ fun i => S.trailMu_pos (n i)
#pace pair_eq
variable {w s j} {M : Dir → Finset Dir}
theorem cycles_eq (h : w.Legal) (hM : Tournament M) (ht : s.target = w.tip) (hn : S.nMax = 0 → s.nMax = 0) :
    (E.inst w).cycles s = ∑ j, E.Gj w (s.withMask (M j)) j := by
  rw [Inst.cycles_eq _ _ hM, ht]
  --> ⊢ ∑ j, (E.inst w).Gj w.tip (s.withMask (M j ∩ (E.inst w).liveDirs w.tip)) j = ∑ j, E.Gj w (s.withMask (M j)) j
  refine sum_congr rfl fun j _ => ?_
  --> j : Dir;  x✝ : j ∈ univ
  --> ⊢ (E.inst w).Gj w.tip (s.withMask (M j ∩ (E.inst w).liveDirs w.tip)) j = E.Gj w (s.withMask (M j)) j
  by_cases hw : S.nMax = 0
  --> hw : S.nMax = 0
  · simp [Gj, Inst.Gj_of_not_fits, Search.Fits, hn hw]
  --> hw : ¬S.nMax = 0
  refine if_congr .rfl (Inst.G_withMask (s := (s.withMask (M j)).push _) fun i hi _ => ?_) rfl
  --> i : Dir
  --> hi : ((E.inst w).set w.tip Wt.vac).w (((s.withMask (M j)).push ((E.inst w).low (w.tip + step j))).target + step i) = Wt.std
  --> x✝ : ((s.withMask (M j)).push ((E.inst w).low (w.tip + step j))).Near (w.tip + step j) i (((E.inst w).set w.tip Wt.vac).low (((s.withMask (M j)).push ((E.inst w).low (w.tip + step j))).target + step i))
  --> ⊢ i ∈ ….mask ↔ i ∈ ((s.withMask (M j)).push ((E.inst w).low (w.tip + step j))).mask
  have : ¬w.Deleted w.tip i := fun hd =>
    add_step_ne _ _ (h.eq_tip_of_deleted (Walk.deleted_opp.2 hd) (by simpa [ht] using hi))
  simp [E.inst_edge_tip h, this, Stage.not_soft hw]
#pace cycles_eq
theorem C_eq (h : w.Legal) (hM : Tournament M) : E.C w = ∑ j, E.Gj w (S.fresh w (M j)) j := by
  refine .trans ?_ (E.cycles_eq (s := S.fresh w ∅) h hM rfl (by simp +contextual))
  --> ⊢ E.C w = (E.inst w).cycles (S.fresh w ∅)
  simp [C, Inst.C, Inst.fresh, Stage.fresh]
#pace C_eq
theorem C_eq_zero (h : S.nMax = 0) : E.C w = 0 := by
  simp [C, Inst.C_eq, Inst.cyc_of_nMax_eq_zero, h]
#pace C_eq_zero
theorem x_eq (h : w.Legal) : E.x w = (1 + w.tipKind.w2 * E.L w) / E.D w := by
  rw [x, Inst.x, E.inst_D h.open_tipKind, inst_w, ← Walk.tipKind, S.wt_w1 h.open_tipKind, S.wt_w2, L]
#pace x_eq
theorem G_eq (w s) : E.G w s = w.tipKind.w2 * (s.closes w.tip + ∑ j, E.Gj w s j) / E.D w := by
  rw [G, Inst.G_eq, inst_w, S.wt_w2, ← Walk.tipKind]
  --> ⊢ w.tipKind.w2 * (s.closes w.tip + ∑ j, (E.inst w).Gj w.tip s j) / (E.inst w).D w.tip = …
  by_cases h : w.tipKind = .std
  --> h : w.tipKind = Kind.std
  · rw [E.inst_D (by simp [h])]
    --> ⊢ … / E.D w = …
    rfl
  --> h : ¬w.tipKind = Kind.std
  · simp [Kind.w2_eq, h]
#pace G_eq
theorem xk_vac (h : w.Legal) (hj : S.slot w j = .vac) (k) : E.xk w k j = 0 := by
  simp only [Stage.slot, Stage.slotAt, xk, Inst.xk, E.inst_edge_tip h] at hj ⊢
  --> hj : (if w.Deleted w.tip j then Kind.vac else if S.Soft w.tip j then Kind.pend else w.kindAt (w.tip + step j)) = Kind.vac
  --> ⊢ (match if w.Deleted w.tip j then Link.dead else if S.Soft w.tip j then Link.soft else Link.live with | Link.dead => 0 | Link.soft => (E.inst w).xp | Link.live => ((E.inst w).move w.tip (S.wt k) j).x (w.tip + step j)) = 0
  split_ifs at hj ⊢
  --> h✝ : w.Deleted w.tip j;  hj : Kind.vac = Kind.vac
  --> ⊢ (match Link.dead with | Link.dead => 0 | Link.soft => (E.inst w).xp | Link.live => …) = 0
  exacts [rfl, Inst.x_vac (by simp [hj])]
#pace xk_vac
theorem xk_pend (h : w.Legal) (hj : S.slot w j = .pend) (k) : E.xk w k j = S.xp :=
  Inst.xk_soft (by simp [E.inst_edge_tip h, (Stage.slotAt_eq_pend h).1 hj]) |>.trans (inst_xp ..)
#pace xk_pend
theorem xk_open (h : w.Legal) (hj : (S.slot w j).Open) (k) : E.xk w k j = E.x (w.push k j) :=
  Inst.xk_live (E.inst_live h hj)
#pace xk_open
theorem G_not_std (h : w.tipKind ≠ .std) : E.G w s = 0 := Inst.G_not_std (by simpa)
#pace G_not_std
theorem Gj_not_std (hj : S.slot w j ≠ .std) : E.Gj w s j = 0 := by
  refine Inst.Gj_not_std fun ⟨he, hw⟩ => hj (Stage.slotAt_eq_std.2 ?_)
  --> x✝ : (E.inst w).edge w.tip j = Link.live ∧ (E.inst w).w (w.tip + step j) = Wt.std
  --> he : (E.inst w).edge w.tip j = Link.live;  hw : (E.inst w).w (w.tip + step j) = Wt.std
  --> ⊢ ¬w.Deleted w.tip j ∧ ¬S.Soft w.tip j ∧ w.kindAt (w.tip + step j) = Kind.std
  rw [inst_edge] at he
  --> he : (if w.Deleted w.tip j then Link.dead else if w.tip ∈ E.sites ∧ w.tip + step j ∈ E.sites ∧ ¬S.Soft w.tip j then Link.live else Link.soft) = Link.live
  split_ifs at he with hd hs
  --> hd : ¬w.Deleted w.tip j;  hs : w.tip ∈ E.sites ∧ w.tip + step j ∈ E.sites ∧ ¬S.Soft w.tip j
  --> he : Link.live = Link.live
  exact ⟨hd, hs.2.2, by simpa using hw⟩
#pace Gj_not_std
theorem Gj_open (h : w.Legal) (hj : (S.slot w j).Open) (s) :
    E.Gj w s j = E.G (w.push .vac j) (s.push (Below (w.tip + step j))) := by
  rw [Gj_eq, if_pos (E.inst_live h hj)]
#pace Gj_open
theorem G_withMask {m : Finset Dir}
    (h : ∀ i, w.kindAt (s.target + step i) = .std → s.Near w.tip i (Below (s.target + step i)) →
      (i ∈ m ↔ i ∈ s.mask)) : E.G w (s.withMask m) = E.G w s :=
  Inst.G_withMask (by simpa using h)
#pace G_withMask
theorem G_eq_zero
    (h : ∀ i ∈ s.mask, w.kindAt (s.target + step i) = .std → ¬s.Near w.tip i (Below (s.target + step i))) :
    E.G w s = 0 :=
  Inst.G_eq_zero (by simpa using h)
#pace G_eq_zero
theorem Gj_withMask {m : Finset Dir}
    (h : ∀ i, (w.push .vac j).kindAt (s.target + step i) = .std →
      (s.push (Below (w.tip + step j))).Near (w.tip + step j) i (Below (s.target + step i)) →
      (i ∈ m ↔ i ∈ s.mask)) : E.Gj w (s.withMask m) j = E.Gj w s j := by
  rw [Gj_eq, Gj_eq, s.push_withMask, E.G_withMask (s := s.push _) h]
#pace Gj_withMask
theorem Gj_eq_zero
    (h : ∀ i ∈ s.mask, (w.push .vac j).kindAt (s.target + step i) = .std →
      ¬(s.push (Below (w.tip + step j))).Near (w.tip + step j) i (Below (s.target + step i))) :
    E.Gj w s j = 0 := by
  rw [Gj_eq, E.G_eq_zero (s := s.push _) h, ite_self]
#pace Gj_eq_zero
theorem Gj_of_not_fits (h : ¬s.Fits 2) : E.Gj w s j = 0 := Inst.Gj_of_not_fits h
#pace Gj_of_not_fits
end Env
end Model
end
end
section
noncomputable section
namespace Word
open Model Numerics Finset
theorem kindCode_moveKind : ∀ n ≤ 5, 1 ≤ n → kindCode (moveKind n) = n := by decide
#pace kindCode_moveKind
theorem stageCount_le : stageCount ≤ 32 := by decide
#pace stageCount_le
theorem binCut_spec : ∀ n < stageCount, binCut n < 256 ∧ (binCut n = 0 ↔ n = 0) := by decide +kernel
#pace binCut_spec
@[simp] theorem mem_maskSet {m : ℕ} {i : Dir} : i ∈ maskSet m ↔ m / 2 ^ i.val % 2 = 1 := by simp [maskSet]
#pace mem_maskSet
namespace Node
variable (N : Node) (p : Pt) (d : Dir) (k j s : ℕ)
theorem kind_lt : N.kind < 5 := (kindCode_spec _).2.2.2.1.2 N.legal.open_tipKind
#pace kind_lt
theorem slot_le : N.slot j ≤ 6 := (kindCode_spec _).2.2.2.2
#pace slot_le
theorem mu_kindCode (k : Kind) : N.mu (kindCode k) = N.S.mu k := by
  have := (stageMu_spec _ N.stage_lt (kindCode k) (by have := kindCode_spec k; omega)).2.2
  --> this : kindCode k = 0 ∨ 5 ≤ kindCode k → stageMu (8 * N.stage + kindCode k) = 4096
  cases k <;> simp_all [mu, Nat.mod_eq_of_lt N.stage_lt]
#pace mu_kindCode
theorem deleted_five : N.walk.Deleted N.walk.tip (absDir N.f 5) := by
  obtain ⟨w, h⟩ := N.eq_push
  --> w : Walk;  h : N.walk = w.push N.last (absDir N.f 4)
  exact h ▸ .inl (.inr ⟨rfl, N.frame.dir_opp 4⟩)
#pace deleted_five
theorem slot_five : N.S.slot N.walk (N.dir 5) = .vac := if_pos N.deleted_five
#pace slot_five
theorem sum_dir {g : Dir → ℝ} (h : g (N.dir 5) = 0) : ∑ d, g d = ∑ j ∈ range 5, g (N.dir j) := by
  rw [← add_zero (∑ j ∈ range 5, _), ← h, ← sum_range_succ, sum_range, ← N.frame.dir_bijective.sum_comp]
  --> ⊢ ∑ i, g (N.frame.dir i) = ∑ i, g (N.dir ↑i)
  simp only [dir, toDir_val, frameAt_dir]
#pace sum_dir
theorem D_eq : N.D = N.mu N.kind + N.L + N.w2 * N.P := by rw [kind, mu_kindCode, w2_eq]; /-> ⊢ N.D = N.S.mu N.walk.tipKind + N.L + N.walk.tipKind.w2 * N.P -/ rfl
#pace D_eq
theorem x_eq : N.x = (1 + N.w2 * N.L) / N.D := N.w2_eq ▸ N.env.x_eq N.legal
#pace x_eq
theorem L_eq : N.L = ∑ j ∈ range 5, N.xk 5 j := (N.env.L_eq _).trans (N.sum_dir (N.env.xk_vac N.legal N.slot_five _))
#pace L_eq
theorem pair_eq (k : ℕ → ℕ) (hk : ∀ j < 5, 1 ≤ k j ∧ k j ≤ 4) :
    2 * (N.P + N.C) = ∑ j ∈ range 5, (N.xk (k j) j * (N.mu (k j) + N.L - N.xk 5 j) - N.mu (k j) * N.xk 5 j) := by
  rw [N.env.pair_eq _ fun d => k (localDir (6 * N.f + d)) - 1, N.sum_dir (by simp only [N.env.xk_vac N.legal N.slot_five]; /-> ⊢ 0 * ((stageOf N.stage).trailMu (k (localDir (6 * ↑N.f + ↑(N.dir 5))) - 1) + N.env.L N.walk - 0) - (stageOf N.stage).trailMu (k (localDir (6 * ↑N.f + ↑(N.dir 5))) - 1) * 0 = 0 -/ ring)]
  --> ⊢ ∑ j ∈ range 5, (N.env.xk N.walk (Kind.trail (k (localDir (6 * ↑N.f + ↑(N.dir j))) - 1)) (N.dir j) * ((stageOf N.stage).trailMu (k (localDir (6 * ↑N.f + ↑(N.dir j))) - 1) + N.env.L N.walk - N.env.xk N.walk Kind.vac (N.dir j)) - (stageOf N.stage).trailMu (k (localDir (6 * ↑N.f + ↑(N.dir j))) - 1) * N.env.xk N.walk Kind.vac (N.dir j)) = …
  refine sum_congr rfl fun j hj => ?_
  --> j : ℕ;  hj : j ∈ range 5  ⊢ … - … = … - N.mu (k j) * N.xk 5 j
  rw [mem_range] at hj
  --> hj : j < 5
  have ⟨h1, h4⟩ := hk j hj
  --> h1 : 1 ≤ k j;  h4 : k j ≤ 4
  have e : moveKind (k j) = .trail (k j - 1) := if_neg (by omega)
  have := N.mu_kindCode (moveKind (k j))
  --> this : N.mu (kindCode (moveKind (k j))) = N.S.mu (moveKind (k j))
  rw [kindCode_moveKind _ (by omega) h1] at this
  --> this : N.mu (k j) = N.S.mu (moveKind (k j))
  simp only [(absDir_spec _ _).2.1, val_toDir (show j < 6 by omega), xk, this, e, Stage.mu, moveKind_five]
#pace pair_eq
theorem Gj_le_xk (s j) : N.Gj s j ≤ N.xk 5 j := Env.Gj_le_xk ..
#pace Gj_le_xk
variable {j} in
theorem xk_dead (h : N.slot j = 5) : N.xk k j = 0 := N.env.xk_vac N.legal ((kindCode_spec _).2.1.1 h) _
#pace xk_dead
variable {j} in
theorem xk_pend (h : N.slot j = 6) : N.xk k j = pendant / 4096 := N.env.xk_pend N.legal ((kindCode_spec _).2.2.1.1 h) _
#pace xk_pend
variable {j} in
theorem Gj_not_std (h : N.slot j ≠ 0) : N.Gj s j = 0 := N.env.Gj_not_std ((kindCode_spec _).1.not.1 h)
#pace Gj_not_std
@[simp] theorem inst_xp : N.inst.xp = pendant / 4096 := by simp [inst]
@[simp] theorem inst_nAll : N.inst.nAll = binCut (N.stage - 1) := by simp [inst]
@[simp] theorem inst_nMax : N.inst.nMax = binCut N.stage := by simp [inst]
@[simp] theorem inst_low : N.inst.low p = decide (N.Low p) := Env.inst_low ..
#pace inst_low
@[simp] theorem inst_w : N.inst.w p = N.S.wt (N.kindAt p) := Env.inst_w ..
#pace inst_w
variable {p} in
theorem inst_edge (h : norm1 p ≤ 400) :
    N.inst.edge p d = if N.Deleted p d then .dead else if N.Soft p d then .soft else .live :=
  N.env.inst_edge_near N.legal ((norm1_pt_sub_origin N.frame p).trans_le h) _
#pace inst_edge
theorem inst_L : N.inst.L 0 = N.L := by rw [inst, Inst.L_view, Frame.pt_zero]; /-> ⊢ (N.env.inst N.walk).L N.frame.origin = N.L -/ rfl
#pace inst_L
theorem inst_P : N.inst.P 0 = N.P := by rw [inst, Inst.P_view, Frame.pt_zero]; /-> ⊢ (N.env.inst N.walk).P N.frame.origin = N.P -/ rfl
#pace inst_P
theorem inst_xk : N.inst.xk 0 (N.S.wt (moveKind k)) (toDir j) = N.xk k j := by rw [inst, Inst.xk_view, Frame.pt_zero]; /-> ⊢ (N.env.inst N.walk).xk N.frame.origin (N.S.wt (moveKind k)) (N.frame.dir (toDir j)) = N.xk k j -/ rfl
#pace inst_xk
theorem inst_Gj (s j) : N.inst.Gj 0 (N.search s j) (toDir j) = N.Gj s j := by rw [inst, Inst.Gj_view, Frame.pt_zero]; /-> ⊢ (N.env.inst N.walk).Gj N.frame.origin ((N.search s j).map N.frame) (N.frame.dir (toDir j)) = N.Gj s j -/ rfl
#pace inst_Gj
end Node
end Word
end
end
section
noncomputable section
namespace Word
open Model Numerics Finset
theorem scan_sizes : 1 ≤ scanRadius ∧ scanRadius < 100 ∧ scanWidth ≤ 64 := by decide
#pace scan_sizes
theorem withSlots_add (k a b a' b' : ℕ) : withSlots k (a + a') (b + b') = withSlots k a b + withSlots k a' b' := by
  simp only [withSlots.eq]
  --> ⊢ (if k = 0 then a + a' else b + b') = (if k = 0 then a else b) + if k = 0 then a' else b'
  split <;> rfl
#pace withSlots_add
@[simp] theorem withSlots_zero (k : ℕ) : withSlots k 0 0 = 0 := by simp [withSlots.eq]
#pace withSlots_zero
theorem withSlots_sum (k : ℕ) (A : Finset Pt) (f g : Pt → ℕ) :
    ∑ p ∈ A, withSlots k (f p) (g p) = withSlots k (∑ p ∈ A, f p) (∑ p ∈ A, g p) := by
  induction A using Finset.cons_induction <;> simp [withSlots_add, *]
#pace withSlots_sum
variable {p : Pt} {c k m : ℕ}
theorem siteTerm_eq (h : norm1 p ≤ 100) (c k n : ℕ) :
    atCell (siteTerm c k) p n = withSlots k (siteLanes p n) (if n = 0 then 0 else kernel c k p n) := by
  rw [atCell, siteTerm.eq, distance_eq (by omega), kernel, siteLanes, siteSlots.eq]
  by_cases hn : n = 0
  --> hn : n = 0  ⊢ (long)
  · simp [hn]
  --> hn : ¬n = 0  ⊢ (long)
  simp only [hn, if_false, ← not_le, ite_not]
  split <;> congr 1
  --> h✝ : norm1 p ≤ scanRadius  ⊢ (long)
  · refine sum_congr rfl fun j hj => ?_
    --> j : ℕ;  hj : j ∈ range 5  ⊢ (long)
    have e := neighbour_eq (p := p) (by omega) (opp (toDir j))
    --> e : ((byte p.1 + if ↑(opp (toDir j)) = 0 then 1 else 0) - if ↑(opp (toDir j)) = 1 then 1 else 0) = byte (p + step (opp (toDir j))).1 ∧ ((byte p.2.1 + if ↑(opp (toDir j)) = 2 then 1 else 0) - if ↑(opp (toDir j)) = 3 then 1 else 0) = byte (p + step (opp (toDir j))).2.1 ∧ ((byte p.2.2 + if ↑(opp (toDir j)) = 4 then 1 else 0) - if ↑(opp (toDir j)) = 5 then 1 else 0) = byte (p + step (opp (toDir j))).2.2
    --> ⊢ (long)
    rw [opp_val, val_toDir (by grind)] at e
    --> e : ((byte p.1 + if j + 1 - 2 * (j % 2) = 0 then 1 else 0) - if j + 1 - 2 * (j % 2) = 1 then 1 else 0) = byte (p + step (opp (toDir j))).1 ∧ ((byte p.2.1 + if j + 1 - 2 * (j % 2) = 2 then 1 else 0) - if j + 1 - 2 * (j % 2) = 3 then 1 else 0) = byte (p + step (opp (toDir j))).2.1 ∧ ((byte p.2.2 + if j + 1 - 2 * (j % 2) = 4 then 1 else 0) - if j + 1 - 2 * (j % 2) = 5 then 1 else 0) = byte (p + step (opp (toDir j))).2.2
    --> ⊢ (long)
    simp only [e, distance_eq ((norm1_add_step_le p _).trans (by omega))]
    --> ⊢ (if norm1 (p + step (opp (toDir j))) = 0 then n * 32 ^ j + 2 ^ (25 + j) else 0) = if p = step (toDir j) then n * 32 ^ j + min n 1 * 2 ^ (25 + j) else 0
    simp only [norm1_eq_zero, step_opp, add_neg_eq_zero, show min n 1 = 1 by omega, one_mul]
  --> h✝ : ¬norm1 p ≤ scanRadius
  --> ⊢ 0 = ∑ j ∈ range 5, if p = step (toDir j) then n * 32 ^ j + min n 1 * 2 ^ (25 + j) else 0
  · exact (sum_eq_zero fun j _ => if_neg fun e => by simp_all [scan_sizes.1]).symm
#pace siteTerm_eq
theorem edgeSlots_eq (h : norm1 p ≤ 128) (d : Dir) : edgeSlots (byte p.1) (byte p.2.1) (byte p.2.2) d = edgeLanes p d := by
  simp only [edgeSlots.eq, distance_eq h, norm1_eq_zero, edgeLanes]
#pace edgeSlots_eq
theorem rowOk_of_rowsOk {id : ℕ} (h : atCell (rowsOk id) p = 1) (hp : norm1 p ≤ 100) (hc : c < 2) (hk : k < scanWidth)
    (hm : 1 ≤ m ∧ m ≤ 9) (d : Dir) : RowOk c k m (id + moveRow c (6 * m + d)) p d := by
  rw [atCell, rowsOk.eq, Ne.ite_eq_left_iff one_ne_zero] at h
  --> h : ∀ cycles < 2, ∀ code < 60, ∀ k < scanWidth, code < 6 ∨ wrapAdd (scanRows (2 * visibleRow ((id + moveRow cycles code) % 262144) + (k + 6))) (siteTerm cycles k (byte p.1) (byte p.2.1) (byte p.2.2) (code / 6 - 5)) = moveGain cycles k (byte p.1) (byte p.2.1) (byte p.2.2) code
  have := (h c hc (6 * m + d) (by omega) k hk).resolve_left (by omega)
  --> this : wrapAdd (scanRows (2 * visibleRow ((id + moveRow c (6 * m + ↑d)) % 262144) + (k + 6))) (siteTerm c k (byte p.1) (byte p.2.1) (byte p.2.2) ((6 * m + ↑d) / 6 - 5)) = moveGain c k (byte p.1) (byte p.2.1) (byte p.2.2) (6 * m + ↑d)
  simpa only [moveGain.eq, show (6 * m + d) / 6 = m by omega, show (6 * m + d) % 6 = d by omega, ← opp_val, RowOk, scanEntry,
    neighbour_eq (p := p) (by omega), edgeSlots_eq (p := p) (by omega),
    edgeSlots_eq ((norm1_add_step_le p d).trans (by omega))] using this
#pace rowOk_of_rowsOk
theorem rowOk_far {row : ℕ} (h : scanRadius < norm1 p) (hp : norm1 p ≤ 100) (d : Dir) : RowOk c k m row p d ↔
    letI far n := withSlots k 0 (if n = 0 then 0 else siteKernel c k 128 128 228 n)
    wrapAdd (scanEntry row k) (far (m - 5)) = far (min m 5) := by
  have := scan_sizes.1
  --> this : 1 ≤ scanRadius
  have := norm1_le_add_step p d
  --> this : norm1 p ≤ norm1 (p + step d) + 1
  have : norm1 p ≠ 0 ∧ norm1 (p + step d) ≠ 0 := by omega
  have ne (d) : p ≠ step d := fun e => by simp_all
  simp only [RowOk, siteTerm_eq hp, kernel, h.not_ge, siteLanes, ne, edgeLanes, ← norm1_eq_zero, this, false_and,
    if_false, sum_const_zero, withSlots_zero, add_zero]
#pace rowOk_far
theorem rowOk_cellId (facts : Facts) (hp : norm1 p ≤ 75) (hc : c < 2) (hk : k < scanWidth) (hm : 1 ≤ m ∧ m ≤ 9) (d : Dir) :
    RowOk c k m (cellId (place p) + moveRow c (6 * m + d)) p d := by
  have h := everywhere cellOk hp (by fact facts)
  --> h : atCell cellOk p = 1
  simp only [atCell, cellOk.eq, placeOf_eq hp, distance_eq (p := p) (by omega)] at h
  --> h : (if norm1 p > scanRadius then if cellId (place p) % 262144 = 0 then 1 else 0 else rowsOk (cellId (place p)) (byte p.1) (byte p.2.1) (byte p.2.2)) = 1
  split at h
  --> h✝ : norm1 p > scanRadius;  h : (if cellId (place p) % 262144 = 0 then 1 else 0) = 1
  · have far : rowsOk 0 128 128 228 = 1 := by fact facts
    have := rowOk_of_rowsOk (p := (0, 0, 100)) far le_rfl hc hk hm d
    --> this : RowOk c k m (0 + moveRow c (6 * m + ↑d)) (0, 0, 100) d
    rw [Ne.ite_eq_left_iff one_ne_zero] at h
    --> h : cellId (place p) % 262144 = 0
    rw [rowOk_far (p := (0, 0, 100)) scan_sizes.2.1 le_rfl] at this
    --> this : wrapAdd (scanEntry (0 + moveRow c (6 * m + ↑d)) k) ((fun n => withSlots k 0 (if n = 0 then 0 else siteKernel c k 128 128 228 n)) (m - 5)) = (fun n => withSlots k 0 (if n = 0 then 0 else siteKernel c k 128 128 228 n)) (min m 5)
    rwa [rowOk_far ‹_› (by omega), scanEntry, ← Nat.mod_add_mod, h]
  --> h✝ : ¬norm1 p > scanRadius;  h : rowsOk (cellId (place p)) (byte p.1) (byte p.2.1) (byte p.2.2) = 1
  · exact rowOk_of_rowsOk h (by omega) hc hk hm d
#pace rowOk_cellId
namespace Node
variable (N : Node)
theorem moveId_eq (id : ℕ) {code : ℕ} (h : code < 60) : scanEntry (wrapAdd id (moveId (N.decoder + code))) k =
    scanEntry (id + moveRow N.cycles (if code < 6 then 0 else code / 6 * 6 + localDir (6 * N.f + code % 6))) k := by
  have : ∀ n < stageCount, ∀ f < 48, ∀ code < 60, moveId (64 * (64 * n + f) + code) % 262144 =
    moveRow (if n ≥ 1 then 1 else 0) (if code < 6 then 0 else code / 6 * 6 + localDir (6 * f + code % 6)) := by fact N.facts
  rw [scanEntry, wrapAdd.eq, Nat.mod_mod_of_dvd _ (by decide), ← Nat.add_mod_mod, decoder, mul_comm _ 64,
    this _ N.stage_lt _ N.f.2 _ h, cycles, scanEntry]
#pace moveId_eq
theorem moveId_zero (id : ℕ) : scanEntry (wrapAdd id (moveId (N.decoder + 0))) k = scanRows (2 * visibleRow (id % 262144) + (k + 6)) := by
  rw [N.moveId_eq _ (by decide), if_pos (by decide), moveRow.eq, if_pos rfl, add_zero, scanEntry]
#pace moveId_zero
theorem row_empty : ∀ k < scanWidth, scanEntry (wrapAdd (cellId 4194303) (moveId (N.decoder + 0))) k = 0 := by
  simp only [N.moveId_zero]
  --> ⊢ ∀ k < scanWidth, scanRows (2 * visibleRow (cellId 4194303 % 262144) + (k + 6)) = 0
  fact N.facts
#pace row_empty
theorem rowOk (hp : norm1 p ≤ 75) (hk : k < scanWidth) (hm : 1 ≤ m ∧ m ≤ 9) (d : Dir) :
    RowOk N.cycles k m (wrapAdd (cellId (place p)) (moveId (N.decoder + (6 * m + absDir N.f d)))) p d := by
  rw [RowOk, N.moveId_eq _ (by omega), if_neg (by omega), show (6 * m + absDir N.f d) % 6 = absDir N.f d by omega,
    (absDir_spec _ _).2.1, show (6 * m + absDir N.f d) / 6 * 6 = 6 * m by omega]
  --> ⊢ wrapAdd (scanEntry (cellId (place p) + moveRow N.cycles (6 * m + ↑d)) k) (atCell (siteTerm N.cycles k) p (m - 5)) = atCell (siteTerm N.cycles k) p (min m 5) + withSlots k (edgeLanes p d + edgeLanes (p + step d) (opp d)) 0
  exact rowOk_cellId N.facts hp (by unfold cycles; split <;> decide) hk hm d
#pace rowOk
theorem stepBack_empty : stepBack (N.decoder + 0) = 4194304 := by simp [stepBack.eq, decoder]
#pace stepBack_empty
theorem stepBack_eq (hm : 1 ≤ m ∧ m ≤ 9) (d : Dir) :
    stepBack (N.decoder + (6 * m + absDir N.f d)) = backStep d := by
  have h : 6 * m + absDir N.f d < 64 := by omega
  rw [stepBack.eq, decoder, mul_comm _ 64, Nat.mul_add_mod, Nat.mul_add_div (by decide), Nat.mod_eq_of_lt h,
    Nat.div_eq_of_lt h, if_neg (by omega)]
  --> ⊢ backStep (localDir (6 * ((64 * N.stage + ↑N.f + 0) % 64) + (6 * m + ↑(absDir N.f d)) % 6)) = backStep ↑d
  simp [Nat.mod_eq_of_lt, show N.f.val < 64 by omega, absDir_spec]
#pace stepBack_eq
end Node
theorem wallClass_spec (p : Pt) : wallClass (place p) < 128 ∧ bitOf (wallClass (place p)) 6 = (if place p < 1767532 then 1 else 0) ∧
    ∀ d : Dir, bitOf (wallClass (place p)) d = if place (p + step d) < 1767532 then 1 else 0 := by
  have bits : ∀ a b c d e f g : Fin 2, ∀ n, n = a.val + b * 2 + c * 4 + d * 8 + e * 16 + f * 32 + g * 64 →
      n < 128 ∧ bitOf n 6 = g ∧ ∀ i : Dir, bitOf n i = ![a, b, c, d, e, f] i := by simp only [forall_eq]; /-> ⊢ ∀ (a b c d e f g : Fin 2), … < 128 ∧ bitOf (↑a + ↑b * 2 + ↑c * 4 + ↑d * 8 + ↑e * 16 + ↑f * 32 + ↑g * 64) 6 = ↑g ∧ ∀ (i : Dir), bitOf (↑a + ↑b * 2 + ↑c * 4 + ↑d * 8 + ↑e * 16 + ↑f * 32 + ↑g * 64) ↑i = ↑(![a, b, c, d, e, f] i) -/ decide +kernel
  obtain ⟨bit, h⟩ : ∃ bit : ℕ → Fin 2, ∀ n, (if n < 1767532 then 1 else 0) = (bit n).val :=
    ⟨fun n => if n < 1767532 then 1 else 0, by grind⟩
  have e := wallClass.eq (place p)
  simp only [h, Nat.mod_eq_of_lt (place_lt p)] at e
  --> e : wallClass (place p) = ↑(bit ((place p + 1) % 4194304)) + ↑(bit ((place p + 4194303) % 4194304)) * 2 + ↑(bit ((place p + 152) % 4194304)) * 4 + ↑(bit ((place p + 4194152) % 4194304)) * 8 + ↑(bit ((place p + 23104) % 4194304)) * 16 + ↑(bit ((place p + 4171200) % 4194304)) * 32 + ↑(bit (place p)) * 64
  simp only [← place_add_step, bits _ _ _ _ _ _ _ _ e, h, true_and]
  --> ⊢ ∀ (d : Dir), ↑(![bit ((place p + 1) % 4194304), bit ((place p + 4194303) % 4194304), bit ((place p + 152) % 4194304), bit ((place p + 4194152) % 4194304), bit ((place p + 23104) % 4194304), bit ((place p + 4171200) % 4194304)] d) = ↑(bit ((place p + placeStep ↑d) % 4194304))
  simp [Fin.forall_fin_succ, lut% placeStep, Lut.entry_eq]
#pace wallClass_spec
theorem wallSlot_eq (h : norm1 p ≤ 74) {n : ℕ} (hn : n < stageCount) (d : Dir) (j : ℕ) : wallSlot (wallClass (place p)) n d j =
    (if (stageOf n).Soft p d then 16 else 0) * 32 ^ j + (if Below (p + step d) then 1 else 0) * 2 ^ (30 + j) := by
  have := norm1_add_step_le p d
  --> this : norm1 (p + step d) ≤ norm1 p + 1
  by_cases even : d.val % 2 = 0 <;> simp [wallSlot.eq, wallClass_spec, Stage.Soft, lowEnd, even, binCut_spec n hn,
    place_lt_origin (p := p) (by omega), place_lt_origin (p := p + step d) (by omega)]
#pace wallSlot_eq
theorem Node.wall_eq (N : Node) :
    wallSlots ((placeId (place N.walk.tip) + (64 * N.stage + N.f)) % 262144) = N.wall := by
  have := N.stage_lt.trans_le stageCount_le
  --> this : N.stage < 32
  have := (wallClass_spec N.walk.tip).1
  --> this : wallClass (place N.walk.tip) < 128
  rw [placeId.eq, add_right_comm, Nat.add_mul_mod_self_right, Nat.mod_eq_of_lt (by omega)]
  --> ⊢ wallSlots (wallClass (place N.walk.tip) * 2048 + (64 * N.stage + ↑N.f)) = N.wall
  generalize e : _ * 2048 + _ = i
  --> i : ℕ;  e : wallClass (place N.walk.tip) * 2048 + (64 * N.stage + ↑N.f) = i  ⊢ wallSlots i = N.wall
  rw [wallSlots.eq, show i / 2048 = wallClass (place N.walk.tip) by lia, show i / 64 % 32 = N.stage by lia,
    show i % 64 = N.f by lia]
  --> ⊢ ∑ j ∈ range 5, wallSlot (wallClass (place N.walk.tip)) N.stage (frameDir (6 * ↑N.f + j)) j = N.wall
  refine sum_congr rfl fun j hj => ?_
  --> j : ℕ;  hj : j ∈ range 5
  --> ⊢ … = (if N.Soft 0 (toDir j) then 16 else 0) * 32 ^ j + N.lowBit (toDir j) * 2 ^ (30 + j)
  have dir := (absDir_spec N.f (toDir j)).1
  --> dir : frameDir (6 * ↑N.f + ↑(toDir j)) = ↑(absDir N.f (toDir j))
  rw [val_toDir (by grind)] at dir
  --> dir : frameDir (6 * ↑N.f + j) = ↑(absDir N.f (toDir j))
  rw [dir, wallSlot_eq (by have := N.tip_le; have := N.length_le; omega) N.stage_lt]
  --> ⊢ (if (stageOf N.stage).Soft N.walk.tip (absDir N.f (toDir j)) then 16 else 0) * 32 ^ j + (if Below (N.walk.tip + step (absDir N.f (toDir j))) then 1 else 0) * 2 ^ (30 + j) = …
  simp only [Soft, lowBit, Low, Frame.pt_zero, Frame.pt_step, frameAt_origin, frameAt_dir]
#pace Node.wall_eq
end Word
end
end
section
namespace Apriori
open Model Word Numerics Finset
theorem card_children (d : Dir) : #(children d) = 5 := by simp
#pace card_children
theorem self_mem_children : ∀ d, d ∈ children d := by decide
#pace self_mem_children
variable {p : Pt} {d : Dir} {n : ℕ}
theorem norm1_le_sub_step (p : Pt) (d : Dir) : norm1 p ≤ norm1 (p - step d) + 1 := by
  simpa using norm1_add_step_le (p - step d) d
#pace norm1_le_sub_step
theorem distance_gt (p : Pt) (h : n < 128) : byte p.1 - 128 + (128 - byte p.1) + (byte p.2.1 - 128 + (128 - byte p.2.1))
    + (byte p.2.2 - 128 + (128 - byte p.2.2)) > n ↔ n < norm1 p := by
  have (x : ℤ) : byte x - 128 + (128 - byte x) = x.natAbs ∨ byte x - 128 + (128 - byte x) = 128 ∧ 128 ≤ x.natAbs := by
    unfold byte; /-> ⊢ (x + 128).toNat - 128 + (128 - (x + 128).toNat) = x.natAbs ∨ (x + 128).toNat - 128 + (128 - (x + 128).toNat) = 128 ∧ 128 ≤ x.natAbs -/ omega
  rcases this p.1 with x | x <;> rcases this p.2.1 with y | y <;> rcases this p.2.2 with z | z <;>
    simp only [x, y, z, norm1, gt_iff_lt] <;> omega
#pace distance_gt
theorem siblingAt_eq : ∀ d e : Dir,
    letI ok n (p : Pt) := siblingAt 0 d n = byte p.1 ∧ siblingAt 1 d n = byte p.2.1 ∧ siblingAt 2 d n = byte p.2.2
    ok e (step e - step d) ∧ ok 6 (-step d) := by decide +kernel
#pace siblingAt_eq
theorem nearIndex_spec (h : norm1 p ≤ 15) : nearIndex p < 29791 ∧ nearIndex p % 31 + 113 = byte p.1 ∧
    nearIndex p / 31 % 31 + 113 = byte p.2.1 ∧ nearIndex p / 961 % 31 + 113 = byte p.2.2 := by
  have (x : ℤ) (h : x.natAbs ≤ 15) : ∃ n < 31, byte x = n + 113 := ⟨byte x - 113, by unfold byte; /-> x : ℤ;  h : x.natAbs ≤ 15  ⊢ (x + 128).toNat - 113 < 31 ∧ (x + 128).toNat = (x + 128).toNat - 113 + 113 -/ omega⟩
  unfold norm1 at h
  --> h : p.1.natAbs + p.2.1.natAbs + p.2.2.natAbs ≤ 15
  obtain ⟨x, _, hx⟩ := this p.1 (by omega)
  --> x : ℕ;  left✝ : x < 31;  hx : byte p.1 = x + 113
  obtain ⟨y, _, hy⟩ := this p.2.1 (by omega)
  --> y : ℕ;  left✝ : y < 31;  hy : byte p.2.1 = y + 113
  obtain ⟨z, _, hz⟩ := this p.2.2 (by omega)
  --> z : ℕ;  left✝ : z < 31;  hz : byte p.2.2 = z + 113
  simp only [nearIndex, hx, hy, hz, Nat.add_sub_cancel]
  --> ⊢ x + 31 * y + 961 * z < 29791 ∧ (x + 31 * y + 961 * z) % 31 + 113 = x + 113 ∧ (x + 31 * y + 961 * z) / 31 % 31 + 113 = y + 113 ∧ (x + 31 * y + 961 * z) / 961 % 31 + 113 = z + 113
  clear h
  and_intros <;> lia
#pace nearIndex_spec
theorem sum_le_near (A : Finset Pt) (p : Pt) (g : ℕ → ℕ → ℕ → ℕ) (far : ∀ δ, 15 < norm1 δ → atCell g δ = 0) :
    ∑ r ∈ A, atCell g (r - p) ≤ ∑ i ∈ range 29791, g (i % 31 + 113) (i / 31 % 31 + 113) (i / 961 % 31 + 113) := by
  rw [← sum_filter_of_ne (p := fun r => norm1 (r - p) ≤ 15) fun r _ h => not_lt.1 (mt (far _) h)]
  --> ⊢ ∑ x ∈ A with norm1 (x - p) ≤ 15, atCell g (x - p) ≤ …
  refine le_trans ?_ (sum_le_sum_of_subset (image_subset_iff.2 fun r (h : r ∈ {r ∈ A | norm1 (r - p) ≤ 15}) =>
    mem_range.2 (nearIndex_spec (mem_filter.1 h).2).1))
  --> ⊢ … ≤ ∑ x ∈ image (fun r => nearIndex (r - p)) ({r ∈ A | norm1 (r - p) ≤ 15}), g (x % 31 + 113) (x / 31 % 31 + 113) (x / 961 % 31 + 113)
  refine (sum_le_sum fun r h => ?_).trans (sum_image fun a ha b hb e => ?_).ge
  --> r : Pt;  h : r ∈ {x ∈ A | norm1 (x - p) ≤ 15}
  --> ⊢ atCell g (r - p) ≤ g (nearIndex (r - p) % 31 + 113) (nearIndex (r - p) / 31 % 31 + 113) (nearIndex (r - p) / 961 % 31 + 113)
  · simp only [nearIndex_spec (mem_filter.1 h).2, le_rfl]
  --> a : Pt;  ha : a ∈ ↑({x ∈ A | norm1 (x - p) ≤ 15});  b : Pt;  hb : b ∈ ↑({x ∈ A | norm1 (x - p) ≤ 15})
  --> e : nearIndex (a - p) = nearIndex (b - p)  ⊢ a = b
  replace ha := (mem_filter.1 ha).2
  --> ha : norm1 (a - p) ≤ 15
  replace hb := (mem_filter.1 hb).2
  --> hb : norm1 (b - p) ≤ 15
  have same := nearIndex_spec ha
  --> same : nearIndex (a - p) < 29791 ∧ nearIndex (a - p) % 31 + 113 = byte (a - p).1 ∧ nearIndex (a - p) / 31 % 31 + 113 = byte (a - p).2.1 ∧ nearIndex (a - p) / 961 % 31 + 113 = byte (a - p).2.2
  simp only [e, nearIndex_spec hb] at same
  --> same : True ∧ byte (b - p).1 = byte (a - p).1 ∧ byte (b - p).2.1 = byte (a - p).2.1 ∧ byte (b - p).2.2 = byte (a - p).2.2
  have inj {x y : ℤ} (h : byte y = byte x) (hx : x.natAbs ≤ 15) : x = y := by unfold byte at h; /-> h : (y + 128).toNat = (x + 128).toNat -/ omega
  unfold norm1 at ha
  --> ha : (a - p).1.natAbs + (a - p).2.1.natAbs + (a - p).2.2.natAbs ≤ 15
  exact (sub_left_inj (a := p)).1 (Prod.ext (inj same.2.1 (by omega)) (Prod.ext (inj same.2.2.1 (by omega)) (inj same.2.2.2 (by omega))))
#pace sum_le_near
end Apriori
end
section
namespace Apriori
open Model Word Numerics Finset
theorem boxed_lt (r : ℕ) (x : ℤ) : boxed r x < 2 * r + 1 := Nat.lt_succ_of_le (min_le_right ..)
#pace boxed_lt
theorem cellSpot_eq (x : ℤ) : min (byte x - 123) 10 = boxed 5 x ∧ min (byte x - 122) 12 = boxed 6 x := by unfold byte boxed; /-> ⊢ min ((x + 128).toNat - 123) 10 = min (x + ↑5).toNat (2 * 5) ∧ min ((x + 128).toNat - 122) 12 = min (x + ↑6).toNat (2 * 6) -/ omega
#pace cellSpot_eq
variable (q : Pt) (m : ℕ) (d : Dir)
theorem at_spot (r : ℕ) {P : ℕ → ℕ → ℕ → Prop} (h : ∀ x < 2 * r + 1, ∀ y < 2 * r + 1, ∀ z < 2 * r + 1, P x y z) :
    P (boxed r q.1) (boxed r q.2.1) (boxed r q.2.2) :=
  h _ (boxed_lt ..) _ (boxed_lt ..) _ (boxed_lt ..)
#pace at_spot
theorem nextSpot_eq (r : ℕ) :
    letI moves n (p : Pt) := nextCoordinate r 0 (boxed (r + 1) q.1) n = boxed r p.1 ∧
      nextCoordinate r 1 (boxed (r + 1) q.2.1) n = boxed r p.2.1 ∧ nextCoordinate r 2 (boxed (r + 1) q.2.2) n = boxed r p.2.2
    moves d (q + step d) ∧ moves 6 q := by
  have axis {x y : ℤ} {a b : ℕ} (h : y - x = a - b ∧ a + b ≤ 1) : min (boxed (r + 1) x + a - b - 1) (2 * r) = boxed r y := by
    unfold boxed; /-> ⊢ min (min (x + ↑(r + 1)).toNat (2 * (r + 1)) + a - b - 1) (2 * r) = min (y + ↑r).toNat (2 * r) -/ omega
  and_intros <;> refine (nextCoordinate.eq ..).trans (axis ?_) <;>
    simp only [Prod.fst_add, Prod.snd_add, add_sub_cancel_left, sub_self] <;> revert d <;> decide
#pace nextSpot_eq
theorem nextLevel_spec (r slack : ℕ) (hr : 0 < r) : letI level := atSpot r (nextLevel r) q slack d
    level < 4 ∧ (level < 3 → slack < 4 ∧ norm1 q + 2 * slack ≤ norm1 (q + step d) + 2 * level + 1) := by
  have sign (x : ℤ) : (r ≤ boxed r x ↔ 0 ≤ x) ∧ (boxed r x ≤ r ↔ x ≤ 0) := by unfold boxed; /-> ⊢ (r ≤ min (x + ↑r).toNat (2 * r) ↔ 0 ≤ x) ∧ (min (x + ↑r).toNat (2 * r) ≤ r ↔ x ≤ 0) -/ omega
  have of_out {a b out : ℕ} (h : out ≤ 1 ∧ a + 2 * out ≤ b + 1) : letI level := min (slack - out) 3
    level < 4 ∧ (level < 3 → slack < 4 ∧ a + 2 * slack ≤ b + 2 * level + 1) := by omega
  rw [atSpot, nextLevel.eq]
  apply of_out
  fin_cases d <;> simp [sign, norm1] <;> split <;> omega
#pace nextLevel_spec
theorem subMask_spec (P : ℕ → Prop) [DecidablePred P] : letI n := ∑ e ∈ range 6, if bitOf m e = 1 ∧ P e then 2 ^ e else 0
    n < 64 ∧ maskSet n = {e ∈ maskSet m | P e.val} := by
  convert (by decide +kernel : ∀ S : Finset Dir, ∑ e ∈ S, 2 ^ e.val < 64 ∧ maskSet (∑ e ∈ S, 2 ^ e.val) = S) _ <;>
    simp only [maskSet, filter_filter, sum_filter, sum_range, bitOf.eq]
#pace subMask_spec
theorem isEnd_iff : boxed 5 q.1 = nextCoordinate 5 0 6 d ∧ boxed 5 q.2.1 = nextCoordinate 5 1 6 d ∧
    boxed 5 q.2.2 = nextCoordinate 5 2 6 d ↔ q = step d := by
  have axis {x y : ℤ} {n : ℕ} (h : n = y + 5 ∧ 0 < n ∧ n < 10) : boxed 5 x = n ↔ x = y := by unfold boxed; /-> ⊢ min (x + ↑5).toNat (2 * 5) = n ↔ x = y -/ omega
  simp only [Prod.ext_iff]
  --> ⊢ … ↔ q.1 = (step d).1 ∧ q.2.1 = (step d).2.1 ∧ q.2.2 = (step d).2.2
  refine (axis ?_).and ((axis ?_).and (axis ?_)) <;> revert d <;> decide
#pace isEnd_iff
theorem endSpot_eq : nextCoordinate 5 0 6 d = boxed 5 (step d).1 ∧ nextCoordinate 5 1 6 d = boxed 5 (step d).2.1 ∧
    nextCoordinate 5 2 6 d = boxed 5 (step d).2.2 := by simp only [(isEnd_iff _ d).2 rfl, and_self]
#pace endSpot_eq
theorem touchedEnds_spec : letI n := atSpot 5 touchedEnds q m; n < 64 ∧ maskSet n = {e ∈ maskSet m | atSpot 5 touches q e.val = 1} := by
  rw [atSpot, touchedEnds.eq]
  --> ⊢ (∑ e ∈ range 6, if bitOf m e = 1 ∧ touches (boxed 5 q.1) (boxed 5 q.2.1) (boxed 5 q.2.2) e = 1 then 2 ^ e else 0) < 64 ∧ maskSet (∑ e ∈ range 6, if bitOf m e = 1 ∧ touches (boxed 5 q.1) (boxed 5 q.2.1) (boxed 5 q.2.2) e = 1 then 2 ^ e else 0) = …
  exact subMask_spec ..
#pace touchedEnds_spec
theorem otherEnds_spec : letI n := atSpot 5 otherEnds q m; n < 64 ∧ maskSet n = {e ∈ maskSet m | ¬q = step e} := by
  simp only [atSpot, otherEnds.eq, ← isEnd_iff]
  exact subMask_spec ..
#pace otherEnds_spec
theorem endsAt_eq : atSpot 5 endsAt q m = #{e ∈ maskSet m | q = step e} := by
  simp only [atSpot, endsAt.eq, card_filter, maskSet, sum_filter, sum_range, bitOf.eq, isEnd_iff]
#pace endsAt_eq
theorem endsAt_le : atSpot 5 endsAt q m ≤ 1 := by simp +contextual [endsAt_eq, card_le_one]
#pace endsAt_le
theorem spot_ne_target {q : Pt} (h : q ≠ 0) : ¬(boxed 5 q.1 = 5 ∧ boxed 5 q.2.1 = 5 ∧ boxed 5 q.2.2 = 5) := by
  have (x : ℤ) : boxed 5 x = 5 ↔ x = 0 := by unfold boxed; /-> ⊢ min (x + ↑5).toNat (2 * 5) = 5 ↔ x = 0 -/ omega
  simpa [this, Prod.ext_iff] using h
#pace spot_ne_target
end Apriori
end
section
namespace Apriori
open Model Word Numerics Finset
variable (facts : Facts) (I : Inst) (v : Pt) {e i j : Dir}
include facts
theorem G_le_crudeHit (s : Search) (q : Pt) (target : I.w s.target ≠ .std) (gone : I.w (s.target + step e) ≠ .std) :
    I.G (s.target + q) s ≤ atSpot 5 crudeHit q e / 24 * I.x (s.target + q) := by
  induction I using Inst.size_induction generalizing s q with | step I ih
  --> ih : ∀ (J : Inst), J.size < I.size → ∀ (s : Search) (q : Pt), J.w s.target ≠ Wt.std → J.w (s.target + step e) ≠ Wt.std → J.G (s.target + q) s ≤ ↑(atSpot 5 crudeHit q ↑e) / 24 * J.x (s.target + q)
  by_cases std : I.w (s.target + q) = .std
  swap; /-> std : ¬I.w (s.target + q) = Wt.std -/ exact (Inst.G_not_std std).trans_le (by positivity [I.x_nonneg (s.target + q)])
  --> std : I.w (s.target + q) = Wt.std
  refine Inst.G_le (fun f => atSpot 5 crudeHit (q + step f) e / 24) ?_ fun _ f live _ => add_assoc s.target .. ▸
    ih _ (Inst.size_vac_lt (by simp [std]) live) (s.push _) _ (by simp [ite_eq_iff, target]) (by simp [ite_eq_iff, gone])
  --> ⊢ s.closes (s.target + q) + ∑ j, max 0 (↑(atSpot 5 crudeHit (q + step j) ↑e) / 24 - ↑(atSpot 5 crudeHit q ↑e) / 24) ≤ ↑(atSpot 5 crudeHit q ↑e) / 24
  have ne : q ≠ 0 ∧ q ≠ step e := by constructor <;> rintro rfl <;> simp [target, gone] at std
  have ok := at_spot q 6 (checked% facts crudeHitOk) e e.2
  --> ok : crudeHitOk (boxed 6 q.1) (boxed 6 q.2.1) (boxed 6 q.2.2) ↑e = 1
  simp only [crudeHitOk.eq, holds_iff, sum_range, nextSpot_eq q _ 5, nextSpot_eq q e 5, isEnd_iff, spot_ne_target ne.1, ne.2, false_or] at ok
  --> ok : 24 * endsAt (boxed 5 q.1) (boxed 5 q.2.1) (boxed 5 q.2.2) 63 + ∑ x, (crudeHit (boxed 5 (q + step x).1) (boxed 5 (q + step x).2.1) (boxed 5 (q + step x).2.2) ↑e - crudeHit (boxed 5 q.1) (boxed 5 q.2.1) (boxed 5 q.2.2) ↑e) ≤ crudeHit (boxed 5 q.1) (boxed 5 q.2.1) (boxed 5 q.2.2) ↑e
  have closes : s.closes (s.target + q) ≤ (24 * atSpot 5 endsAt q 63 : ℕ) / 24 := by
    rw [Search.closes, endsAt_eq, show maskSet 63 = univ by decide]
    --> ⊢ (if s.Closes (s.target + q) then 1 else 0) ≤ ↑(24 * #{e | q = step e}) / 24
    split_ifs with h
    --> h : s.Closes (s.target + q)  ⊢ 1 ≤ ↑(24 * #{e | q = step e}) / 24
    exacts [by simpa [Finset.Nonempty] using h.1.imp fun _ => And.right, by positivity]
  have cast (a b : ℕ) : max 0 ((a : ℝ) / 24 - b / 24) = (a - b : ℕ) / 24 := by
    rcases le_total a b with h | h <;> simp [h, sub_div, div_le_div_iff_of_pos_right]
  simp only [cast, ← sum_div, ← Nat.cast_sum]
  --> ⊢ s.closes (s.target + q) + ↑(∑ x, (atSpot 5 crudeHit (q + step x) ↑e - atSpot 5 crudeHit q ↑e)) / 24 ≤ ↑(atSpot 5 crudeHit q ↑e) / 24
  grw [closes, ← add_div, ← Nat.cast_add, ok]
#pace G_le_crudeHit
theorem cyc_le_crude (ne : i ≠ j) :
    I.cyc v i j ≤ (if i = opp j then 6 else 12 : ℕ) / 24 * I.xv v i * ((I.given v i).set v .vac).t (v + step j) := by
  have ok := (checked% facts crudePairOk) i i.2 j j.2
  --> ok : crudePairOk ↑i ↑j = 1
  simp only [crudePairOk.eq, holds_iff, siblingAt_eq j i, cellSpot_eq, ← opp_val, Fin.val_inj] at ok
  --> ok : crudeHit (boxed 5 (step i - step j).1) (boxed 5 (step i - step j).2.1) (boxed 5 (step i - step j).2.2) ↑(opp j) ≤ if i = opp j then 6 else 12
  refine Inst.cyc_le ne (by positivity) ?_
  --> ⊢ ((I.set v Wt.vac).set (v + step j) Wt.vac).G (v + step i) { target := v + step j, mask := univ, moves := 2, nMin := 0, nLow := I.nAll, nMax := (I.fresh v ∅).nMax } ≤ ↑(if i = opp j then 6 else 12) / 24 * ((I.set v Wt.vac).set (v + step j) Wt.vac).x (v + step i)
  grw [← ok, ← add_add_sub_cancel v (step i) (step j)]
  --> ⊢ … (v + step j + (step i - step j)) … ≤ ↑(crudeHit (boxed 5 (step i - step j).1) (boxed 5 (step i - step j).2.1) (boxed 5 (step i - step j).2.2) ↑(opp j)) / 24 * … (v + step j + (step i - step j))
  exacts [G_le_crudeHit facts _ ⟨v + step j, _, _, _, _, _⟩ _ (by simp) (by simp), Inst.x_nonneg ..]
#pace cyc_le_crude
theorem cyc_le_half (ne : i ≠ j) : I.cyc v i j ≤ 1 / 2 * I.xv v i * ((I.given v i).set v .vac).t (v + step j) := by
  grw [cyc_le_crude facts I v ne]
  --> ⊢ ↑(if i = opp j then 6 else 12) / 24 * I.xv v i * … ≤ 1 / 2 * I.xv v i * ((I.given v i).set v Wt.vac).t (v + step j)
  gcongr ?_ * _ * _
  --> ⊢ 0 ≤ ((I.given v i).set v Wt.vac).t (v + step j)
  exacts [(Inst.t_pos ..).le, I.xv_nonneg .., by split <;> norm_num]
#pace cyc_le_half
end Apriori
end
section
noncomputable section
namespace Apriori
open Model Word Numerics Finset
variable {F : Pt → ℕ → ℕ} {k k' : Pt →₀ ℕ} {p q δ : Pt} {c t a : ℕ} {d i : Dir}
theorem Shift.apply_of_ne (h : Shift k k' q) (ne : p ≠ q) : k' p = k p := by
  rcases h with rfl | rfl <;> simp [ne]
#pace Shift.apply_of_ne
theorem Shift.vac (h : Shift k k' q) (p : Pt) (vac : k p = 3) : k' p = 3 := by
  have : shiftedClass 3 = 3 := by decide
  grind [Shift]
#pace Shift.vac
theorem Shift.sibling (h : Shift k k' (p + step i)) (ne : i ≠ d) :
    k' p = k p ∧ k' (p + step d) = k (p + step d) ∧ ∀ e, k' (p + step d + step e) = k (p + step d + step e) := by
  have : ∀ d e i, step d + step e ≠ step i := by decide
  exact ⟨h.apply_of_ne (by simp), h.apply_of_ne (by simp [ne.symm]), fun e => h.apply_of_ne (by simp [add_assoc, this])⟩
#pace Shift.sibling
theorem form_update (h : F (q - p) 0 = 0) (k : Pt →₀ ℕ) (a : ℕ) :
    form F (k.update q a) p + F (q - p) (k q) = form F k p + F (q - p) a := by
  have (k : Pt →₀ ℕ) : _ = form F k p := k.add_sum_erase' q (fun r a => if a = 0 then 0 else F (r - p) a) (by simp) |>.trans
    (sum_congr rfl fun r hr => if_neg (by simpa using hr))
  --> this : ∀ (k : Pt →₀ ℕ), ((if k q = 0 then 0 else F (q - p) (k q)) + (Finsupp.erase q k).sum fun r a => if a = 0 then 0 else F (r - p) a) = form F k p
  simp only [← this, Finsupp.erase_update_eq_erase, Finsupp.update_apply]
  --> ⊢ ((if (if True then a else k q) = 0 then 0 else F (q - p) (if True then a else k q)) + (Finsupp.erase q k).sum fun r a => if a = 0 then 0 else F (r - p) a) + F (q - p) (k q) = ((if k q = 0 then 0 else F (q - p) (k q)) + (Finsupp.erase q k).sum fun r a => if a = 0 then 0 else F (r - p) a) + F (q - p) a
  grind
#pace form_update
theorem starKernel_eq (own near : ℕ → ℕ) (h : norm1 δ ≤ 100) :
    starKernel d (byte δ.1) (byte δ.2.1) (byte δ.2.2) (own a) (near a) = starAt d own near δ a := by
  cells [starKernel.eq, starAt, children, ← filter_ne', sum_filter, ne_eq, ite_and]
#pace starKernel_eq
variable {own near : ℕ → ℕ}
theorem starAt_far (h : 1 < norm1 δ ∨ δ + step d = 0) : starAt d own near δ a = 0 := by
  rw [starAt, if_neg (by rintro rfl; simp [norm1] at h), zero_add]
  --> ⊢ (∑ e ∈ children d, if δ - step e = 0 then near a else 0) = 0
  refine sum_eq_zero fun e he => if_neg fun same => ?_
  --> e : Dir;  he : e ∈ children d;  same : δ - step e = 0  ⊢ False
  simp [sub_eq_zero.1 same, add_comm (step e), step_add_step_eq_zero, ne_of_mem_erase he] at h
#pace starAt_far
theorem form_star (h : own 0 = 0 ∧ near 0 = 0) : form (starAt d own near) k p = own (k p) + ∑ e ∈ children d, near (k (p + step e)) := by
  simp only [form, starAt, sum_add_distrib, sub_sub, sub_eq_zero]
  --> ⊢ ((∑ x ∈ k.support, if x = p then own (k x) else 0) + ∑ x ∈ k.support, ∑ x_1 ∈ children d, if x = p + step x_1 then near (k x) else 0) = …
  rw [sum_comm]
  --> ⊢ (… + ∑ y ∈ children d, ∑ x ∈ k.support, if x = p + step y then near (k x) else 0) = …
  exact congrArg₂ _ (by simp +contextual [h]) (sum_congr rfl (by simp +contextual [h]))
#pace form_star
theorem exists_counts (S : Finset Dir) {k : Dir → ℕ} {m : ℕ} (h : ∀ e, k e < m) :
    ∃ n : ℕ → ℕ, (∀ a, n a ≤ #S) ∧ ∑ a ∈ range m, n a = #S ∧ ∀ f : ℕ → ℕ, ∑ e ∈ S, f (k e) = ∑ a ∈ range m, n a * f a :=
  have maps : ∀ e ∈ S, k e ∈ range m := fun e _ => mem_range.2 (h e)
  ⟨fun a => #{e ∈ S | k e = a}, fun _ => card_filter_le .., (card_eq_sum_card_fiberwise maps).symm,
    fun f => by simp [← sum_fiberwise_of_maps_to' maps]⟩
#pace exists_counts
theorem J_far (h : 13 < norm1 δ) : J c t d δ a = 0 := by
  rw [J, atCell, influence.eq, if_pos (.inl ((distance_gt δ (by decide)).2 h))]
#pace J_far
@[simp] theorem J_std : J c t d δ 0 = 0 := by simp [J, atCell, influence.eq]
#pace J_std
theorem J_near (h : norm1 δ ≤ 13) : J c t d δ a = if δ + step d = 0 ∨ a = 0 then 0 else
    if t = 2 then starAt d (ownCharge c) (nearCharge c) δ a else atCell (storedInfluence c t d) δ a := by
  cells [J, influence.eq, gt_iff_lt, h.not_gt, false_or, starKernel_eq (ownCharge c) (nearCharge c)]
#pace J_near
theorem spread_far (h : 14 < norm1 δ) : spread c t d δ a = 0 :=
  sum_eq_zero fun e _ => J_far (by have := norm1_le_sub_step δ e; /-> this : norm1 δ ≤ norm1 (δ - step e) + 1  ⊢ 13 < norm1 (δ - step e) -/ omega)
#pace spread_far
theorem childInfluence_eq (h : norm1 δ ≤ 128) : childInfluence c t d (byte δ.1) (byte δ.2.1) (byte δ.2.2) a = spread c t d δ a := by
  cells [childInfluence.eq, spread, J, children, ← filter_ne', sum_filter, ne_eq]
#pace childInfluence_eq
theorem form_spread : form (spread c t d) k p = ∑ e ∈ children d, form (J c t e) k (p + step e) := by
  simp only [form, spread, sub_sub]
  --> ⊢ ∑ r ∈ k.support, ∑ x ∈ children d, J c t x (r - (p + step x)) (k r) = ∑ e ∈ children d, ∑ r ∈ k.support, J c t e (r - (p + step e)) (k r)
  exact sum_comm
#pace form_spread
@[simp] theorem form_back : form (J c t d) (k.update p a) (p + step d) = form (J c t d) k (p + step d) := by
  simpa [J_near] using form_update (F := J c t d) (q := p) (p := p + step d) J_std k a
#pace form_back
variable (facts : Facts) (hc : c < 2) (lt : ∀ r, k r < 5)
include facts hc lt
theorem form_shift (h : Shift k k' (p + step i)) (d : Dir) :
    letI u := p + step d
    form (J c 0 d) k' u ≤ form (J c 0 d) k u + shiftGain c 0 ∧ form (J c 1 d) k' u ≤ form (J c 1 d) k u + shiftGain c 1 ∧
      form (spread c 0 d) k' u ≤ form (spread c 0 d) k u + shiftGain c 2 := by
  rcases h with rfl | rfl
  --> lt : ∀ (r : Pt), k' r < 5
  --> ⊢ form (J c 0 d) k' (p + step d) ≤ form (J c 0 d) k' (p + step d) + shiftGain c 0 ∧ form (J c 1 d) k' (p + step d) ≤ form (J c 1 d) k' (p + step d) + shiftGain c 1 ∧ form (spread c 0 d) k' (p + step d) ≤ form (spread c 0 d) k' (p + step d) + shiftGain c 2
  · simp
  --> ⊢ form (J c 0 d) (k.update (p + step i) (shiftedClass (k (p + step i)))) (p + step d) ≤ … ∧ form (J c 1 d) (k.update (p + step i) (shiftedClass (k (p + step i)))) (p + step d) ≤ … ∧ form (spread c 0 d) (k.update (p + step i) (shiftedClass (k (p + step i)))) (p + step d) ≤ …
  have := norm1_step i
  --> this : norm1 (step i) = 1
  have gains := (checked% facts shiftsOk) c hc d d.2 i i.2 _ (lt (p + step i))
  --> gains : shiftsOk c (↑d) (↑i) (k (p + step i)) = 1
  cells [shiftsOk.eq, siblingAt_eq d i, childInfluence_eq] at gains
  have update (F) (h : ∀ δ, F δ 0 = 0) := form_update (F := F) (q := p + step i) (p := p + step d) (h _) k (shiftedClass (k (p + step i)))
  --> update : ∀ (F : Pt → ℕ → ℕ), (∀ (δ : Pt), F δ 0 = 0) → form F (k.update (p + step i) (shiftedClass (k (p + step i)))) (p + step d) + F (p + step i - (p + step d)) (k (p + step i)) = form F k (p + step d) + F (p + step i - (p + step d)) (shiftedClass (k (p + step i)))
  have := And.intro (update (J c 0 d) (by simp)) (And.intro (update (J c 1 d) (by simp)) (update (spread c 0 d) (by simp [spread])))
  simp only [add_sub_add_left_eq_sub, J.eq_1, atCell] at this
  omega
#pace form_shift
theorem census_le : censusUpper c (k p) (census k p d) ≤ baseUpper c + form (J c 2 d) k p := by
  obtain ⟨n, le, total, sums⟩ := exists_counts (children d) fun e => lt (p + step e)
  --> n : ℕ → ℕ;  le : ∀ (a : ℕ), n a ≤ #(children d);  total : ∑ a ∈ range 5, n a = #(children d)
  --> sums : ∀ (f : ℕ → ℕ), ∑ e ∈ children d, f (k (p + step e)) = ∑ a ∈ range 5, n a * f a
  simp only [card_children, ← Nat.lt_succ_iff, sum_range_succ, sum_range_zero, zero_add] at le total sums
  --> le : ∀ (a : ℕ), n a < Nat.succ 5;  total : n 0 + n 1 + n 2 + n 3 + n 4 = 5
  --> sums : ∀ (f : ℕ → ℕ), … = n 0 * f 0 + n 1 * f 1 + n 2 * f 2 + n 3 * f 3 + n 4 * f 4
  have := (checked% facts chargesOk) c hc _ (lt p) _ (le 0) _ (le 1) _ (le 2) _ (le 3) _ (le 4)
  --> this : chargesOk c (k p) (n 0) (n 1) (n 2) (n 3) (n 4) = 1
  simp only [chargesOk.eq, holds_iff, total, ← sums] at this
  --> this : ownCharge c 0 = 0 ∧ nearCharge c 0 = 0 ∧ (5 ≠ 5 ∨ censusUpper c (k p) (n 0 + n 1 * 6 + n 2 * 36 + n 3 * 216 + n 4 * 1296) ≤ baseUpper c + ownCharge c (k p) + ∑ e ∈ children d, nearCharge c (k (p + step e)))
  obtain ⟨own, near, bound⟩ := this
  --> own : ownCharge c 0 = 0;  near : nearCharge c 0 = 0
  --> bound : 5 ≠ 5 ∨ censusUpper c (k p) (n 0 + n 1 * 6 + n 2 * 36 + n 3 * 216 + n 4 * 1296) ≤ baseUpper c + ownCharge c (k p) + ∑ e ∈ children d, nearCharge c (k (p + step e))
  have charge : J c 2 d = starAt d (ownCharge c) (nearCharge c) := by
    ext δ a
    --> δ : Pt;  a : ℕ  ⊢ J c 2 d δ a = starAt d (ownCharge c) (nearCharge c) δ a
    have : starAt d (ownCharge c) (nearCharge c) δ 0 = 0 := by simp [starAt, own, near]
    clear * - this
    grind [J_far, J_near, starAt_far]
  rw [census, sums (6 ^ ·), charge, form_star ⟨own, near⟩, ← add_assoc]
  --> ⊢ censusUpper c (k p) (n 0 * 6 ^ 0 + n 1 * 6 ^ 1 + n 2 * 6 ^ 2 + n 3 * 6 ^ 3 + n 4 * 6 ^ 4) ≤ baseUpper c + ownCharge c (k p) + ∑ e ∈ children d, nearCharge c (k (p + step e))
  simpa using bound
#pace census_le
theorem form_source (ht : t < 2) (back : k (p - step d) = 3) : form (source c t d) k p ≤ form (J c t d) k p + kernelSpill c t := by
  have spill := (checked% facts spillOk) c hc t ht d d.2
  --> spill : spillOk c t ↑d = 1
  rw [spillOk.eq, holds_iff] at spill
  --> spill : ∑ i ∈ range 29791, kernelExcess c t (↑d) (i % 31 + 113) (i / 31 % 31 + 113) (i / 961 % 31 + 113) ≤ kernelSpill c t
  grw [← spill, ← sum_le_near k.support p _ fun δ h => by rw [atCell, kernelExcess.eq, if_pos ((distance_gt δ (by decide)).2 h)],
    form, form, ← sum_add_distrib]
  --> ⊢ ∑ r ∈ k.support, source c t d (r - p) (k r) ≤ ∑ x ∈ k.support, (J c t d (x - p) (k x) + atCell (kernelExcess c t ↑d) (x - p))
  clear spill
  refine sum_le_sum fun r _ => ?_
  --> r : Pt;  x✝ : r ∈ k.support
  --> ⊢ source c t d (r - p) (k r) ≤ J c t d (r - p) (k r) + atCell (kernelExcess c t ↑d) (r - p)
  rcases lt_or_ge 15 (norm1 (r - p)) with h | h
  --> h : 15 < norm1 (r - p)
  · simp [source, spread_far h.le]
  --> h : norm1 (r - p) ≤ 15
  cells [kernelExcess.eq, kernelSource.eq, childInfluence_eq, ← source.eq_1, gt_iff_lt, h.not_gt, if_false, J, ← tsub_le_iff_left]
  split_ifs with e
  --> e : r - p + step d = 0
  --> ⊢ source c t d (r - p) (k r) - influence c t (↑d) (byte (r - p).1) (byte (r - p).2.1) (byte (r - p).2.2) (k r) ≤ source c t d (r - p) 3 - influence c t (↑d) (byte (r - p).1) (byte (r - p).2.1) (byte (r - p).2.2) 3
  · rw [show k r = 3 by rw [← back]; congr 1; /-> ⊢ r = p - step d -/ linear_combination e]
  --> e : ¬r - p + step d = 0  ⊢ (long)
  · have := lt r
    --> this : k r < 5  ⊢ (long)
    interval_cases k r <;> simp only [le_max_iff, le_rfl, true_or, or_true]
#pace form_source
theorem costs_le (back : k (p - step d) = 3) :
    costGain c * ∑ e ∈ children d, form (J c 1 e) k (p + step e) ≤ 16777216 * (form (J c 0 d) k p + kernelSpill c 0) := by
  grw [← form_source facts hc lt (by decide) back, ← form_spread, form, form, mul_sum, mul_sum]
  --> ⊢ ∑ i ∈ k.support, costGain c * spread c 1 d (i - p) (k i) ≤ ∑ i ∈ k.support, 16777216 * source c 0 d (i - p) (k i)
  exact sum_le_sum fun r _ => by rw [source, if_pos rfl]; /-> r : Pt;  x✝ : r ∈ k.support  ⊢ costGain c * spread c 1 d (r - p) (k r) ≤ 16777216 * ((costGain c * spread c 1 d (r - p) (k r) + 16777215) / 16777216) -/ omega
#pace costs_le
theorem children_le (back : k (p - step d) = 3) :
    ∑ e ∈ children d, (form (J c 0 e) k (p + step e) + form (J c 2 e) k (p + step e)) ≤ form (J c 1 d) k p + kernelSpill c 1 := by
  grw [← form_source facts hc lt (by decide) back, sum_add_distrib, ← form_spread, ← form_spread]
  --> ⊢ form (spread c 0 d) k p + form (spread c 2 d) k p ≤ form (source c 1 d) k p
  simp [form, source, sum_add_distrib]
#pace children_le
end Apriori
end
end
section
namespace Apriori
open Finset
theorem le_div_succ (a b : ℕ) : (a : ℝ) / b ≤ (a / b + 1 : ℕ) := by
  simpa [Nat.floor_div_eq_div] using (Nat.lt_floor_add_one ((a : ℝ) / b)).le
#pace le_div_succ
theorem le_divideUp (a b : ℕ) : (a : ℝ) / (b + 1) ≤ ((a + b) / (b + 1) : ℕ) := by
  rw [div_le_iff₀ (by positivity)]
  --> ⊢ ↑a ≤ ↑((a + b) / (b + 1)) * (↑b + 1)
  exact_mod_cast (by linarith [Nat.lt_div_mul_add (a := a + b) b.add_one_pos] : a ≤ (a + b) / (b + 1) * (b + 1))
#pace le_divideUp
section sums
variable {ι : Type} [DecidableEq ι] {S : Finset ι} {x ℓ h d : ι → ℝ} {Q : ι → ι → ℝ} {θ : ℝ}
theorem pairs_mul (S : Finset ι) (a b : ι → ℝ) :
    ∑ i ∈ S, ∑ j ∈ S.erase i, a i * b j = (∑ i ∈ S, a i) * (∑ i ∈ S, b i) - ∑ i ∈ S, a i * b i := by
  rw [sum_mul_sum, ← sum_sub_distrib]
  --> ⊢ ∑ i ∈ S, ∑ j ∈ S.erase i, a i * b j = ∑ x ∈ S, (∑ j ∈ S, a x * b j - a x * b x)
  exact sum_congr rfl fun i hi => sum_erase_eq_sub hi
#pace pairs_mul
theorem pairs_mono {R : ι → ι → ℝ} (h : ∀ i ∈ S, ∀ j ∈ S, i ≠ j → Q i j ≤ R i j) :
    ∑ i ∈ S, ∑ j ∈ S.erase i, Q i j ≤ ∑ i ∈ S, ∑ j ∈ S.erase i, R i j :=
  sum_le_sum fun i hi => sum_le_sum fun j hj => h i hi j (mem_of_mem_erase hj) (ne_of_mem_erase hj).symm
#pace pairs_mono
theorem pairs_le {n : ℕ} (hn : #S ≤ n) (n1 : 1 ≤ n) (hx : ∀ i ∈ S, 0 ≤ x i) (hh : ∀ i ∈ S, 0 ≤ h i)
    (comm : ∀ i j, Q i j = Q j i) (hQ : ∀ i ∈ S, ∀ j ∈ S, i ≠ j → Q i j ≤ x i * h j) :
    n * ∑ i ∈ S, ∑ j ∈ S.erase i, Q i j ≤ (n - 1) * ((∑ i ∈ S, x i) * ∑ i ∈ S, h i) := by
  let a i := √(x i * h i)
  have sq (i) (hi : i ∈ S) : a i ^ 2 = x i * h i := Real.sq_sqrt (mul_nonneg (hx i hi) (hh i hi))
  have le (i) (hi : i ∈ S) (j) (hj : j ∈ S) (ne : i ≠ j) : Q i j ≤ a i * a j := by
    rcases le_total (Q i j) 0 with h0 | h0
    --> h0 : Q i j ≤ 0
    · exact h0.trans (by positivity)
    --> h0 : 0 ≤ Q i j
    have := mul_le_mul (hQ i hi j hj ne) (comm i j ▸ hQ j hj i hi ne.symm) h0 (mul_nonneg (hx i hi) (hh j hj))
    --> this : Q i j * Q i j ≤ x i * h j * (x j * h i)
    exact le_of_sq_le_sq (by rw [mul_pow, sq i hi, sq j hj]; linarith) (by positivity)
  have n0 : (0 : ℝ) ≤ n - 1 := by simpa
  have : (∑ i ∈ S, a i) ^ 2 ≤ n * ∑ i ∈ S, a i ^ 2 := by grw [sq_sum_le_card_mul_sum_sq, hn]
  grw [pairs_mono le, pairs_mul, ← sum_sq_le_sum_mul_sum_of_sq_le_mul S hx hh fun i hi => (sq i hi).le]
  --> ⊢ ↑n * ((∑ i ∈ S, a i) * ∑ i ∈ S, a i - ∑ i ∈ S, a i * a i) ≤ (↑n - 1) * (∑ i ∈ S, a i) ^ 2
  simp only [pow_two] at this
  --> this : (∑ i ∈ S, a i) * ∑ i ∈ S, a i ≤ ↑n * ∑ x ∈ S, a x * a x
  linarith
#pace pairs_le
theorem le_pairs (hQ : ∀ i ∈ S, ∀ j ∈ S, i ≠ j → θ * (x i * ℓ j) ≤ Q i j) :
    θ * ((∑ i ∈ S, x i) * (∑ i ∈ S, ℓ i) - ∑ i ∈ S, x i * ℓ i) ≤ ∑ i ∈ S, ∑ j ∈ S.erase i, Q i j := by
  rw [← pairs_mul]
  --> ⊢ θ * ∑ i ∈ S, ∑ j ∈ S.erase i, x i * ℓ j ≤ ∑ i ∈ S, ∑ j ∈ S.erase i, Q i j
  simpa only [mul_sum] using pairs_mono hQ
#pace le_pairs
/-- Each pair has two lower bounds. Those with slot `j` may all use the same one. -/
theorem le_pairs_at {j : ι} {R : ι → ι → ℝ} (hj : j ∈ S) (comm : ∀ i j, Q i j = Q j i)
    (hQ : ∀ i ∈ S, ∀ j ∈ S, i ≠ j → R i j + d i * ℓ j ≤ Q i j) :
    |∑ i ∈ S.erase j, R j i + d j * ∑ i ∈ S.erase j, ℓ i - (∑ i ∈ S.erase j, R i j + (∑ i ∈ S.erase j, d i) * ℓ j)| ≤
      ∑ i ∈ S, ∑ j ∈ S.erase i, Q i j - (∑ i ∈ S, ∑ j ∈ S.erase i, R i j + ∑ i ∈ S, ∑ j ∈ S.erase i, d i * ℓ j) := by
  let E i j := Q i j - (R i j + d i * ℓ j)
  have pos (i) (hi : i ∈ S) (j) (hj : j ∈ S.erase i) : 0 ≤ E i j := sub_nonneg.2 (hQ i hi j (mem_of_mem_erase hj) (ne_of_mem_erase hj).symm)
  have mem {i} (hi : i ∈ S.erase j) : i ∈ S ∧ j ∈ S.erase i := by clear * - hi hj; grind
  have row := And.intro (sum_nonneg (pos j hj)) (add_sum_erase _ (fun i => ∑ j ∈ S.erase i, E i j) hj)
  --> row : 0 ≤ ∑ i ∈ S.erase j, E j i ∧ ∑ j_1 ∈ S.erase j, E j j_1 + ∑ x ∈ S.erase j, ∑ j ∈ S.erase x, E x j = ∑ x ∈ S, ∑ j ∈ S.erase x, E x j
  have column := And.intro (sum_nonneg fun i hi => pos i (mem hi).1 j (mem hi).2)
    (sum_le_sum fun i hi => single_le_sum (pos i (mem hi).1) (mem hi).2)
  --> column : 0 ≤ ∑ i ∈ S.erase j, E i j ∧ ∑ i ∈ S.erase j, E i j ≤ ∑ i ∈ S.erase j, ∑ x ∈ S.erase i, E i x
  simp only [E, sum_sub_distrib, sum_add_distrib, comm _ j] at row column
  --> column : 0 ≤ ∑ x ∈ S.erase j, Q j x - (∑ x ∈ S.erase j, R x j + ∑ x ∈ S.erase j, d x * ℓ j) ∧ ∑ x ∈ S.erase j, Q j x - (∑ x ∈ S.erase j, R x j + ∑ x ∈ S.erase j, d x * ℓ j) ≤ ∑ x ∈ S.erase j, ∑ x_1 ∈ S.erase x, Q x x_1 - (∑ x ∈ S.erase j, ∑ x_1 ∈ S.erase x, R x x_1 + ∑ x ∈ S.erase j, ∑ x_1 ∈ S.erase x, d x * ℓ x_1)
  rw [mul_sum, sum_mul, abs_le]
  --> ⊢ -(∑ i ∈ S, ∑ j ∈ S.erase i, Q i j - …) ≤ ∑ i ∈ S.erase j, R j i + ∑ i ∈ S.erase j, d j * ℓ i - (∑ i ∈ S.erase j, R i j + ∑ i ∈ S.erase j, d i * ℓ j) ∧ ∑ i ∈ S.erase j, R j i + ∑ i ∈ S.erase j, d j * ℓ i - (∑ i ∈ S.erase j, R i j + ∑ i ∈ S.erase j, d i * ℓ j) ≤ ∑ i ∈ S, ∑ j ∈ S.erase i, Q i j - (∑ i ∈ S, ∑ j ∈ S.erase i, R i j + ∑ i ∈ S, ∑ j ∈ S.erase i, d i * ℓ j)
  constructor <;> linarith
#pace le_pairs_at
end sums
theorem mix_le {N N' D D' U U' s : ℝ} (h : N ≤ U * D) (h' : N' ≤ U' * D') (s0 : 0 ≤ s) (s1 : 0 ≤ 1 - s) (pos : 0 < D') (le : D' ≤ D)
    (anti : N * D' ≤ N' * D) : (1 - s) * N + s * N' ≤ ((1 - s) * U + s * U') * ((1 - s) * D + s * D') := by
  have := pos.trans_le le
  --> this : 0 < D
  grw [← (div_le_iff₀ this).2 h, ← (div_le_iff₀ pos).2 h']
  --> ⊢ (1 - s) * N + s * N' ≤ ((1 - s) * (N / D) + s * (N' / D')) * ((1 - s) * D + s * D')
  rw [← sub_nonneg] at le
  --> le : 0 ≤ D - D'
  field_simp
  --> ⊢ ((1 - s) * N + s * N') * D * D' ≤ ((1 - s) * N * D' + s * N' * D) * ((1 - s) * D + s * D')
  linear_combination s * (1 - s) * (D - D') * anti
#pace mix_le
section convex
variable {ι : Type} [DecidableEq ι] (q : ι → ι → ℝ) (S : Finset ι) (w0 w2 U : ℝ) (x : ι → ℝ) (ℓ : ι → ℕ → ℝ)
theorem InOrder.nonneg {ℓ : ℕ → ℝ} (h : InOrder ℓ) : 0 ≤ ℓ 0 ∧ 0 ≤ ℓ 1 ∧ 0 ≤ ℓ 2 ∧ 0 ≤ ℓ 3 := by grind [InOrder]
#pace InOrder.nonneg
theorem OnSide.inOrder {V v} (h : OnSide V v) : InOrder v := by
  obtain ⟨a, -, b, -, s, s0, s1, ⟨a1, a2, a3, a4, a5⟩, ⟨b1, b2, b3, b4, b5⟩, -, rfl⟩ := h
  --> a b : ℕ → ℝ;  s : ℝ;  s0 : s ≥ 0;  s1 : 0 ≤ 1 - s;  a1 : 3 / 4 * a 0 ≤ a 2;  a2 : a 2 ≤ a 1
  --> a3 : a 1 ≤ a 0;  a4 : a 0 ≤ 3 / 4;  a5 : 0 ≤ a 3;  b1 : 3 / 4 * b 0 ≤ b 2;  b2 : b 2 ≤ b 1
  --> b3 : b 1 ≤ b 0;  b4 : b 0 ≤ 3 / 4;  b5 : 0 ≤ b 3  ⊢ InOrder fun n => (1 - s) * a n + s * b n
  dsimp only [InOrder]
  --> ⊢ 3 / 4 * ((1 - s) * a 0 + s * b 0) ≤ (1 - s) * a 2 + s * b 2 ∧ (1 - s) * a 2 + s * b 2 ≤ (1 - s) * a 1 + s * b 1 ∧ (1 - s) * a 1 + s * b 1 ≤ (1 - s) * a 0 + s * b 0 ∧ (1 - s) * a 0 + s * b 0 ≤ 3 / 4 ∧ 0 ≤ (1 - s) * a 3 + s * b 3
  exact ⟨by linear_combination (1 - s) * a1 + s * b1, by gcongr, by gcongr, by linear_combination (1 - s) * a4 + s * b4, by positivity⟩
#pace OnSide.inOrder
variable {q S w0 w2 U x ℓ} (five : #S = 5) (hq : ∀ i j, 0 ≤ q i j ∧ 0 ≤ 1 - q i j) (inOrder : ∀ i ∈ S, InOrder (ℓ i))
include five hq inOrder
theorem pairSum_le_row {e : ι} (he : e ∈ S) : pairSum q S (ℓ · 0) ℓ ≤ (1 + ∑ i ∈ S, ℓ i 0) * rowSum q S ℓ e := by
  have row (i) : 3 / 4 * ∑ j ∈ S.erase i, ℓ j 0 ≤ rowSum q S ℓ i ∧ rowSum q S ℓ i ≤ ∑ j ∈ S.erase i, ℓ j 0 := by
    rw [mul_sum]
    --> ⊢ ∑ i ∈ S.erase i, 3 / 4 * ℓ i 0 ≤ rowSum q S ℓ i ∧ rowSum q S ℓ i ≤ ∑ j ∈ S.erase i, ℓ j 0
    constructor <;> refine sum_le_sum fun j hj => ?_ <;> obtain ⟨⟨_, _⟩, a, b, c, -⟩ := And.intro (hq i j) (inOrder j (mem_of_mem_erase hj))
    --> j : ι;  hj : j ∈ S.erase i;  left✝ : 0 ≤ q i j;  right✝ : 0 ≤ 1 - q i j;  a : 3 / 4 * ℓ j 0 ≤ ℓ j 2
    --> b : ℓ j 2 ≤ ℓ j 1;  c : ℓ j 1 ≤ ℓ j 0  ⊢ 3 / 4 * ℓ j 0 ≤ (1 - q i j) * ℓ j 1 + q i j * ℓ j 2
    exacts [by linear_combination a + (1 - q i j) * b, by linear_combination c + q i j * b]
  have pos (i) (hi : i ∈ S.erase e) := (inOrder i (mem_of_mem_erase hi)).nonneg.1
  --> pos : ∀ i ∈ S.erase e, 0 ≤ ℓ i 0
  have rest := sum_le_sum fun i hi => mul_le_mul_of_nonneg_left ((row i).2.trans_eq (sum_erase_eq_sub (mem_of_mem_erase hi))) (pos i hi)
  --> rest : ∑ i ∈ S.erase e, ℓ i 0 * rowSum q S ℓ i ≤ ∑ i ∈ S.erase e, ℓ i 0 * (∑ x ∈ S, ℓ x 0 - ℓ i 0)
  have squares := sq_sum_le_card_mul_sum_sq (s := S.erase e) (f := (ℓ · 0))
  --> squares : (∑ i ∈ S.erase e, ℓ i 0) ^ 2 ≤ ↑(#(S.erase e)) * ∑ i ∈ S.erase e, ℓ i 0 ^ 2
  simp only [mul_sub, sum_sub_distrib, ← sum_mul, card_erase_of_mem he, five, sq, Nat.reduceSub, Nat.cast_ofNat] at rest squares
  --> rest : … ≤ (∑ x ∈ S.erase e, ℓ x 0) * ∑ x ∈ S, ℓ x 0 - ∑ x ∈ S.erase e, ℓ x 0 * ℓ x 0
  --> squares : (∑ i ∈ S.erase e, ℓ i 0) * ∑ i ∈ S.erase e, ℓ i 0 ≤ 4 * ∑ x ∈ S.erase e, ℓ x 0 * ℓ x 0
  simp only [pairSum, ← add_sum_erase _ _ he] at rest ⊢
  --> rest : … ≤ (∑ x ∈ S.erase e, ℓ x 0) * (ℓ e 0 + ∑ x ∈ S.erase e, ℓ x 0) - ∑ x ∈ S.erase e, ℓ x 0 * ℓ x 0
  --> ⊢ ℓ e 0 * rowSum q S ℓ e + ∑ x ∈ S.erase e, ℓ x 0 * rowSum q S ℓ x ≤ (1 + (ℓ e 0 + ∑ i ∈ S.erase e, ℓ i 0)) * rowSum q S ℓ e
  have := sum_nonneg pos
  --> this : 0 ≤ ∑ i ∈ S.erase e, ℓ i 0
  linear_combination rest + squares / 4 + (∑ i ∈ S.erase e, ℓ i 0) * ((inOrder e he).2.2.2.1 + (row e).1) + (row e).1
#pace pairSum_le_row
/-- `P / (1 + L)` is least when the messages are. -/
theorem pairs_ratio (h : ∀ i ∈ S, ℓ i 0 ≤ x i) : (1 + ∑ i ∈ S, x i) * pairSum q S (ℓ · 0) ℓ ≤ (1 + ∑ i ∈ S, ℓ i 0) * pairSum q S x ℓ := by
  have := sum_le_sum fun i hi => mul_le_mul_of_nonneg_left (pairSum_le_row five hq inOrder hi) (sub_nonneg.2 (h i hi))
  --> this : ∑ i ∈ S, (x i - ℓ i 0) * pairSum q S (fun x => ℓ x 0) ℓ ≤ ∑ i ∈ S, (x i - ℓ i 0) * ((1 + ∑ i ∈ S, ℓ i 0) * rowSum q S ℓ i)
  simp only [sub_mul, sum_sub_distrib, ← sum_mul, mul_left_comm _ (1 + S.sum _ : ℝ), ← mul_sum, ← pairSum.eq_1] at this
  --> this : (∑ i ∈ S, x i) * pairSum q S (fun x => ℓ x 0) ℓ - (∑ x ∈ S, ℓ x 0) * pairSum q S (fun x => ℓ x 0) ℓ ≤ (1 + ∑ x ∈ S, ℓ x 0) * (pairSum q S x ℓ - pairSum q S (fun x => ℓ x 0) ℓ)
  linarith
#pace pairs_ratio
theorem UpperOk.mix {m : ι → ℕ → ℝ} {e : ι} {s : ℝ} (h : UpperOk q S w0 w2 U m) (h' : UpperOk q S w0 w2 U ℓ) (same : ∀ i ≠ e, m i = ℓ i)
    (le : ∀ i, ∀ n < 3, ℓ i n ≤ m i n) (pos : 0 < w0) (hw : w2 = 0 ∨ w2 = 1 ∧ w0 = 1) (s0 : 0 ≤ s) (s1 : 0 ≤ 1 - s) :
    UpperOk q S w0 w2 U fun i n => (1 - s) * m i n + s * ℓ i n := by
  have linear : pairSum q S (fun i => (1 - s) * m i 0 + s * ℓ i 0) (fun i n => (1 - s) * m i n + s * ℓ i n) =
      (1 - s) * pairSum q S (m · 0) m + s * pairSum q S (ℓ · 0) ℓ := by
    simp only [pairSum, rowSum, mul_sum, ← sum_add_distrib]
    --> ⊢ ∑ x ∈ S, ∑ i ∈ S.erase x, ((1 - s) * m x 0 + s * ℓ x 0) * ((1 - q x i) * ((1 - s) * m i 1 + s * ℓ i 1) + q x i * ((1 - s) * m i 2 + s * ℓ i 2)) = ∑ x ∈ S, ∑ x_1 ∈ S.erase x, ((1 - s) * (m x 0 * ((1 - q x x_1) * m x_1 1 + q x x_1 * m x_1 2)) + s * (ℓ x 0 * ((1 - q x x_1) * ℓ x_1 1 + q x x_1 * ℓ x_1 2)))
    refine sum_congr rfl fun i _ => sum_congr rfl fun j hj => ?_
    --> i : ι;  x✝ : i ∈ S;  j : ι;  hj : j ∈ S.erase i
    --> ⊢ ((1 - s) * m i 0 + s * ℓ i 0) * ((1 - q i j) * ((1 - s) * m j 1 + s * ℓ j 1) + q i j * ((1 - s) * m j 2 + s * ℓ j 2)) = (1 - s) * (m i 0 * ((1 - q i j) * m j 1 + q i j * m j 2)) + s * (ℓ i 0 * ((1 - q i j) * ℓ j 1 + q i j * ℓ j 2))
    obtain ne | ne := (ne_of_mem_erase hj).ne_or_ne e <;> rw [same _ ne] <;> ring
  have plain (i) (_ : i ∈ S) := le i 0 (by decide)
  --> plain : ∀ i ∈ S, ℓ i 0 ≤ m i 0
  have rows (i) : 0 ≤ rowSum q S ℓ i ∧ rowSum q S ℓ i ≤ rowSum q S m i := by
    refine ⟨sum_nonneg fun j hj => ?_, sum_le_sum fun j hj => ?_⟩ <;>
      obtain ⟨⟨_, _⟩, -, _, _, -⟩ := And.intro (hq i j) (inOrder j (mem_of_mem_erase hj)).nonneg
    --> j : ι;  hj : j ∈ S.erase i;  left✝² : 0 ≤ q i j;  right✝ : 0 ≤ 1 - q i j;  left✝¹ : 0 ≤ ℓ j 1
    --> left✝ : 0 ≤ ℓ j 2  ⊢ 0 ≤ (1 - q i j) * ℓ j 1 + q i j * ℓ j 2
    exacts [by positivity, by grw [le j 1 (by decide), le j 2 (by decide)]]
  have E0 := sum_nonneg fun i hi => (inOrder i hi).nonneg.1
  --> E0 : 0 ≤ ∑ i ∈ S, ℓ i 0
  have P0 : 0 ≤ pairSum q S (ℓ · 0) ℓ := sum_nonneg fun i hi => mul_nonneg (inOrder i hi).nonneg.1 (rows i).1
  have P1 : pairSum q S (ℓ · 0) ℓ ≤ pairSum q S (m · 0) ℓ := sum_le_sum fun i hi => mul_le_mul_of_nonneg_right (plain i hi) (rows i).1
  have P2 : pairSum q S (m · 0) ℓ ≤ pairSum q S (m · 0) m :=
    sum_le_sum fun i hi => mul_le_mul_of_nonneg_left (rows i).2 ((inOrder i hi).nonneg.1.trans (plain i hi))
  have : 0 ≤ w2 := by clear * - hw; grind
  simp only [UpperOk, linear, sum_add_distrib, ← mul_sum]
  --> ⊢ 1 + w2 * ((1 - s) * ∑ i ∈ S, m i 0 + s * ∑ i ∈ S, ℓ i 0) ≤ (U + ((1 - s) * ∑ i ∈ S, m i 3 + s * ∑ i ∈ S, ℓ i 3)) * (w0 + ((1 - s) * ∑ i ∈ S, m i 0 + s * ∑ i ∈ S, ℓ i 0) + w2 * ((1 - s) * pairSum q S (fun x => m x 0) m + s * pairSum q S (fun x => ℓ x 0) ℓ) / 2)
  refine (le_of_eq (by ring)).trans ((mix_le h h' s0 s1 (by positivity) (by grw [sum_le_sum plain, P1, P2]) ?_).trans_eq (by ring))
  --> ⊢ (1 + w2 * ∑ i ∈ S, m i 0) * (w0 + ∑ i ∈ S, ℓ i 0 + w2 * pairSum q S (fun x => ℓ x 0) ℓ / 2) ≤ (1 + w2 * ∑ i ∈ S, ℓ i 0) * (w0 + ∑ i ∈ S, m i 0 + w2 * pairSum q S (fun x => m x 0) m / 2)
  obtain rfl | ⟨rfl, rfl⟩ := hw
  --> h : UpperOk q S w0 0 U m;  h' : UpperOk q S w0 0 U ℓ;  this : 0 ≤ 0
  --> ⊢ (1 + 0 * ∑ i ∈ S, m i 0) * (w0 + ∑ i ∈ S, ℓ i 0 + 0 * pairSum q S (fun x => ℓ x 0) ℓ / 2) ≤ (1 + 0 * ∑ i ∈ S, ℓ i 0) * (w0 + ∑ i ∈ S, m i 0 + 0 * pairSum q S (fun x => m x 0) m / 2)
  · linear_combination sum_le_sum plain
  --> this : 0 ≤ 1;  pos : 0 < 1;  h : UpperOk q S 1 1 U m;  h' : UpperOk q S 1 1 U ℓ
  --> ⊢ (1 + 1 * ∑ i ∈ S, m i 0) * (1 + ∑ i ∈ S, ℓ i 0 + 1 * pairSum q S (fun x => ℓ x 0) ℓ / 2) ≤ (1 + 1 * ∑ i ∈ S, ℓ i 0) * (1 + ∑ i ∈ S, m i 0 + 1 * pairSum q S (fun x => m x 0) m / 2)
  · linear_combination (pairs_ratio five hq inOrder plain + (1 + ∑ i ∈ S, ℓ i 0) * P2) / 2
#pace UpperOk.mix
omit inOrder in
theorem upperOk_of_vertices [Fintype ι] {V : ι → Set (ℕ → ℝ)} (sides : ∀ i, OnSide (V i) (ℓ i)) (pos : 0 < w0)
    (hw : w2 = 0 ∨ w2 = 1 ∧ w0 = 1) (ok : ∀ m : ι → ℕ → ℝ, (∀ i, m i ∈ V i) → UpperOk q S w0 w2 U m) : UpperOk q S w0 w2 U ℓ := by
  suffices ∀ (T : Finset ι) (m : ι → ℕ → ℝ), (∀ i, InOrder (m i) ∧ if i ∈ T then m i = ℓ i else m i ∈ V i) → UpperOk q S w0 w2 U m from
    this univ ℓ fun i => by simp [(sides i).inOrder]
  intro T m h
  --> T : Finset ι;  m : ι → ℕ → ℝ;  h : ∀ (i : ι), InOrder (m i) ∧ if i ∈ T then m i = ℓ i else m i ∈ V i
  induction T using Finset.induction generalizing m with
  --> h : ∀ (i : ι), InOrder (m i) ∧ if i ∈ ∅ then m i = ℓ i else m i ∈ V i
  | empty => exact ok m fun i => (h i).2
  | insert e T he ih =>
    --> e : ι;  he : e ∉ T
    --> ih : ∀ (m : ι → ℕ → ℝ), (∀ (i : ι), InOrder (m i) ∧ if i ∈ T then m i = ℓ i else m i ∈ V i) → UpperOk q S w0 w2 U m
    --> h : ∀ (i : ι), InOrder (m i) ∧ if i ∈ insert e T then m i = ℓ i else m i ∈ V i
    obtain ⟨a, ha, b, hb, s, s0, s1, ta, tb, le, eq⟩ := sides e
    --> a : ℕ → ℝ;  ha : a ∈ V e;  b : ℕ → ℝ;  hb : b ∈ V e;  s : ℝ;  s0 : s ≥ 0;  s1 : 0 ≤ 1 - s
    --> ta : InOrder a;  tb : InOrder b;  le : ∀ n < 3, b n ≤ a n
    --> eq : ℓ e = fun n => (1 - s) * a n + s * b n
    have vertex (v) (_ : v ∈ V e) (_ : InOrder v) := ih (Function.update m e v) (by clear hq; /-> v : ℕ → ℝ;  x✝¹ : v ∈ V e;  x✝ : InOrder v  ⊢ ∀ (i : ι), InOrder (Function.update m e v i) ∧ if i ∈ T then Function.update m e v i = ℓ i else Function.update m e v i ∈ V i -/ grind)
    --> vertex : ∀ v ∈ V e, InOrder v → UpperOk q S w0 w2 U (Function.update m e v)
    have mixed := (vertex a ha ta).mix (e := e) five hq (by grind) (vertex b hb tb) (by grind)
      (fun i => by by_cases same : i = e <;> simp +contextual [same, le]) pos hw s0 s1
    --> mixed : UpperOk q S w0 w2 U fun i n => (1 - s) * Function.update m e a i n + s * Function.update m e b i n
    convert mixed using 3 with i n
    --> i : ι;  n : ℕ  ⊢ m i n = (1 - s) * Function.update m e a i n + s * Function.update m e b i n
    rcases eq_or_ne i e with rfl | ne
    --> he : i ∉ T
    --> h : ∀ (i_1 : ι), InOrder (m i_1) ∧ if i_1 ∈ insert i T then m i_1 = ℓ i_1 else m i_1 ∈ V i_1
    --> ha : a ∈ V i;  hb : b ∈ V i;  eq : ℓ i = fun n => (1 - s) * a n + s * b n
    --> vertex : ∀ v ∈ V i, InOrder v → UpperOk q S w0 w2 U (Function.update m i v)
    --> mixed : UpperOk q S w0 w2 U fun i_1 n => (1 - s) * Function.update m i a i_1 n + s * Function.update m i b i_1 n
    --> ⊢ m i n = (1 - s) * Function.update m i a i n + s * Function.update m i b i n
    exacts [by simp [(if_pos (mem_insert_self ..)).mp (h i).2, eq], by simp [ne, sub_mul]]
#pace upperOk_of_vertices
end convex
theorem damped_mono {a b : ℝ} (a0 : 0 ≤ a) (h : a ≤ b) : a / (1 + 3 / 8 * a) ≤ b / (1 + 3 / 8 * b) := by
  rw [div_le_div_iff₀] <;> linarith
#pace damped_mono
/-- A ratio of linear functions is largest at an end. -/
theorem ratio_le_end {a r b s x W : ℝ} (b0 : 0 < b) (s0 : 0 ≤ s) (x0 : 0 ≤ x) (hx : 0 ≤ W - x) :
    letI z := if s * a ≤ r * b then W else 0
    (a + r * x) / (b + s * x) ≤ (a + r * z) / (b + s * z) := by
  have : 0 ≤ W := by linarith
  rw [div_le_div_iff₀ (by positivity) (by positivity)]
  --> ⊢ (a + r * x) * … ≤ (a + r * if s * a ≤ r * b then W else 0) * (b + s * x)
  split_ifs with h
  --> h : s * a ≤ r * b  ⊢ (a + r * x) * (b + s * W) ≤ (a + r * W) * (b + s * x)
  exacts [by linear_combination (W - x) * h, by linear_combination x * (not_le.1 h).le]
#pace ratio_le_end
end Apriori
end
section
namespace Apriori
open Model Finset
variable (I : Inst) (p : Pt) (b j : Dir)
variable {I p b j} {T : Finset Dir} {i : Dir}
theorem closed_of_dead (h : I.edge p b = .dead) : Closed I p b := ⟨Inst.xv_dead h, Inst.given_not_live (by simp [h])⟩
#pace closed_of_dead
theorem xv_given_live (h : I.edge p j = .live) : (I.given p i).xv p j = ((I.set p .vac).given p i).x (p + step j) := by
  rw [Inst.xv_live (by exact h), Inst.given_set]
#pace xv_given_live
theorem w_given (ne : i ≠ j) : ((I.set p .vac).given p i).w (p + step j) = I.w (p + step j) := by simp [ne.symm]
#pace w_given
theorem closed_back (h : I.edge p j = .live) (hp : I.w p = .vac) : Closed I (p + step j) (opp j) :=
  have e := (I.edge_opp p j).trans h
  ⟨(Inst.xv_live e).trans (Inst.x_vac (by simpa)), (Inst.given_live e).trans (Inst.set_self (by simp [hp]))⟩
#pace closed_back
theorem SlotHigh.xv {h : ℝ} (high : SlotHigh I p j h) (hb : Closed I p b) (ne : j ≠ b) : I.xv p j ≤ h :=
  hb.given ▸ high b ne.symm
#pace SlotHigh.xv
theorem slotHigh_of {h : ℝ} (h0 : 0 ≤ h) (soft : I.edge p j = .soft → I.xp ≤ h)
    (live : I.edge p j = .live → ∀ i ≠ j, ((I.set p .vac).given p i).x (p + step j) ≤ h) : SlotHigh I p j h := by
  intro i hi
  --> i : Dir;  hi : i ≠ j  ⊢ (I.given p i).xv p j ≤ h
  cases e : I.edge p j
  --> e : I.edge p j = Link.dead
  exacts [(Inst.xv_dead (I := I.given p i) e).trans_le h0, (Inst.xv_soft (I := I.given p i) e).trans_le (soft e),
    (xv_given_live e).trans_le (live e i hi)]
#pace slotHigh_of
theorem slotHigh_of_weight {h : ℝ} (soft : I.edge p j = .soft → I.xp ≤ h) (hw : 1 / (I.w (p + step j)).w0 ≤ h) : SlotHigh I p j h :=
  slotHigh_of ((one_div_pos.2 (Wt.w0_pos _)).le.trans hw) soft fun _ _ ne => (Inst.x_le ..).trans (by rwa [w_given ne])
#pace slotHigh_of_weight
theorem slotLow_zero : SlotLow I p j 0 0 0 :=
  ⟨I.xv_nonneg .., fun i hi => ⟨Inst.xv_nonneg .., fun _ _ _ _ => by simpa using Inst.cyc_le_pair hi⟩⟩
#pace slotLow_zero
theorem slotLow_soft {x ℓ m : ℝ} (e : I.edge p j = .soft) (hx : x ≤ I.xp) (h : ℓ ≤ I.xp) (hm : m ≤ ℓ) : SlotLow I p j x ℓ m := by
  refine ⟨Inst.xv_soft e ▸ hx, fun i hi => ?_⟩
  --> i : Dir;  hi : i ≠ j
  --> ⊢ ℓ ≤ (I.given p i).xv p j ∧ ∀ q ≥ 0, 0 ≤ 1 - q → I.cyc p i j ≤ q / 2 * I.xv p i * ((I.set p Wt.vac).given p i).t (p + step j) → I.xv p i * (ℓ - q * (ℓ - m)) ≤ I.pair p i j - I.cyc p i j
  have := I.xv_nonneg p i
  --> this : 0 ≤ I.xv p i
  rw [Inst.pair, Inst.xv_soft (I := I.given p i) e, I.cyc_comm, Inst.cyc_not_std (by simp [e]), Inst.given_xp]
  --> ⊢ ℓ ≤ I.xp ∧ ∀ q ≥ 0, 0 ≤ 1 - q → 0 ≤ … → I.xv p i * (ℓ - q * (ℓ - m)) ≤ I.xv p i * I.xp - 0
  exact ⟨h, fun q _ _ _ => by linear_combination I.xv p i * (h + q * hm)⟩
#pace slotLow_soft
theorem net_comm (I : Inst) (p i j) : I.pair p i j - I.cyc p i j = I.pair p j i - I.cyc p j i := by
  rw [I.pair_comm, I.cyc_comm]
#pace net_comm
theorem L_P_on (h : ∀ e ∉ T, I.xv p e = 0) :
    I.L p = ∑ i ∈ T, I.xv p i ∧ 2 * I.P p = ∑ i ∈ T, ∑ j ∈ T.erase i, (I.pair p i j - I.cyc p i j) := by
  have zero {i j} (hi : i ∉ T) (ne : i ≠ j) : I.pair p i j - I.cyc p i j = 0 := by
    have : I.pair p i j = 0 := by rw [Inst.pair, h i hi, zero_mul]
    linarith [I.cyc_nonneg p i j, I.cyc_le_pair (v := p) ne]
  rw [I.L_eq, I.two_P_eq]
  --> ⊢ ∑ j, I.xv p j = ∑ i ∈ T, I.xv p i ∧ ∑ i, ∑ j ∈ univ.erase i, (I.pair p i j - I.cyc p i j) = …
  refine ⟨(sum_subset T.subset_univ fun e _ => h e).symm, (sum_subset_zero_on_sdiff T.subset_univ ?_ fun i _ => ?_).symm⟩
  --> ⊢ ∀ x ∈ univ \ T, ∑ j ∈ univ.erase x, (I.pair p x j - I.cyc p x j) = 0
  · exact fun i hi => sum_eq_zero fun j hj => zero (mem_sdiff.1 hi).2 (ne_of_mem_erase hj).symm
  --> i : Dir;  x✝ : i ∈ T
  --> ⊢ ∑ j ∈ T.erase i, (I.pair p i j - I.cyc p i j) = ∑ j ∈ univ.erase i, (I.pair p i j - I.cyc p i j)
  · exact sum_subset (erase_subset_erase _ T.subset_univ) fun j hj hT =>
      (net_comm ..).trans (zero (by simpa [ne_of_mem_erase hj] using hT) (ne_of_mem_erase hj))
#pace L_P_on
theorem Closed.zero (h : Closed I p b) : ∀ e ∉ univ.erase b, I.xv p e = 0 := by simpa using h.xv
#pace Closed.zero
theorem sums_of_high {n : ℕ} {h : Dir → ℝ} {H : ℝ} (hb : Closed I p b) (bT : b ∉ T) (zero : ∀ e ∉ T, I.xv p e = 0)
    (hn : #T ≤ n) (n1 : 1 ≤ n) (high : ∀ e ∈ T, SlotHigh I p e (h e)) (hH : ∑ e ∈ T, h e ≤ H) : Sums I p n H := by
  obtain ⟨hL, hP⟩ := L_P_on zero
  --> hL : I.L p = ∑ i ∈ T, I.xv p i
  --> hP : 2 * I.P p = ∑ i ∈ T, ∑ j ∈ T.erase i, (I.pair p i j - I.cyc p i j)
  have le (e) (he : e ∈ T) := (high e he).xv hb (ne_of_mem_of_not_mem he bT)
  --> le : ∀ e ∈ T, I.xv p e ≤ h e
  have key := pairs_le hn n1 (fun i _ => I.xv_nonneg p i) (fun i hi => (I.xv_nonneg p i).trans (le i hi)) (net_comm I p)
    fun i _ j hj ne => (sub_le_self _ (I.cyc_nonneg ..)).trans (mul_le_mul_of_nonneg_left (high j hj i ne) (I.xv_nonneg ..))
  --> key : ↑n * ∑ i ∈ T, ∑ j ∈ T.erase i, (I.pair p i j - I.cyc p i j) ≤ (↑n - 1) * ((∑ i ∈ T, I.xv p i) * ∑ i ∈ T, h i)
  have : (0 : ℝ) ≤ n - 1 := by simpa
  have := I.L_nonneg p
  --> this : 0 ≤ I.L p
  grw [← hL, ← hP, hH] at key
  --> key : ↑n * (2 * I.P p) ≤ (↑n - 1) * (I.L p * H)
  exact ⟨hL ▸ (sum_le_sum le).trans hH, by field_simp; /-> ⊢ I.P p * ↑n * 2 ≤ (↑n - 1) * H * I.L p -/ linarith⟩
#pace sums_of_high
theorem x_le_of_low {q : Dir → Dir → ℝ} {ℓ : Dir → ℕ → ℝ} {U : ℝ} (hb : Closed I p b) (hq : ∀ i j, 0 ≤ q i j ∧ 0 ≤ 1 - q i j)
    (cyc : ∀ {i j}, i ≠ j → I.cyc p i j ≤ q i j / 2 * I.xv p i * ((I.set p .vac).given p i).t (p + step j))
    (inOrder : ∀ e ∈ univ.erase b, InOrder (ℓ e)) (low : ∀ e ∈ univ.erase b, SlotLow I p e (ℓ e 0) (ℓ e 1) (ℓ e 2))
    (ok : UpperOk q (univ.erase b) (I.w p).w0 (I.w p).w2 U ℓ) (U0 : 0 ≤ U) : I.x p ≤ U + ∑ e ∈ univ.erase b, ℓ e 3 := by
  obtain ⟨hL, hP⟩ := L_P_on hb.zero
  --> hL : I.L p = ∑ i ∈ univ.erase b, I.xv p i
  --> hP : 2 * I.P p = ∑ i ∈ univ.erase b, ∑ j ∈ (univ.erase b).erase i, (I.pair p i j - I.cyc p i j)
  have total := sum_le_sum fun e he => (low e he).1
  --> total : ∑ i ∈ univ.erase b, ℓ i 0 ≤ ∑ i ∈ univ.erase b, I.xv p i
  have ratio := pairs_ratio (by simp) hq inOrder fun e he => (low e he).1
  --> ratio : (1 + ∑ i ∈ univ.erase b, I.xv p i) * pairSum q (univ.erase b) (fun x => ℓ x 0) ℓ ≤ (1 + ∑ i ∈ univ.erase b, ℓ i 0) * pairSum q (univ.erase b) (I.xv p) ℓ
  have pairs : pairSum q (univ.erase b) (I.xv p) ℓ ≤ 2 * I.P p := by
    refine hP ▸ sum_le_sum fun i _ => (mul_sum ..).trans_le (sum_le_sum fun j hj => ?_)
    --> i : Dir;  x✝ : i ∈ univ.erase b;  j : Dir;  hj : j ∈ (univ.erase b).erase i
    --> ⊢ I.xv p i * ((1 - q i j) * ℓ j 1 + q i j * ℓ j 2) ≤ I.pair p i j - I.cyc p i j
    have ne := (ne_of_mem_erase hj).symm
    --> ne : i ≠ j
    linear_combination ((low j (mem_of_mem_erase hj)).2 i ne).2 _ (hq i j).1 (hq i j).2 (cyc ne)
  have Λ0 := sum_nonneg fun e he => (inOrder e he).nonneg.1
  --> Λ0 : 0 ≤ ∑ i ∈ univ.erase b, ℓ i 0
  replace U0 := add_nonneg U0 (sum_nonneg fun e he => (inOrder e he).nonneg.2.2.2)
  --> U0 : 0 ≤ U + ∑ i ∈ univ.erase b, ℓ i 3
  rw [← hL] at total ratio
  --> total : ∑ i ∈ univ.erase b, ℓ i 0 ≤ I.L p;  ratio : (1 + I.L p) * … ≤ …
  rw [Inst.x, div_le_iff₀ (I.D_pos p), Inst.D, Wt.total]
  --> ⊢ (I.w p).w1 + (I.w p).w2 * I.L p ≤ (U + ∑ e ∈ univ.erase b, ℓ e 3) * ((I.w p).w0 + (I.w p).w1 * I.L p + (I.w p).w2 * I.P p)
  unfold UpperOk at ok
  --> ok : 1 + (I.w p).w2 * ∑ i ∈ univ.erase b, ℓ i 0 ≤ (U + ∑ i ∈ univ.erase b, ℓ i 3) * ((I.w p).w0 + ∑ i ∈ univ.erase b, ℓ i 0 + (I.w p).w2 * pairSum q (univ.erase b) (fun x => ℓ x 0) ℓ / 2)
  generalize ∑ e ∈ univ.erase b, ℓ e 0 = Λ, U + ∑ e ∈ univ.erase b, ℓ e 3 = V at *
  --> Λ V : ℝ
  --> ok : 1 + (I.w p).w2 * Λ ≤ V * ((I.w p).w0 + Λ + (I.w p).w2 * pairSum q (univ.erase b) (fun x => ℓ x 0) ℓ / 2)
  --> total : Λ ≤ I.L p
  --> ratio : (1 + I.L p) * pairSum q (univ.erase b) (fun x => ℓ x 0) ℓ ≤ (1 + Λ) * pairSum q (univ.erase b) (I.xv p) ℓ
  --> Λ0 : 0 ≤ Λ;  U0 : 0 ≤ V
  --> ⊢ (I.w p).w1 + (I.w p).w2 * I.L p ≤ V * ((I.w p).w0 + (I.w p).w1 * I.L p + (I.w p).w2 * I.P p)
  have := I.L_nonneg p
  --> this : 0 ≤ I.L p
  cases e : I.w p <;> simp only [e, Wt.w0, Wt.w1, Wt.w2] at ok ⊢
  --> e : I.w p = Wt.vac
  --> ok : 1 + 0 * Λ ≤ V * (1 + Λ + 0 * pairSum q (univ.erase b) (fun x => ℓ x 0) ℓ / 2)
  --> ⊢ 0 + 0 * I.L p ≤ V * (1 + 0 * I.L p + 0 * I.P p)
  · linarith
  --> e : I.w p = Wt.std
  --> ok : 1 + 1 * Λ ≤ V * (1 + Λ + 1 * pairSum q (univ.erase b) (fun x => ℓ x 0) ℓ / 2)
  --> ⊢ 1 + 1 * I.L p ≤ V * (1 + 1 * I.L p + 1 * I.P p)
  · refine le_of_mul_le_mul_left ?_ (show 0 < 1 + Λ by positivity)
    --> ⊢ (1 + Λ) * (1 + 1 * I.L p) ≤ (1 + Λ) * (V * (1 + 1 * I.L p + 1 * I.P p))
    linear_combination (1 + I.L p) * ok + V / 2 * (ratio + (1 + Λ) * pairs)
  --> pos✝ : 0 < μ✝;  e : I.w p = Wt.trail μ✝ pos✝
  --> ok : 1 + 0 * Λ ≤ V * (μ✝ + Λ + 0 * pairSum q (univ.erase b) (fun x => ℓ x 0) ℓ / 2)
  --> ⊢ 1 + 0 * I.L p ≤ V * (μ✝ + 1 * I.L p + 0 * I.P p)
  · linear_combination ok + V * total
#pace x_le_of_low
end Apriori
end
section
noncomputable section
namespace Apriori
open Model Word Numerics Finset
variable {c a n : ℕ} {w : Wt} {I : Inst} {k : Pt →₀ ℕ} {p : Pt} {i j : Dir}
theorem pendant_le : (pendant : ℝ) / 4096 ≤ 1 := by grw [show pendant ≤ 4096 by decide]; /-> ⊢ ↑4096 / 4096 ≤ 1 -/ norm_num
#pace pendant_le
theorem InClass.of (h : (classMuLo c a ≤ n ∧ n ≤ classMuHi c a) ∧ largestMessage c * n ≥ 68719476736) (hw : w.w0 = n / 4096)
    (kind : a < 5 ∧ (w = .std ↔ a = 0) ∧ (w = .vac ↔ a = 3)) : InClass c a w := by
  rify at h
  --> h : (↑(classMuLo c a) ≤ ↑n ∧ ↑n ≤ ↑(classMuHi c a)) ∧ 68719476736 ≤ ↑(largestMessage c) * ↑n
  exact ⟨kind.1, kind.2.1, kind.2.2, by linarith, by linarith, by rw [div_le_iff₀ w.w0_pos, hw]; /-> ⊢ 1 ≤ ↑(largestMessage c) / 16777216 * (↑n / 4096) -/ linarith⟩
#pace InClass.of
theorem InClass.w2 (h : InClass c a w) : ((if a = 0 then 1 else 0 : ℕ) : ℝ) = w.w2 := by
  have := h.std
  --> this : w = Wt.std ↔ a = 0
  cases w <;> simp_all
#pace InClass.w2
namespace Labels
variable (h : Labels c I k)
include h
theorem lt (p : Pt) : k p < 5 := (h.inClass p).lt
#pace lt
theorem constants : leastMessage c / 16777216 ≤ I.xp ∧ I.xp ≤ baseUpper c / 16777216 ∧ I.xp ≤ largestMessage c / 16777216 ∧
    largestMessage c ≤ 33554432 ∧ leastMessage c ≤ 4096 * lowest 0 4096 0 0 (5 * largestMessage c) 5 := by
  have := (checked% h.facts constantsOk) c h.hc
  --> this : constantsOk c = 1
  rw [constantsOk.eq, holds_iff, le_min_iff] at this
  --> this : (leastMessage c ≤ 4096 * pendant ∧ 4096 * pendant ≤ baseUpper c ∧ 4096 * pendant ≤ largestMessage c) ∧ largestMessage c ≤ 33554432 ∧ leastMessage c ≤ 4096 * lowest 0 4096 0 0 (5 * largestMessage c) 5
  obtain ⟨order, rest⟩ := this
  --> order : leastMessage c ≤ 4096 * pendant ∧ 4096 * pendant ≤ baseUpper c ∧ 4096 * pendant ≤ largestMessage c
  --> rest : largestMessage c ≤ 33554432 ∧ leastMessage c ≤ 4096 * lowest 0 4096 0 0 (5 * largestMessage c) 5
  rify at order
  --> order : ↑(leastMessage c) ≤ 4096 * ↑pendant ∧ 4096 * ↑pendant ≤ ↑(baseUpper c) ∧ 4096 * ↑pendant ≤ ↑(largestMessage c)
  refine ⟨?_, ?_, ?_, rest⟩ <;> linarith [h.xp]
#pace constants
theorem set (cls : InClass c a w) (cuts : maxCuts (k p) ≤ maxCuts a) : Labels c (I.set p w) (k.update p a) := by
  refine ⟨h.facts, h.hc, h.xp, h.wall, fun q => ?_, fun q => (h.cuts q).trans ?_⟩ <;> by_cases e : q = p <;>
    simp [e, cls, cuts, h.inClass]
#pace set
theorem inClass_vac : InClass c 3 .vac := by
  have := (checked% h.facts classesOk) c h.hc 5 (by decide)
  --> this : classesOk c 5 = 1
  rw [classesOk.eq, holds_iff, (by decide : ∀ c < 2, stageMu (8 * c + 5) = 4096) c h.hc, siteClass.eq] at this
  --> this : ((classMuLo c (if 5 = 0 then 0 else if 5 ≥ 5 then 3 else if stageMu (8 * c + 5) < 4096 then 1 else 2) ≤ 4096 ∧ 4096 ≤ classMuHi c (if 5 = 0 then 0 else if 5 ≥ 5 then 3 else if stageMu (8 * c + 5) < 4096 then 1 else 2)) ∧ largestMessage c * 4096 ≥ 68719476736) ∧ (classMuLo c 4 ≤ 4096 ∧ classMuHi c 4 ≥ 4096) ∧ largestMessage c * 4096 ≥ 68719476736
  exact .of this.1 (by simp) (by simp)
#pace inClass_vac
theorem vac (p : Pt) : Labels c (I.set p .vac) (k.update p 3) :=
  h.set h.inClass_vac ((by decide : ∀ a < 5, maxCuts a ≤ maxCuts 3) _ (h.lt p))
#pace vac
theorem given (p : Pt) (i : Dir) : ∃ k', Shift k k' (p + step i) ∧ Labels c (I.given p i) k' := by
  by_cases live : I.edge p i = .live
  swap; /-> live : ¬I.edge p i = Link.live -/ exact ⟨k, .inl rfl, by rwa [Inst.given_not_live live]⟩
  --> live : I.edge p i = Link.live
  have cls := h.inClass (p + step i)
  --> cls : InClass c (k (p + step i)) (I.w (p + step i))
  have table := (by decide : ∀ a < 5, maxCuts a ≤ maxCuts (shiftedClass a) ∧ shiftedClass a = if a = 0 then 4 else 3) _ cls.lt
  --> table : maxCuts (k (p + step i)) ≤ maxCuts (shiftedClass (k (p + step i))) ∧ shiftedClass (k (p + step i)) = if k (p + step i) = 0 then 4 else 3
  refine ⟨_, .inr rfl, Inst.given_live live ▸ h.set ?_ table.1⟩
  --> ⊢ InClass c (shiftedClass (k (p + step i))) (I.w (p + step i)).sh
  have := (checked% h.facts classesOk) c h.hc 0 (by decide)
  --> this : classesOk c 0 = 1
  rw [classesOk.eq, holds_iff] at this
  --> this : ((classMuLo c (siteClass c 0) ≤ stageMu (8 * c + 0) ∧ stageMu (8 * c + 0) ≤ classMuHi c (siteClass c 0)) ∧ largestMessage c * stageMu (8 * c + 0) ≥ 68719476736) ∧ (classMuLo c 4 ≤ 4096 ∧ classMuHi c 4 ≥ 4096) ∧ largestMessage c * 4096 ≥ 68719476736
  cases e : I.w (p + step i) <;> simp [table.2, ← cls.std, e, h.inClass_vac]
  --> e : I.w (p + step i) = Wt.std  ⊢ InClass c 4 (Wt.trail 1 Wt.sh._proof_1)
  exact .of this.2 (by simp) (by simp)
#pace given
theorem xv_vac (vac : k (p + step j) = 3) (hard : I.edge p j ≠ .soft) : I.xv p j = 0 := by
  cases e : I.edge p j
  --> e : I.edge p j = Link.dead
  exacts [Inst.xv_dead e, absurd e hard, (Inst.xv_live e).trans (Inst.x_vac (by rw [Inst.set_w, (h.inClass _).vac.2 vac, ite_self]))]
#pace xv_vac
theorem cyc_le {most : ℝ} (le : I.cyc p i j ≤ most) : I.cyc p i j ≤ c * (I.w (p + step j)).w2 * most := by
  by_cases std : I.w (p + step j) = .std
  swap; rw [I.cyc_comm, Inst.cyc_not_std (std ·.2), Wt.w2_eq_zero std]; /-> std : ¬I.w (p + step j) = Wt.std  ⊢ 0 ≤ ↑c * 0 * most -/ simp
  --> std : I.w (p + step j) = Wt.std
  have := h.hc
  --> this : c < 2
  interval_cases c
  --> h : Labels 0 I k;  this : 0 < 2  ⊢ I.cyc p i j ≤ ↑0 * (I.w (p + step j)).w2 * most
  exacts [by simp [Inst.cyc_of_nMax_eq_zero (h.wall rfl)], by simpa [std]]
#pace cyc_le
end Labels
variable {hit w0 w2 least most gain : ℕ} {x ℓ m : ℝ}
theorem lowAt_spec {low total : ℕ} (h : low ≤ lowAt hit w0 w2 total most n) (le : hit * w2 ≤ 2) :
    (low * (w0 * 4096 + total + w2 * ((n - 1) / (2 * n) * (most / 16777216) * total)) : ℝ) ≤ ((2 - hit * w2) * 8388608 + w2 * total) * 4096 := by
  rw [lowAt.eq] at h
  --> h : low ≤ have pairs := (n - 1) * most * total / (2 * n * 16777216) + 1; ((2 - hit * w2) * 8388608 + w2 * total) * 4096 / (w0 * 4096 + total + w2 * pairs)
  replace h := (Nat.cast_le (α := ℝ)).2 (Nat.mul_le_of_le_div _ _ _ h)
  --> h : ↑(low * (w0 * 4096 + total + w2 * (… + 1))) ≤ ↑(… * 4096)
  grw [Nat.cast_mul, Nat.cast_add, Nat.cast_mul w2, ← le_div_succ] at h
  --> h : ↑low * (↑(w0 * 4096 + total) + ↑w2 * (↑((n - 1) * most * total) / ↑(2 * n * 16777216))) ≤ …
  push_cast [le] at h
  --> h : ↑low * (↑w0 * 4096 + ↑total + ↑w2 * (↑(n - 1) * ↑most * ↑total / (2 * ↑n * 16777216))) ≤ ((2 - ↑hit * ↑w2) * 8388608 + ↑w2 * ↑total) * 4096
  grw [← h, show (n : ℝ) - 1 ≤ (n - 1 : ℕ) by cases n <;> simp]
  --> ⊢ ↑low * (↑w0 * 4096 + ↑total + ↑w2 * (↑(n - 1) / (2 * ↑n) * (↑most / 16777216) * ↑total)) ≤ ↑low * (↑w0 * 4096 + ↑total + ↑w2 * (↑(n - 1) * ↑most * ↑total / (2 * ↑n * 16777216)))
  exact le_of_eq (by ring)
#pace lowAt_spec
theorem le_x (lt : hit < 2) (cls : InClass c a (I.w p)) (ha : a ≠ 3) (hw : (I.w p).w0 ≤ w0 / 4096) (sums : Between I p n least most) :
    lowest hit w0 a least most n / 4096 ≤ I.x p - hit / 2 * (I.w p).w2 * I.t p := by
  have le : hit * (if a = 0 then 1 else 0) ≤ 2 := by split <;> omega
  have ok := (le_min_iff.1 (lowest.eq hit w0 a least most n).le).imp (lowAt_spec · le) (lowAt_spec · le)
  rw [cls.w2] at ok
  --> ok : ↑(lowest hit w0 a least most n) * (↑w0 * 4096 + ↑least + (I.w p).w2 * ((↑n - 1) / (2 * ↑n) * (↑most / 16777216) * ↑least)) ≤ ((2 - ↑hit * (I.w p).w2) * 8388608 + (I.w p).w2 * ↑least) * 4096 ∧ ↑(lowest hit w0 a least most n) * (↑w0 * 4096 + ↑most + (I.w p).w2 * ((↑n - 1) / (2 * ↑n) * (↑most / 16777216) * ↑most)) ≤ ((2 - ↑hit * (I.w p).w2) * 8388608 + (I.w p).w2 * ↑most) * 4096
  generalize lowest .. = low at ok
  --> low : ℕ;  ok : ↑low * … ≤ … ∧ ↑low * … ≤ …  ⊢ ↑low / 4096 ≤ I.x p - ↑hit / 2 * (I.w p).w2 * I.t p
  obtain ⟨lower, upper, hP⟩ := sums
  --> lower : ↑least / 16777216 ≤ I.L p;  upper : I.L p ≤ ↑most / 16777216
  --> hP : I.P p ≤ (↑n - 1) / (2 * ↑n) * (↑most / 16777216) * I.L p
  obtain ⟨s, s', s0, s0', total, e⟩ := Icc_subset_segment ⟨lower, upper⟩
  --> s s' : ℝ;  s0 : 0 ≤ s;  s0' : 0 ≤ s';  total : s + s' = 1
  --> e : s • (↑least / 16777216) + s' • (↑most / 16777216) = I.L p
  obtain rfl := eq_sub_of_add_eq total
  --> s0 : 0 ≤ 1 - s';  total : 1 - s' + s' = 1
  --> e : (1 - s') • (↑least / 16777216) + s' • (↑most / 16777216) = I.L p
  have w1 : (I.w p).w1 = 1 := by have := cls.vac.not.2 ha; revert this; /-> ⊢ ¬I.w p = Wt.vac → (I.w p).w1 = 1 -/ cases I.w p <;> simp
  have := (I.w p).w2_nonneg
  --> this : 0 ≤ (I.w p).w2
  rw [Inst.x, Inst.t, mul_one_div, ← sub_div, le_div_iff₀ (I.D_pos p), Inst.D, Wt.total, w1]
  --> ⊢ ↑low / 4096 * ((I.w p).w0 + 1 * I.L p + (I.w p).w2 * I.P p) ≤ 1 + (I.w p).w2 * I.L p - ↑hit / 2 * (I.w p).w2
  simp only [← e, smul_eq_mul] at hP ⊢
  --> hP : I.P p ≤ (↑n - 1) / (2 * ↑n) * (↑most / 16777216) * ((1 - s') * (↑least / 16777216) + s' * (↑most / 16777216))
  --> ⊢ ↑low / 4096 * ((I.w p).w0 + 1 * ((1 - s') * (↑least / 16777216) + s' * (↑most / 16777216)) + (I.w p).w2 * I.P p) ≤ 1 + (I.w p).w2 * ((1 - s') * (↑least / 16777216) + s' * (↑most / 16777216)) - ↑hit / 2 * (I.w p).w2
  linear_combination ((1 - s') * ok.1 + s' * ok.2) / 2 ^ 36 + low / 4096 * (hw + (I.w p).w2 * hP)
#pace le_x
theorem Labels.slotLow (h : Labels c I k) (live : I.edge p j = .live) (ok : LowsOk c w0 (k (p + step j)) least most gain n x ℓ m)
    (ha : k (p + step j) ≠ 3) (hw : (I.w (p + step j)).w0 ≤ w0 / 4096) (plain : Between (I.set p .vac) (p + step j) n least most)
    (sums : ∀ i ≠ j, Between ((I.set p .vac).given p i) (p + step j) n least (most + gain)) : SlotLow I p j x ℓ m := by
  have cls := h.inClass (p + step j)
  --> cls : InClass c (k (p + step j)) (I.w (p + step j))
  refine ⟨?_, fun i ne => ?_⟩
  --> ⊢ x ≤ I.xv p j
  · have := le_x (c := c) (w0 := w0) two_pos (by simpa) ha (by simpa) plain
    --> this : ↑(lowest 0 w0 (k (p + step j)) least most n) / 4096 ≤ (I.set p Wt.vac).x (p + step j) - ↑0 / 2 * ((I.set p Wt.vac).w (p + step j)).w2 * (I.set p Wt.vac).t (p + step j)
    rw [← Inst.xv_live live, Nat.cast_zero] at this
    --> this : … ≤ I.xv p j - 0 / 2 * … * (I.set p Wt.vac).t (p + step j)
    linarith [ok.1]
  --> i : Dir;  ne : i ≠ j
  --> ⊢ ℓ ≤ (I.given p i).xv p j ∧ ∀ q ≥ 0, 0 ≤ 1 - q → I.cyc p i j ≤ q / 2 * I.xv p i * ((I.set p Wt.vac).given p i).t (p + step j) → I.xv p i * (ℓ - q * (ℓ - m)) ≤ I.pair p i j - I.cyc p i j
  rw [← w_given ne] at cls hw
  --> hw : (((I.set p Wt.vac).given p i).w (p + step j)).w0 ≤ ↑w0 / 4096
  --> cls : InClass c (k (p + step j)) (((I.set p Wt.vac).given p i).w (p + step j))
  have low := And.intro (le_x two_pos cls ha hw (sums i ne)) (le_x h.hc cls ha hw (sums i ne))
  grw [← ok.2.1, ← ok.2.2, w_given ne, ← xv_given_live live, Nat.cast_zero] at low
  --> low : 4096 * ℓ / 4096 ≤ (I.given p i).xv p j - 0 / 2 * (I.w (p + step j)).w2 * ((I.set p Wt.vac).given p i).t (p + step j) ∧ 4096 * m / 4096 ≤ (I.given p i).xv p j - ↑c / 2 * (I.w (p + step j)).w2 * ((I.set p Wt.vac).given p i).t (p + step j)
  have x0 := I.xv_nonneg p i
  --> x0 : 0 ≤ I.xv p i
  exact ⟨by linarith, fun q _ _ le => by rw [Inst.pair]; /-> q : ℝ;  x✝¹ : q ≥ 0;  x✝ : 0 ≤ 1 - q;  le : I.cyc p i j ≤ q / 2 * I.xv p i * ((I.set p Wt.vac).given p i).t (p + step j)  ⊢ I.xv p i * (ℓ - q * (ℓ - m)) ≤ I.xv p i * (I.given p i).xv p j - I.cyc p i j -/ linear_combination I.xv p i * ((1 - q) * low.1 + q * low.2) + h.cyc_le le⟩
#pace Labels.slotLow
theorem hitShare_bounds (i j : Dir) : 0 ≤ hitShare i j ∧ 0 ≤ 1 - hitShare i j := by unfold hitShare; /-> ⊢ (0 ≤ if i = opp j then 1 / 2 else 1) ∧ 0 ≤ 1 - if i = opp j then 1 / 2 else 1 -/ split <;> norm_num
#pace hitShare_bounds
theorem exists_grid (U base : ℕ) (h : n ≤ 167772160) : ∃ m < 10241, 16384 * m ≤ U ∧ min (base + U) n ≤ min (base + 16384 * (m + 1)) n :=
  ⟨min (U / 16384) 10240, by lia⟩
#pace exists_grid
theorem Labels.polygon (h : Labels c I k) (ha : a < 6) {cut : ℕ} (hcut : cut = 0 ∨ cut = 1 ∧ a = 1) (U : ℕ) : letI n := 5 - a / 5
    ∃ ℓ, OnSide (vertices c a cut) ℓ ∧ ℓ 3 ≤ costGain c / 16777216 * (U / 16777216) ∧ (a = 5 ∨ ℓ 0 ≤ I.xp ∧ 7 * ℓ 1 ≤ 8 * ℓ 2) ∧
      (ℓ 0 ≤ 0 ∨ cut = 0 ∧ a % 5 ≠ 2 ∧ a % 5 ≠ 3 ∧ ∃ most ≥ min (sumConstant c n + U) (n * largestMessage c),
        LowsOk c (classMuHi c (a % 5)) (a % 5) 0 most (shiftGain c 1) n (ℓ 0) (ℓ 1) (ℓ 2)) := by
  obtain ⟨m, lt, below, above⟩ := exists_grid U (sumConstant c (5 - a / 5)) (Nat.mul_le_mul (Nat.sub_le 5 (a / 5)) h.constants.2.2.2.1)
  --> m : ℕ;  lt : m < 10241;  below : 16384 * m ≤ U
  --> above : min (sumConstant c (5 - a / 5) + U) ((5 - a / 5) * largestMessage c) ≤ min (sumConstant c (5 - a / 5) + 16384 * (m + 1)) ((5 - a / 5) * largestMessage c)
  have inOrder (v) (hv : v < vertexCount) : InOrder (vertexData c v · / 4096) := by
    have := holds_iff.1 ((vertexOk.eq ..).symm.trans ((checked% h.facts vertexOk) c h.hc v hv))
    --> this : 3 * vertexData c v 0 ≤ 4 * vertexData c v 2 ∧ vertexData c v 2 ≤ vertexData c v 1 ∧ vertexData c v 1 ≤ vertexData c v 0 ∧ vertexData c v 0 ≤ 3072
    rify at this
    --> this : 3 * ↑(vertexData c v 0) ≤ 4 * ↑(vertexData c v 2) ∧ ↑(vertexData c v 2) ≤ ↑(vertexData c v 1) ∧ ↑(vertexData c v 1) ≤ ↑(vertexData c v 0) ∧ ↑(vertexData c v 0) ≤ 3072
    exact ⟨by linarith, by linarith, by linarith, by linarith, by positivity⟩
  have := (checked% h.facts polygonOk) c h.hc a ha cut (by omega) m lt
  --> this : polygonOk c a cut m = 1
  rw [polygonOk.eq, if_neg (by omega)] at this
  obtain ⟨hu, hv, order, s1, cost, le, ok⟩ := holds_iff.1 this
  --> hu : Hint.polygonSide_0 c a cut m < vertexCount ∧ vertexClass (Hint.polygonSide_0 c a cut m) = a ∧ vertexCut (Hint.polygonSide_0 c a cut m) = cut
  --> hv : Hint.polygonSide_1 c a cut m < vertexCount ∧ vertexClass (Hint.polygonSide_1 c a cut m) = a ∧ vertexCut (Hint.polygonSide_1 c a cut m) = cut
  --> order : ∀ i < 3, vertexData c (Hint.polygonSide_1 c a cut m) i ≤ vertexData c (Hint.polygonSide_0 c a cut m) i
  --> s1 : ↑(Hint.polygonSide_2 c a cut m) / 1048576 ≤ 1
  --> cost : (1 - ↑(Hint.polygonSide_2 c a cut m) / 1048576) * (↑(vertexData c (Hint.polygonSide_0 c a cut m) 3) / 4096) + ↑(Hint.polygonSide_2 c a cut m) / 1048576 * (↑(vertexData c (Hint.polygonSide_1 c a cut m) 3) / 4096) ≤ ↑(costGain c) / 16777216 * (↑m / 1024)
  refine ⟨_, ⟨_, ⟨_, hu, rfl⟩, _, ⟨_, hv, rfl⟩, _, by positivity, sub_nonneg.2 s1, inOrder _ hu.1, inOrder _ hv.1,
    fun n hn => by beta_reduce; grw [order n hn], rfl⟩, cost.trans ?_, h.xp ▸ le, ok.imp_right fun ⟨a, b, c, ok⟩ => ⟨a, b, c, _, above, holds_iff.1 ok⟩⟩
  --> ⊢ ↑(costGain c) / 16777216 * (↑m / 1024) ≤ ↑(costGain c) / 16777216 * (↑U / 16777216)
  rify at below
  --> below : 16384 * ↑m ≤ ↑U
  linear_combination costGain c / 2 ^ 48 * below
#pace Labels.polygon
theorem exists_children (d : Dir) : ∃ f : Fin 5 ↪ Dir, children d = univ.map f ∧ ∀ i j, f i = opp (f j) ↔ i.val ^^^ 1 = j :=
  ⟨⟨fun n => if n < 4 then toDir (d / 2 * 2 + 2 + n) else d, by revert d; decide⟩, by revert d; /-> ⊢ ∀ (d : Dir), children d = map { toFun := fun n => if n < 4 then toDir (↑d / 2 * 2 + 2 + ↑n) else d, inj' := ⋯ } univ ∧ ∀ (i j : Fin 5), { toFun := fun n => if n < 4 then toDir (↑d / 2 * 2 + 2 + ↑n) else d, inj' := ⋯ } i = opp ({ toFun := fun n => if n < 4 then toDir (↑d / 2 * 2 + 2 + ↑n) else d, inj' := ⋯ } j) ↔ ↑i ^^^ 1 = ↑j -/ decide⟩
#pace exists_children
theorem Labels.upperOk (h : Labels c I k) {cls cut : Dir → ℕ} {ℓ : Dir → ℕ → ℝ} (sides : ∀ e, OnSide (vertices c (cls e) (cut e)) (ℓ e))
    (vac : k p ≠ 3) (few : ∑ e ∈ children j, cut e ≤ maxCuts (k p)) :
    UpperOk hitShare (children j) (I.w p).w0 (I.w p).w2 (censusUpper c (k p) (∑ e ∈ children j, 6 ^ cls e) / 16777216) ℓ := by
  refine upperOk_of_vertices (card_children j) hitShare_bounds sides (Wt.w0_pos _) (by cases I.w p <;> simp) fun m hm => ?_
  --> m : Dir → ℕ → ℝ;  hm : ∀ (i : Dir), m i ∈ vertices c (cls i) (cut i)
  --> ⊢ UpperOk hitShare (children j) (I.w p).w0 (I.w p).w2 … m
  choose v hv eq using hm
  --> v : Dir → ℕ
  --> hv : ∀ (i : Dir), v i ∈ {v | v < vertexCount ∧ vertexClass v = cls i ∧ vertexCut v = cut i}
  --> eq : ∀ (i : Dir), (fun v n => ↑(vertexData c v n) / 4096) (v i) = m i
  obtain rfl := funext eq
  --> eq : ∀ (i : Dir), … = (fun x => (fun v n => ↑(vertexData c v n) / 4096) (v x)) i
  --> ⊢ UpperOk hitShare (children j) (I.w p).w0 (I.w p).w2 … fun x => (fun v n => ↑(vertexData c v n) / 4096) (v x)
  obtain ⟨f, image, facing⟩ := exists_children j
  --> f : Fin 5 ↪ Dir;  image : children j = map f univ
  --> facing : ∀ (i j : Fin 5), f i = opp (f j) ↔ ↑i ^^^ 1 = ↑j
  have ok := (checked% h.facts tupleOk) c h.hc _ (hv (f 0)).1 _ (hv (f 1)).1 _ (hv (f 2)).1 _ (hv (f 3)).1 _ (hv (f 4)).1
  --> ok : tupleOk c (v (f 0)) (v (f 1)) (v (f 2)) (v (f 3)) (v (f 4)) = 1
  have unit (e) := (hv e).2.1 ▸ (by decide : ∀ v < vertexCount, censusUnit (vertexClass v) = 6 ^ vertexClass v) _ (hv e).1
  --> unit : ∀ (e : Dir), censusUnit (cls e) = 6 ^ cls e
  simp only [tupleOk.eq, holds_iff, (hv _).2, unit] at ok
  simp only [UpperOk, pairSum, rowSum, image, sum_map, ← map_erase, hitShare, facing, sum_erase_eq_sub (mem_univ (_ : Fin 5)),
    Fin.sum_univ_five, Fin.coe_ofNat_eq_mod, Nat.reduceMod, Nat.reduceXor, Nat.reduceEqDiff, ↓reduceIte] at few ⊢
  --> few : cut (f 0) + cut (f 1) + cut (f 2) + cut (f 3) + cut (f 4) ≤ maxCuts (k p)  ⊢ (long)
  replace ok := (Nat.cast_le (α := ℝ)).2 (((ok _ (h.lt p)).resolve_left vac).resolve_left few.not_gt)
  simp only [Nat.cast_add, Nat.cast_mul, Nat.cast_ofNat, (h.inClass p).w2] at ok
  grw [(div_le_iff₀ (by norm_num)).1 (h.inClass p).lo] at ok
  linear_combination ok / 2 ^ 50
#pace Labels.upperOk
end Apriori
end
end
section
noncomputable section
namespace Word
open Model Numerics Finset
variable {w : Walk} {k : Kind} {d : Dir}
theorem move_codes (h : (w.push k d).Legal) :
    kindCode w.tipKind < 5 ∧ (kindCode k = 5 ∨ 1 ≤ kindCode k ∧ kindCode k < 5 ∧ kindCode w.tipKind = 0) := by
  refine ⟨(kindCode_spec _).2.2.2.1.2 h.pop.open_tipKind, ?_⟩
  --> ⊢ kindCode k = 5 ∨ 1 ≤ kindCode k ∧ kindCode k < 5 ∧ kindCode w.tipKind = 0
  have := h.2.2.1
  --> this : k = Kind.vac ∨ k.IsTrail ∧ w.tipKind = Kind.std
  cases k <;> simp_all
  --> n✝ : ℕ;  h : (w.push (Kind.trail n✝) d).Legal;  this : w.tipKind = Kind.std
  --> ⊢ n✝ % 4 = 4 ∨ n✝ % 4 + 1 < 5
  omega
#pace move_codes
theorem number_bounds (h : w.Legal) : number w < 64 ^ w.length ∧ 64 ^ w.length ≤ 64 * number w + 1 := by
  induction w with
  --> p✝ : Pt;  h : (Walk.start p✝).Legal
  --> ⊢ number (Walk.start p✝) < 64 ^ (Walk.start p✝).length ∧ 64 ^ (Walk.start p✝).length ≤ 64 * number (Walk.start p✝) + 1
  | start => simp [number]
  | push w k d ih =>
    --> k : Kind;  d : Dir;  ih : w.Legal → number w < 64 ^ w.length ∧ 64 ^ w.length ≤ 64 * number w + 1
    --> h : (w.push k d).Legal
    --> ⊢ number (w.push k d) < 64 ^ (w.push k d).length ∧ 64 ^ (w.push k d).length ≤ 64 * number (w.push k d) + 1
    have := ih h.pop
    --> this : number w < 64 ^ w.length ∧ 64 ^ w.length ≤ 64 * number w + 1
    have := move_codes h
    --> this : kindCode w.tipKind < 5 ∧ (kindCode k = 5 ∨ 1 ≤ kindCode k ∧ kindCode k < 5 ∧ kindCode w.tipKind = 0)
    simp only [number, Walk.length]
    --> ⊢ 64 * number w + (6 * (kindCode w.tipKind + kindCode k) + ↑d) < 64 ^ (w.length + 1) ∧ 64 ^ (w.length + 1) ≤ 64 * (64 * number w + (6 * (kindCode w.tipKind + kindCode k) + ↑d)) + 1
    omega
#pace number_bounds
theorem number_push_div (h : (w.push k d).Legal) : number (w.push k d) / 64 = number w := by
  have := move_codes h
  --> this : kindCode w.tipKind < 5 ∧ (kindCode k = 5 ∨ 1 ≤ kindCode k ∧ kindCode k < 5 ∧ kindCode w.tipKind = 0)
  rw [number]
  --> ⊢ (64 * number w + (6 * (kindCode w.tipKind + kindCode k) + ↑d)) / 64 = number w
  omega
#pace number_push_div
theorem number_div_eq_zero (h : w.Legal) {i : ℕ} (hi : digit (number w) i = 0) : number w / 64 ^ i = 0 := by
  induction w generalizing i with
  --> p✝ : Pt;  h : (Walk.start p✝).Legal;  hi : digit (number (Walk.start p✝)) i = 0
  --> ⊢ number (Walk.start p✝) / 64 ^ i = 0
  | start => simp [number]
  | push w k d ih =>
    --> k : Kind;  d : Dir;  ih : w.Legal → ∀ {i : ℕ}, digit (number w) i = 0 → number w / 64 ^ i = 0
    --> h : (w.push k d).Legal;  hi : digit (number (w.push k d)) i = 0  ⊢ number (w.push k d) / 64 ^ i = 0
    rcases i with _ | i
    --> hi : digit (number (w.push k d)) 0 = 0  ⊢ number (w.push k d) / 64 ^ 0 = 0
    · have := move_codes h
      --> this : kindCode w.tipKind < 5 ∧ (kindCode k = 5 ∨ 1 ≤ kindCode k ∧ kindCode k < 5 ∧ kindCode w.tipKind = 0)
      simp only [digit, number, pow_zero, Nat.div_one, Nat.mul_add_mod] at hi
      --> hi : (6 * (kindCode w.tipKind + kindCode k) + ↑d) % 64 = 0
      lia
    --> hi : digit (number (w.push k d)) (i + 1) = 0  ⊢ number (w.push k d) / 64 ^ (i + 1) = 0
    · simp only [digit, pow_succ', ← Nat.div_div_eq_div_mul, number_push_div h] at hi ⊢
      --> hi : number w / 64 ^ i % 64 = 0  ⊢ number w / 64 ^ i = 0
      exact ih h.pop hi
#pace number_div_eq_zero
theorem div_pow_add (W i a : ℕ) : W / 64 ^ (i + a) = W / 64 ^ i / 64 ^ a := by rw [pow_add, Nat.div_div_eq_div_mul]
#pace div_pow_add
theorem limb_digit (W i : ℕ) : ∀ a < 10, limb W i / 64 ^ a % 64 = digit W (i + a) := by
  intro a ha
  --> a : ℕ;  ha : a < 10
  rw [limb, digit, div_pow_add, ← Nat.mod_mul_right_div_self, Nat.mod_mod_of_dvd _ (by revert a; /-> ⊢ ∀ a < 10, 64 ^ a * 64 ∣ 2 ^ 60 -/ decide),
    Nat.mod_mul_right_div_self]
#pace limb_digit
theorem limb_push (W i : ℕ) :
    limb (W / 64) (i + 10) % 18014398509481984 * 64 + limb (W / 64) i / 18014398509481984 = limb W (i + 10) := by
  simp only [limb, div_pow_add, Nat.div_right_comm W 64 (64 ^ i)]
  --> ⊢ W / 64 ^ i / 64 / 64 ^ 10 % 2 ^ 60 % 18014398509481984 * 64 + W / 64 ^ i / 64 % 2 ^ 60 / 18014398509481984 = W / 64 ^ i / 64 ^ 10 % 2 ^ 60
  generalize W / 64 ^ i = V
  --> V : ℕ
  --> ⊢ V / 64 / 64 ^ 10 % 2 ^ 60 % 18014398509481984 * 64 + V / 64 % 2 ^ 60 / 18014398509481984 = V / 64 ^ 10 % 2 ^ 60
  omega
#pace limb_push
namespace Rep
variable {N : Node} {s : State} (h : Rep N s)
include h
theorem fields : s.head % 8 = N.kind ∧ s.head / 8 % 64 = N.f ∧ s.head / 512 % 32 = N.stage ∧
    s.head / 16384 % 4194304 = place N.walk.tip ∧ s.head / 8 % 2048 = 64 * N.stage + N.f := by
  have := h.head
  --> this : s.head % 2 ^ 36 = N.kind + ↑N.f * 8 + N.stage * 512 + place N.walk.tip * 16384
  have := N.kind_lt
  --> this : N.kind < 5
  have := N.stage_lt.trans_le stageCount_le
  --> this : N.stage < 32
  have := place_lt N.walk.tip
  --> this : place N.walk.tip < 4194304
  omega
#pace fields
theorem tipKind : s.head % 8 = N.kind := h.fields.1
#pace tipKind
theorem stage : s.head / 512 % 32 = N.stage := h.fields.2.2.1
#pace stage
theorem afterVac : (if s.w0 % 64 < 30 then 0 else 1) = if N.last = .vac then 1 else 0 := by
  obtain ⟨w, e⟩ := N.eq_push
  --> w : Walk;  e : N.walk = w.push N.last (absDir N.f 4)
  have := move_codes (e ▸ N.legal)
  --> this : kindCode w.tipKind < 5 ∧ (kindCode N.last = 5 ∨ 1 ≤ kindCode N.last ∧ kindCode N.last < 5 ∧ kindCode w.tipKind = 0)
  simp only [h.limbs, e, limb, number, Nat.mod_mod_of_dvd _ (show 64 ∣ 2 ^ 60 by decide), pow_zero, Nat.div_one,
    Nat.mul_add_mod, ← (kindCode_spec _).2.1]
  --> ⊢ (if (6 * (kindCode w.tipKind + kindCode N.last) + ↑(absDir N.f 4)) % 64 < 30 then 0 else 1) = if kindCode N.last = 5 then 1 else 0
  split_ifs <;> lia
#pace afterVac
theorem length_lt (hs : s.w6 < 18014398509481984) : N.walk.length < 70 := by
  refine N.length_le.lt_of_ne fun e => ?_
  --> e : N.walk.length = 70  ⊢ False
  have := e ▸ number_bounds N.legal
  --> this : number N.walk < 64 ^ 70 ∧ 64 ^ 70 ≤ 64 * number N.walk + 1
  simp only [h.limbs, limb, Nat.reducePow] at hs this
  omega
#pace length_lt
end Rep
namespace Node
variable (N : Node)
theorem lane_bounds (d : Dir) : N.lane d < 32 ∧ N.usedBit d ≤ 1 ∧ N.lowBit d ≤ 1 := by
  have := (kindCode_spec (N.kindAt (step d))).2.2.2.2
  --> this : kindCode (N.kindAt (step d)) ≤ 6
  unfold lane usedBit lowBit
  --> ⊢ ((kindCode (N.kindAt (step d)) + if N.Deleted 0 d then 5 else 0) + if N.Soft 0 d then 16 else 0) < 32 ∧ min (kindCode (N.kindAt (step d))) 1 ≤ 1 ∧ (if N.Low (step d) then 1 else 0) ≤ 1
  split_ifs <;> omega
#pace lane_bounds
theorem slots_fields : N.slots < 2 ^ 35 ∧ ∀ j < 5, N.slots / 32 ^ j % 32 = N.lane (toDir j) ∧
    N.slots / 2 ^ (25 + j) % 2 = N.usedBit (toDir j) ∧ N.slots / 2 ^ (30 + j) % 2 = N.lowBit (toDir j) := by
  let row (b : ℕ) (f : Dir → ℕ) (rest : ℕ) := f (toDir 0) + b * (f (toDir 1) + b * (f (toDir 2) + b * (f (toDir 3) + b * (f (toDir 4) + b * rest))))
  have read {n b f rest} (h : n = row b f rest) (lt : ∀ d, f d < b) : n / b ^ 5 = rest ∧ ∀ j < 5, n / b ^ j % b = f (toDir j) := by
    have div (d r) : (f d + b * r) / b = r := by rw [Nat.add_mul_div_left _ _ (lt d).pos, Nat.div_eq_of_lt (lt d), zero_add]
    refine ⟨?_, fun j hj => ?_⟩ <;> [skip; interval_cases j] <;> simp [pow_succ, ← Nat.div_div_eq_div_mul, h, row, div, Nat.mod_eq_of_lt (lt _)]
  have e : N.slots = row 32 N.lane (row 2 N.usedBit (row 2 N.lowBit 0)) := by simp only [slots, sum_range_succ, sum_range_zero, row]; ring
  obtain ⟨e, lanes⟩ := read e fun d => (N.lane_bounds d).1
  --> e : N.slots / 32 ^ 5 = row 2 N.usedBit (row 2 N.lowBit 0)
  --> lanes : ∀ j < 5, N.slots / 32 ^ j % 32 = N.lane (toDir j)
  obtain ⟨e, used⟩ := read e fun d => Nat.lt_succ_of_le (N.lane_bounds d).2.1
  --> e : N.slots / 32 ^ 5 / 2 ^ 5 = row 2 N.lowBit 0
  --> used : ∀ j < 5, N.slots / 32 ^ 5 / 2 ^ j % 2 = N.usedBit (toDir j)
  obtain ⟨e, low⟩ := read e fun d => Nat.lt_succ_of_le (N.lane_bounds d).2.2
  --> e : N.slots / 32 ^ 5 / 2 ^ 5 / 2 ^ 5 = 0
  --> low : ∀ j < 5, N.slots / 32 ^ 5 / 2 ^ 5 / 2 ^ j % 2 = N.lowBit (toDir j)
  simp only [Nat.div_div_eq_div_mul, show 32 ^ 5 = 2 ^ 25 from rfl, ← pow_add] at e used low
  --> e : N.slots / 2 ^ (25 + 5 + 5) = 0;  used : ∀ j < 5, N.slots / 2 ^ (25 + j) % 2 = N.usedBit (toDir j)
  --> low : ∀ j < 5, N.slots / 2 ^ (25 + 5 + j) % 2 = N.lowBit (toDir j)
  exact ⟨Nat.lt_of_div_eq_zero (by decide) e, fun j hj => ⟨lanes j hj, used j hj, low j hj⟩⟩
#pace slots_fields
theorem laneSlot_lane (j : ℕ) : laneSlot (N.lane (toDir j)) = N.slot j := by
  have table : ∀ n < 6, laneSlot n = n ∧ laneSlot (n + 5) = 5 ∧ laneSlot (n + 16) = 6 := by decide +kernel
  have := table _ ((kindCode_spec _).2.2.2.2.lt_of_ne
    ((kindCode_spec _).2.2.1.not.2 (N.legal.kindAt_ne_pend (N.walk.tip + step (N.dir j)))))
  --> this : laneSlot (kindCode (N.walk.kindAt (N.walk.tip + step (N.dir j)))) = kindCode (N.walk.kindAt (N.walk.tip + step (N.dir j))) ∧ laneSlot (kindCode (N.walk.kindAt (N.walk.tip + step (N.dir j))) + 5) = 5 ∧ laneSlot (kindCode (N.walk.kindAt (N.walk.tip + step (N.dir j))) + 16) = 6
  have := N.not_soft N.walk.tip (N.dir j)
  --> this : N.walk.Deleted N.walk.tip (N.dir j) → ¬(stageOf N.stage).Soft N.walk.tip (N.dir j)
  simp only [lane, slot, Stage.slot, Stage.slotAt, Soft, Deleted, kindAt, Frame.pt_zero, Frame.pt_step,
    frameAt_origin, frameAt_dir]
  --> ⊢ laneSlot ((kindCode (N.walk.kindAt (N.walk.tip + step (absDir N.f (toDir j)))) + if N.walk.Deleted N.walk.tip (absDir N.f (toDir j)) then 5 else 0) + if N.S.Soft N.walk.tip (absDir N.f (toDir j)) then 16 else 0) = kindCode (if N.walk.Deleted N.walk.tip (N.dir j) then Kind.vac else if N.S.Soft N.walk.tip (N.dir j) then Kind.pend else N.walk.kindAt (N.walk.tip + step (N.dir j)))
  split_ifs <;> tauto
#pace laneSlot_lane
namespace Slots
variable {N} {v j : ℕ} (h : N.Slots v) (hj : j < 5)
include h hj
theorem slot : laneSlot (v / 32 ^ j % 32) = N.slot j := by
  rw [← laneSlot_lane, ← (N.slots_fields.2 j hj).1, ← h]
  --> ⊢ laneSlot (v / 32 ^ j % 32) = laneSlot (v % 2 ^ 35 / 32 ^ j % 32)
  congr 1
  --> ⊢ v / 32 ^ j % 32 = v % 2 ^ 35 / 32 ^ j % 32
  interval_cases j <;> omega
#pace slot
/-- For a run-time `j`. -/
theorem slot' : laneSlot (v % 33554432 * laneLift j / 1048576 % 32) = N.slot j := by
  rw [← h.slot hj]
  --> ⊢ laneSlot (v % 33554432 * laneLift j / 1048576 % 32) = laneSlot (v / 32 ^ j % 32)
  congr 1
  --> ⊢ v % 33554432 * laneLift j / 1048576 % 32 = v / 32 ^ j % 32
  interval_cases j <;> simp [lut% laneLift, Lut.entry_eq] <;> omega
#pace slot'
theorem low : v / 2 ^ (30 + j) % 2 = N.lowBit (toDir j) := by
  rw [← (N.slots_fields.2 j hj).2.2, ← h]
  --> ⊢ v / 2 ^ (30 + j) % 2 = v % 2 ^ 35 / 2 ^ (30 + j) % 2
  interval_cases j <;> omega
#pace low
theorem low' : v / 1073741824 % 32 * bitLift j / 32 % 2 = N.lowBit (toDir j) := by
  rw [← h.low hj]
  --> ⊢ v / 1073741824 % 32 * bitLift j / 32 % 2 = v / 2 ^ (30 + j) % 2
  interval_cases j <;> simp [lut% bitLift, Lut.entry_eq] <;> omega
#pace low'
omit hj
theorem slots : laneSlot (v % 32) = N.slot 0 ∧ laneSlot (v / 32 % 32) = N.slot 1 ∧ laneSlot (v / 1024 % 32) = N.slot 2 ∧
    laneSlot (v / 32768 % 32) = N.slot 3 ∧ laneSlot (v / 1048576 % 32) = N.slot 4 := by
  simp [← h.slot]
#pace slots
theorem ends (s j : ℕ) : endsOf s v j = endsOf s N.slots j := by
  rw [endsOf, show v / 33554432 % 1024 = N.slots / 33554432 % 1024 by rw [← h]; /-> ⊢ v / 33554432 % 1024 = v % 2 ^ 35 / 33554432 % 1024 -/ omega]
#pace ends
end Slots
end Node
end Word
end
end
section
noncomputable section
namespace Word
open Model Numerics Finset
theorem card_le_length {w : Walk} {A : Finset Pt} (h : ∀ q ∈ A, w.kindAt q ≠ .std) : #A ≤ w.length := by
  induction w generalizing A with
  --> p✝ : Pt;  h : ∀ q ∈ A, (Walk.start p✝).kindAt q ≠ Kind.std  ⊢ #A ≤ (Walk.start p✝).length
  | start => simpa [eq_empty_iff_forall_notMem] using h
  | push w k d ih =>
    --> k : Kind;  d : Dir;  ih : ∀ {A : Finset Pt}, (∀ q ∈ A, w.kindAt q ≠ Kind.std) → #A ≤ w.length
    --> h : ∀ q ∈ A, (w.push k d).kindAt q ≠ Kind.std  ⊢ #A ≤ (w.push k d).length
    have := @ih (A.erase w.tip) fun q hq => by simpa [ne_of_mem_erase hq] using h q (mem_of_mem_erase hq)
    --> this : #(A.erase w.tip) ≤ w.length
    exact Nat.le_add_of_sub_le (pred_card_le_card_erase.trans this)
#pace card_le_length
theorem modEq_of_row {n row loss gain edge old new edges : ℕ} (h : (row + loss) % n = gain + edge) (h' : new + loss = old + gain) :
    row + (old + edges) ≡ new + (edges + edge) [MOD n] := by
  refine (Nat.mod_modEq (row + loss) n).add_right_cancel (congrArg (· % n) ?_)
  --> ⊢ row + (old + edges) + (row + loss) % n = new + (edges + edge) + (row + loss)
  omega
#pace modEq_of_row
namespace Node
variable (N : Node) {p : Pt} {w : Walk} {d : Dir} {k i : ℕ}
theorem card_sites : #N.sites ≤ 70 := by
  rw [← card_image_of_injective _ N.frame.pt_bijective.1]
  --> ⊢ #(image N.frame.pt N.sites) ≤ 70
  exact (card_le_length (forall_mem_image.2 fun _ => N.mem_sites.1)).trans N.length_le
#pace card_sites
theorem siteSum_push (h : w.tip = N.frame.pt p) (hp : norm1 p ≤ 70) (k κ d) :
    N.siteSum k (w.push κ d) + atCell (siteTerm N.cycles k) p (kindCode w.tipKind) =
      N.siteSum k w + atCell (siteTerm N.cycles k) p (kindCode κ) := by
  simp only [siteSum, ← sum_erase_add _ _ (mem_ball.2 hp), Walk.kindAt, Walk.tipKind, h, Frame.pt_inj, if_true]
  --> ⊢ ∑ x ∈ (ball 70).erase p, atCell (siteTerm N.cycles k) x (kindCode (if x = p then κ else w.kindAt (N.frame.pt x))) + … + atCell (siteTerm N.cycles k) p (kindCode (w.kindAt (N.frame.pt p))) = ∑ p ∈ (ball 70).erase p, atCell (siteTerm N.cycles k) p (kindCode (w.kindAt (N.frame.pt p))) + atCell (siteTerm N.cycles k) p (kindCode (w.kindAt (N.frame.pt p))) + atCell (siteTerm N.cycles k) p (kindCode κ)
  rw [add_right_comm, sum_congr rfl fun q hq => by rw [if_neg (ne_of_mem_erase hq)]]
#pace siteSum_push
theorem edgeSum_push (h : w.tip = N.frame.pt p) (hd : ¬w.Deleted w.tip (N.frame.dir d)) (κ) :
    N.edgeSum (w.push κ (N.frame.dir d)) = N.edgeSum w + (edgeLanes p d + edgeLanes (p + step d) (opp d)) := by
  have single (q e) : edgeLanes q e = ∑ i, if 0 = q ∧ i = e then edgeLanes 0 i else 0 := by
    rcases eq_or_ne 0 q with rfl | h
    --> ⊢ edgeLanes 0 e = ∑ i, if 0 = 0 ∧ i = e then edgeLanes 0 i else 0
    exacts [by simp, by simp [h, h.symm, edgeLanes]]
  have hd' := Walk.deleted_opp.not.2 hd
  --> hd' : ¬w.Deleted (w.tip + step (N.frame.dir d)) (opp (N.frame.dir d))
  have := add_step_ne p d
  --> this : p + step d ≠ p
  rw [single p, single (p + _)]
  --> ⊢ … = N.edgeSum w + ((∑ i, if 0 = p ∧ i = d then edgeLanes 0 i else 0) + ∑ i, if 0 = p + step d ∧ i = opp d then edgeLanes 0 i else 0)
  simp only [edgeSum, ← sum_add_distrib, Walk.Deleted, SameEdge, h, ← Frame.pt_add_step, ← Frame.dir_opp, Frame.pt_inj,
    Frame.dir_inj] at hd hd' ⊢
  --> hd : ¬w.Deleted (N.frame.pt p) (N.frame.dir d)
  --> hd' : ¬w.Deleted (N.frame.pt (p + step d)) (N.frame.dir (opp d))
  --> ⊢ (∑ x, if (0 = p ∧ x = d ∨ 0 = p + step d ∧ x = opp d) ∨ w.Deleted (N.frame.pt 0) (N.frame.dir x) then edgeLanes 0 x else 0) = ∑ x, ((if w.Deleted (N.frame.pt 0) (N.frame.dir x) then edgeLanes 0 x else 0) + ((if 0 = p ∧ x = d then edgeLanes 0 x else 0) + if 0 = p + step d ∧ x = opp d then edgeLanes 0 x else 0))
  clear single
  exact sum_congr rfl fun i _ => by grind
#pace edgeSum_push
theorem sums_eq (k : ℕ) :
    withSlots k N.wall 0 + (N.siteSum k N.walk + withSlots k (N.edgeSum N.walk) 0) = withSlots k N.slots (N.total k) := by
  rw [siteSum, sum_congr rfl fun p hp => siteTerm_eq ((mem_ball.1 hp).trans (by decide)) .., withSlots_sum,
    ← withSlots_add, ← withSlots_add]
  --> ⊢ withSlots k (N.wall + (∑ p ∈ ball 70, siteLanes p (kindCode (N.walk.kindAt (N.frame.pt p))) + N.edgeSum N.walk)) (0 + ((∑ p ∈ ball 70, if kindCode (N.walk.kindAt (N.frame.pt p)) = 0 then 0 else kernel N.cycles k p (kindCode (N.walk.kindAt (N.frame.pt p)))) + 0)) = withSlots k N.slots (N.total k)
  refine congrArg₂ _ ?_ (by simp [total, sites, sum_filter, kindCode_spec])
  --> ⊢ N.wall + (∑ p ∈ ball 70, siteLanes p (kindCode (N.walk.kindAt (N.frame.pt p))) + N.edgeSum N.walk) = N.slots
  have : N.edgeSum N.walk = ∑ j ∈ range 5, (if N.Deleted 0 (toDir j) then 5 else 0) * 32 ^ j := by
    simp [edgeSum, Fin.sum_univ_six, sum_range_succ, edgeLanes, Deleted]
  unfold siteLanes
  --> ⊢ N.wall + ((∑ p ∈ ball 70, ∑ j ∈ range 5, if p = step (toDir j) then kindCode (N.walk.kindAt (N.frame.pt p)) * 32 ^ j + min … 1 * 2 ^ (25 + j) else 0) + N.edgeSum N.walk) = N.slots
  rw [sum_comm, this, wall, ← sum_add_distrib, ← sum_add_distrib]
  --> ⊢ ∑ x ∈ range 5, ((if N.Soft 0 (toDir x) then 16 else 0) * 32 ^ x + N.lowBit (toDir x) * 2 ^ (30 + x) + ((∑ x_1 ∈ ball 70, if x_1 = step (toDir x) then kindCode (N.walk.kindAt (N.frame.pt x_1)) * 32 ^ x + min (kindCode (N.walk.kindAt (N.frame.pt x_1))) 1 * 2 ^ (25 + x) else 0) + (if N.Deleted 0 (toDir x) then 5 else 0) * 32 ^ x)) = N.slots
  refine sum_congr rfl fun j _ => ?_
  --> j : ℕ;  x✝ : j ∈ range 5
  --> ⊢ (if N.Soft 0 (toDir j) then 16 else 0) * 32 ^ j + N.lowBit (toDir j) * 2 ^ (30 + j) + ((∑ x ∈ ball 70, if x = step (toDir j) then kindCode (N.walk.kindAt (N.frame.pt x)) * 32 ^ j + min (kindCode (N.walk.kindAt (N.frame.pt x))) 1 * 2 ^ (25 + j) else 0) + (if N.Deleted 0 (toDir j) then 5 else 0) * 32 ^ j) = N.lane (toDir j) * 32 ^ j + N.usedBit (toDir j) * 2 ^ (25 + j) + N.lowBit (toDir j) * 2 ^ (30 + j)
  rw [sum_ite_eq_of_mem' _ _ _ (by simp), lane, usedBit]
  --> ⊢ … + (kindCode (N.walk.kindAt (N.frame.pt (step (toDir j)))) * 32 ^ j + min (kindCode (N.walk.kindAt (N.frame.pt (step (toDir j))))) 1 * 2 ^ (25 + j) + …) = ((kindCode (N.kindAt (step (toDir j))) + if N.Deleted 0 (toDir j) then 5 else 0) + if N.Soft 0 (toDir j) then 16 else 0) * 32 ^ j + min (kindCode (N.kindAt (step (toDir j)))) 1 * 2 ^ (25 + j) + N.lowBit (toDir j) * 2 ^ (30 + j)
  ring
#pace sums_eq
theorem number_div (h : 70 ≤ i) : number N.walk / 64 ^ i = 0 :=
  Nat.div_eq_of_lt ((number_bounds N.legal).1.trans_le (Nat.pow_le_pow_right (by decide) (N.length_le.trans h)))
#pace number_div
theorem short (a : ℕ) (h : limb (number N.walk) i < 64 ^ a) (ha : a < 10 := by decide) : number N.walk / 64 ^ (i + a) = 0 :=
  number_div_eq_zero N.legal (by rw [← limb_digit _ _ _ ha, Nat.div_eq_of_lt h])
#pace short
theorem length_cases : letI l := limb (number N.walk); letI short := l 10 < 1073741824
    short ∧ l 20 = 0 ∧ l 30 = 0 ∨ ¬short ∧ l 20 = 0 ∧ l 30 = 0 ∨ ¬short ∧ ¬l 20 = 0 := by
  have (i) (h : limb (number N.walk) i < 1073741824) : limb (number N.walk) (i + 10) = 0 := by
    rw [limb, div_pow_add _ (i + 5) 5, N.short 5 h]; /-> ⊢ 0 / 64 ^ 5 % 2 ^ 60 = 0 -/ rfl
  have := And.intro (this 10) (this 20)
  --> this : (limb (number N.walk) 10 < 1073741824 → limb (number N.walk) (10 + 10) = 0) ∧ (limb (number N.walk) 20 < 1073741824 → limb (number N.walk) (20 + 10) = 0)
  lia
#pace length_cases
variable (hk : k < scanWidth)
include hk
theorem termAt_eq_zero (h : number N.walk / 64 ^ i = 0) : N.termAt k i = 0 := by
  have : N.placeAt i ≤ 4194303 := by cases i <;> simp [placeAt]
  rw [termAt, placeAt, digit, h, Nat.zero_mod, stepBack_empty, min_eq_right (by rw [wrapAdd.eq]; lia), N.row_empty k hk]
#pace termAt_eq_zero
theorem tail_eq_zero (h : number N.walk / 64 ^ i = 0) : N.tail k i = 0 := by
  rw [tail, sum_Ico_eq_sum_range]
  --> ⊢ ∑ k_1 ∈ range (70 - i), N.termAt k (i + k_1) = 0
  exact sum_eq_zero fun a _ => N.termAt_eq_zero hk (by rw [div_pow_add, h, Nat.zero_div])
#pace tail_eq_zero
theorem tail_ite (i n : ℕ) : (if limb (number N.walk) i = 0 then 0 else N.tail k i % n) = N.tail k i % n :=
  ite_eq_right_iff.2 fun h => by rw [N.tail_eq_zero hk (i := i) (N.short 0 (by omega)), Nat.zero_mod]
#pace tail_ite
theorem tail_succ (i : ℕ) : N.tail k i = N.termAt k i + N.tail k (i + 1) := by
  rcases lt_or_ge i 70 with h | h
  --> h : i < 70
  · exact sum_eq_sum_Ico_succ_bot h _
  --> h : 70 ≤ i
  · rw [N.termAt_eq_zero hk, N.tail_eq_zero hk, N.tail_eq_zero hk] <;> exact N.number_div (by omega)
#pace tail_succ
theorem tail_add (i n : ℕ) : N.tail k i = ∑ a ∈ range n, N.termAt k (i + a) + N.tail k (i + n) := by
  induction n with
  --> ⊢ N.tail k i = ∑ a ∈ range 0, N.termAt k (i + a) + N.tail k (i + 0)
  | zero => simp
  --> ih : N.tail k i = ∑ a ∈ range n, N.termAt k (i + a) + N.tail k (i + n)
  --> ⊢ N.tail k i = ∑ a ∈ range (n + 1), N.termAt k (i + a) + N.tail k (i + (n + 1))
  | succ n ih => rw [ih, N.tail_succ hk, sum_range_succ, add_assoc, add_assoc]
#pace tail_add
theorem tail_eq (h : w.Legal) (hw : number N.walk / 64 ^ i = number w) (hi : N.placeAt i = place p)
    (tip : w.tip = N.frame.pt p) (hp : norm1 p + w.length ≤ 70) :
    N.tail k i ≡ N.siteSum k w + withSlots k (N.edgeSum w) 0 [MOD 18446744073709551616] := by
  induction w generalizing i p with
  --> h : (Walk.start p✝).Legal;  hw : number N.walk / 64 ^ i = number (Walk.start p✝)
  --> tip : (Walk.start p✝).tip = N.frame.pt p;  hp : norm1 p + (Walk.start p✝).length ≤ 70
  --> ⊢ N.tail k i ≡ N.siteSum k (Walk.start p✝) + withSlots k (N.edgeSum (Walk.start p✝)) 0 [MOD 18446744073709551616]
  | start => simp [N.tail_eq_zero hk hw, siteSum, edgeSum, atCell, siteTerm.eq, Nat.ModEq]
  | push w κ d ih =>
    --> κ : Kind;  d : Dir
    --> ih : ∀ {p : Pt} {i : ℕ}, w.Legal → number N.walk / 64 ^ i = number w → N.placeAt i = place p → w.tip = N.frame.pt p → norm1 p + w.length ≤ 70 → N.tail k i ≡ N.siteSum k w + withSlots k (N.edgeSum w) 0 [MOD 18446744073709551616]
    --> h : (w.push κ d).Legal;  hw : number N.walk / 64 ^ i = number (w.push κ d)
    --> tip : (w.push κ d).tip = N.frame.pt p;  hp : norm1 p + (w.push κ d).length ≤ 70
    --> ⊢ N.tail k i ≡ N.siteSum k (w.push κ d) + withSlots k (N.edgeSum (w.push κ d)) 0 [MOD 18446744073709551616]
    obtain ⟨d, rfl⟩ := N.frame.dir_bijective.2 d
    --> h : (w.push κ (N.frame.dir d)).Legal;  hw : number N.walk / 64 ^ i = number (w.push κ (N.frame.dir d))
    --> tip : (w.push κ (N.frame.dir d)).tip = N.frame.pt p
    --> hp : norm1 p + (w.push κ (N.frame.dir d)).length ≤ 70
    --> ⊢ N.tail k i ≡ N.siteSum k (w.push κ (N.frame.dir d)) + withSlots k (N.edgeSum (w.push κ (N.frame.dir d))) 0 [MOD 18446744073709551616]
    obtain ⟨p, rfl⟩ := add_right_surjective (step d) p
    --> hi : N.placeAt i = place ((fun x => x + step d) p)
    --> tip : (w.push κ (N.frame.dir d)).tip = N.frame.pt ((fun x => x + step d) p)
    --> hp : norm1 ((fun x => x + step d) p) + (w.push κ (N.frame.dir d)).length ≤ 70
    replace tip : w.tip = N.frame.pt p := by simpa using tip
    replace hp : norm1 p + w.length ≤ 70 := by have := norm1_le_add_step p d; simp only [Walk.length] at hp; /-> hp : norm1 (p + step d) + (w.length + 1) ≤ 70;  this : norm1 p ≤ norm1 (p + step d) + 1 -/ omega
    have codes := move_codes h
    --> codes : kindCode w.tipKind < 5 ∧ (kindCode κ = 5 ∨ 1 ≤ kindCode κ ∧ kindCode κ < 5 ∧ kindCode w.tipKind = 0)
    have hm : 1 ≤ kindCode w.tipKind + kindCode κ ∧ kindCode w.tipKind + kindCode κ ≤ 9 := by omega
    have code : digit (number N.walk) i = 6 * (kindCode w.tipKind + kindCode κ) + absDir N.f d := by
      rw [digit, hw, number, Nat.mul_add_mod, Nat.mod_eq_of_lt (by omega), frameAt_dir]
    replace hi : N.placeAt (i + 1) = place p := by
      rw [placeAt, code, N.stepBack_eq hm, hi, place_sub_step (by omega), min_eq_left (Nat.le_of_lt_succ (place_lt p))]
    have row := N.rowOk (p := p) (by omega) hk hm d
    --> row : RowOk N.cycles k (kindCode w.tipKind + kindCode κ) (wrapAdd (cellId (place p)) (moveId (N.decoder + (6 * (kindCode w.tipKind + kindCode κ) + ↑(absDir N.f d))))) p d
    rw [RowOk, wrapAdd.eq, show kindCode w.tipKind + kindCode κ - 5 = kindCode w.tipKind by omega,
      show min (kindCode w.tipKind + kindCode κ) 5 = kindCode κ by omega] at row
    --> row : (scanEntry … k + atCell (siteTerm N.cycles k) p (kindCode w.tipKind)) % 18446744073709551616 = atCell (siteTerm N.cycles k) p (kindCode κ) + withSlots k (edgeLanes p d + edgeLanes (p + step d) (opp d)) 0
    grw [N.tail_succ hk, ih h.pop (by rw [div_pow_add, hw, pow_one, number_push_div h]) hi tip hp, termAt, hi, code,
      N.edgeSum_push tip h.2.2.2.1, withSlots_add k (N.edgeSum w) 0 _ 0]
    --> ⊢ scanEntry (wrapAdd (cellId (place p)) (moveId (N.decoder + (6 * (kindCode w.tipKind + kindCode κ) + ↑(absDir N.f d))))) k + (N.siteSum k w + withSlots k (N.edgeSum w) 0) ≡ … + (withSlots k (N.edgeSum w) 0 + withSlots k (edgeLanes p d + edgeLanes (p + step d) (opp d)) 0) [MOD 18446744073709551616]
    exact modEq_of_row row (N.siteSum_push tip (by omega) k κ (N.frame.dir d))
#pace tail_eq
theorem wall_add_tail : withSlots k N.wall 0 + N.tail k 0 ≡ withSlots k N.slots (N.total k) [MOD 18446744073709551616] := by
  grw [N.tail_eq hk N.legal (i := 0) (by simp) place_zero.symm (by simp) (by simpa using N.length_le), sums_eq]
#pace wall_add_tail
end Node
theorem limb_digits (W i : ℕ) : letI l := limb W i; letI m a := digit W (i + a)
    l % 64 = digit W i ∧ l / 64 % 64 = m 1 ∧ l / 4096 % 64 = m 2 ∧ l / 262144 % 64 = m 3 ∧ l / 16777216 % 64 = m 4 ∧
    l / 1073741824 % 64 = m 5 ∧ l / 68719476736 % 64 = m 6 ∧ l / 4398046511104 % 64 = m 7 ∧
    l / 281474976710656 % 64 = m 8 ∧ l / 18014398509481984 % 64 = m 9 := by
  have := limb_digit W i
  --> this : ∀ a < 10, limb W i / 64 ^ a % 64 = digit W (i + a)
  simp only [Nat.forall_lt_succ_right] at this
  simp_all
#pace limb_digits
theorem wrapAdd_entry (a i : ℕ) : wrapAdd a (scanRows i) = (a + scanRows i) % 18446744073709551616 := wrapAdd.eq ..
#pace wrapAdd_entry
namespace Rep
variable {N : Node} {s : State} (h : Rep N s) {k : ℕ} (hk : k < scanWidth)
include h hk
omit hk in
theorem limbStart_eq (i : ℕ) : limbStart s.head (N.placeAt i) (limb (number N.walk) i) = N.placeAt (i + 10) := by
  simp only [limbStart.eq, h.fields, ← Node.decoder.eq_1, limb_digits, Node.placeAt]
#pace limbStart_eq
theorem limbTotal_eq (i : ℕ) :
    wrapAdd (limbTotal k s.head (N.placeAt i) (limb (number N.walk) i)) (N.tail k (i + 10) % 18446744073709551616) = N.tail k i % 18446744073709551616 := by
  rw [wrapAdd.eq]
  --> ⊢ (limbTotal k s.head (N.placeAt i) (limb (number N.walk) i) + N.tail k (i + 10) % 18446744073709551616) % 18446744073709551616 = N.tail k i % 18446744073709551616
  simp only [limbTotal.eq, N.tail_add hk i 10, h.fields, ← Node.decoder.eq_1, limb_digits, sum_range_succ, sum_range_zero,
    Node.termAt, scanEntry, Node.placeAt, zero_add, add_zero, wrapAdd_entry, ← Nat.add_mod]
#pace limbTotal_eq
theorem olderTotal_eq : letI l := limb (number N.walk)
    olderTotal k s.head (N.placeAt 30) (l 30) (l 40) (l 50) (l 60) = N.tail k 30 % 18446744073709551616 := by
  have reduced (a p l) : limbTotal k a p l % 18446744073709551616 = limbTotal k a p l := by simp only [limbTotal.eq, wrapAdd_entry, Nat.mod_mod]
  have last := h.limbTotal_eq hk 60
  --> last : wrapAdd (limbTotal k s.head (N.placeAt 60) (limb (number N.walk) 60)) (N.tail k (60 + 10) % 18446744073709551616) = N.tail k 60 % 18446744073709551616
  rw [N.tail_eq_zero hk (N.number_div le_rfl), wrapAdd.eq, Nat.zero_mod, add_zero, reduced] at last
  --> last : limbTotal k s.head (N.placeAt 60) (limb (number N.walk) 60) = N.tail k 60 % 18446744073709551616
  simp only [olderTotal.eq, h.limbStart_eq, Nat.reduceAdd, last, N.tail_ite hk, h.limbTotal_eq hk]
#pace olderTotal_eq
theorem column : letI l := limb (number N.walk); letI upTo n := (∑ a ∈ range n, N.termAt k a) % 18446744073709551616
    N.tail k 0 % 18446744073709551616 = if l 10 < 1073741824 then upTo 15 else if l 20 = 0 then upTo 20 else if l 30 = 0 then upTo 30 else
      wrapAdd (upTo 30) (olderTotal k s.head (N.placeAt 30) (l 30) (l 40) (l 50) (l 60)) := by
  rw [h.olderTotal_eq hk, wrapAdd.eq, ← Nat.add_mod]
  --> ⊢ N.tail k 0 % 18446744073709551616 = if … then … else if limb (number N.walk) 20 = 0 then … else if limb (number N.walk) 30 = 0 then … else (∑ a ∈ range 30, N.termAt k a + N.tail k 30) % 18446744073709551616
  have this (n) : N.tail k 0 = ∑ a ∈ range n, N.termAt k a + N.tail k n := by simpa using N.tail_add hk 0 n
  split_ifs with short empty empty
  --> short : limb (number N.walk) 10 < 1073741824
  --> ⊢ N.tail k 0 % 18446744073709551616 = (fun n => (∑ a ∈ range n, N.termAt k a) % 18446744073709551616) 15
  · rw [this 15, N.tail_eq_zero hk (N.short 5 short), add_zero]
  --> short : ¬limb (number N.walk) 10 < 1073741824;  empty : limb (number N.walk) 20 = 0
  --> ⊢ N.tail k 0 % 18446744073709551616 = (fun n => (∑ a ∈ range n, N.termAt k a) % 18446744073709551616) 20
  · rw [this 20, N.tail_eq_zero hk (N.short (i := 20) 0 (by omega)), add_zero]
  --> short : ¬limb (number N.walk) 10 < 1073741824;  empty✝ : ¬limb (number N.walk) 20 = 0
  --> empty : limb (number N.walk) 30 = 0
  --> ⊢ N.tail k 0 % 18446744073709551616 = (fun n => (∑ a ∈ range n, N.termAt k a) % 18446744073709551616) 30
  · rw [this 30, N.tail_eq_zero hk (N.short (i := 30) 0 (by omega)), add_zero]
  --> short : ¬limb (number N.walk) 10 < 1073741824;  empty✝ : ¬limb (number N.walk) 20 = 0
  --> empty : ¬limb (number N.walk) 30 = 0
  --> ⊢ N.tail k 0 % 18446744073709551616 = (∑ a ∈ range 30, N.termAt k a + N.tail k 30) % 18446744073709551616
  · rw [this 30]
#pace column
end Rep
prove_looks
theorem Rep.slots {N : Node} {s : State} (h : Rep N s) : N.Slots (Hint.looked_slots s.head s.w0 s.w1 s.w2 s.w3 s.w4 s.w5 s.w6) := by
  have looked : Hint.looked_slots s.head s.w0 s.w1 s.w2 s.w3 s.w4 s.w5 s.w6 = wrapAdd N.wall (N.tail 0 0 % 18446744073709551616) := by
    rewrite [Hint.looked_slots.eq, h.column (by decide)]
    unroll N h
  have total := N.wall_add_tail (k := 0) (by decide)
  --> total : withSlots 0 N.wall 0 + N.tail 0 0 ≡ withSlots 0 N.slots (N.total 0) [MOD 18446744073709551616]
  simp only [withSlots.eq, if_true, Nat.ModEq] at total
  --> total : (N.wall + N.tail 0 0) % 18446744073709551616 = N.slots % 18446744073709551616
  rw [looked, wrapAdd.eq, Nat.add_mod_mod, total, Node.Slots, Nat.mod_mod_of_dvd _ (by decide), Nat.mod_eq_of_lt N.slots_fields.1]
#pace Rep.slots
end Word
end
end
section
noncomputable section
namespace Apriori
open Model Word Numerics Finset
variable (N : Node) (s j : ℕ)
theorem others_add (f : ℕ → ℕ) {j : ℕ} (hj : j < 5) : others f j + f j = ∑ i ∈ range 5, f i := by
  interval_cases j <;> simp [others, sum_range_succ] <;> omega
#pace others_add
theorem le_largest (f : ℕ → ℕ) {j : ℕ} (hj : j < 5) : f j ≤ largest f ∧ smallest f ≤ f j := by
  interval_cases j <;> simp only [largest, smallest, le_max_iff, min_le_iff, le_rfl, true_or, or_true, and_self]
#pace le_largest
open Hint
/-- For `simp only`. -/
theorem bounded_eq :
    letI r (f : type_of% bounded_tHi) := f N.stage (place N.walk.tip) N.kind (w0 N) (w1 N)
      (N.slot 0) (N.slot 1) (N.slot 2) (N.slot 3) (N.slot 4) (N.word 0) (N.word 1) (N.word 2) (N.word 3) (N.word 4)
    letI slot j a b c d e := r a = lo N j ∧ r b = hi N j ∧ r c = lowEntry N j ∧ r d = highEntry N j ∧ r e = loss N j
    slot 0 bounded_lo_0 bounded_hi_0 bounded_lows_0 bounded_highs_0 bounded_losses_0 ∧
    slot 1 bounded_lo_1 bounded_hi_1 bounded_lows_1 bounded_highs_1 bounded_losses_1 ∧
    slot 2 bounded_lo_2 bounded_hi_2 bounded_lows_2 bounded_highs_2 bounded_losses_2 ∧
    slot 3 bounded_lo_3 bounded_hi_3 bounded_lows_3 bounded_highs_3 bounded_losses_3 ∧
    slot 4 bounded_lo_4 bounded_hi_4 bounded_lows_4 bounded_highs_4 bounded_losses_4 ∧
    r bounded_tHi = tHi N ∧ r bounded_w_0 = w0 N ∧ r bounded_w_1 = w1 N ∧ r bounded_w_2 = w2 N := by
  have rows (b : ℕ) (f : Dir → ℕ) (d) : letI g e := if e = opp d then 0 else f e
      b + ∑ e ∈ children d, f e = b + g 0 + g 1 + g 2 + g 3 + g 4 + g 5 := by
    simp only [children, ← filter_ne', sum_filter, Fin.sum_univ_six, add_assoc, ite_not]
  have drop (x a : ℕ) : x / a % 32768 / 32 = x / (a * 32) % 1024 ∧ x / a % 8192 / 32 = x / (a * 32) % 256 := by
    simp only [← Nat.div_div_eq_div_mul]
    --> ⊢ x / a % 32768 / 32 = x / a / 32 % 1024 ∧ x / a % 8192 / 32 = x / a / 32 % 256
    omega
  have entries (j) (_ : j < 5) := And.intro (lowEntry.eq_1 N j).symm (And.intro (highEntry.eq_1 N j).symm (nextWorth.eq_1 N j).symm)
  --> entries : ∀ j < 5, lowRows ((row N j + lane N j 6) / 64 % 4194304) = lowEntry N j ∧ highRows ((row N j / 4294967296 + lane N j 7 / 32) % 1048576) = highEntry N j ∧ childWorth ((row N j / 4503599627370496 + lane N j 6 / 32) % 2048) = nextWorth N j
  simp only [Nat.forall_lt_succ_right] at entries
  simp [row, rows] at entries
  have lanes (j e a b) (h : laneStart (8 * j + e) = a ∧ laneWidth (8 * j + e) = b) : lane N j e = N.word j / 2 ^ a % 2 ^ b := by
    simp only [lane, laneOf.eq, h]
  replace lanes j e := lanes j e _ _ ⟨(lut% laneStart) _, (lut% laneWidth) _⟩
  have entry (x i) : Lut.entry x i = x >>> (64 * i) % 18446744073709551616 := rfl
  simp only [lanes, entry, Nat.reduceMul, Nat.reduceAdd, Nat.reduceShiftRight, Nat.reduceMod, Nat.reducePow, Nat.div_one, drop, beside] at entries
  have losses (j) := (loss.eq_1 N j).symm
  --> losses : ∀ (j : ℕ), (min (hits N * nextWorth N j) 33554432 * gap N j + 33554431) / 33554432 = loss N j
  simp only [hits, largest, slotSpread, gap] at losses
  --> losses : ∀ (j : ℕ), (min (w2 N * (pairLane (2 * N.stage + if place N.walk.tip < 1767532 then 0 else 1) * max (max (max (max (highEntry N 0 / 4294967296 % 256) (highEntry N 1 / 4294967296 % 256)) (highEntry N 2 / 4294967296 % 256)) (highEntry N 3 / 4294967296 % 256)) (highEntry N 4 / 4294967296 % 256)) * nextWorth N j) 33554432 * (lowEntry N j / 281474976710656) + 33554431) / 33554432 = loss N j
  unfold_hints
  simp only [← Node.cycles.eq_1, entries, ← lo.eq_1, ← w2.eq_1, losses, hi, tHi]
  simp only [base, outward, net, others, plain, add_zero, Nat.reduceXor, Nat.reduceLT, ↓reduceIte, and_self]
#pace bounded_eq
theorem weights_eq :
    letI five {α : Type} (a : Node → ℕ → ℕ) (f : ℕ → ℕ → ℕ → ℕ → ℕ → α) := f (a N 0) (a N 1) (a N 2) (a N 3) (a N 4)
    letI r {α : Type} f : α := (five loss (five lowEntry ((five hi (five lo f) : ℕ → _) (tHi N))) : ℕ → ℕ → ℕ → α) (w0 N) (w1 N) (w2 N)
    letI slot j a b := (∀ mu, r (α := ℕ → ℕ) a mu = weightQ N j mu) ∧ r b = weightV N j
    slot 0 trailWeights_0 vacWeights_0 ∧ slot 1 trailWeights_1 vacWeights_1 ∧ slot 2 trailWeights_2 vacWeights_2 ∧
    slot 3 trailWeights_3 vacWeights_3 ∧ slot 4 trailWeights_4 vacWeights_4 := by
  unfold weightQ weightV
  unfold_hints
  simp only [base, outward, inward, net, width, others, plain, smallest, add_zero, Nat.reduceXor, Nat.reduceLT, ↓reduceIte,
    implies_true, and_self]
#pace weights_eq
variable {N} in
theorem pattern_eq {v : ℕ} (hv : N.Slots v) : v / 33554432 % 1024 = pattern N := by rw [pattern, ← hv]; omega
#pace pattern_eq
variable {N} in
theorem boundedQ_eq {v : ℕ} (hv : N.Slots v) : atHighs N (boundedQ_cHi N.stage (place N.walk.tip) v) = cHi N := by
  simp only [cHi, atHighs, boundedQ_cHi.eq, pattern_eq hv]
#pace boundedQ_eq
variable {N} in
theorem boundedV_eq {s : State} (h : Rep N s) (searching tight : ℕ) :
    letI r (f : type_of% boundedV_h_0) := atHighs N (f (lowEntry N 0) (lowEntry N 1) (lowEntry N 2) (lowEntry N 3) (lowEntry N 4))
      s.head s.search s.w0 s.w1 s.w2 s.w3 s.w4 s.w5 s.w6 (looked_slots s.head s.w0 s.w1 s.w2 s.w3 s.w4 s.w5 s.w6) searching tight
    letI slot j a b c := r a = loY N j ∧ r b = hiY N j ∧ r c = if searching = 0 then 0 else hit N s tight j
    slot 0 boundedV_loY_0 boundedV_hiY_0 boundedV_h_0 ∧
    slot 1 boundedV_loY_1 boundedV_hiY_1 boundedV_h_1 ∧
    slot 2 boundedV_loY_2 boundedV_hiY_2 boundedV_h_2 ∧
    slot 3 boundedV_loY_3 boundedV_hiY_3 boundedV_h_3 ∧
    slot 4 boundedV_loY_4 boundedV_hiY_4 boundedV_h_4 := by
  have slots := pattern_eq h.slots
  --> slots : looked_slots s.head s.w0 s.w1 s.w2 s.w3 s.w4 s.w5 s.w6 / 33554432 % 1024 = pattern N
  generalize looked_slots .. = v at slots
  --> v : ℕ;  slots : v / 33554432 % 1024 = pattern N  ⊢ (long)
  unfold atHighs
  unfold_hints
  simp only [loY, hiY, hit, slotLane, worth, atHighs, slots, Nat.reduceAdd, Nat.reducePow, Nat.div_one, and_self]
#pace boundedV_eq
end Apriori
end
end
section
noncomputable section
namespace Apriori
open Model Word Numerics Finset
theorem card_deleted {w : Walk} (h : w.Legal) (p : Pt) (vac : w.kindAt p ≠ .vac) :
    #{d | w.Deleted p d} + (if p = w.first then 1 else 0) = (if w.kindAt p = .std then 0 else 2) + if p = w.tip then 1 else 0 := by
  induction w with
  --> h : (Walk.start p✝).Legal;  vac : (Walk.start p✝).kindAt p ≠ Kind.vac
  --> ⊢ (#{d | (Walk.start p✝).Deleted p d} + if p = (Walk.start p✝).first then 1 else 0) = (if (Walk.start p✝).kindAt p = Kind.std then 0 else 2) + if p = (Walk.start p✝).tip then 1 else 0
  | start => exact congrArg (· + _) (card_filter_eq_zero_iff.2 fun _ _ => id)
  | push w k j ih =>
    --> k : Kind;  j : Dir
    --> ih : w.Legal → w.kindAt p ≠ Kind.vac → (#{d | w.Deleted p d} + if p = w.first then 1 else 0) = (if w.kindAt p = Kind.std then 0 else 2) + if p = w.tip then 1 else 0
    --> h : (w.push k j).Legal;  vac : (w.push k j).kindAt p ≠ Kind.vac
    --> ⊢ (#{d | (w.push k j).Deleted p d} + if p = (w.push k j).first then 1 else 0) = (if (w.push k j).kindAt p = Kind.std then 0 else 2) + if p = (w.push k j).tip then 1 else 0
    have ne := add_step_ne w.tip j
    --> ne : w.tip + step j ≠ w.tip
    have new : #{d | SameEdge w.tip j p d} = if p = w.tip ∨ p = w.tip + step j then 1 else 0 := by
      split_ifs with e
      --> e : p = w.tip ∨ p = w.tip + step j  ⊢ #{d | SameEdge w.tip j p d} = 1
      · rcases e with rfl | rfl <;> simp [SameEdge, filter_eq']
      --> e : ¬(p = w.tip ∨ p = w.tip + step j)  ⊢ #{d | SameEdge w.tip j p d} = 0
      · simp [SameEdge, not_or.1 e]
    have : #{d | (w.push k j).Deleted p d} = #{d | SameEdge w.tip j p d} + #{d | w.Deleted p d} := by
      rw [← card_union_of_disjoint, ← filter_or]
      --> ⊢ #{d | (w.push k j).Deleted p d} = #{a | SameEdge w.tip j p a ∨ w.Deleted p a}
      · exact congrArg _ (filter_congr fun _ _ => .rfl)
      --> ⊢ Disjoint {d | SameEdge w.tip j p d} {d | w.Deleted p d}
      exact disjoint_filter.2 (by rintro d - (⟨rfl, rfl⟩ | ⟨rfl, rfl⟩) <;> simp [Walk.deleted_opp, h.2.2.2.1])
    rw [this, new]
    --> ⊢ ((if p = w.tip ∨ p = w.tip + step j then 1 else 0) + #{d | w.Deleted p d} + …) = …
    have := ih h.pop
    --> this : w.kindAt p ≠ Kind.vac → (#{d | w.Deleted p d} + if p = w.first then 1 else 0) = (if w.kindAt p = Kind.std then 0 else 2) + if p = w.tip then 1 else 0
    have := h.move_ne
    --> this : k ≠ Kind.pend ∧ k ≠ Kind.std
    have := h.2.2.1
    --> this : k = Kind.vac ∨ k.IsTrail ∧ w.tipKind = Kind.std
    grind [Walk.kindAt, Walk.tip, Walk.tipKind, Walk.first]
#pace card_deleted
theorem field_sum {ι : Type} {A : Finset ι} {f : ι → ℕ} {a b : ℕ} (ha : ∑ r ∈ A, f r % a < a) (hb : ∑ r ∈ A, f r % (a * b) < a * b) :
    (∑ r ∈ A, f r) / a % b = ∑ r ∈ A, f r / a % b := by
  have low := (sum_nat_mod ..).trans (Nat.mod_eq_of_lt ha)
  --> low : (∑ i ∈ A, f i) % a = ∑ i ∈ A, f i % a
  have high := (sum_nat_mod ..).trans (Nat.mod_eq_of_lt hb)
  --> high : (∑ i ∈ A, f i) % (a * b) = ∑ i ∈ A, f i % (a * b)
  simpa [Nat.mod_mul, low, sum_add_distrib, ← mul_sum, Nat.ne_zero_of_lt ha] using high
#pace field_sum
variable {c k a n : ℕ} {δ p : Pt} {j e : Dir}
theorem packed_far (h : 6 < norm1 δ) : packed c k δ a = remoteWord c := by
  rw [packed, atCell, classKernel.eq, if_pos ((distance_gt δ (by decide)).2 h)]
#pace packed_far
@[simp] theorem packed_zero : packed c k 0 a = 0 := by simp [packed, atCell, classKernel.eq, byte]
#pace packed_zero
theorem laneKernel_spec (facts : Facts) (hc : c < 2) (hj : j.val < 5) (ha : a < 4) (tip : δ = 0 → a = 3) :
    spread c 0 j (δ - step j) a ≤ 2048 * laneKernel c j 6 δ a ∧ J c 0 j (δ - step j) a ≤ 2048 * laneKernel c j 7 δ a ∧
      ∀ e ≠ opp j, laneKernel c j e δ a = starAt e (32 * ·) codeWeight (δ - step j - step e) a := by
  wlog near : norm1 δ ≤ 15 generalizing δ
  --> this : ∀ {δ : Pt}, (δ = 0 → a = 3) → norm1 δ ≤ 15 → spread c 0 j (δ - step j) a ≤ 2048 * laneKernel c (↑j) 6 δ a ∧ J c 0 j (δ - step j) a ≤ 2048 * laneKernel c (↑j) 7 δ a ∧ ∀ (e : Dir), e ≠ opp j → laneKernel c (↑j) (↑e) δ a = starAt e (fun x => 32 * x) codeWeight (δ - step j - step e) a
  --> near : ¬norm1 δ ≤ 15
  · have far {δ} (e) (h : 15 ≤ norm1 δ) : starAt e (32 * ·) codeWeight (δ - step j - step e) a = 0 := by
      have := norm1_le_sub_step δ j
      --> this : norm1 δ ≤ norm1 (δ - step j) + 1
      have := norm1_le_sub_step (δ - step j) e
      --> this : norm1 (δ - step j) ≤ norm1 (δ - step j - step e) + 1
      exact starAt_far (.inl (by omega))
    have h : 14 < norm1 (δ - step j) := by have := norm1_le_sub_step δ j; /-> this : norm1 δ ≤ norm1 (δ - step j) + 1 -/ omega
    refine ⟨by simp [spread_far h], by simp [J_far h.le], fun e he => ?_⟩
    --> e : Dir;  he : e ≠ opp j
    have := (@this (0, 0, 15) (absurd · (by decide)) (by decide)).2.2 e he
    --> this : laneKernel c ↑j ↑e (0, 0, 15) a = starAt e (fun x => 32 * x) codeWeight ((0, 0, 15) - step j - step e) a
    rw [far e (by decide), laneKernel, packed_far (by decide)] at this
    --> this : laneOf (8 * ↑j + ↑e) (remoteWord c) = 0
    rwa [far e (by omega), laneKernel, packed_far (by omega)]
  --> near : norm1 δ ≤ 15
  have ok := (checked% facts lanesOk) c hc _ (nearIndex_spec near).1 j hj a ha
  --> ok : lanesOk c (nearIndex δ) (↑j) a = 1
  simp only [lanesOk.eq, nearIndex_spec near] at ok
  cells [childInfluence_eq] at ok
  rw [if_neg (by simpa [near]), holds_iff] at ok
  refine ⟨ok.1, ok.2.1, fun e he => ?_⟩
  --> e : Dir;  he : e ≠ opp j
  have := ok.2.2 e e.2
  clear ok
  cells [he, false_or, starKernel_eq (32 * ·) codeWeight] at this
  --> this : laneOf (8 * ↑j + ↑e) (classKernel c (↑j + 1) (byte δ.1) (byte δ.2.1) (byte δ.2.2) a) = starAt e (fun x => 32 * x) codeWeight (δ - step j - step e) a
  exact this
#pace laneKernel_spec
variable (N : Node)
theorem labels_zero : labels N 0 = 3 := by simp [labels]
#pace labels_zero
theorem labels_of_ne (h : p ≠ 0) : labels N p = siteClass N.cycles (kindCode (N.kindAt p)) := if_neg h
#pace labels_of_ne
theorem labels_lt (p : Pt) : labels N p < 4 := by grind [labels_zero, labels_of_ne, siteClass.eq]
#pace labels_lt
theorem cycles_lt : N.cycles < 2 := by grind [Node.cycles]
#pace cycles_lt
theorem cycles_eq_one (h : N.cycles ≠ 0) : N.cycles = 1 := by grind [Node.cycles]
#pace cycles_eq_one
theorem stageMu_cycles (hk : k < 8) : stageMu (8 * N.cycles + k) = stageMu (8 * N.stage + k) :=
  (by decide +kernel : ∀ n < stageCount, ∀ k < 8, stageMu (8 * (if n ≥ 1 then 1 else 0) + k) = stageMu (8 * n + k)) _ N.stage_lt k hk
#pace stageMu_cycles
theorem w0_eq_stageMu (p : Pt) : (N.inst.w p).w0 = stageMu (8 * N.cycles + kindCode (N.kindAt p)) / 4096 := by
  rw [stageMu_cycles N ((kindCode_spec _).2.2.2.2.trans_lt (by decide)), N.inst_w, Stage.wt_w0, ← N.mu_kindCode, Node.mu]
#pace w0_eq_stageMu
theorem card_dead (ne : p ≠ 0) (vac : kindCode (N.kindAt p) ≠ 5) :
    #{d | (emptied N).edge p d = .dead} + (if N.frame.pt p = N.walk.first then 1 else 0) = if kindCode (N.kindAt p) = 0 then 0 else 2 := by
  have := card_deleted N.legal (N.frame.pt p) (by simpa only [ne_eq, kindCode_spec] using vac)
  --> this : (#{d | N.walk.Deleted (N.frame.pt p) d} + if N.frame.pt p = N.walk.first then 1 else 0) = (if N.walk.kindAt (N.frame.pt p) = Kind.std then 0 else 2) + if N.frame.pt p = N.walk.tip then 1 else 0
  rw [if_neg (c := _ = N.walk.tip) (by simpa using N.frame.pt_inj.not.2 ne), add_zero] at this
  --> this : … = if … then 0 else 2
  simp only [kindCode_spec, ← this]
  --> ⊢ … = #{d | N.walk.Deleted (N.frame.pt p) d} + if N.frame.pt p = N.walk.first then 1 else 0
  exact congrArg (· + _) (card_bijective _ N.frame.dir_bijective (by simp [Node.inst, Env.inst_edge, ite_eq_iff]))
#pace card_dead
theorem beside_lt : beside N < 2 :=
  (by simp only [lut% besideOrigin]; decide +kernel : ∀ n < 256, besideOrigin n < 2) _ (Nat.mod_lt _ (by decide))
#pace beside_lt
theorem leastCuts_le (vac : kindCode (N.kindAt (step j)) ≠ 5) :
    leastCuts (beside N) (kindCode (N.kindAt (step j))) ≤ min 2 #{d | (emptied N).edge (0 + step j) d = .dead} := by
  have origin (h : N.frame.pt (step j) = 0) : beside N = 1 := by
    rw [Frame.pt_step, frameAt_origin, add_eq_zero_iff_eq_neg] at h
    --> h : N.walk.tip = -step (N.frame.dir j)
    rw [beside, h]
    --> ⊢ besideOrigin (place (-step (N.frame.dir j)) % 256) = 1
    exact (by simp only [lut% besideOrigin]; decide +kernel : ∀ d, besideOrigin (place (-step d) % 256) = 1) _
  have := And.intro (card_dead N (by simp) vac) N.first_eq
  --> this : ((#{d | (emptied N).edge (step j) d = Link.dead} + if N.frame.pt (step j) = N.walk.first then 1 else 0) = if kindCode (N.kindAt (step j)) = 0 then 0 else 2) ∧ (kindCode (N.walk.kindAt N.walk.first) < 4 → N.walk.first = 0)
  rw [leastCuts.eq, zero_add]
  --> ⊢ (if kindCode (N.kindAt (step j)) = 0 then 0 else if kindCode (N.kindAt (step j)) < 4 ∧ beside N = 0 then 2 else 1) ≤ min 2 #{d | (emptied N).edge (step j) d = Link.dead}
  grind
#pace leastCuts_le
theorem labelled : Labels N.cycles (emptied N) (labels N) := by
  have inClass (w n) (hn : n < 6) (hw) (kind : (w = .std ↔ n = 0) ∧ (w = .vac ↔ n = 5)) : InClass N.cycles (siteClass N.cycles n) w :=
    .of (holds_iff.1 ((classesOk.eq ..).symm.trans ((checked% N.facts classesOk) _ (cycles_lt N) n hn))).1 hw (by grind [siteClass.eq])
  refine ⟨N.facts, cycles_lt N, by simp, fun h => ?_, fun p => ?_, fun p => ?_⟩
  --> h : N.cycles = 0  ⊢ (emptied N).nMax = 0
  · rw [Inst.set_nMax, N.inst_nMax, show N.stage = 0 by grind [Node.cycles]]
    --> ⊢ binCut 0 = 0
    decide
  --> p : Pt  ⊢ InClass N.cycles ((labels N) p) ((emptied N).w p)
  all_goals have pend : N.kindAt p ≠ .pend := N.legal.kindAt_ne_pend _
  --> pend : N.kindAt p ≠ Kind.pend
  · rcases eq_or_ne p 0 with rfl | ne
    --> pend : N.kindAt 0 ≠ Kind.pend  ⊢ InClass N.cycles ((labels N) 0) ((emptied N).w 0)
    · rw [show labels N 0 = siteClass N.cycles 5 by simp [labels_zero, siteClass.eq]]
      --> ⊢ InClass N.cycles (siteClass N.cycles 5) ((emptied N).w 0)
      exact inClass .vac 5 (by decide) (by simp [stageMu_cycles, (stageMu_spec _ N.stage_lt 5 (by decide)).2.2]) (by simp)
    --> ne : p ≠ 0
    rw [labels_of_ne N ne, Inst.set_w, if_neg ne]
    --> ⊢ InClass N.cycles (siteClass N.cycles (kindCode (N.kindAt p))) (N.inst.w p)
    refine inClass _ _ (by grind [kindCode_spec]) (w0_eq_stageMu N p) ?_
    --> ⊢ (N.inst.w p = Wt.std ↔ kindCode (N.kindAt p) = 0) ∧ (N.inst.w p = Wt.vac ↔ kindCode (N.kindAt p) = 5)
    revert pend
    --> ⊢ N.kindAt p ≠ Kind.pend → …
    rw [N.inst_w]
    --> ⊢ N.kindAt p ≠ Kind.pend → (N.S.wt (N.kindAt p) = Wt.std ↔ kindCode (N.kindAt p) = 0) ∧ (N.S.wt (N.kindAt p) = Wt.vac ↔ kindCode (N.kindAt p) = 5)
    cases N.kindAt p <;> simp
    --> n✝ : ℕ  ⊢ ¬n✝ % 4 = 4
    omega
  --> pend : N.kindAt p ≠ Kind.pend  ⊢ #{d | (emptied N).edge p d = Link.dead} ≤ maxCuts ((labels N) p)
  clear inClass
  by_cases vac : labels N p = 3
  --> vac : (labels N) p = 3
  · exact vac ▸ card_le_univ _
  --> vac : ¬(labels N) p = 3
  have ne : p ≠ 0 := fun e => vac (e ▸ labels_zero N)
  rw [labels_of_ne N ne, siteClass.eq] at vac ⊢
  --> vac : ¬(if kindCode (N.kindAt p) = 0 then 0 else if kindCode (N.kindAt p) ≥ 5 then 3 else if stageMu (8 * N.cycles + kindCode (N.kindAt p)) < 4096 then 1 else 2) = 3
  --> ⊢ … ≤ maxCuts (if kindCode (N.kindAt p) = 0 then 0 else if kindCode (N.kindAt p) ≥ 5 then 3 else if stageMu (8 * N.cycles + kindCode (N.kindAt p)) < 4096 then 1 else 2)
  refine (Nat.le.intro (card_dead N ne (by grind))).trans ?_
  --> ⊢ (if kindCode (N.kindAt p) = 0 then 0 else 2) ≤ …
  split_ifs <;> decide
#pace labelled
theorem form_packed (f : ℕ → ℕ) (h : f 0 = 0) (k : ℕ) :
    form (fun δ a => f (packed N.cycles k δ a)) (labels N) 0 = ∑ p ∈ N.sites, f (packed N.cycles k p (labels N p)) := by
  have : (labels N).support = insert 0 N.sites := by
    ext p
    --> p : Pt  ⊢ p ∈ (labels N).support ↔ p ∈ insert 0 N.sites
    have := kindCode_spec (N.kindAt p)
    --> this : (kindCode (N.kindAt p) = 0 ↔ N.kindAt p = Kind.std) ∧ (kindCode (N.kindAt p) = 5 ↔ N.kindAt p = Kind.vac) ∧ (kindCode (N.kindAt p) = 6 ↔ N.kindAt p = Kind.pend) ∧ (kindCode (N.kindAt p) < 5 ↔ (N.kindAt p).Open) ∧ kindCode (N.kindAt p) ≤ 6
    simp only [Finsupp.mem_support_iff, labels, Finsupp.onFinset_apply, mem_insert, N.mem_sites, siteClass.eq]
    --> ⊢ (if p = 0 then 3 else if kindCode (N.kindAt p) = 0 then 0 else if kindCode (N.kindAt p) ≥ 5 then 3 else if stageMu (8 * N.cycles + kindCode (N.kindAt p)) < 4096 then 1 else 2) ≠ 0 ↔ p = 0 ∨ N.kindAt p ≠ Kind.std
    grind
  simp only [form, this, sub_zero]
  --> ⊢ ∑ x ∈ insert 0 N.sites, f (packed N.cycles k x ((labels N) x)) = ∑ x ∈ N.sites, f (packed N.cycles k x ((labels N) x))
  exact sum_insert_zero (by simpa)
#pace form_packed
theorem total_eq_sum : N.total k = ∑ p ∈ N.sites, packed N.cycles k p (labels N p) := by
  refine sum_congr rfl fun p _ => Eq.trans (b := packed N.cycles k p (siteClass N.cycles (kindCode (N.kindAt p)))) ?_ ?_
  --> p : Pt;  x✝ : p ∈ N.sites
  --> ⊢ kernel N.cycles k p (kindCode (N.kindAt p)) = packed N.cycles k p (siteClass N.cycles (kindCode (N.kindAt p)))
  · rw [kernel, show scanRadius = 6 by decide]
    --> ⊢ (if norm1 p ≤ 6 then atCell (siteKernel N.cycles k) p (kindCode (N.kindAt p)) else siteKernel N.cycles k 128 128 228 (kindCode (N.kindAt p))) = …
    split
    --> h✝ : norm1 p ≤ 6
    --> ⊢ atCell (siteKernel N.cycles k) p (kindCode (N.kindAt p)) = packed N.cycles k p (siteClass N.cycles (kindCode (N.kindAt p)))
    · exact siteKernel.eq ..
    --> h✝ : ¬norm1 p ≤ 6
    --> ⊢ siteKernel N.cycles k 128 128 228 (kindCode (N.kindAt p)) = packed N.cycles k p (siteClass N.cycles (kindCode (N.kindAt p)))
    · simp [packed_far (not_le.1 ‹_›), siteKernel.eq, classKernel.eq]
  --> p : Pt;  x✝ : p ∈ N.sites
  --> ⊢ packed N.cycles k p (siteClass N.cycles (kindCode (N.kindAt p))) = packed N.cycles k p ((labels N) p)
  · by_cases h : p = 0 <;> simp [h, labels_of_ne]
#pace total_eq_sum
theorem no_carry (hn : n < 40) (top : ℕ) (ht : top < 2) : letI m := 2 ^ (laneStart n + top * laneWidth n)
    ∑ p ∈ N.sites, packed N.cycles (n / 8 + 1) p (labels N p) % m < m := by
  refine lt_of_le_of_lt ?_ (holds_iff.1 ((noCarry.eq ..).symm.trans ((checked% N.facts noCarry) _ (cycles_lt N) n hn top ht)))
  --> ⊢ … ≤ 70 * (remoteWord N.cycles % …) + ∑ i ∈ range 29791, laneExcess N.cycles (n / 8 + 1) (2 ^ (laneStart n + top * laneWidth n)) (i % 31 + 113) (i / 31 % 31 + 113) (i / 961 % 31 + 113)
  grw [← sum_le_near N.sites 0 _ fun δ h => by rw [atCell, laneExcess.eq, if_pos ((distance_gt δ (by decide)).2 (by omega))],
    ← N.card_sites, ← smul_eq_mul #_, ← sum_const, ← sum_add_distrib]
  --> ⊢ … ≤ ∑ x ∈ N.sites, (remoteWord N.cycles % … + atCell (laneExcess N.cycles (n / 8 + 1) …) (x - 0))
  refine sum_le_sum fun p _ => ?_
  --> p : Pt;  x✝ : p ∈ N.sites  ⊢ … ≤ … + atCell … (p - 0)
  simp only [atCell, sub_zero, laneExcess.eq, distance_gt p (n := 6) (by decide)]
  split_ifs with far
  --> far : 6 < norm1 p
  --> ⊢ packed N.cycles (n / 8 + 1) p ((labels N) p) % 2 ^ (laneStart n + top * laneWidth n) ≤ remoteWord N.cycles % 2 ^ (laneStart n + top * laneWidth n) + 0
  · rw [packed_far far, add_zero]
  --> far : ¬6 < norm1 p  ⊢ (long)
  have := labels_lt N p
  --> this : (labels N) p < 4  ⊢ (long)
  refine le_trans ?_ le_add_tsub
  interval_cases labels N p <;> simp only [packed, atCell, le_max_iff, le_rfl, true_or, or_true]
#pace no_carry
theorem laneOf_mod (hn : n < 40) : laneOf n (a % 18446744073709551616) = laneOf n a := by
  have fits : 2 ^ laneStart n * 2 ^ laneWidth n ∣ 18446744073709551616 := by revert n; /-> ⊢ ∀ {n : ℕ}, n < 40 → 2 ^ laneStart n * 2 ^ laneWidth n ∣ 18446744073709551616 -/ decide +kernel
  simp only [laneOf.eq, ← Nat.mod_mul_right_div_self, Nat.mod_mod_of_dvd _ fits]
#pace laneOf_mod
theorem lane_eq_form (hk : k < 5) (hn : n < 8) : lane N k n = form (laneKernel N.cycles k n) (labels N) 0 := by
  refine Eq.trans ?_ (form_packed N (laneOf _) (by simp [laneOf.eq]) _).symm
  --> ⊢ lane N k n = ∑ p ∈ N.sites, laneOf (8 * k + n) (packed N.cycles (k + 1) p ((labels N) p))
  have fits := no_carry N (n := 8 * k + n) (by omega)
  --> fits : ∀ top < 2, ∑ p ∈ N.sites, packed N.cycles ((8 * k + n) / 8 + 1) p ((labels N) p) % 2 ^ (laneStart (8 * k + n) + top * laneWidth (8 * k + n)) < 2 ^ (laneStart (8 * k + n) + top * laneWidth (8 * k + n))
  rw [show (8 * k + n) / 8 = k by omega] at fits
  --> fits : ∀ top < 2, ∑ p ∈ N.sites, packed N.cycles (k + 1) p ((labels N) p) % … < …
  rw [lane, Node.word, laneOf_mod (by omega)]
  --> ⊢ laneOf (8 * k + n) (N.total (k + 1)) = …
  simp only [laneOf.eq, total_eq_sum]
  --> ⊢ (∑ p ∈ N.sites, packed N.cycles (k + 1) p ((labels N) p)) / 2 ^ laneStart (8 * k + n) % 2 ^ laneWidth (8 * k + n) = ∑ x ∈ N.sites, packed N.cycles (k + 1) x ((labels N) x) / 2 ^ laneStart (8 * k + n) % 2 ^ laneWidth (8 * k + n)
  exact field_sum (by simpa using fits 0) (by simpa [pow_add] using fits 1)
#pace lane_eq_form
theorem lanes_spec (hj : j.val < 5) :
    form (spread N.cycles 0 j) (labels N) (0 + step j) ≤ 2048 * lane N j 6 ∧
    form (J N.cycles 0 j) (labels N) (0 + step j) ≤ 2048 * lane N j 7 ∧
    ∀ e ∈ children j, lane N j e = siteCode (labels N) (0 + step j + step e) e := by
  have spec (p) := laneKernel_spec (δ := p) N.facts (cycles_lt N) hj (labels_lt N p) (· ▸ labels_zero N)
  --> spec : ∀ (p : Pt), spread N.cycles 0 j (p - step j) ((labels N) p) ≤ 2048 * laneKernel N.cycles (↑j) 6 p ((labels N) p) ∧ J N.cycles 0 j (p - step j) ((labels N) p) ≤ 2048 * laneKernel N.cycles (↑j) 7 p ((labels N) p) ∧ ∀ (e : Dir), e ≠ opp j → laneKernel N.cycles (↑j) (↑e) p ((labels N) p) = starAt e (fun x => 32 * x) codeWeight (p - step j - step e) ((labels N) p)
  refine ⟨?_, ?_, fun e he => ?_⟩ <;> rw [lane_eq_form N hj (by omega), zero_add]
  --> ⊢ form (spread N.cycles 0 j) (labels N) (step j) ≤ 2048 * form (laneKernel N.cycles (↑j) 6) (labels N) 0
  · simpa only [form, mul_sum, sub_zero] using sum_le_sum fun p _ => (spec p).1
  --> ⊢ form (J N.cycles 0 j) (labels N) (step j) ≤ 2048 * form (laneKernel N.cycles (↑j) 7) (labels N) 0
  · simpa only [form, mul_sum, sub_zero] using sum_le_sum fun p _ => (spec p).2.1
  --> e : Dir;  he : e ∈ children j
  --> ⊢ form (laneKernel N.cycles ↑j ↑e) (labels N) 0 = siteCode (labels N) (step j + step e) e
  rw [siteCode, ← form_star (own := (32 * ·)) (by decide)]
  --> ⊢ … = form (starAt e (fun x => 32 * x) codeWeight) (labels N) (step j + step e)
  exact sum_congr rfl fun p _ => by rw [sub_zero, (spec p).2.2 e (ne_of_mem_erase he), sub_sub]
#pace lanes_spec
theorem lanes_lt {j : ℕ} (hj : j < 5) : lane N j 6 < 32768 ∧ lane N j 7 < 8192 := by
  simp [lane, laneOf.eq, Nat.mod_lt, (by decide : ∀ j < 5, laneWidth (8 * j + 6) = 15 ∧ laneWidth (8 * j + 7) = 13) j hj]
#pace lanes_lt
end Apriori
end
end
section
noncomputable section
namespace Apriori
open Model Word Numerics Finset
variable (c : ℕ) (I : Inst) (k : Pt →₀ ℕ) (p : Pt) (E : Finset Dir) (d : Dir)
variable {c I k p E d} {k' : Pt →₀ ℕ} {U V n most : ℕ}
theorem Edgy.mono (h : Edgy I k p d) (vac : ∀ q, k q = 3 → k' q = 3) : Edgy I k' p d := ⟨h.1, h.2.imp fun _ => And.imp_right (vac _)⟩
#pace Edgy.mono
theorem Capped.of (h : censusUpper c (k p) (census k p d) ≤ U) : Capped c I k p d U := ⟨∅, by simpa [shape]⟩
#pace Capped.of
theorem Capped.congr (h : Capped c I k p d U) (vac : ∀ q, k q = 3 → k' q = 3) (here : k' p = k p)
    (near : ∀ e ∈ children d, k' (p + step e) = k (p + step e)) : Capped c I k' p d U :=
  h.imp fun E ⟨edgy, le⟩ => ⟨fun e he => (edgy e he).mono vac, by rwa [here, sum_congr rfl fun e he => by rw [shape, near e he]]⟩
#pace Capped.congr
theorem Labels.slotHigh_of (h : Labels c I k) (ih : ∀ J : Inst, J.size ≤ I.size → Bounded c J) (cap : Capped c I k (p + step d) d V)
    (soft : I.edge p d = .soft → baseUpper c ≤ U) (le : V + form (J c 0 d) k (p + step d) + farConstant c ≤ U) :
    SlotHigh I p d (U / 16777216) := by
  refine Apriori.slotHigh_of (by positivity) (fun e => by grw [h.constants.2.1, soft e]) fun live i ne => ?_
  --> live : I.edge p d = Link.live;  i : Dir;  ne : i ≠ d
  --> ⊢ ((I.set p Wt.vac).given p i).x (p + step d) ≤ ↑U / 16777216
  obtain ⟨k', shift, h'⟩ := (h.vac p).given p i
  --> k' : Pt →₀ ℕ;  shift : Shift (k.update p 3) k' (p + step i)
  --> h' : Labels c ((I.set p Wt.vac).given p i) k'
  obtain ⟨back, here, near⟩ := shift.sibling ne
  --> back : k' p = (k.update p 3) p;  here : k' (p + step d) = (k.update p 3) (p + step d)
  --> near : ∀ (e : Dir), k' (p + step d + step e) = (k.update p 3) (p + step d + step e)
  replace cap := cap.congr (fun q vac => shift.vac q (by simp [Function.update_apply, vac])) (by simp [here])
    fun e he => by simp [near, add_step_add_step_eq, ne_of_mem_erase he]
  --> cap : Capped c I k' (p + step d) d V
  grw [ih _ ((Inst.size_given_le ..).trans (Inst.size_set_le fun _ => rfl)) h' (by simp [back]) live cap,
    (form_shift h.facts h.hc (h.vac p).lt shift d).1, ← le]
  --> ⊢ ↑(V + (form (J c 0 d) (k.update p 3) (p + step d) + shiftGain c 0) + kernelSpill c 0) / 16777216 ≤ ↑(V + form (J c 0 d) k (p + step d) + farConstant c) / 16777216
  simp [farConstant.eq, add_assoc, add_comm (kernelSpill c 0)]
#pace Labels.slotHigh_of
theorem Labels.between (h : Labels c I k) (ih : ∀ J : Inst, J.size ≤ I.size → Bounded c J) (back : k p = 3) (live : I.edge p d = .live)
    (few : n = 5 ∨ n = 4 ∧ Edgy I k (p + step d) d)
    (le : min (sumConstant c n + form (J c 1 d) k (p + step d)) (n * largestMessage c) ≤ most) : Between I (p + step d) n 0 most := by
  have closed := closed_back live ((h.inClass p).vac.2 back)
  --> closed : Closed I (p + step d) (opp d)
  obtain ⟨T, sub, rfl, pos, zero⟩ : ∃ T ⊆ children d, #T = n ∧ 1 ≤ n ∧ ∀ e ∉ T, I.xv (p + step d) e = 0 := by
    obtain rfl | ⟨rfl, hard, f, hf, vac⟩ := few
    --> le : min (sumConstant c 5 + form (J c 1 d) k (p + step d)) (5 * largestMessage c) ≤ most
    --> ⊢ ∃ T ⊆ children d, #T = 5 ∧ 1 ≤ 5 ∧ ∀ e ∉ T, I.xv (p + step d) e = 0
    · exact ⟨_, subset_rfl, card_children d, by decide, closed.zero⟩
    --> le : min (sumConstant c 4 + form (J c 1 d) k (p + step d)) (4 * largestMessage c) ≤ most
    --> hard : ∀ (e : Dir), I.edge (p + step d) e ≠ Link.soft;  f : Dir;  hf : f ∈ children d
    --> vac : k (p + step d + step f) = 3
    --> ⊢ ∃ T ⊆ children d, #T = 4 ∧ 1 ≤ 4 ∧ ∀ e ∉ T, I.xv (p + step d) e = 0
    have := And.intro closed.xv (h.xv_vac vac (hard f))
    --> this : I.xv (p + step d) (opp d) = 0 ∧ I.xv (p + step d) f = 0
    exact ⟨_, erase_subset f _, by rw [card_erase_of_mem hf, card_children], by clear * - this; /-> ⊢ 1 ≤ 4 ∧ ∀ e ∉ (children d).erase f, I.xv (p + step d) e = 0 -/ grind⟩
  --> ⊢ Between I (p + step d) (#T) 0 most
  have sums {U : Dir → ℕ} (high : ∀ e, SlotHigh I (p + step d) e (U e / 16777216)) (le : ∑ e ∈ T, U e ≤ most) : Between I (p + step d) #T 0 most :=
    ⟨by simp [Inst.L_nonneg], sums_of_high closed (notMem_mono sub (notMem_erase _ _)) zero le_rfl pos (fun e _ => high e)
      (by grw [← sum_div, ← Nat.cast_sum, le])⟩
  obtain le | le := min_le_iff.1 le
  swap; /-> le : #T * largestMessage c ≤ most -/ exact sums (fun _ => slotHigh_of_weight (fun _ => h.constants.2.2.1) (h.inClass _).largest) (by simpa)
  --> le : sumConstant c #T + form (J c 1 d) k (p + step d) ≤ most
  refine sums (U := fun e => baseUpper c + farConstant c + (form (J c 0 e) k (p + step d + step e) + form (J c 2 e) k (p + step d + step e)))
    (fun e => h.slotHigh_of ih (.of (census_le h.facts h.hc h.lt)) (by omega) (by omega)) ?_
  --> ⊢ ∑ e ∈ T, (baseUpper c + farConstant c + (form (J c 0 e) k (p + step d + step e) + form (J c 2 e) k (p + step d + step e))) ≤ most
  grw [sum_add_distrib, sum_const, sum_le_sum_of_subset sub, children_le h.facts h.hc h.lt (by simpa), smul_eq_mul, ← le, sumConstant.eq]
  --> ⊢ #T * (baseUpper c + farConstant c) + (form (J c 1 d) k (p + step d) + kernelSpill c 1) ≤ #T * (baseUpper c + farConstant c) + kernelSpill c 1 + form (J c 1 d) k (p + step d)
  omega
#pace Labels.between
theorem Labels.exists_low (h : Labels c I k) (ih : ∀ J : Inst, J.size < I.size → Bounded c J) (hp : k p ≠ 3)
    (edgy : ∀ e ∈ E, Edgy I k (p + step e) e) (d : Dir) :
    ∃ ℓ, OnSide (vertices c (shape k p E d) (if I.edge p d = .dead ∧ k (p + step d) = 1 then 1 else 0)) ℓ ∧
      ℓ 3 ≤ costGain c / 16777216 * (form (J c 1 d) k (p + step d) / 16777216) ∧ (d ∈ E ∨ 7 * ℓ 1 ≤ 8 * ℓ 2) ∧
      SlotLow I p d (ℓ 0) (ℓ 1) (ℓ 2) := by
  obtain ⟨lt, cls, mem⟩ : shape k p E d < 6 ∧ shape k p E d % 5 = k (p + step d) ∧ (shape k p E d = 5 → d ∈ E) := by
    grind [shape, h.lt (p + step d)]
  generalize shape k p E d = a at *
  --> a : ℕ;  lt : a < 6;  cls : a % 5 = k (p + step d);  mem : a = 5 → d ∈ E
  --> ⊢ ∃ ℓ, OnSide (vertices c a …) ℓ ∧ …
  refine (h.polygon lt (by split <;> omega) _).imp fun ℓ ⟨side, cost, plain, ok⟩ => ⟨side, cost, plain.imp mem And.right, ?_⟩
  --> ℓ : ℕ → ℝ
  --> side : OnSide (vertices c a (if I.edge p d = Link.dead ∧ k (p + step d) = 1 then 1 else 0)) ℓ
  --> cost : ℓ 3 ≤ ↑(costGain c) / 16777216 * (↑(form (J c 1 d) k (p + step d)) / 16777216)
  --> plain : a = 5 ∨ ℓ 0 ≤ I.xp ∧ 7 * ℓ 1 ≤ 8 * ℓ 2
  --> ok : ℓ 0 ≤ 0 ∨ (if I.edge p d = Link.dead ∧ k (p + step d) = 1 then 1 else 0) = 0 ∧ a % 5 ≠ 2 ∧ a % 5 ≠ 3 ∧ ∃ most ≥ min (sumConstant c (5 - a / 5) + form (J c 1 d) k (p + step d)) ((5 - a / 5) * largestMessage c), LowsOk c (classMuHi c (a % 5)) (a % 5) 0 most (shiftGain c 1) (5 - a / 5) (ℓ 0) (ℓ 1) (ℓ 2)
  --> ⊢ SlotLow I p d (ℓ 0) (ℓ 1) (ℓ 2)
  obtain ⟨least, net, lo, -⟩ := side.inOrder
  --> least : 3 / 4 * ℓ 0 ≤ ℓ 2;  net : ℓ 2 ≤ ℓ 1;  lo : ℓ 1 ≤ ℓ 0
  obtain zero | ⟨cut, heavy, vac, most, hmost, ok⟩ := cls ▸ ok
  --> zero : ℓ 0 ≤ 0
  · convert slotLow_zero <;> linarith
  --> cut : (if I.edge p d = Link.dead ∧ k (p + step d) = 1 then 1 else 0) = 0;  heavy : k (p + step d) ≠ 2
  --> vac : k (p + step d) ≠ 3;  most : ℕ
  --> hmost : most ≥ min (sumConstant c (5 - a / 5) + form (J c 1 d) k (p + step d)) ((5 - a / 5) * largestMessage c)
  --> ok : LowsOk c (classMuHi c (k (p + step d))) (k (p + step d)) 0 most (shiftGain c 1) (5 - a / 5) (ℓ 0) (ℓ 1) (ℓ 2)
  cases e : I.edge p d
  --> e : I.edge p d = Link.dead
  · have some := (card_pos.2 ⟨opp d, by simpa [I.edge_opp]⟩).trans_le (h.cuts (p + step d))
    --> some : 0 < maxCuts (k (p + step d))
    simp [e, (by decide : ∀ a < 5, 0 < maxCuts a → a ≠ 2 → a ≠ 3 → a = 1) _ (h.lt _) some heavy vac] at cut
  --> e : I.edge p d = Link.soft
  · have := (plain.resolve_left fun five => (edgy d (mem five)).1 _ ((I.edge_opp p d).trans e)).1
    --> this : ℓ 0 ≤ I.xp
    exact slotLow_soft e this (lo.trans this) net
  --> e : I.edge p d = Link.live
  have few {k' q} (shift : Shift (k.update p 3) k' q) : 5 - a / 5 = 5 ∨ 5 - a / 5 = 4 ∧ Edgy I k' (p + step d) d :=
    (ne_or_eq a 5).imp (by omega) fun five => ⟨by omega, (edgy d (mem five)).mono fun q vac => shift.vac q (by simp [Function.update_apply, vac])⟩
  replace ih (J) (le : _ ≤ _) : Bounded c J := ih J (le.trans_lt (Inst.size_vac_lt ((h.inClass p).vac.not.2 hp) e))
  refine h.slotLow e ok vac (h.inClass _).hi ((h.vac p).between ih (by simp) e (few (q := p) (.inl rfl)) (by rwa [form_back])) fun i ne => ?_
  --> i : Dir;  ne : i ≠ d
  --> ⊢ Between ((I.set p Wt.vac).given p i) (p + step d) (5 - a / 5) 0 (most + shiftGain c 1)
  obtain ⟨k', shift, h'⟩ := (h.vac p).given p i
  --> k' : Pt →₀ ℕ;  shift : Shift (k.update p 3) k' (p + step i)
  --> h' : Labels c ((I.set p Wt.vac).given p i) k'
  refine h'.between (fun J le => ih J (le.trans (Inst.size_given_le ..))) (shift.vac p (by simp)) e (few shift) ?_
  --> ⊢ min (sumConstant c (5 - a / 5) + form (J c 1 d) k' (p + step d)) ((5 - a / 5) * largestMessage c) ≤ most + shiftGain c 1
  grw [(form_shift h.facts h.hc (h.vac p).lt shift d).2.1, form_back]
  --> ⊢ min (sumConstant c (5 - a / 5) + (form (J c 1 d) k (p + step d) + shiftGain c 1)) ((5 - a / 5) * largestMessage c) ≤ most + shiftGain c 1
  omega
#pace Labels.exists_low
theorem bounded (c : ℕ) (I : Inst) : Bounded c I := by
  induction I using Inst.size_induction with | step I ih
  --> ih : ∀ (J : Inst), J.size < I.size → Bounded c J
  intro k p d U h back live ⟨E, edgy, le⟩
  --> k : Pt →₀ ℕ;  p : Pt;  d : Dir;  U : ℕ;  h : Labels c I k;  back : k p = 3
  --> live : I.edge p d = Link.live;  E : Finset Dir;  edgy : ∀ e ∈ E, Edgy I k (p + step d + step e) e
  --> le : censusUpper c (k (p + step d)) (∑ e ∈ children d, 6 ^ shape k (p + step d) E e) ≤ U
  --> ⊢ I.x (p + step d) ≤ ↑(U + form (J c 0 d) k (p + step d) + kernelSpill c 0) / 16777216
  by_cases vac : k (p + step d) = 3
  --> vac : k (p + step d) = 3
  · rw [Inst.x_vac ((h.inClass _).vac.2 vac)]; /-> ⊢ 0 ≤ ↑(U + form (J c 0 d) k (p + step d) + kernelSpill c 0) / 16777216 -/ positivity
  --> vac : ¬k (p + step d) = 3
  choose ℓ sides cost _ low using h.exists_low ih vac edgy
  --> ℓ : Dir → ℕ → ℝ
  --> sides : ∀ (d_1 : Dir), OnSide (vertices c (shape k (p + step d) E d_1) (if I.edge (p + step d) d_1 = Link.dead ∧ k (p + step d + step d_1) = 1 then 1 else 0)) (ℓ d_1)
  --> cost : ∀ (d_1 : Dir), ℓ d_1 3 ≤ ↑(costGain c) / 16777216 * (↑(form (J c 1 d_1) k (p + step d + step d_1)) / 16777216)
  --> h✝ : ∀ (d : Dir), d ∈ E ∨ 7 * ℓ d 1 ≤ 8 * ℓ d 2
  --> low : ∀ (d_1 : Dir), SlotLow I (p + step d) d_1 (ℓ d_1 0) (ℓ d_1 1) (ℓ d_1 2)
  have ok := h.upperOk (j := d) sides vac (by rw [← card_filter]; /-> ⊢ #({i ∈ children d | I.edge (p + step d) i = Link.dead ∧ k (p + step d + step i) = 1}) ≤ maxCuts (k (p + step d)) -/ exact (card_le_card fun e => by simp +contextual).trans (h.cuts _))
  --> ok : UpperOk hitShare (children d) (I.w (p + step d)).w0 (I.w (p + step d)).w2 (↑(censusUpper c (k (p + step d)) (∑ e ∈ children d, 6 ^ shape k (p + step d) E e)) / 16777216) ℓ
  refine (x_le_of_low (closed_back live ((h.inClass p).vac.2 back)) hitShare_bounds (fun ne => ?_) (fun e _ => (sides e).inOrder)
    (fun e _ => low e) ok (by positivity)).trans ?_
  --> ne : i✝ ≠ j✝
  --> ⊢ I.cyc (p + step d) i✝ j✝ ≤ hitShare i✝ j✝ / 2 * I.xv (p + step d) i✝ * ((I.set (p + step d) Wt.vac).given (p + step d) i✝).t (p + step d + step j✝)
  · grw [cyc_le_crude h.facts _ _ ne, Inst.given_set, hitShare]
    --> ⊢ ↑(if i✝ = opp j✝ then 6 else 12) / 24 * I.xv (p + step d) i✝ * ((I.given (p + step d) i✝).set (p + step d) Wt.vac).t (p + step d + step j✝) ≤ (if i✝ = opp j✝ then 1 / 2 else 1) / 2 * I.xv (p + step d) i✝ * ((I.given (p + step d) i✝).set (p + step d) Wt.vac).t (p + step d + step j✝)
    split <;> norm_num
  --> ⊢ ↑(censusUpper c (k (p + step d)) (∑ e ∈ children d, 6 ^ shape k (p + step d) E e)) / 16777216 + ∑ e ∈ univ.erase (opp d), ℓ e 3 ≤ …
  have costs := costs_le (p := p + step d) (d := d) h.facts h.hc h.lt (by simpa)
  --> costs : costGain c * ∑ e ∈ children d, form (J c 1 e) k (p + step d + step e) ≤ 16777216 * (form (J c 0 d) k (p + step d) + kernelSpill c 0)
  rify at costs
  --> costs : ↑(costGain c) * ∑ x ∈ children d, ↑(form (J c 1 x) k (p + step d + step x)) ≤ 16777216 * (↑(form (J c 0 d) k (p + step d)) + ↑(kernelSpill c 0))
  grw [sum_le_sum fun e _ => cost e, le, ← mul_sum, ← sum_div, Nat.cast_add, Nat.cast_add]
  --> ⊢ ↑U / 16777216 + ↑(costGain c) / 16777216 * ((∑ i ∈ univ.erase (opp d), ↑(form (J c 1 i) k (p + step d + step i))) / 16777216) ≤ (↑U + ↑(form (J c 0 d) k (p + step d)) + ↑(kernelSpill c 0)) / 16777216
  linarith
#pace bounded
theorem Labels.least_le (h : Labels c I k) (std : k (p + step d) = 0) : leastMessage c / 16777216 ≤ I.xv p d := by
  cases e : I.edge p d
  --> e : I.edge p d = Link.dead
  · exact absurd ((card_pos.2 ⟨opp d, by simpa [I.edge_opp]⟩).trans_le (std ▸ h.cuts (p + step d))) (by decide)
  --> e : I.edge p d = Link.soft
  · exact Inst.xv_soft e ▸ h.constants.1
  --> e : I.edge p d = Link.live
  have low := le_x (c := c) (a := 0) (w0 := 4096) two_pos (by simpa [std] using h.inClass (p + step d)) (by decide)
    (by simp [(h.inClass _).std.2 std]) ((h.vac p).between (fun J _ => bounded c J) (by simp) e (.inl rfl) (min_le_right ..))
  --> low : ↑(lowest 0 4096 0 0 (5 * largestMessage c) 5) / 4096 ≤ (I.set p Wt.vac).x (p + step d) - ↑0 / 2 * ((I.set p Wt.vac).w (p + step d)).w2 * (I.set p Wt.vac).t (p + step d)
  grw [Inst.xv_live e, h.constants.2.2.2.2]
  --> ⊢ ↑(4096 * lowest 0 4096 0 0 (5 * largestMessage c) 5) / 16777216 ≤ (I.set p Wt.vac).x (p + step d)
  push_cast at low ⊢
  --> low : … ≤ (I.set p Wt.vac).x (p + step d) - 0 / 2 * … * (I.set p Wt.vac).t (p + step d)
  --> ⊢ 4096 * ↑(lowest 0 4096 0 0 (5 * largestMessage c) 5) / 16777216 ≤ (I.set p Wt.vac).x (p + step d)
  linarith
#pace Labels.least_le
end Apriori
end
end
section
noncomputable section
namespace Apriori
open Model Word Numerics Finset
variable {c a b n : ℕ} {I : Inst} {k : Pt →₀ ℕ} {T q : Pt} {e : Dir}
theorem halves_bounds (I : Inst) (u : Pt) : 0 ≤ halves I u ∧ halves I u ≤ I.L u :=
  ⟨sum_nonneg' fun f => by positivity [I.xv_nonneg u f], I.L_eq u ▸ sum_le_sum fun _ _ => min_le_left ..⟩
#pace halves_bounds
@[simp] theorem childLoss_std : childLoss 0 = 0 := by decide
#pace childLoss_std
@[simp] theorem harmAt_std : harmAt e q 0 = 0 := by simp [harmAt]
#pace harmAt_std
theorem harmAt_far (h : 15 < norm1 q) : harmAt e q a = 0 := by
  have := norm1_le_sub_step q e
  --> this : norm1 q ≤ norm1 (q - step e) + 1
  have ne (f) : q - step e ≠ step f := ne_of_apply_ne norm1 (by rw [norm1_step]; /-> f : Dir  ⊢ norm1 (q - step e) ≠ 1 -/ omega)
  simp [harmAt, sub_eq_zero, ne, J_far (δ := q - step e) (by omega)]
#pace harmAt_far
theorem harm_eq (h : norm1 q ≤ 15) : harm e (byte q.1) (byte q.2.1) (byte q.2.2) a = harmAt e q a := by
  cells [harm.eq, harmAt, J, children, ← filter_ne', sum_filter, ne_eq, ite_and]
#pace harm_eq
theorem form_harmAt : form (harmAt e) k T = ∑ f ∈ children e, childLoss (k (T + step e + step f)) + 7 * form (J 1 0 e) k (T + step e) := by
  simp only [form, harmAt, sum_add_distrib, mul_sum, sub_sub, sub_eq_zero]
  --> ⊢ (∑ x ∈ k.support, ∑ x_1 ∈ children e, if x = T + step e + step x_1 then childLoss (k x) else 0) + ∑ x ∈ k.support, 7 * J 1 0 e (x - (T + step e)) (k x) = … + ∑ i ∈ k.support, 7 * J 1 0 e (i - (T + step e)) (k i)
  rw [sum_comm]
  --> ⊢ (∑ y ∈ children e, ∑ x ∈ k.support, if x = T + step e + step y then childLoss (k x) else 0) + … = …
  exact congrArg (· + _) (sum_congr rfl (by simp +contextual))
#pace form_harmAt
theorem pathHarm_le (facts : Facts) (e : Dir) (q : Pt) :
    harmAt e q 3 ≤ 4096 * lastHarm ∧ (atSpot 5 touches q e = 1 ∨ harmAt e q 3 ≤ 4096 * atSpot 5 slightHarm q) := by
  rcases lt_or_ge 15 (norm1 q) with far | near
  --> far : 15 < norm1 q
  · simp [harmAt_far far]
  --> near : norm1 q ≤ 15
  simpa only [pathHarmOk.eq, holds_iff, nearIndex_spec near, cellSpot_eq, harm_eq near] using
    (checked% facts pathHarmOk) _ (nearIndex_spec near).1 e e.2
#pace pathHarm_le
theorem supportLeft_eq (c : ℕ) : ∃ full ≤ 41943040, (full = 0 ∨ c ≠ 0 ∧ full + 7 * kernelSpill 1 0 = 41943040) ∧
    ∀ a, supportLeft c a = (full - a) / 4096 := by
  simp only [supportLeft.eq]
  --> ⊢ ∃ full ≤ 41943040, … ∧ ∀ (a : ℕ), (if c = 0 then 0 else (41943040 - (a + 7 * kernelSpill 1 0)) / 4096) = (full - a) / 4096
  generalize 7 * kernelSpill 1 0 = spill, 41943040 = most
  --> spill most : ℕ
  --> ⊢ ∃ full ≤ most, (full = 0 ∨ c ≠ 0 ∧ full + spill = most) ∧ ∀ (a : ℕ), (if c = 0 then 0 else (most - (a + spill)) / 4096) = (full - a) / 4096
  exact ⟨if c = 0 then 0 else most - spill, by grind⟩
#pace supportLeft_eq
theorem supportLeft_le_add (h : b ≤ a + 4096 * n) : supportLeft c a ≤ supportLeft c b + n := by
  obtain ⟨full, -, -, left⟩ := supportLeft_eq c
  --> full : ℕ;  left : ∀ (a : ℕ), supportLeft c a = (full - a) / 4096
  rw [left, left]
  --> ⊢ (full - a) / 4096 ≤ (full - b) / 4096 + n
  omega
#pace supportLeft_le_add
theorem supportLeft_anti (h : c ≠ 0 → b ≤ a) : supportLeft c a ≤ supportLeft c b := by
  by_cases wall : c = 0
  --> wall : c = 0
  exacts [by simp [wall, supportLeft.eq], supportLeft_le_add (n := 0) (h wall)]
#pace supportLeft_anti
theorem supportLeft_le : supportLeft c a ≤ 10240 := by
  obtain ⟨full, le, -, left⟩ := supportLeft_eq c
  --> full : ℕ;  le : full ≤ 41943040;  left : ∀ (a : ℕ), supportLeft c a = (full - a) / 4096
  rw [left]
  --> ⊢ (full - a) / 4096 ≤ 10240
  omega
#pace supportLeft_le
theorem support_le_add (h : harmAt e q 3 ≤ 4096 * n) : support c k T e ≤ support c (k.update (T + q) 3) T e + n := by
  have := form_update (F := harmAt e) (q := T + q) (p := T) harmAt_std k 3
  --> this : form (harmAt e) (k.update (T + q) 3) T + harmAt e (T + q - T) (k (T + q)) = form (harmAt e) k T + harmAt e (T + q - T) 3
  rw [add_sub_cancel_left] at this
  --> this : form (harmAt e) (k.update (T + q) 3) T + harmAt e q (k (T + q)) = form (harmAt e) k T + harmAt e q 3
  exact supportLeft_le_add (by omega)
#pace support_le_add
theorem OnSide.half_le (facts : Facts) {ℓ} (h : OnSide (vertices 1 a 0) ℓ) : 1 / 2 - (childLoss a / 16777216 + 7 * ℓ 3) ≤ min (ℓ 1) (1 / 2) := by
  refine le_min ?_ (sub_le_self _ (by positivity [h.inOrder.nonneg.2.2.2]))
  --> ⊢ 1 / 2 - (↑(childLoss a) / 16777216 + 7 * ℓ 3) ≤ ℓ 1
  have vertex {v} (hv : v < vertexCount ∧ vertexClass v = a ∧ vertexCut v = 0) :
      (8388608 : ℝ) ≤ 4096 * (vertexData 1 v 1 + 7 * vertexData 1 v 3) + childLoss a := by
    norm_cast
    --> ⊢ 8388608 ≤ 4096 * (vertexData 1 v 1 + 7 * vertexData 1 v 3) + childLoss a
    simpa [childLossOk.eq, hv] using (checked% facts childLossOk) v hv.1
  obtain ⟨_, ⟨u, hu, rfl⟩, _, ⟨v, hv, rfl⟩, s, s0, s1, -, -, -, rfl⟩ := h
  --> u : ℕ;  hu : u ∈ {v | v < vertexCount ∧ vertexClass v = a ∧ vertexCut v = 0};  v : ℕ
  --> hv : v ∈ {v | v < vertexCount ∧ vertexClass v = a ∧ vertexCut v = 0};  s : ℝ;  s0 : s ≥ 0
  --> s1 : 0 ≤ 1 - s
  --> ⊢ 1 / 2 - (↑(childLoss a) / 16777216 + 7 * (fun n => (1 - s) * (fun v n => ↑(vertexData 1 v n) / 4096) u n + s * (fun v n => ↑(vertexData 1 v n) / 4096) v n) 3) ≤ (fun n => (1 - s) * (fun v n => ↑(vertexData 1 v n) / 4096) u n + s * (fun v n => ↑(vertexData 1 v n) / 4096) v n) 1
  linear_combination ((1 - s) * vertex hu + s * vertex hv) / 16777216
#pace OnSide.half_le
theorem le_P (facts : Facts) {m : Dir → ℝ}
    (h : ∀ f, 0 ≤ m f ∧ m f ≤ I.xv T f ∧ m f ≤ 1 / 2 ∧ ∃ x ℓ net, SlotLow I T f x ℓ net ∧ 7 * m f ≤ 8 * net) :
    ∑ f ∈ children e, m f - 7 / 8 ≤ I.P T := by
  have net (i j) (hj : j ∈ univ.erase i) := sub_nonneg.2 (I.cyc_le_pair (v := T) (ne_of_mem_erase hj).symm)
  --> net : ∀ (i j : Dir), j ∈ univ.erase i → 0 ≤ I.pair T i j - I.cyc T i j
  have pair (i j) (ne : i ≠ j) : 7 / 8 * (m i * m j) ≤ I.pair T i j - I.cyc T i j := by
    obtain ⟨⟨-, le, -⟩, _, -, -, x, ℓ, net, low, ge⟩ := And.intro (h i) (h j)
    --> le : m i ≤ I.xv T i;  left✝ : 0 ≤ m j;  x ℓ net : ℝ;  low : SlotLow I T j x ℓ net
    --> ge : 7 * m j ≤ 8 * net
    have := I.xv_nonneg T i
    --> this : 0 ≤ I.xv T i
    linear_combination 7 / 8 * m j * le + I.xv T i / 8 * ge +
      (low.2 i ne).2 1 zero_le_one (by simp) (by rw [Inst.given_set]; /-> ⊢ I.cyc T i j ≤ 1 / 2 * I.xv T i * ((I.given T i).set T Wt.vac).t (T + step j) -/ exact cyc_le_half facts I T ne)
  have pairs : _ ≤ 2 * I.P T := (le_pairs (S := children e) fun i _ j _ => pair i j).trans <| by
    --> ⊢ ∑ i ∈ children e, ∑ j ∈ (children e).erase i, (I.pair T i j - I.cyc T i j) ≤ 2 * I.P T
    grw [I.two_P_eq, ← sum_le_univ_sum_of_nonneg (s := children e) fun i => sum_nonneg (net i)]
    --> ⊢ … ≤ ∑ x ∈ children e, ∑ i ∈ univ.erase x, (I.pair T x i - I.cyc T x i)
    exact sum_le_sum fun i _ => sum_le_sum_of_subset_of_nonneg (erase_subset_erase _ (subset_univ _)) fun j hj _ => net i j hj
  --> pairs : 7 / 8 * ((∑ i ∈ children e, m i) * ∑ i ∈ children e, m i - ∑ i ∈ children e, m i * m i) ≤ 2 * I.P T
  have squares := sum_le_sum (s := children e) fun f _ => mul_le_mul_of_nonneg_left (h f).2.2.1 (h f).1
  --> squares : ∑ i ∈ children e, m i * m i ≤ ∑ i ∈ children e, m i * (1 / 2)
  rw [← sum_mul] at squares
  --> squares : ∑ i ∈ children e, m i * m i ≤ (∑ i ∈ children e, m i) * (1 / 2)
  linarith [sq_nonneg (∑ f ∈ children e, m f - 39 / 28)]
#pace le_P
theorem Labels.supported (h : Labels c I k) (target : k T = 3) (std : I.w (T + step e) = .std) :
    support c k T e / 4096 ≤ halves I (T + step e) ∧ support c k T e / 4096 - 7 / 8 ≤ I.P (T + step e) := by
  by_cases zero : support c k T e = 0
  --> zero : support c k T e = 0
  · rw [zero, Nat.cast_zero, zero_div]
    --> ⊢ 0 ≤ halves I (T + step e) ∧ 0 - 7 / 8 ≤ I.P (T + step e)
    exact ⟨(halves_bounds ..).1, le_trans (by norm_num) (I.P_nonneg _)⟩
  --> zero : ¬support c k T e = 0
  obtain ⟨full, -, rfl | ⟨cycles, spill⟩, left⟩ := supportLeft_eq c
  --> left : ∀ (a : ℕ), supportLeft c a = (0 - a) / 4096
  · simp [support, left] at zero
  --> full : ℕ;  left : ∀ (a : ℕ), supportLeft c a = (full - a) / 4096;  cycles : c ≠ 0
  --> spill : full + 7 * kernelSpill 1 0 = 41943040
  have total : 4096 * support c k T e + form (harmAt e) k T ≤ full := by clear spill; rw [support, left] at zero ⊢; /-> zero : ¬(full - form (harmAt e) k T) / 4096 = 0  ⊢ 4096 * ((full - form (harmAt e) k T) / 4096) + form (harmAt e) k T ≤ full -/ omega
  obtain rfl : c = 1 := (Nat.le_of_lt_succ h.hc).antisymm (Nat.pos_of_ne_zero cycles)
  --> ⊢ ↑(support 1 k T e) / 4096 ≤ halves I (T + step e) ∧ ↑(support 1 k T e) / 4096 - 7 / 8 ≤ I.P (T + step e)
  replace std := (h.inClass _).std.1 std
  --> std : k (T + step e) = 0
  have uncut (f) : I.edge (T + step e) f ≠ .dead :=
    card_filter_eq_zero_iff.1 (Nat.le_zero.1 ((std ▸ h.cuts (T + step e)).trans (by decide))) f (mem_univ f)
  choose ℓ sides cost net low using h.exists_low (p := T + step e) (E := ∅) (fun J _ => bounded 1 J) (by simp [std]) (by simp)
  --> ℓ : Dir → ℕ → ℝ
  --> sides : ∀ (d : Dir), OnSide (vertices 1 (shape k (T + step e) ∅ d) (if I.edge (T + step e) d = Link.dead ∧ k (T + step e + step d) = 1 then 1 else 0)) (ℓ d)
  --> cost : ∀ (d : Dir), ℓ d 3 ≤ ↑(costGain 1) / 16777216 * (↑(form (J 1 1 d) k (T + step e + step d)) / 16777216)
  --> net : ∀ (d : Dir), d ∈ ∅ ∨ 7 * ℓ d 1 ≤ 8 * ℓ d 2
  --> low : ∀ (d : Dir), SlotLow I (T + step e) d (ℓ d 0) (ℓ d 1) (ℓ d 2)
  simp only [uncut, shape, notMem_empty, false_and, false_or, if_false] at sides net
  --> sides : ∀ (d : Dir), OnSide (vertices 1 (k (T + step e + step d)) 0) (ℓ d)
  --> net : ∀ (d : Dir), 7 * ℓ d 1 ≤ 8 * ℓ d 2
  have le (f) := (sides f).inOrder.2.2.1.trans (low f).1
  --> le : ∀ (f : Dir), ℓ f 1 ≤ I.xv (T + step e) f
  have key : support 1 k T e / 4096 ≤ ∑ f ∈ children e, min (ℓ f 1) (1 / 2) := by
    have costs := costs_le (p := T + step e) (d := e) h.facts h.hc h.lt (by simpa)
    --> costs : costGain 1 * ∑ e_1 ∈ children e, form (J 1 1 e_1) k (T + step e + step e_1) ≤ 16777216 * (form (J 1 0 e) k (T + step e) + kernelSpill 1 0)
    grw [← sum_le_sum fun f _ => (sides f).half_le h.facts]
    --> ⊢ ↑(support 1 k T e) / 4096 ≤ ∑ i ∈ children e, (1 / 2 - (↑(childLoss (k (T + step e + step i))) / 16777216 + 7 * ℓ i 3))
    generalize kernelSpill 1 0 = spilt at spill costs
    --> spilt : ℕ;  spill : full + 7 * spilt = 41943040
    --> costs : … ≤ 16777216 * (form (J 1 0 e) k (T + step e) + spilt)
    rify [form_harmAt] at total costs spill
    --> total : 4096 * ↑(support 1 k T e) + (∑ x ∈ children e, ↑(childLoss (k (T + step e + step x))) + 7 * ↑(form (J 1 0 e) k (T + step e))) ≤ ↑full
    --> costs : ↑(costGain 1) * ∑ x ∈ children e, ↑(form (J 1 1 x) k (T + step e + step x)) ≤ 16777216 * (↑(form (J 1 0 e) k (T + step e)) + ↑spilt)
    --> spill : ↑full + 7 * ↑spilt = 41943040
    simp only [sum_sub_distrib, sum_add_distrib, ← mul_sum, ← sum_div, sum_const, card_children, nsmul_eq_mul, Nat.cast_ofNat]
    --> ⊢ ↑(support 1 k T e) / 4096 ≤ 5 * 1 / 2 - ((∑ i ∈ children e, …) / 16777216 + 7 * ∑ i ∈ children e, ℓ i 3)
    grw [sum_le_sum fun f _ => cost f, ← mul_sum, ← sum_div]
    --> ⊢ ↑(support 1 k T e) / 4096 ≤ 5 * 1 / 2 - (… + 7 * (↑(costGain 1) / 16777216 * ((∑ i ∈ children e, ↑(form (J 1 1 i) k (T + step e + step i))) / 16777216)))
    linarith
  grw [key]
  --> ⊢ ∑ f ∈ children e, min (ℓ f 1) (1 / 2) ≤ halves I (T + step e) ∧ ∑ f ∈ children e, min (ℓ f 1) (1 / 2) - 7 / 8 ≤ I.P (T + step e)
  refine ⟨(sum_le_sum fun f _ => min_le_min_right _ (le f)).trans ?_, le_P h.facts fun f => ?_⟩
  --> ⊢ ∑ i ∈ children e, min (I.xv (T + step e) i) (1 / 2) ≤ halves I (T + step e)
  · exact sum_le_univ_sum_of_nonneg fun f => le_min (I.xv_nonneg ..) (by norm_num)
  --> f : Dir
  --> ⊢ 0 ≤ min (ℓ f 1) (1 / 2) ∧ min (ℓ f 1) (1 / 2) ≤ I.xv (T + step e) f ∧ min (ℓ f 1) (1 / 2) ≤ 1 / 2 ∧ ∃ x ℓ_1 net, SlotLow I (T + step e) f x ℓ_1 net ∧ 7 * min (ℓ f 1) (1 / 2) ≤ 8 * net
  · exact ⟨le_min (sides f).inOrder.nonneg.2.1 (by norm_num), min_le_of_left_le (le f), min_le_right .., _, _, _, low f, by grw [min_le_left, net]⟩
#pace Labels.supported
end Apriori
end
end
section
noncomputable section
namespace Apriori
open Model Word Numerics Finset
theorem exists_census (S : Finset Dir) {k : Dir → ℕ} (h : ∀ e, k e < 4) : ∃ n, (∀ a, n a ≤ #S) ∧ n 0 + n 1 + n 2 + n 3 = #S ∧ Counts S k n := by
  simpa only [sum_range_succ, sum_range_zero, zero_add, Counts] using exists_counts S h
#pace exists_census
namespace Labels
variable {c g : ℕ} {I : Inst} {k k' : Pt →₀ ℕ} {p : Pt} {i j e f : Dir} (h : Labels c I k) (lt : ∀ p, k p < 4)
include h lt
theorem level_spec (p : Pt) (hf : f ∈ children e) : letI level := siteLevels c (siteCode k p e); letI damage := siteDamage (siteCode k p e)
    letI b := k (p + step f); letI upper a := censusUpper c (k p) (census (k.update (p + step f) a) p e); letI bound := classBase c (k p) + 2048 * level
    censusUpper c (k p) (census k p e) ≤ bound + shiftGain c 4 ∧ upper (shiftedClass b) ≤ bound + shiftGain c 3 ∧
    upper (if c ≠ 0 ∧ b = 0 then 5 else b) ≤ bound ∧
    (c ≠ 0 ∨ baseUpper c ≤ classBase c (k p)) ∧ (k p ≠ 0 ∨ ∑ f ∈ children e, childLoss (k (p + step f)) ≤ 458752 * damage) ∧
    level ≤ 12185 ∧ damage ≤ 200 ∧ siteEntry (128 * c + siteCode k p e) = level + 6 ^ k p / 6 * 1133871459840 + damage * 4503599627370496 := by
  obtain ⟨n, le, total, sums⟩ := exists_census ((children e).erase f) fun e => lt (p + step e)
  --> n : ℕ → ℕ;  le : ∀ (a : ℕ), n a ≤ #((children e).erase f)
  --> total : n 0 + n 1 + n 2 + n 3 = #((children e).erase f)
  --> sums : Counts ((children e).erase f) (fun e => k (p + step e)) n
  rw [card_erase_of_mem hf, card_children] at le total
  --> le : ∀ (a : ℕ), n a ≤ 5 - 1;  total : n 0 + n 1 + n 2 + n 3 = 5 - 1
  replace le a : n a < 6 := (le a).trans_lt (by decide)
  have ok := (checked% h.facts levelOk) c h.hc _ (lt p) _ (lt (p + step f)) _ (le 0) _ (le 1) _ (le 2) _ (le 3)
  --> ok : levelOk c (k p) (k (p + step f)) (n 0) (n 1) (n 2) (n 3) = 1
  have count (a) : census (k.update (p + step f) a) p e = 6 ^ a + (n 0 + n 1 * 6 + n 2 * 36 + n 3 * 216) := by
    rw [census, ← add_sum_erase _ _ hf, (sum_congr rfl fun g hg => by simp [ne_of_mem_erase hg]).trans (sums (6 ^ ·))]
    --> ⊢ 6 ^ (k.update (p + step f) a) (p + step f) + (n 0 * 6 ^ 0 + n 1 * 6 ^ 1 + n 2 * 6 ^ 2 + n 3 * 6 ^ 3) = …
    simp
  have split (w : ℕ → ℕ) := sums w ▸ add_sum_erase _ (fun f => w (k (p + step f))) hf
  --> split : ∀ (w : ℕ → ℕ), w (k (p + step f)) + (n 0 * w 0 + n 1 * w 1 + n 2 * w 2 + n 3 * w 3) = ∑ x ∈ children e, w (k (p + step x))
  rw [levelOk.eq, if_neg (not_not.2 total)] at ok
  simpa only [holds_iff, split, ← siteCode.eq_1, ← count, Finsupp.update_self] using ok
#pace level_spec
theorem capped_level (back : k p = 3) (hard : c ≠ 0 → ∀ e f, I.edge (p + step e) f ≠ .soft) (he : e ∈ children j) : letI q := p + step j + step e
    Capped c I k q e (classBase c (k q) + 2048 * siteLevels c (siteCode k q e) + if e = j then shiftGain c 4 else 0) := by
  split_ifs with straight
  --> straight : e = j  ⊢ Capped c I k (p + step j + step e) e (… + shiftGain c 4)
  · exact .of (h.level_spec lt _ (self_mem_children e)).1
  --> straight : ¬e = j  ⊢ Capped c I k (p + step j + step e) e (… + 0)
  refine ⟨univ.filter (· = opp j ∧ c ≠ 0), fun f hf => ?_, le_of_eq_of_le ?_ (h.level_spec lt _ (f := opp j) (by simp [Ne.symm straight])).2.2.1⟩
  --> f : Dir;  hf : f ∈ {x | x = opp j ∧ c ≠ 0}  ⊢ Edgy I k (p + step j + step e + step f) f
  · obtain ⟨-, rfl, cycles⟩ := mem_filter.1 hf
    --> cycles : c ≠ 0;  hf : opp j ∈ {x | x = opp j ∧ c ≠ 0}
    --> ⊢ Edgy I k (p + step j + step e + step (opp j)) (opp j)
    rw [add_right_comm p, step_opp, add_neg_cancel_right]
    --> ⊢ Edgy I k (p + step e) (opp j)
    exact ⟨hard cycles e, opp e, by clear * - he; revert e j; decide, by simpa⟩
  --> ⊢ censusUpper c (k (p + step j + step e)) (∑ e_1 ∈ children e, 6 ^ shape k (p + step j + step e) {x | x = opp j ∧ c ≠ 0} e_1) = (fun a => censusUpper c (k (p + step j + step e)) (census (k.update (p + step j + step e + step (opp j)) a) (p + step j + step e) e)) (if c ≠ 0 ∧ k (p + step j + step e + step (opp j)) = 0 then 5 else k (p + step j + step e + step (opp j)))
  · exact congrArg _ (sum_congr rfl fun f _ => by by_cases same : f = opp j <;> simp [shape, same, -step_opp])
#pace capped_level
theorem level_shift (back : k p = 3) (hard : c ≠ 0 → ∀ e f, I.edge (p + step e) f ≠ .soft) (shift : Shift k k' (p + step i))
    (gain : k' = k ∨ shiftGain c 3 ≤ g) (ne : i ≠ j) (he : e ∈ children j) : letI q := p + step j + step e
    Capped c I k' q e (classBase c (k q) + 2048 * siteLevels c (siteCode k q e) + (if e = j then shiftGain c 4 else 0) + if e = i then g else 0) := by
  have plain := (h.capped_level lt back hard he).imp fun _ => And.imp_right (le_add_right (c := if e = i then g else 0))
  --> plain : ∃ a, (∀ e_1 ∈ a, Edgy I k (p + step j + step e + step e_1) e_1) ∧ censusUpper c (k (p + step j + step e)) (∑ e_1 ∈ children e, 6 ^ shape k (p + step j + step e) a e_1) ≤ (classBase c (k (p + step j + step e)) + 2048 * siteLevels c (siteCode k (p + step j + step e) e) + if e = j then shiftGain c 4 else 0) + if e = i then g else 0
  obtain rfl | bond := eq_or_ne k' k
  --> h : Labels c I k';  lt : ∀ (p : Pt), k' p < 4;  back : k' p = 3;  shift : Shift k' k' (p + step i)
  --> gain : k' = k' ∨ shiftGain c 3 ≤ g
  --> plain : ∃ a, (∀ e_1 ∈ a, Edgy I k' (p + step j + step e + step e_1) e_1) ∧ censusUpper c (k' (p + step j + step e)) (∑ e_1 ∈ children e, 6 ^ shape k' (p + step j + step e) a e_1) ≤ (classBase c (k' (p + step j + step e)) + 2048 * siteLevels c (siteCode k' (p + step j + step e) e) + if e = j then shiftGain c 4 else 0) + if e = i then g else 0
  --> ⊢ Capped c I k' (p + step j + step e) e ((classBase c (k' (p + step j + step e)) + 2048 * siteLevels c (siteCode k' (p + step j + step e) e) + if e = j then shiftGain c 4 else 0) + if e = i then g else 0)
  · exact plain
  --> bond : k' ≠ k
  obtain rfl | other := eq_or_ne e i
  --> shift : Shift k k' (p + step e);  ne : e ≠ j;  plain : ∃ a, … ∧ … ≤ … + if e = e then g else 0
  --> ⊢ Capped c I k' (p + step j + step e) e (… + if e = e then g else 0)
  · refine .of ?_
    --> ⊢ censusUpper c (k' (p + step j + step e)) (census k' (p + step j + step e) e) ≤ … + if e = e then g else 0
    grw [(shift.sibling ne).2.2, shift.resolve_left bond, if_pos rfl, ← gain.resolve_left bond]
    --> ⊢ censusUpper c (k (p + step j + step e)) (census (k.update (p + step e) (shiftedClass (k (p + step e)))) (p + step j + step e) e) ≤ … + shiftGain c 3
    simpa [ne, add_right_comm _ _ (-step j)] using (h.level_spec lt (p + step j + step e) (e := e) (f := opp j) (by simp [ne.symm])).2.1
  --> other : e ≠ i
  have : ∀ f ∈ children e, step j + (step e + step f) ≠ step i := by clear * - ne he other; revert i j e; /-> ⊢ ∀ {i j e : Dir}, i ≠ j → e ∈ children j → e ≠ i → ∀ f ∈ children e, step j + (step e + step f) ≠ step i -/ decide
  exact Capped.congr plain shift.vac ((shift.sibling ne).2.2 e) fun f hf => shift.apply_of_ne (by simp [add_assoc, this f hf])
#pace level_shift
theorem row_spec (u : Pt) (j : Dir) : letI sum (f : ℕ → ℕ) := ∑ e ∈ children j, f (siteCode k (u + step e) e)
    sum (siteLevels c) ≤ 60925 ∧ sum siteDamage ≤ 1000 ∧ sum (fun n => siteEntry (128 * c + n)) =
      sum (siteLevels c) + (∑ e ∈ children j, 6 ^ k (u + step e) / 6) * 1133871459840 + sum siteDamage * 4503599627370496 := by
  have spec e := (h.level_spec lt (u + step e) (self_mem_children e)).2.2.2.2.2
  --> spec : ∀ (e : Dir), siteLevels c (siteCode k (u + step e) e) ≤ 12185 ∧ siteDamage (siteCode k (u + step e) e) ≤ 200 ∧ siteEntry (128 * c + siteCode k (u + step e) e) = siteLevels c (siteCode k (u + step e) e) + 6 ^ k (u + step e) / 6 * 1133871459840 + siteDamage (siteCode k (u + step e) e) * 4503599627370496
  refine ⟨(sum_le_sum fun e _ => (spec e).1).trans (by simp), (sum_le_sum fun e _ => (spec e).2.1).trans (by simp), ?_⟩
  --> ⊢ ((fun f => ∑ e ∈ children j, f (siteCode k (u + step e) e)) fun n => siteEntry (128 * c + n)) = (fun f => ∑ e ∈ children j, f (siteCode k (u + step e) e)) (siteLevels c) + (∑ e ∈ children j, 6 ^ k (u + step e) / 6) * 1133871459840 + (fun f => ∑ e ∈ children j, f (siteCode k (u + step e) e)) siteDamage * 4503599627370496
  simp only [spec, sum_add_distrib, sum_mul]
#pace row_spec
theorem le_support {far : ℕ} (cycles : c = 1) (he : e ∈ children j) (std : k (p + step e) = 0) (le : form (spread c 0 j) k p ≤ 2048 * far) :
    supportLeft 1 (7 * (2048 * (32 * (∑ e ∈ children j, siteDamage (siteCode k (p + step e) e) + far / 32) + 31))) ≤ support 1 k p e := by
  refine supportLeft_anti fun _ => ?_
  --> x✝ : 1 ≠ 0  ⊢ form (harmAt e) k p ≤ 7 * …
  rw [cycles, form_spread, ← add_sum_erase _ _ he] at le
  --> le : form (J 1 0 e) k (p + step e) + ∑ x ∈ (children j).erase e, form (J 1 0 x) k (p + step x) ≤ 2048 * far
  grw [form_harmAt, (h.level_spec lt _ (self_mem_children e)).2.2.2.2.1.resolve_left (not_not.2 std), ← add_sum_erase _ _ he]
  --> ⊢ 458752 * … + 7 * form (J 1 0 e) k (p + step e) ≤ 7 * (2048 * (32 * (siteDamage (siteCode k (p + step e) e) + ∑ x ∈ (children j).erase e, siteDamage (siteCode k (p + step x) x) + far / 32) + 31))
  omega
#pace le_support
variable {n : ℕ → ℕ} {cuts most : ℕ}
theorem live_le {T : Finset Dir} (counts : Counts (children j) (fun e => k (p + step e)) n) (sub : T ⊆ children j) (hcuts : cuts < 3)
    (few : #T + cuts ≤ 5) (vac : ∀ e ∈ T, c = 0 ∨ k (p + step e) ≠ 3) : max #T 1 ≤ mostChildren c cuts (n 0) (n 1) (n 2) (n 3) ∧
      ∑ e ∈ T, (classBase c (k (p + step e)) + farConstant c) + shiftGain c 4 ≤ mostBases c cuts (n 0) (n 1) (n 2) (n 3) := by
  obtain ⟨m, le, card, sums⟩ := exists_census T fun e => lt (p + step e)
  --> m : ℕ → ℕ;  le : ∀ (a : ℕ), m a ≤ #T;  card : m 0 + m 1 + m 2 + m 3 = #T
  --> sums : Counts T (fun e => k (p + step e)) m
  replace le a : m a < 6 := (le a).trans_lt (by omega)
  have total : n 0 + n 1 + n 2 + n 3 = 5 := by simpa using (counts 1).symm
  have fewer (a) := letI f := (if · = a then 1 else 0); ((sums f).ge.trans (sum_le_sum_of_subset sub)).trans (counts f).le
  --> fewer : ∀ (a : ℕ), m 0 * (fun x => if x = a then 1 else 0) 0 + m 1 * (fun x => if x = a then 1 else 0) 1 + m 2 * (fun x => if x = a then 1 else 0) 2 + m 3 * (fun x => if x = a then 1 else 0) 3 ≤ n 0 * (fun x => if x = a then 1 else 0) 0 + n 1 * (fun x => if x = a then 1 else 0) 1 + n 2 * (fun x => if x = a then 1 else 0) 2 + n 3 * (fun x => if x = a then 1 else 0) 3
  have none : c * m 3 = 0 := by simpa [mul_comm] using (sums (if · = 3 then c else 0)).symm.trans (sum_eq_zero (by clear * - vac; /-> ⊢ ∀ x ∈ T, (if (fun e => k (p + step e)) x = 3 then c else 0) = 0 -/ grind))
  have ok := (checked% h.facts liveOk) c h.hc _ hcuts (n 0) (by omega) (n 1) (by omega) (n 2) (by omega) (n 3) (by omega)
    _ (le 0) _ (le 1) _ (le 2) _ (le 3)
  --> ok : liveOk c cuts (n 0) (n 1) (n 2) (n 3) (m 0) (m 1) (m 2) (m 3) = 1
  rw [liveOk.eq, card] at ok
  --> ok : (if n 0 + n 1 + n 2 + n 3 = 5 ∧ #T + cuts ≤ 5 ∧ c * m 3 = 0 ∧ m 0 ≤ n 0 ∧ m 1 ≤ n 1 ∧ m 2 ≤ n 2 ∧ m 3 ≤ n 3 then if max (#T) 1 ≤ mostChildren c cuts (n 0) (n 1) (n 2) (n 3) ∧ m 0 * (classBase c 0 + farConstant c) + m 1 * (classBase c 1 + farConstant c) + m 2 * (classBase c 2 + farConstant c) + m 3 * (classBase c 3 + farConstant c) + shiftGain c 4 ≤ mostBases c cuts (n 0) (n 1) (n 2) (n 3) then 1 else 0 else 1) = 1
  rw [sums (classBase c · + farConstant c)]
  --> ⊢ … ∧ m 0 * (classBase c 0 + farConstant c) + m 1 * (classBase c 1 + farConstant c) + m 2 * (classBase c 2 + farConstant c) + m 3 * (classBase c 3 + farConstant c) + shiftGain c 4 ≤ …
  exact holds_iff.1 (ite_eq_right_iff.1 ok ⟨total, few, none, by simpa using And.intro (fewer 0) (And.intro (fewer 1) (And.intro (fewer 2) (fewer 3)))⟩)
#pace live_le
theorem neighbour_sums (counts : Counts (children j) (fun e => k (p + step j + step e)) n) (back : k p = 3) (live : I.edge p j = .live)
    (hard : c ≠ 0 → ∀ e f, I.edge (p + step e) f ≠ .soft) (dead : cuts ≤ min 2 #{e | I.edge (p + step j) e = .dead})
    (le : 2048 * ∑ e ∈ children j, siteLevels c (siteCode k (p + step j + step e) e) + form (spread c 0 j) k (p + step j) ≤ most)
    (ne : i ≠ j) (gain : I.given p i = I ∨ shiftGain c 2 + shiftGain c 3 ≤ g) :
    Sums (I.given p i) (p + step j) (mostChildren c cuts (n 0) (n 1) (n 2) (n 3)) ((mostBases c cuts (n 0) (n 1) (n 2) (n 3) + most + g : ℕ) / 16777216) := by
  obtain ⟨k', g', shift, h', gain, far⟩ : ∃ k' g', Shift k k' (p + step i) ∧ Labels c (I.given p i) k' ∧ (k' = k ∨ shiftGain c 3 ≤ g') ∧
      form (spread c 0 j) k' (p + step j) + g' ≤ form (spread c 0 j) k (p + step j) + g := by
    obtain same | gain := gain
    --> same : I.given p i = I
    · exact ⟨k, 0, .inl rfl, by rwa [same], .inl rfl, by omega⟩
    --> gain : shiftGain c 2 + shiftGain c 3 ≤ g
    obtain ⟨k', shift, h'⟩ := h.given p i
    --> k' : Pt →₀ ℕ;  shift : Shift k k' (p + step i);  h' : Labels c (I.given p i) k'
    exact ⟨k', _, shift, h', .inr le_rfl, by grw [(form_shift h.facts h.hc h.lt shift j).2.2]; /-> ⊢ form (spread c 0 j) k (p + step j) + shiftGain c 2 + shiftGain c 3 ≤ form (spread c 0 j) k (p + step j) + g -/ omega⟩
  have closed := closed_back (I := I.given p i) live (by simp [(h.inClass p).vac.2 back])
  --> closed : Closed (I.given p i) (p + step j) (opp j)
  let T := {e ∈ children j | I.edge (p + step j) e ≠ .dead ∧ (c = 0 ∨ k (p + step j + step e) ≠ 3)}
  have few : #T + #{e | I.edge (p + step j) e = .dead} ≤ 5 := by
    have := (I.edge_opp p j).trans live
    --> this : I.edge (p + step j) (opp j) = Link.live
    clear * - this
    rw [← card_union_of_disjoint (by simp +contextual [T, disjoint_left]), ← card_children j]
    --> ⊢ #(T ∪ {e | I.edge (p + step j) e = Link.dead}) ≤ #(children j)
    exact card_le_card (by grind)
  obtain ⟨count, bases⟩ := h.live_le lt (T := T) (cuts := cuts) counts (filter_subset ..) (by omega) (by omega) fun e he => (mem_filter.1 he).2.2
  --> count : max (#T) 1 ≤ mostChildren c cuts (n 0) (n 1) (n 2) (n 3)
  --> bases : ∑ e ∈ T, (classBase c (k (p + step j + step e)) + farConstant c) + shiftGain c 4 ≤ mostBases c cuts (n 0) (n 1) (n 2) (n 3)
  have high (e) (he : e ∈ T) : letI q := p + step j + step e; SlotHigh (I.given p i) (p + step j) e ((classBase c (k q) + farConstant c
      + (2048 * siteLevels c (siteCode k q e) + form (J c 0 e) k' q + (if e = j then shiftGain c 4 else 0) + if e = i then g' else 0) : ℕ) / 16777216) := by
    refine h'.slotHigh_of (fun J _ => bounded c J) (h.level_shift lt back hard shift gain ne (mem_of_mem_filter _ he)) (fun soft => ?_) (by linarith)
    --> soft : (I.given p i).edge (p + step j) e = Link.soft  ⊢ baseUpper c ≤ … + …
    grw [(h.level_spec lt (p + step j + step e) (self_mem_children e)).2.2.2.1.resolve_left (hard · j e soft)]
    --> ⊢ … ≤ classBase c (k (p + step j + step e)) + farConstant c + …
    omega
  refine sums_of_high closed (by simp [T]) (fun e he => ?_) (le_of_max_le_left count) (le_of_max_le_right count) high ?_
  --> e : Dir;  he : e ∉ T  ⊢ (I.given p i).xv (p + step j) e = 0
  · by_cases b : e = opp j
    --> b : e = opp j
    · exact b ▸ closed.xv
    --> b : ¬e = opp j
    by_cases cut : I.edge (p + step j) e = .dead
    --> cut : I.edge (p + step j) e = Link.dead
    · exact Inst.xv_dead cut
    --> cut : ¬I.edge (p + step j) e = Link.dead
    obtain ⟨c1, vac⟩ : c ≠ 0 ∧ k' (p + step j + step e) = 3 := by simpa [T, b, cut, shift.sibling ne] using he
    exact h'.xv_vac vac (hard c1 j e)
  --> ⊢ ∑ e ∈ T, ↑(classBase c (k (p + step j + step e)) + farConstant c + ((2048 * siteLevels c (siteCode k (p + step j + step e) e) + form (J c 0 e) k' (p + step j + step e) + if e = j then shiftGain c 4 else 0) + if e = i then g' else 0)) / 16777216 ≤ … / 16777216
  grw [← sum_div, ← Nat.cast_sum, div_le_div_iff_of_pos_right (by norm_num), Nat.cast_le, sum_add_distrib, Nat.le_sub_of_add_le bases,
    sum_le_sum_of_subset (s := T) (filter_subset _ _)]
  --> ⊢ … - shiftGain c 4 + ∑ x ∈ children j, ((2048 * siteLevels c (siteCode k (p + step j + step x) x) + form (J c 0 x) k' (p + step j + step x) + if x = j then shiftGain c 4 else 0) + if x = i then g' else 0) ≤ mostBases c cuts (n 0) (n 1) (n 2) (n 3) + most + g
  simp only [sum_add_distrib, ← mul_sum, ← form_spread, sum_ite_eq', self_mem_children, if_true]
  --> ⊢ … + (2048 * ∑ i ∈ children j, siteLevels c (siteCode k (p + step j + step i) i) + form (spread c 0 j) k' (p + step j) + shiftGain c 4 + if i ∈ children j then g' else 0) ≤ …
  split <;> omega
#pace neighbour_sums
omit lt in
theorem least_le_L (ne : i ≠ j) :
    (leastMessage c * ∑ e ∈ children j, (if k (p + step j + step e) = 0 then 1 else 0) : ℕ) / 16777216 ≤ (I.given p i).L (p + step j) := by
  obtain ⟨k', shift, h'⟩ := h.given p i
  --> k' : Pt →₀ ℕ;  shift : Shift k k' (p + step i);  h' : Labels c (I.given p i) k'
  grw [sum_le_sum_of_subset (subset_univ _), Inst.L_eq, mul_sum, Nat.cast_sum, sum_div]
  --> ⊢ ∑ i, ↑(leastMessage c * if k (p + step j + step i) = 0 then 1 else 0) / 16777216 ≤ ∑ j_1, (I.given p i).xv (p + step j) j_1
  refine sum_le_sum fun e _ => ?_
  --> e : Dir;  x✝ : e ∈ univ
  --> ⊢ ↑(leastMessage c * if k (p + step j + step e) = 0 then 1 else 0) / 16777216 ≤ (I.given p i).xv (p + step j) e
  split_ifs with std
  --> std : k (p + step j + step e) = 0
  --> ⊢ ↑(leastMessage c * 1) / 16777216 ≤ (I.given p i).xv (p + step j) e
  · simpa using h'.least_le (((shift.sibling ne).2.2 e).trans std)
  --> std : ¬k (p + step j + step e) = 0
  --> ⊢ ↑(leastMessage c * 0) / 16777216 ≤ (I.given p i).xv (p + step j) e
  · simp [Inst.xv_nonneg]
#pace least_le_L
end Apriori.Labels
end
end
section
noncomputable section
namespace Apriori
open Model Word Numerics Finset
variable (c : ℕ) (k : Pt →₀ ℕ) (I : Inst) (s : Search) (v T q : Pt) (d e : Dir) (level : ℕ)
variable {c k I s v T q d e level} {a b n m w : ℕ} {f : Dir}
theorem one_le_weight (n : ℕ) : 1 ≤ weight n := by rw [weight, add_assoc, le_add_iff_nonneg_right]; /-> ⊢ 0 ≤ ↑n / 4096 + ↑(n - 3584) / 12288 -/ positivity
#pace one_le_weight
theorem weight_le (h : a ≤ b + n) (h' : a ≤ b + lastHarm) : weight a ≤ (1 + n / 4096) * weight b := by
  have last : lastHarm ≤ 3584 := by decide
  have key : 3584 * (a - 3584) ≤ 3584 * (b - 3584) + (a - b) * b := by
    rcases le_total a 3584 with le | ge
    --> le : a ≤ 3584
    · omega
    --> ge : 3584 ≤ a
    rcases le_total 3584 b with le | le
    --> le : 3584 ≤ b
    · grw [← Nat.mul_le_mul_left (a - b) le]; /-> ⊢ 3584 * (a - 3584) ≤ 3584 * (b - 3584) + (a - b) * 3584 -/ omega
    --> le : b ≤ 3584
    obtain ⟨x, rfl⟩ := Nat.exists_eq_add_of_le ge
    --> x : ℕ;  h : 3584 + x ≤ b + n;  h' : 3584 + x ≤ b + lastHarm;  ge : 3584 ≤ 3584 + x
    --> ⊢ 3584 * (3584 + x - 3584) ≤ 3584 * (b - 3584) + (3584 + x - b) * b
    obtain ⟨y, e⟩ := Nat.le.dest le
    --> y : ℕ;  e : b + y = 3584
    rw [show 3584 + x - b = x + y by omega, Nat.add_sub_cancel_left]
    --> ⊢ 3584 * x ≤ 3584 * (b - 3584) + (x + y) * b
    exact le_add_left (by linarith [Nat.mul_le_mul_left y (show x ≤ b by omega), congrArg (x * ·) e])
  grw [show a - b ≤ n by omega] at key
  --> key : 3584 * (a - 3584) ≤ 3584 * (b - 3584) + n * b
  unfold weight
  --> ⊢ 1 + ↑a / 4096 + ↑(a - 3584) / 12288 ≤ (1 + ↑n / 4096) * (1 + ↑b / 4096 + ↑(b - 3584) / 12288)
  generalize (HSub.hSub : ℕ → ℕ → ℕ) = sub at key ⊢
  --> sub : ℕ → ℕ → ℕ;  key : 3584 * sub a 3584 ≤ 3584 * sub b 3584 + n * b
  --> ⊢ 1 + ↑a / 4096 + ↑(sub a 3584) / 12288 ≤ (1 + ↑n / 4096) * (1 + ↑b / 4096 + ↑(sub b 3584) / 12288)
  rify at key h
  --> key : 3584 * ↑(sub a 3584) ≤ 3584 * ↑(sub b 3584) + ↑n * ↑b;  h : ↑a ≤ ↑b + ↑n
  linear_combination h / 4096 + key / (3584 * 12288) + (by positivity : (0 : ℝ) ≤ n * (13 * b + 7 * sub b 3584)) / (21 * 4096 ^ 2)
#pace weight_le
theorem le_reciprocal {x : ℝ} (pos : 0 < n) (h : n / 4096 ≤ x) : 1 / x ≤ (1048576 / n + 1 : ℕ) / 256 := by
  linear_combination one_div_le_one_div_of_le (by positivity) h + le_div_succ 1048576 n / 256
#pace le_reciprocal
theorem le_endWorth (h : n ≤ a) : 1 / weight (a - lastHarm) ≤ endWorth n / 256 := by
  rw [endWorth.eq]
  --> ⊢ 1 / weight (a - lastHarm) ≤ ↑(1048576 / (4096 + (n - lastHarm) + (n - lastHarm - 3584) / 3) + 1) / 256
  refine le_reciprocal (by omega) ?_
  --> ⊢ ↑(4096 + (n - lastHarm) + (n - lastHarm - 3584) / 3) / 4096 ≤ weight (a - lastHarm)
  have : n - lastHarm ≤ a - lastHarm ∧ 3 * ((n - lastHarm - 3584) / 3) ≤ a - lastHarm - 3584 := by omega
  simp only [← Nat.cast_le (α := ℝ)] at this
  --> this : ↑(n - lastHarm) ≤ ↑(a - lastHarm) ∧ ↑(3 * ((n - lastHarm - 3584) / 3)) ≤ ↑(a - lastHarm - 3584)
  push_cast [weight] at this ⊢
  --> this : ↑(n - lastHarm) ≤ ↑(a - lastHarm) ∧ 3 * ↑((n - lastHarm - 3584) / 3) ≤ ↑(a - lastHarm - 3584)
  --> ⊢ (4096 + ↑(n - lastHarm) + ↑((n - lastHarm - 3584) / 3)) / 4096 ≤ 1 + ↑(a - lastHarm) / 4096 + ↑(a - lastHarm - 3584) / 12288
  linarith
#pace le_endWorth
theorem endWeight_le (facts : Facts) (ne : q ≠ step e) (next : Pt) : letI slight := atSpot 5 slightHarm q
    endWeight c k T q e ≤ (1 + (if next = step e then 0 else slight + if atSpot 5 touches q e = 1 then lastHarm - slight else 0 : ℕ) / 4096)
      * endWeight c (k.update (T + q) 3) T next e := by
  obtain ⟨last, slight⟩ := pathHarm_le facts e q
  --> last : harmAt e q 3 ≤ 4096 * lastHarm
  --> slight : atSpot 5 touches q ↑e = 1 ∨ harmAt e q 3 ≤ 4096 * atSpot 5 slightHarm q
  replace last := support_le_add (c := c) (k := k) (T := T) last
  --> last : support c k T e ≤ support c (k.update (T + q) 3) T e + lastHarm
  replace slight := slight.imp_right (support_le_add (c := c) (k := k) (T := T))
  --> slight : atSpot 5 touches q ↑e = 1 ∨ support c k T e ≤ support c (k.update (T + q) 3) T e + atSpot 5 slightHarm q
  rw [endWeight, if_neg ne]
  --> ⊢ weight (support c k T e - lastHarm) ≤ …
  apply weight_le <;> split_ifs <;> omega
#pace endWeight_le
theorem Labels.seek {slack r : ℕ} {low : Bool} (h : Labels c (I.set v .vac) k) (site : v = s.target + q) (target : k s.target = 3)
    (std : I.w (v + step d) = .std) (fits : slack < 4 → ¬(s.push low).Fits (norm1 q + 2 * slack - 1)) (hr : 0 < r) :
    Seek c k (I.set v .vac) (s.push low) (v + step d) (q + step d) d (atSpot r (nextLevel r) q slack d) := by
  obtain ⟨lt, next⟩ := nextLevel_spec q d r slack hr
  --> lt : atSpot r (nextLevel r) q slack ↑d < 4
  --> next : atSpot r (nextLevel r) q slack ↑d < 3 → slack < 4 ∧ norm1 q + 2 * slack ≤ norm1 (q + step d) + 2 * atSpot r (nextLevel r) q slack ↑d + 1
  refine ⟨h, by simp [site, add_assoc], by simpa, by simp, target, lt, fun short => ?_⟩
  --> short : atSpot r (nextLevel r) q slack ↑d < 3
  --> ⊢ ¬(s.push low).Fits (norm1 (q + step d) + 2 * atSpot r (nextLevel r) q slack ↑d)
  exact mt (le_trans (min_le_min_right _ (by omega))) (fits (next short).1)
#pace Labels.seek
theorem G_own (std : I.w v = .std) (own : v = s.target + step e) : I.G v (s.withMask {e}) ≤ 1 / I.D v := by
  have none (f) : I.Gj v (s.withMask {e}) f = 0 := ite_eq_right_iff.2 fun _ => Inst.G_eq_zero (by simp [own])
  rw [Inst.G_eq, div_le_div_iff_of_pos_right (I.D_pos v)]
  --> ⊢ (I.w v).w2 * ((s.withMask {e}).closes v + ∑ j, I.Gj v (s.withMask {e}) j) ≤ 1
  simp [none, std, Search.closes_le_one]
#pace G_own
theorem mul_le_halves {x : ℝ} (x0 : 0 ≤ x) (x1 : x ≤ 1) (n low high : ℕ) :
    n * x ≤ (n - low : ℕ) / 2 + (n - high : ℕ) / 2 + (low * min x (1 / 2) + high * (x - min x (1 / 2))) := by
  have part (a : ℕ) {y : ℝ} (y0 : 0 ≤ y) (y1 : y ≤ 1 / 2) : n * y ≤ (n - a : ℕ) / 2 + a * y := by
    linear_combination y * (mod_cast le_tsub_add : (n : ℝ) ≤ (n - a : ℕ) + a) + ((n - a : ℕ) : ℝ) * y1
  linear_combination part low (le_min x0 (by norm_num)) (min_le_right x _)
    + part high (sub_nonneg.2 (min_le_left x (1 / 2))) (sub_le_comm.1 (le_min (by linarith) (by linarith)))
#pace mul_le_halves
theorem le_spread {F Λ L S A cap : ℝ} (capped : F ≤ cap * (1 + L)) (low : F ≤ A + A / 4 * (L - Λ - 1 / 2))
    (high : F ≤ A + cap * (L - Λ - 1 / 2)) (hS : S ≤ Λ) (S0 : 0 ≤ S) (most : S ≤ 5 / 2) (A0 : 0 ≤ A) (L0 : 0 ≤ L) :
    F ≤ A / (3 / 2 + S) * (1 + L) := by
  rcases le_total cap (A / (3 / 2 + S)) with le | le
  --> le : cap ≤ A / (3 / 2 + S)
  · grw [capped, le]
  --> le : A / (3 / 2 + S) ≤ cap
  have ge : A / 4 ≤ A / (3 / 2 + S) := by gcongr; /-> ⊢ 3 / 2 + S ≤ 4 -/ linarith
  have : F ≤ A + A / (3 / 2 + S) * (L - Λ - 1 / 2) := by
    rcases le_total 0 (L - Λ - 1 / 2) with h | h
    --> h : 0 ≤ L - Λ - 1 / 2
    exacts [by grw [low, ge], by linarith [mul_le_mul_of_nonpos_right le h]]
  grw [this, ← hS]
  --> ⊢ A + A / (3 / 2 + S) * (L - S - 1 / 2) ≤ A / (3 / 2 + S) * (1 + L)
  exact le_of_eq (by field)
#pace le_spread
namespace Seek
variable (h : Seek c k I s v q d level)
include h
theorem G_eq_zero (zero : level = 0) (ends : Finset Dir) : I.G v (s.withMask ends) = 0 :=
  Inst.G_eq_zero fun e _ _ near => h.fits (by omega) (le_trans (min_le_min_right _ (by simp [zero, h.site, norm1_le_sub_step])) near.1)
#pace G_eq_zero
theorem not_void (pos : level ≠ 0) : ¬(level = 0 ∨ boxed 5 q.1 = 5 ∧ boxed 5 q.2.1 = 5 ∧ boxed 5 q.2.2 = 5) :=
  not_or.2 ⟨pos, spot_ne_target fun e => by simpa [h.site, e, (h.labels.inClass _).vac.2 h.target] using h.std⟩
#pace not_void
theorem edge_le (ih : ∀ J : Inst, J.size < I.size → Weighted J) (live : I.edge v f = .live) (std : I.w (v + step f) = .std) :
    letI edge := atSpot 6 hitEdge q m (level - 1) f
    ∑ e ∈ maskSet m with ¬q = step e, endWeight c k s.target q e * I.Gj v (s.withMask {e}) f ≤
      (edge / 2 : ℕ) / 4096 * I.xv v f + (edge % 2 : ℕ) / 3 := by
  have seek := (h.labels.vac v).seek (r := 6) (slack := level - 1 + (level - 1) / 2 + 1) (low := I.low (v + step f)) h.site
    (by simp [Function.update_apply, h.target]) std (fun _ fits => h.fits (by omega) (le_trans (by omega) fits.of_push)) (by decide)
  --> seek : Seek c (k.update v 3) (I.set v Wt.vac) (s.push (I.low (v + step f))) (v + step f) (q + step f) f (atSpot 6 (nextLevel 6) q (level - 1 + (level - 1) / 2 + 1) ↑f)
  have bound {m} := @ih _ (Inst.size_vac_lt (by simp [h.std]) live) _ _ _ _ _ _ _ m seek
  --> bound : ∀ {m : ℕ}, m < 64 → weighted c (k.update v 3) (I.set v Wt.vac) (s.push (I.low (v + step f))) (v + step f) (q + step f) (maskSet m) ≤ ↑(atSpot 5 hitTable (q + step f) m (↑f) (atSpot 6 (nextLevel 6) q (level - 1 + (level - 1) / 2 + 1) ↑f)) / 4096 * (I.set v Wt.vac).x (v + step f) + ↑(if atSpot 6 (nextLevel 6) q (level - 1 + (level - 1) / 2 + 1) ↑f = 0 then 0 else atSpot 5 endsAt (q + step f) m) / 3
  have unpack (a) {b : ℕ} (h : b ≤ 1) (n : ℕ) : letI b := if n = 0 then 0 else b; (2 * a + b) / 2 = a ∧ (2 * a + b) % 2 = b := by split <;> omega
  obtain ⟨lt, others⟩ := otherEnds_spec q m
  --> lt : atSpot 5 otherEnds q m < 64
  --> others : maskSet (atSpot 5 otherEnds q m) = {e ∈ maskSet m | ¬q = step e}
  obtain ⟨lt', later⟩ := otherEnds_spec (q + step f) (atSpot 5 otherEnds q m)
  --> lt' : atSpot 5 otherEnds (q + step f) (atSpot 5 otherEnds q m) < 64
  --> later : maskSet (atSpot 5 otherEnds (q + step f) (atSpot 5 otherEnds q m)) = {e ∈ maskSet (atSpot 5 otherEnds q m) | ¬q + step f = step e}
  obtain ⟨lt'', touched⟩ := touchedEnds_spec q (atSpot 5 otherEnds (q + step f) (atSpot 5 otherEnds q m))
  --> lt'' : atSpot 5 touchedEnds q (atSpot 5 otherEnds (q + step f) (atSpot 5 otherEnds q m)) < 64
  --> touched : maskSet (atSpot 5 touchedEnds q (atSpot 5 otherEnds (q + step f) (atSpot 5 otherEnds q m))) = {e ∈ maskSet (atSpot 5 otherEnds (q + step f) (atSpot 5 otherEnds q m)) | atSpot 5 touches q ↑e = 1}
  have all := bound lt
  have slight := bound lt'
  have last := bound lt''
  rw [endsAt_eq, card_filter_eq_zero_iff.2 (by simp +contextual only [touched, later, mem_filter, not_false_eq_true, implies_true]),
    ite_self] at slight last
  --> slight : weighted c (k.update v 3) (I.set v Wt.vac) (s.push (I.low (v + step f))) (v + step f) (q + step f) (maskSet (atSpot 5 otherEnds (q + step f) (atSpot 5 otherEnds q m))) ≤ ↑(atSpot 5 hitTable (q + step f) (atSpot 5 otherEnds (q + step f) (atSpot 5 otherEnds q m)) (↑f) (atSpot 6 (nextLevel 6) q (level - 1 + (level - 1) / 2 + 1) ↑f)) / 4096 * (I.set v Wt.vac).x (v + step f) + ↑0 / 3
  simp only [atSpot, hitEdge.eq, nextSpot_eq q f 5, unpack _ (endsAt_le (q + step f) _), Inst.xv_live live]
  have := (I.set v .vac).x_nonneg (v + step f)
  --> this : 0 ≤ (I.set v Wt.vac).x (v + step f)  ⊢ (long)
  grw [Nat.cast_add, ← le_divideUp]
  have scale (n : ℕ) {a b : ℝ} (h : a ≤ b) : n / 4096 * a ≤ n / 4096 * b := by gcongr
  refine le_trans ?_ ((add_le_add all (add_le_add (scale (atSpot 5 slightHarm q) slight)
    (scale (lastHarm - atSpot 5 slightHarm q) last))).trans_eq (by push_cast; ring))
  simp only [weighted, touched, later, others, sum_filter, mul_sum, ← sum_add_distrib, Inst.Gj, if_pos live, s.push_withMask, s.push_target]
  refine sum_le_sum fun e _ => ?_
  --> e : Dir;  x✝ : e ∈ maskSet m  ⊢ (long)
  by_cases ne : q = step e
  --> ne : q = step e  ⊢ (long)
  · simp [ne]
  --> ne : ¬q = step e  ⊢ (long)
  have := (I.set v .vac).G_nonneg (v + step f) ((s.push (I.low (v + step f))).withMask {e})
  --> this : 0 ≤ (I.set v Wt.vac).G (v + step f) ((s.push (I.low (v + step f))).withMask {e})  ⊢ (long)
  grw [if_pos ne, endWeight_le h.labels.facts ne (q + step f), ← h.site]
  split_ifs <;> push_cast <;> linarith
#pace edge_le
/-- The paths that go on from `v`. -/
theorem flow_le (ih : ∀ J : Inst, J.size < I.size → Weighted J) (m low high : ℕ) :
    4096 * (weighted c k I s v q {e ∈ maskSet m | ¬q = step e} * I.D v) ≤
      atSpot 6 hitExcess q m d level low high / 2 + (low * halves I v + high * (I.L v - halves I v)) := by
  have slots : weighted c k I s v q {e ∈ maskSet m | ¬q = step e} * I.D v =
      ∑ f, ∑ e ∈ maskSet m with ¬q = step e, endWeight c k s.target q e * I.Gj v (s.withMask {e}) f := by
    rw [weighted, sum_comm, sum_mul]
    --> ⊢ ∑ i ∈ maskSet m with ¬q = step i, endWeight c k s.target q i * I.G v (s.withMask {i}) * I.D v = ∑ y ∈ maskSet m with ¬q = step y, ∑ x, endWeight c k s.target q y * I.Gj v (s.withMask {y}) x
    refine sum_congr rfl fun e he => ?_
    --> e : Dir;  he : e ∈ {e ∈ maskSet m | ¬q = step e}
    --> ⊢ endWeight c k s.target q e * I.G v (s.withMask {e}) * I.D v = ∑ x, endWeight c k s.target q e * I.Gj v (s.withMask {e}) x
    rw [Inst.G_eq, h.std, Search.closes, if_neg (by simp [Search.Closes, h.site, (mem_filter.1 he).2]), ← mul_sum]
    --> ⊢ endWeight c k s.target q e * (Wt.std.w2 * (0 + ∑ j, I.Gj v (s.withMask {e}) j) / I.D v) * I.D v = endWeight c k s.target q e * ∑ i, I.Gj v (s.withMask {e}) i
    simp [mul_assoc, (I.D_pos v).ne']
  simp only [slots, atSpot, hitExcess.eq, sum_range, ← opp_val, Fin.val_inj, halves, I.L_eq, Nat.cast_sum, sum_div, ← sum_sub_distrib,
    mul_sum univ, ← sum_add_distrib]
  refine sum_le_sum fun f _ => ?_
  --> f : Dir;  x✝ : f ∈ univ  ⊢ (long)
  have x0 := I.xv_nonneg v f
  --> x0 : 0 ≤ I.xv v f  ⊢ (long)
  by_cases std : I.edge v f = .live ∧ I.w (v + step f) = .std
  --> std : I.edge v f = Link.live ∧ I.w (v + step f) = Wt.std  ⊢ (long)
  · grw [h.edge_le ih std.1 std.2, if_neg fun e : f = opp d => h.back (e ▸ std.2), div_mul_eq_mul_div,
      mul_le_halves x0 (Inst.xv_live std.1 ▸ Inst.x_le_one (by simp [std])) _ low high]
    push_cast
    linarith [(atSpot 6 hitEdge q m (level - 1) f % 2).cast_nonneg (α := ℝ)]
  --> std : ¬(I.edge v f = Link.live ∧ I.w (v + step f) = Wt.std)  ⊢ (long)
  · simp only [Inst.Gj_not_std std, mul_zero, sum_const_zero]
    --> ⊢ 0 ≤ ↑(if f = opp d then 0 else 2731 * (hitEdge (boxed 6 q.1) (boxed 6 q.2.1) (boxed 6 q.2.2) m (level - 1) ↑f % 2) + (hitEdge (boxed 6 q.1) (boxed 6 q.2.1) (boxed 6 q.2.2) m (level - 1) ↑f / 2 - low) + (hitEdge (boxed 6 q.1) (boxed 6 q.2.1) (boxed 6 q.2.2) m (level - 1) ↑f / 2 - high)) / 2 + (↑low * min (I.xv v f) (1 / 2) + ↑high * (I.xv v f - min (I.xv v f) (1 / 2)))
    positivity [sub_nonneg.2 (min_le_left (I.xv v f) (1 / 2))]
#pace flow_le
theorem own_le {g : Dir → ℝ} {most : ℝ} (pos : 0 ≤ most) (le : ∀ e, q = step e → g e ≤ most) :
    (∑ e ∈ maskSet m with q = step e, g e * I.G v (s.withMask {e})) * I.D v ≤ atSpot 5 endsAt q m * most := by
  rw [sum_mul, endsAt_eq, ← nsmul_eq_mul]
  --> ⊢ ∑ i ∈ maskSet m with q = step i, g i * I.G v (s.withMask {i}) * I.D v ≤ #({e ∈ maskSet m | q = step e}) • most
  refine sum_le_card_nsmul _ _ _ fun e he => ?_
  --> e : Dir;  he : e ∈ {e ∈ maskSet m | q = step e}  ⊢ g e * I.G v (s.withMask {e}) * I.D v ≤ most
  obtain rfl := (mem_filter.1 he).2
  --> h : Seek c k I s v (step e) d level;  le : ∀ (e_1 : Dir), step e = step e_1 → g e_1 ≤ most
  --> he : e ∈ {e_1 ∈ maskSet m | step e = step e_1}
  rw [← le_div_iff₀ (I.D_pos v), div_eq_mul_one_div]
  --> ⊢ g e * I.G v (s.withMask {e}) ≤ most * (1 / I.D v)
  exact mul_le_mul (le e rfl) (G_own h.std h.site) (I.G_nonneg ..) pos
#pace own_le
end Seek
theorem weighted_le (I : Inst) : Weighted I := by
  induction I using Inst.size_induction with | step I ih
  --> ih : ∀ (J : Inst), J.size < I.size → Weighted J
  intro c k s v q d level m h hm
  --> c : ℕ;  k : Pt →₀ ℕ;  s : Search;  v q : Pt;  d : Dir;  level m : ℕ;  h : Seek c k I s v q d level
  --> hm : m < 64
  --> ⊢ weighted c k I s v q (maskSet m) ≤ ↑(atSpot 5 hitTable q m (↑d) level) / 4096 * I.x v + ↑(if level = 0 then 0 else atSpot 5 endsAt q m) / 3
  split_ifs with zero
  --> zero : level = 0
  --> ⊢ weighted c k I s v q (maskSet m) ≤ ↑(atSpot 5 hitTable q m (↑d) level) / 4096 * I.x v + ↑0 / 3
  · simp only [weighted, h.G_eq_zero zero, mul_zero, sum_const_zero]
    --> ⊢ 0 ≤ ↑(atSpot 5 hitTable q m (↑d) level) / 4096 * I.x v + ↑0 / 3
    positivity [I.x_nonneg v]
  --> zero : ¬level = 0  ⊢ weighted c k I s v q (maskSet m) ≤ … + ↑(atSpot 5 endsAt q m) / 3
  have ok := at_spot q 6 (checked% h.labels.facts hitOk) m hm d d.2 level h.lt
  --> ok : hitOk (boxed 6 q.1) (boxed 6 q.2.1) (boxed 6 q.2.2) m (↑d) level = 1
  simp only [hitOk.eq, nextSpot_eq q d 5, if_neg (h.not_void zero), holds_iff] at ok
  obtain ⟨onward, slope⟩ := Nat.exists_eq_add_of_le ok.1
  --> onward : ℕ
  --> slope : hitTable (boxed 5 q.1) (boxed 5 q.2.1) (boxed 5 q.2.2) m (↑d) level = 2731 * endsAt (boxed 5 q.1) (boxed 5 q.2.1) (boxed 5 q.2.2) m + onward
  have flow := h.flow_le ih m onward (onward + 4096 * atSpot 5 endsAt q m)
  --> flow : 4096 * (weighted c k I s v q ({e ∈ maskSet m | ¬q = step e}) * I.D v) ≤ ↑(atSpot 6 hitExcess q m (↑d) level onward (onward + 4096 * atSpot 5 endsAt q m)) / 2 + (↑onward * halves I v + ↑(onward + 4096 * atSpot 5 endsAt q m) * (I.L v - halves I v))
  rw [slope, Nat.add_sub_cancel_left] at ok
  --> ok : 2731 * endsAt (boxed 5 q.1) (boxed 5 q.2.1) (boxed 5 q.2.2) m ≤ 2731 * endsAt (boxed 5 q.1) (boxed 5 q.2.1) (boxed 5 q.2.2) m + onward ∧ hitExcess (boxed 6 q.1) (boxed 6 q.2.1) (boxed 6 q.2.2) m (↑d) level onward (onward + 4096 * endsAt (boxed 5 q.1) (boxed 5 q.2.1) (boxed 5 q.2.2) m) ≤ 2 * onward
  grw [atSpot, ok.2] at flow
  --> flow : … ≤ ↑(2 * onward) / 2 + …
  have P0 := I.P_nonneg v
  --> P0 : 0 ≤ I.P v
  have own := h.own_le (m := m) (g := endWeight c k s.target q) (most := 1 + halves I v + I.P v / 3)
    (by positivity [(halves_bounds I v).1]) fun e own => by
      --> e : Dir;  own : q = step e  ⊢ endWeight c k s.target q e ≤ 1 + halves I v + I.P v / 3
      obtain ⟨first, second⟩ := h.site ▸ own ▸ h.labels.supported h.target (e := e) (own ▸ h.site ▸ h.std)
      --> first : ↑(support c k s.target e) / 4096 ≤ halves I v
      --> second : ↑(support c k s.target e) / 4096 - 7 / 8 ≤ I.P v
      rw [endWeight, if_pos own, weight]
      --> ⊢ 1 + ↑(support c k s.target e) / 4096 + ↑(support c k s.target e - 3584) / 12288 ≤ 1 + halves I v + I.P v / 3
      rcases le_total (support c k s.target e) 3584 with le | le <;> simp only [Nat.cast_sub, Nat.sub_eq_zero_of_le, le] <;> push_cast <;> linarith
  --> own : (∑ e ∈ maskSet m with q = step e, endWeight c k s.target q e * I.G v (s.withMask {e})) * I.D v ≤ ↑(atSpot 5 endsAt q m) * (1 + halves I v + I.P v / 3)
  refine le_of_mul_le_mul_right ?_ (I.D_pos v)
  --> ⊢ weighted c k I s v q (maskSet m) * I.D v ≤ (… + ↑(atSpot 5 endsAt q m) / 3) * I.D v
  rw [weighted, ← sum_filter_add_sum_filter_not _ (q = step ·), atSpot, slope, Inst.x, add_mul (_ * _), mul_assoc, div_mul_cancel₀ _ (I.D_pos v).ne']
  --> ⊢ (∑ x ∈ maskSet m with q = step x, endWeight c k s.target q x * I.G v (s.withMask {x}) + ∑ x ∈ maskSet m with ¬q = step x, endWeight c k s.target q x * I.G v (s.withMask {x})) * I.D v ≤ ↑(2731 * endsAt (boxed 5 q.1) (boxed 5 q.2.1) (boxed 5 q.2.2) m + onward) / 4096 * ((I.w v).w1 + (I.w v).w2 * I.L v) + ↑(atSpot 5 endsAt q m) / 3 * I.D v
  have D : I.D v = 1 + I.L v + I.P v := by simp [Inst.D, Wt.total, h.std]
  push_cast [h.std, Wt.w1, Wt.w2, weighted] at flow ⊢
  --> flow : 4096 * ((∑ e ∈ maskSet m with ¬q = step e, endWeight c k s.target q e * I.G v (s.withMask {e})) * I.D v) ≤ 2 * ↑onward / 2 + (↑onward * halves I v + (↑onward + 4096 * ↑(atSpot 5 endsAt q m)) * (I.L v - halves I v))
  --> ⊢ … ≤ (2731 * ↑(endsAt (boxed 5 q.1) (boxed 5 q.2.1) (boxed 5 q.2.2) m) + ↑onward) / 4096 * (1 + 1 * I.L v) + ↑(atSpot 5 endsAt q m) / 3 * I.D v
  linear_combination own + flow / 4096 + ((atSpot 5 endsAt q m : ℕ) : ℝ) * ((I.L_nonneg v + zero_le_one (α := ℝ)) / 12288 - D / 3)
#pace weighted_le
theorem Seek.G_le (h : Seek c k I s v q d level) (hd : d.val < 5) (hm : m < 64) (mask : s.mask = maskSet m)
    (worth : ∀ e ∈ s.mask, I.w (s.target + step e) = .std → 1 / weight (support c k s.target e - lastHarm) ≤ w / 256)
    (hn : n / 4096 ≤ halves I v) (most : n ≤ 10240) :
    letI lane := atSpot 6 hitLane q m d level
    I.G v s ≤ ((lane % 2 : ℕ) * (1 / (1 + n / 4096)) + lane / 1024 * (1 / (3 / 2 + n / 4096)) * (w / 256)) * I.x v := by
  by_cases zero : level = 0
  --> zero : level = 0
  · exact (h.G_eq_zero zero s.mask).trans_le (by positivity [I.x_nonneg v])
  --> zero : ¬level = 0
  have ok := at_spot q 6 (checked% h.labels.facts hitLaneOk) m hm d hd level h.lt
  --> ok : hitLaneOk (boxed 6 q.1) (boxed 6 q.2.1) (boxed 6 q.2.2) m (↑d) level = 1
  simp only [hitLaneOk.eq, nextSpot_eq q d 5, if_neg (h.not_void zero), holds_iff, atSpot] at ok ⊢
  --> ⊢ I.G v s ≤ (↑(hitLane (boxed 6 q.1) (boxed 6 q.2.1) (boxed 6 q.2.2) m (↑d) level % 2) * (1 / (1 + ↑n / 4096)) + ↑(hitLane (boxed 6 q.1) (boxed 6 q.2.1) (boxed 6 q.2.2) m (↑d) level) / 1024 * (1 / (3 / 2 + ↑n / 4096)) * (↑w / 256)) * I.x v
  generalize hitLane _ _ _ m d level = lane, hitTable _ _ _ _ d level = cap at ok ⊢
  --> lane cap : ℕ
  --> ok : lane % 2 = endsAt (boxed 5 q.1) (boxed 5 q.2.1) (boxed 5 q.2.2) m ∧ hitExcess (boxed 6 q.1) (boxed 6 q.2.1) (boxed 6 q.2.2) m (↑d) level cap cap ≤ 2 * cap ∧ hitExcess (boxed 6 q.1) (boxed 6 q.2.1) (boxed 6 q.2.2) m (↑d) level 0 lane + lane ≤ 8 * lane ∧ hitExcess (boxed 6 q.1) (boxed 6 q.2.1) (boxed 6 q.2.2) m (↑d) level 0 cap + cap ≤ 8 * lane
  --> ⊢ I.G v s ≤ (↑(lane % 2) * (1 / (1 + ↑n / 4096)) + ↑lane / 1024 * (1 / (3 / 2 + ↑n / 4096)) * (↑w / 256)) * I.x v
  obtain ⟨odd, capped, low, high⟩ := ok
  --> odd : lane % 2 = endsAt (boxed 5 q.1) (boxed 5 q.2.1) (boxed 5 q.2.2) m
  --> capped : hitExcess (boxed 6 q.1) (boxed 6 q.2.1) (boxed 6 q.2.2) m (↑d) level cap cap ≤ 2 * cap
  --> low : hitExcess (boxed 6 q.1) (boxed 6 q.2.1) (boxed 6 q.2.2) m (↑d) level 0 lane + lane ≤ 8 * lane
  --> high : hitExcess (boxed 6 q.1) (boxed 6 q.2.1) (boxed 6 q.2.2) m (↑d) level 0 cap + cap ≤ 8 * lane
  rify at capped low high most
  --> capped : ↑(hitExcess (boxed 6 q.1) (boxed 6 q.2.1) (boxed 6 q.2.2) m (↑d) level cap cap) ≤ 2 * ↑cap
  --> low : ↑(hitExcess (boxed 6 q.1) (boxed 6 q.2.1) (boxed 6 q.2.2) m (↑d) level 0 lane) + ↑lane ≤ 8 * ↑lane
  --> high : ↑(hitExcess (boxed 6 q.1) (boxed 6 q.2.1) (boxed 6 q.2.2) m (↑d) level 0 cap) + ↑cap ≤ 8 * ↑lane
  --> most : ↑n ≤ 10240
  have flow := h.flow_le (fun J _ => weighted_le J) m
  --> flow : ∀ (low high : ℕ), 4096 * (weighted c k I s v q ({e ∈ maskSet m | ¬q = step e}) * I.D v) ≤ ↑(atSpot 6 hitExcess q m (↑d) level low high) / 2 + (↑low * halves I v + ↑high * (I.L v - halves I v))
  have onward := @le_spread (weighted c k I s v q {e ∈ maskSet m | ¬q = step e} * I.D v) _ (I.L v) _ (lane / 1024) (cap / 4096)
    (by linarith [flow cap cap]) (by linear_combination flow 0 lane / 4096 + low / 8192) (by linear_combination flow 0 cap / 4096 + high / 8192)
    hn (by positivity) (by linarith) (by positivity) (I.L_nonneg v)
  --> onward : weighted c k I s v q ({e ∈ maskSet m | ¬q = step e}) * I.D v ≤ ↑lane / 1024 / (3 / 2 + ↑n / 4096) * (1 + I.L v)
  have own := h.own_le (m := m) (g := fun _ => 1) (most := (1 + I.L v) / (1 + n / 4096)) (by positivity [I.L_nonneg v])
    fun _ _ => (one_le_div (by positivity)).2 (by grw [hn, (halves_bounds I v).2])
  --> own : (∑ e ∈ maskSet m with q = step e, 1 * I.G v (s.withMask {e})) * I.D v ≤ ↑(atSpot 5 endsAt q m) * ((1 + I.L v) / (1 + ↑n / 4096))
  have others : ∑ e ∈ maskSet m with ¬q = step e, I.G v (s.withMask {e}) ≤ w / 256 * weighted c k I s v q {e ∈ maskSet m | ¬q = step e} := by
    refine (sum_le_sum fun e he => ?_).trans (mul_sum ..).ge
    --> e : Dir;  he : e ∈ {e ∈ maskSet m | ¬q = step e}
    --> ⊢ I.G v (s.withMask {e}) ≤ ↑w / 256 * (endWeight c k s.target q e * I.G v (s.withMask {e}))
    rw [mem_filter, ← mask] at he
    --> he : e ∈ s.mask ∧ ¬q = step e
    by_cases std : I.w (s.target + step e) = .std
    swap; rw [Inst.G_eq_zero (by simp [std])]; /-> std : ¬I.w (s.target + step e) = Wt.std  ⊢ 0 ≤ ↑w / 256 * (endWeight c k s.target q e * 0) -/ simp
    --> std : I.w (s.target + step e) = Wt.std
    have := I.G_nonneg v (s.withMask {e})
    --> this : 0 ≤ I.G v (s.withMask {e})
    rw [endWeight, if_neg he.2]
    --> ⊢ I.G v (s.withMask {e}) ≤ ↑w / 256 * (weight (support c k s.target e - lastHarm) * I.G v (s.withMask {e}))
    linear_combination I.G v (s.withMask {e}) * (div_le_iff₀ (one_pos.trans_le (one_le_weight _))).1 (worth e he.1 std)
  rw [← le_div_iff₀ (I.D_pos v)] at own onward
  --> onward : … ≤ … / I.D v;  own : ∑ e ∈ maskSet m with q = step e, 1 * I.G v (s.withMask {e}) ≤ … / I.D v
  simp only [one_mul] at own
  --> own : ∑ x ∈ maskSet m with q = step x, I.G v (s.withMask {x}) ≤ …
  grw [I.G_eq_sum_mask, mask, ← sum_filter_add_sum_filter_not _ (q = step ·), own, others, onward, odd, Inst.x, h.std, Wt.w1, Wt.w2]
  --> ⊢ ↑(atSpot 5 endsAt q m) * ((1 + I.L v) / (1 + ↑n / 4096)) / I.D v + ↑w / 256 * (↑lane / 1024 / (3 / 2 + ↑n / 4096) * (1 + I.L v) / I.D v) ≤ (↑(endsAt (boxed 5 q.1) (boxed 5 q.2.1) (boxed 5 q.2.2) m) * (1 / (1 + ↑n / 4096)) + …) * ((1 + 1 * I.L v) / I.D v)
  exact le_of_eq (by ring)
#pace Seek.G_le
end Apriori
end
end
section
noncomputable section
namespace Word
open Model Numerics Finset
variable {p : Pt} {s m : ℕ}
theorem bytes (h : norm1 p ≤ 100) : (byte p.1 = p.1 + 128 ∧ byte p.2.1 = p.2.1 + 128 ∧ byte p.2.2 = p.2.2 + 128) ∧
    byte p.1 < 256 ∧ byte p.2.1 < 256 ∧ byte p.2.2 < 256 := by
  unfold norm1 byte at *
  --> h : p.1.natAbs + p.2.1.natAbs + p.2.2.natAbs ≤ 100
  --> ⊢ (↑(p.1 + 128).toNat = p.1 + 128 ∧ ↑(p.2.1 + 128).toNat = p.2.1 + 128 ∧ ↑(p.2.2 + 128).toNat = p.2.2 + 128) ∧ (p.1 + 128).toNat < 256 ∧ (p.2.1 + 128).toNat < 256 ∧ (p.2.2 + 128).toNat < 256
  omega
#pace bytes
theorem cellCode_lt (h : norm1 p ≤ 100) : cellCode p < 16777216 := by
  have := (bytes h).2
  --> this : byte p.1 < 256 ∧ byte p.2.1 < 256 ∧ byte p.2.2 < 256
  unfold cellCode
  --> ⊢ byte p.1 + 256 * byte p.2.1 + 65536 * byte p.2.2 < 16777216
  omega
#pace cellCode_lt
theorem targetOf_eq (h : norm1 p ≤ 100) (hs : s % 16777216 = cellCode p) : targetOf s = p := by
  have := (bytes h).2
  --> this : byte p.1 < 256 ∧ byte p.2.1 < 256 ∧ byte p.2.2 < 256
  have : s % 256 = byte p.1 ∧ s / 256 % 256 = byte p.2.1 ∧ s / 65536 % 256 = byte p.2.2 := by unfold cellCode at hs; /-> hs : s % 16777216 = byte p.1 + 256 * byte p.2.1 + 65536 * byte p.2.2 -/ omega
  simp only [targetOf, this, bytes h, add_sub_cancel_right]
#pace targetOf_eq
theorem cellCode_inj {q : Pt} (hp : norm1 p ≤ 100) (hq : norm1 q ≤ 100) (h : cellCode p = cellCode q) : p = q :=
  have e := Nat.mod_eq_of_lt (cellCode_lt hp)
  (targetOf_eq hp e).symm.trans (targetOf_eq hq (e.trans h))
#pace cellCode_inj
theorem turn_target {j : Fin 5} (hp : norm1 p ≤ 100) (h : (turn j).pt p = targetOf s) :
    (s % 256 * turnX j + s / 256 % 256 * turnY j + s / 65536 % 256 * turnZ j + turnShift j) % 16777216 = cellCode p := by
  have := (bytes hp).1
  --> this : ↑(byte p.1) = p.1 + 128 ∧ ↑(byte p.2.1) = p.2.1 + 128 ∧ ↑(byte p.2.2) = p.2.2 + 128
  rw [← Nat.mod_eq_of_lt (cellCode_lt hp), ← Nat.ModEq, Nat.modEq_iff_dvd, cellCode]
  --> ⊢ ↑16777216 ∣ ↑(byte p.1 + 256 * byte p.2.1 + 65536 * byte p.2.2) - ↑…
  unfold targetOf at h
  --> h : (turn j).pt p = (↑(s % 256) - 128, ↑(s / 256 % 256) - 128, ↑(s / 65536 % 256) - 128)
  simp only [Nat.cast_add, Nat.cast_mul, this]
  --> ⊢ ↑16777216 ∣ p.1 + 128 + ↑256 * (p.2.1 + 128) + ↑65536 * (p.2.2 + 128) - (↑(s % 256) * ↑(turnX ↑j) + ↑(s / 256 % 256) * ↑(turnY ↑j) + ↑(s / 65536 % 256) * ↑(turnZ ↑j) + ↑(turnShift ↑j))
  generalize ((s % 256 : ℕ) : ℤ) = x, ((s / 256 % 256 : ℕ) : ℤ) = y, ((s / 65536 % 256 : ℕ) : ℤ) = z at *
  --> x y z : ℤ;  h : (turn j).pt p = (x - 128, y - 128, z - 128)
  --> ⊢ ↑16777216 ∣ … - (x * ↑(turnX ↑j) + y * ↑(turnY ↑j) + z * ↑(turnZ ↑j) + ↑(turnShift ↑j))
  clear this hp
  fin_cases j <;>
    simp [turn, Frame.pt, lut% turnX, lut% turnY, lut% turnZ, lut% turnShift, Lut.entry_eq, Prod.ext_iff] at h ⊢ <;> omega
#pace turn_target
theorem turnMask_spec (j : Fin 5) (hm : m < 64) :
    turnMask (64 * j + m) < 64 ∧ (maskSet (turnMask (64 * j + m))).image (turn j).dir = maskSet m := by
  simp only [Finset.ext_iff, (turn j).dir_bijective.2.forall (p := fun a => a ∈ image _ _ ↔ a ∈ maskSet m),
    (turn j).dir_injective.mem_finset_image]
  --> ⊢ turnMask (64 * ↑j + m) < 64 ∧ ∀ (x : Dir), x ∈ maskSet (turnMask (64 * ↑j + m)) ↔ (turn j).dir x ∈ maskSet m
  simp only [mem_maskSet, lut% turnMask]
  revert m
  revert j
  decide +kernel
#pace turnMask_spec
theorem end_spec : ∀ r < 7, ∃ d, endTarget r = cellCode (-step d) ∧ ∀ m < 64,
    letI hit := m / 2 ^ d.val % 2; letI rest := m - hit * 2 ^ d.val
    m * endLift r / 32 % 2 = hit ∧ m + hit * endCloses r = rest + 64 * hit ∧
      ∀ e ≠ d, rest / 2 ^ e.val % 2 = m / 2 ^ e.val % 2 := by decide +kernel
#pace end_spec
theorem hit_spec (hp : norm1 p ≤ 100) (hm : m < 64) {c hit : ℕ} (hc : c = cellCode p)
    (h : hit = if endTarget (c % 7) = c then m * endLift (c % 7) / 32 % 2 else 0) :
    ∃ rest < 64, m + hit * endCloses (c % 7) = rest + 64 * hit ∧ hit ≤ 1 ∧ (hit = 1 ↔ ∃ d ∈ maskSet m, p = -step d) ∧
      ∀ d, p ≠ -step d → (d ∈ maskSet rest ↔ d ∈ maskSet m) := by
  split_ifs at h with near
  --> near : endTarget (c % 7) = c;  h : hit = m * endLift (c % 7) / 32 % 2
  · obtain ⟨d, hd, spec⟩ := end_spec (c % 7) (by omega)
    --> d : Dir;  hd : endTarget (c % 7) = cellCode (-step d)
    --> spec : ∀ m < 64, m * endLift (c % 7) / 32 % 2 = m / 2 ^ ↑d % 2 ∧ m + m / 2 ^ ↑d % 2 * endCloses (c % 7) = m - m / 2 ^ ↑d % 2 * 2 ^ ↑d + 64 * (m / 2 ^ ↑d % 2) ∧ ∀ (e : Dir), e ≠ d → (m - m / 2 ^ ↑d % 2 * 2 ^ ↑d) / 2 ^ ↑e % 2 = m / 2 ^ ↑e % 2
    obtain ⟨bit, sum, others⟩ := spec m hm
    --> bit : m * endLift (c % 7) / 32 % 2 = m / 2 ^ ↑d % 2
    --> sum : m + m / 2 ^ ↑d % 2 * endCloses (c % 7) = m - m / 2 ^ ↑d % 2 * 2 ^ ↑d + 64 * (m / 2 ^ ↑d % 2)
    --> others : ∀ (e : Dir), e ≠ d → (m - m / 2 ^ ↑d % 2 * 2 ^ ↑d) / 2 ^ ↑e % 2 = m / 2 ^ ↑e % 2
    obtain rfl : p = -step d := cellCode_inj hp (by simp) (by omega)
    --> ⊢ ∃ rest < 64, … ∧ hit ≤ 1 ∧ (hit = 1 ↔ ∃ d_1 ∈ maskSet m, -step d = -step d_1) ∧ ∀ (d_1 : Dir), -step d ≠ -step d_1 → (d_1 ∈ maskSet rest ↔ d_1 ∈ maskSet m)
    rw [h, bit]
    --> ⊢ ∃ rest < 64, m + m / 2 ^ ↑d % 2 * endCloses (c % 7) = rest + 64 * (m / 2 ^ ↑d % 2) ∧ m / 2 ^ ↑d % 2 ≤ 1 ∧ (m / 2 ^ ↑d % 2 = 1 ↔ …) ∧ …
    exact ⟨_, by omega, sum, by omega, by simp, fun e he => by simp [others e (by rintro rfl; exact he rfl)]⟩
  --> near : ¬endTarget (c % 7) = c;  h : hit = 0
  · have table : ∀ d, endTarget (cellCode (-step d) % 7) = cellCode (-step d) := by decide +kernel
    have (d : Dir) : p ≠ -step d := fun e => near (by rw [hc, e, table])
    exact ⟨m, by simp [h, hm, this]⟩
#pace hit_spec
theorem search_fields {t c rest counts moves limits limit : ℕ} (h : c < 16777216 ∧ rest < 64 ∧ counts < 2 ∧ moves < 256)
    (ht : t = c + (rest + 64 * counts) * 16777216 + moves * 4294967296 + limits % 65536 * 1099511627776 + limit * 72057594037927936) :
    t % 16777216 = c ∧ t / 16777216 % 64 = rest ∧ closesOf t = counts ∧ t / 4294967296 % 256 = moves ∧
      t / 1099511627776 % 256 = limits % 256 ∧ t / 281474976710656 % 256 = limits / 256 % 256 ∧ t / 72057594037927936 = limit := by
  have digit (a n r : ℕ) (h : a < n) : (a + n * r) % n = a ∧ (a + n * r) / n = r := ((Nat.div_mod_unique h.pos).2 ⟨rfl, h⟩).symm
  replace ht : t = c + 16777216 * (rest + 64 * (counts + 2 * (0 + 2 * (moves + 256 * (limits % 256 + 256 * (limits / 256 % 256 + 256 * limit)))))) := by
    rw [ht, Nat.mod_mul (a := 256) (b := 256)]
    --> ⊢ c + (rest + 64 * counts) * 16777216 + moves * 4294967296 + (limits % 256 + 256 * (limits / 256 % 256)) * 1099511627776 + limit * 72057594037927936 = …
    ring
  have above (m n) : t / (m * n) = t / m / n := (Nat.div_div_eq_div_mul ..).symm
  rw [closesOf, above 281474976710656 256, above 1099511627776 256, above 4294967296 256, above 2147483648 2, above 1073741824 2, above 16777216 64]
  --> ⊢ t % 16777216 = c ∧ t / 16777216 % 64 = rest ∧ t / 16777216 / 64 % 2 = counts ∧ t / 16777216 / 64 / 2 / 2 % 256 = moves ∧ t / 16777216 / 64 / 2 / 2 / 256 % 256 = limits % 256 ∧ t / 16777216 / 64 / 2 / 2 / 256 / 256 % 256 = limits / 256 % 256 ∧ t / 16777216 / 64 / 2 / 2 / 256 / 256 / 256 = limit
  simp only [ht, digit, h, two_pos, Nat.mod_lt _ (Nat.succ_pos 255), and_self]
#pace search_fields
theorem nextSearch_spec {v : ℕ} {j : Fin 5} {low : Prop} [Decidable low] (near : norm1 (targetOf s) ≤ 70)
    (short : s / 4294967296 % 256 ≤ 70) (nMax : s / 72057594037927936 < 256)
    (hlow : v / 1073741824 % 32 * bitLift j / 32 % 2 = if low then 1 else 0) :
    letI t := nextSearch s v j
    ∃ m, (searchOf t m).map (turn j) = (searchOf s (endsOf s v j)).push low ∧ Closed t (searchOf t m) := by
  obtain ⟨p, target⟩ := (turn j).pt_bijective.2 (targetOf s)
  --> p : Pt;  target : (turn j).pt p = targetOf s
  have hp : norm1 p ≤ 100 := by
    grw [← norm1_pt_sub_origin (turn j), sub_eq_add_neg, norm1_add_le, target, near]
    --> ⊢ 70 + norm1 (-(turn j).origin) ≤ 100
    simp [turn]
  have e := nextSearch.eq s v j
  generalize nextSearch s v j = t at *
  --> t : ℕ
  --> ⊢ ∃ m, (searchOf t m).map (turn j) = (searchOf s (endsOf s v ↑j)).push (decide low) ∧ Closed t (searchOf t m)
  extract_lets moved _ _ turned moves limit r _ hit counts flags at e
  --> moved turned moves limit r hit counts flags : ℕ
  --> e : t = moved + flags * 16777216 + moves * 4294967296 + s / 1099511627776 % 65536 * 1099511627776 + limit * 72057594037927936
  have hc : moved = cellCode p := turn_target hp target
  obtain ⟨hm, mask⟩ : turned < 64 ∧ (maskSet turned).image _ = _ :=
    turnMask_spec (m := endsOf s v j) j (by unfold endsOf; /-> ⊢ (if s / 4294967296 % 256 = 0 then firstEnds (8 * (v / 33554432 % 1024) + ↑j % 8) % 64 else s / 16777216 % 64) < 64 -/ split <;> omega)
  --> hm : turned < 64;  mask : image (turn j).dir (maskSet turned) = maskSet (endsOf s v ↑j)
  obtain ⟨rest, hrest, sum, hit_le, hit_iff, others⟩ := hit_spec (hit := hit) hp hm hc rfl
  --> rest : ℕ;  hrest : rest < 64;  sum : turned + hit * endCloses (moved % 7) = rest + 64 * hit
  --> hit_le : hit ≤ 1;  hit_iff : hit = 1 ↔ ∃ d ∈ maskSet turned, p = -step d
  --> others : ∀ (d : Dir), p ≠ -step d → (d ∈ maskSet rest ↔ d ∈ maskSet turned)
  clear_value moved turned hit
  rw [show flags = rest + 64 * counts by unfold flags r; rw [sum]; clear * - hrest; omega, hc] at e
  --> e : t = cellCode p + (rest + 64 * counts) * 16777216 + moves * 4294967296 + … + limit * 72057594037927936
  have fields := search_fields ⟨cellCode_lt hp, hrest, by clear * - hit_le short; unfold counts; split <;> omega⟩ e
  --> fields : t % 16777216 = cellCode p ∧ t / 16777216 % 64 = rest ∧ closesOf t = counts ∧ t / 4294967296 % 256 = moves ∧ t / 1099511627776 % 256 = s / 1099511627776 % 256 ∧ t / 281474976710656 % 256 = s / 1099511627776 / 256 % 256 ∧ t / 72057594037927936 = limit
  have ht := targetOf_eq hp fields.1
  --> ht : targetOf t = p
  simp only [Nat.div_div_eq_div_mul, Nat.reduceMul] at fields
  --> fields : t % 16777216 = cellCode p ∧ t / 16777216 % 64 = rest ∧ closesOf t = counts ∧ t / 4294967296 % 256 = moves ∧ … ∧ t / 281474976710656 % 256 = s / 281474976710656 % 256 ∧ t / 72057594037927936 = limit
  refine ⟨turned, ?_, ?_, by simpa only [searchOf, ht, fields] using others⟩
  --> ⊢ (searchOf t turned).map (turn j) = (searchOf s (endsOf s v ↑j)).push (decide low)
  · simp only [Search.map, Search.push, searchOf, ht, target, mask, fields, moves, limit, hlow]
    congr 1
    --> ⊢ min (s / 72057594037927936) (s / 281474976710656 % 256 + 256 - 256 * if low then 1 else 0) = if decide low = true then min (s / 72057594037927936) (s / 281474976710656 % 256) else s / 72057594037927936
    clear * - nMax
    by_cases h : low <;> simp [h]
    --> h : ¬low  ⊢ s / 72057594037927936 ≤ s / 281474976710656 % 256 + 256
    omega
  --> ⊢ ↑(closesOf t) = (searchOf t turned).closes 0
  · simp only [Search.closes, Search.Closes, Search.Fits, searchOf, ht, fields, eq_comm (a := (0 : Pt)),
      add_eq_zero_iff_eq_neg, ← hit_iff, counts]
    --> ⊢ ↑(if s / 1099511627776 % 256 ≤ moves ∧ moves < limit then hit else 0) = if hit = 1 ∧ s / 1099511627776 % 256 ≤ moves ∧ min (moves + 1) 255 ≤ limit then 1 else 0
    norm_cast
    --> ⊢ (if s / 1099511627776 % 256 ≤ moves ∧ moves < limit then hit else 0) = if hit = 1 ∧ s / 1099511627776 % 256 ≤ moves ∧ min (moves + 1) 255 ≤ limit then 1 else 0
    clear * - hit_le short
    split_ifs <;> omega
#pace nextSearch_spec
theorem freshSearch_spec : ∀ n < stageCount, ∀ low : Bool, letI s := freshSearch (2 * n + if low then 0 else 1)
    targetOf s = 0 ∧ closesOf s = 0 ∧ s / 4294967296 % 256 = 0 ∧ s / 1099511627776 % 256 = 0 ∧
    s / 281474976710656 % 256 = binCut (n - 1) ∧
    s / 72057594037927936 = if low then min (binCut n) (binCut (n - 1)) else binCut n := by decide +kernel
#pace freshSearch_spec
theorem Node.tournament (N : Node) (h : s / 4294967296 % 256 = 0) :
    ∃ M, Tournament M ∧ ∀ j < 5, N.slot j = 0 → M (toDir j) = maskSet (endsOf s N.slots j) := by
  have ok : ∀ p < 1024, ∀ j < 5, ∀ i < 6, firstEndsOk p j i = 1 := by fact N.facts
  have used (j) (hj : j < 5) (std : N.slot j = 0) : N.slots / 33554432 % 1024 / 2 ^ j % 2 ≠ 1 := by
    have : N.kindAt (step (toDir j)) = .std := by simpa [kindAt] using (Stage.slotAt_eq_std.1 ((kindCode_spec _).1.1 std)).2.2
    have : N.slots / 2 ^ (25 + j) % 2 = 0 := by simp [N.slots_fields.2 j hj, usedBit, this]
    rw [← Nat.mod_mul_right_div_self, ← pow_succ, Nat.mod_mod_of_dvd (b := 1024) _ (pow_dvd_pow 2 (show j + 1 ≤ 10 by omega)), pow_succ,
      Nat.mod_mul_right_div_self, Nat.div_div_eq_div_mul, show 33554432 * 2 ^ j = _ from (pow_add 2 25 j).symm, this]
    --> ⊢ 0 ≠ 1
    decide
  simp only [endsOf, h, if_true]
  --> ⊢ ∃ M, Tournament M ∧ ∀ j < 5, N.slot j = 0 → M (toDir j) = maskSet (firstEnds (8 * (N.slots / 33554432 % 1024) + j % 8) % 64)
  specialize ok (N.slots / 33554432 % 1024) (by omega)
  --> ok : ∀ j < 5, ∀ i < 6, firstEndsOk (N.slots / 33554432 % 1024) j i = 1
  generalize N.slots / 33554432 % 1024 = p at *
  --> p : ℕ;  ok : ∀ j < 5, ∀ i < 6, firstEndsOk p j i = 1
  --> used : ∀ j < 5, N.slot j = 0 → p / 2 ^ j % 2 ≠ 1
  --> ⊢ ∃ M, Tournament M ∧ ∀ j < 5, N.slot j = 0 → M (toDir j) = maskSet (firstEnds (8 * p + j % 8) % 64)
  simp only [firstEndsOk.eq, bitOf.eq, Ne.ite_eq_left_iff one_ne_zero] at ok
  --> ok : ∀ j < 5, ∀ i < 6, if i = 5 ∨ i = j ∨ p / 2 ^ i % 2 = 1 then firstEnds (8 * p + j) % 64 / 2 ^ i % 2 = 0 else p / 2 ^ j % 2 = 1 ∨ firstEnds (8 * p + j) % 64 / 2 ^ i % 2 + firstEnds (8 * p + i) % 64 / 2 ^ j % 2 = 1
  let good (d : Dir) := d.val < 5 ∧ p / 2 ^ d.val % 2 ≠ 1
  refine ⟨fun j => if good j then maskSet (firstEnds (8 * p + j) % 64) else univ.filter fun i => good i ∨ j < i,
    ⟨fun j => ?_, fun i j ne => ?_⟩, fun j hj std => ?_⟩
  --> j : Dir
  --> ⊢ j ∉ (fun j => if good j then maskSet (firstEnds (8 * p + ↑j) % 64) else {i | good i ∨ j < i}) j
  · have := fun h => ok j h j j.2
    --> this : ↑j < 5 → if ↑j = 5 ∨ ↑j = ↑j ∨ p / 2 ^ ↑j % 2 = 1 then firstEnds (8 * p + ↑j) % 64 / 2 ^ ↑j % 2 = 0 else p / 2 ^ ↑j % 2 = 1 ∨ firstEnds (8 * p + ↑j) % 64 / 2 ^ ↑j % 2 + firstEnds (8 * p + ↑j) % 64 / 2 ^ ↑j % 2 = 1
    clear ok used
    grind [mem_maskSet]
  --> i j : Dir;  ne : i ≠ j
  --> ⊢ i ∈ (fun j => if good j then maskSet (firstEnds (8 * p + ↑j) % 64) else {i | good i ∨ j < i}) j ↔ j ∉ (fun j => if good j then maskSet (firstEnds (8 * p + ↑j) % 64) else {i | good i ∨ j < i}) i
  · have := fun h => ok j h i i.2
    --> this : ↑j < 5 → if ↑i = 5 ∨ ↑i = ↑j ∨ p / 2 ^ ↑i % 2 = 1 then firstEnds (8 * p + ↑j) % 64 / 2 ^ ↑i % 2 = 0 else p / 2 ^ ↑j % 2 = 1 ∨ firstEnds (8 * p + ↑j) % 64 / 2 ^ ↑i % 2 + firstEnds (8 * p + ↑i) % 64 / 2 ^ ↑j % 2 = 1
    have := fun h => ok i h j j.2
    --> this : ↑i < 5 → if ↑j = 5 ∨ ↑j = ↑i ∨ p / 2 ^ ↑j % 2 = 1 then … = 0 else p / 2 ^ ↑i % 2 = 1 ∨ firstEnds (8 * p + ↑i) % 64 / 2 ^ ↑j % 2 + firstEnds (8 * p + ↑j) % 64 / 2 ^ ↑i % 2 = 1
    clear ok used
    grind [mem_maskSet]
  --> j : ℕ;  hj : j < 5;  std : N.slot j = 0
  --> ⊢ (fun j => if good j then maskSet (firstEnds (8 * p + ↑j) % 64) else {i | good i ∨ j < i}) (toDir j) = …
  · simp only [good, val_toDir (show j < 6 by omega), Nat.mod_eq_of_lt (show j < 8 by omega)]
    --> ⊢ (if j < 5 ∧ p / 2 ^ j % 2 ≠ 1 then maskSet (firstEnds (8 * p + j) % 64) else {x | ↑x < 5 ∧ p / 2 ^ ↑x % 2 ≠ 1 ∨ toDir j < x}) = maskSet (firstEnds (8 * p + j) % 64)
    exact if_pos ⟨hj, used j hj std⟩
#pace Node.tournament
theorem Rep.fresh {N : Node} {s : State} (h : Rep N s) :
    Rep N { s with search := freshOf s.head } ∧ closesOf (freshOf s.head) = 0 ∧
      ∑ j ∈ range 5, N.Gj (freshOf s.head) j = N.C := by
  have spec := freshSearch_spec _ N.stage_lt (Below N.walk.tip)
  have e : freshSearch (2 * N.stage + if Below N.walk.tip then 0 else 1) = freshOf s.head := by
    simp only [freshOf, h.fields, place_lt_origin (N.tip_le.trans (by have := N.length_le; /-> this : N.walk.length ≤ 70  ⊢ N.walk.length + 1 ≤ 75 -/ omega))]
  simp only [decide_eq_true_eq, e] at spec
  --> spec : targetOf (freshOf s.head) = 0 ∧ closesOf (freshOf s.head) = 0 ∧ freshOf s.head / 4294967296 % 256 = 0 ∧ freshOf s.head / 1099511627776 % 256 = 0 ∧ freshOf s.head / 281474976710656 % 256 = binCut (N.stage - 1) ∧ freshOf s.head / 72057594037927936 = if Below N.walk.tip then min (binCut N.stage) (binCut (N.stage - 1)) else binCut N.stage
  generalize freshOf s.head = t at *
  --> t : ℕ;  e : freshSearch (2 * N.stage + if Below N.walk.tip then 0 else 1) = t
  --> spec : targetOf t = 0 ∧ closesOf t = 0 ∧ t / 4294967296 % 256 = 0 ∧ t / 1099511627776 % 256 = 0 ∧ t / 281474976710656 % 256 = binCut (N.stage - 1) ∧ t / 72057594037927936 = …
  --> ⊢ Rep N { head := s.head, search := t, w0 := s.w0, w1 := s.w1, w2 := s.w2, w3 := s.w3, w4 := s.w4, w5 := s.w5, w6 := s.w6 } ∧ closesOf t = 0 ∧ ∑ j ∈ range 5, N.Gj t j = N.C
  have := (binCut_spec _ N.stage_lt).1
  --> this : binCut N.stage < 256
  refine ⟨⟨by constructor <;> simp [spec, apply_ite (· < 256), this], h.head, h.limbs⟩, spec.2.1, ?_⟩
  --> ⊢ ∑ j ∈ range 5, N.Gj t j = N.C
  obtain ⟨M, hM, ends⟩ := N.tournament spec.2.2.1
  --> M : Dir → Finset Dir;  hM : Tournament M
  --> ends : ∀ j < 5, N.slot j = 0 → M (toDir j) = maskSet (endsOf t N.slots j)
  obtain ⟨M', hM', image⟩ := N.frame.tournament hM
  --> M' : Dir → Finset Dir;  hM' : Tournament M'
  --> image : ∀ (j : Dir), M' (N.frame.dir j) = Finset.image N.frame.dir (M j)
  rw [Node.C, N.env.C_eq N.legal hM', N.sum_dir (by exact N.env.Gj_not_std (by simp [N.slot_five]))]
  --> ⊢ ∑ j ∈ range 5, N.Gj t j = ∑ j ∈ range 5, N.env.Gj N.walk ((stageOf N.stage).fresh N.walk (M' (N.dir j))) (N.dir j)
  refine sum_congr rfl fun j hj => ?_
  --> j : ℕ;  hj : j ∈ range 5
  --> ⊢ N.Gj t j = N.env.Gj N.walk ((stageOf N.stage).fresh N.walk (M' (N.dir j))) (N.dir j)
  by_cases std : N.slot j = 0
  --> std : N.slot j = 0
  · rw [Node.Gj, show M' (N.dir j) = _ from image _, ends j (mem_range.1 hj) std]
    --> ⊢ N.env.Gj N.walk ((N.search t j).map N.frame) (N.dir j) = N.env.Gj N.walk ((stageOf N.stage).fresh N.walk (Finset.image N.frame.dir (maskSet (endsOf t N.slots j)))) (N.dir j)
    congr 1
    --> ⊢ (N.search t j).map N.frame = (stageOf N.stage).fresh N.walk …
    apply Search.ext <;> simp [Node.search, spec]
  --> std : ¬N.slot j = 0
  · rw [N.Gj_not_std _ std, N.env.Gj_not_std ((kindCode_spec _).1.not.1 std)]
#pace Rep.fresh
end Word
end
end
section
namespace Apriori
open Model Word Numerics Finset
variable {c n w : ℕ} {I : Inst} {k : Pt →₀ ℕ} {v : Pt} {e i j : Dir}
theorem support_target : support c k v e ≤ support c (k.update v 3) v e := by
  have ne : ∀ e, ∀ f ∈ children e, 0 - step e - step f ≠ 0 := by decide
  have none : harmAt e 0 3 = 0 := by rw [harmAt, sum_ite_of_false (ne e), J_near] <;> simp
  simpa only [add_zero] using support_le_add (T := v) (n := 0) none.le
#pace support_target
theorem Labels.cyc_le_hitLane (h : Labels c (I.set v .vac) k) (hi : i.val < 5) (ne : i ≠ j) (hn : n ≤ support c (k.update (v + step j) 3) v i)
    (hw : ∀ e ∈ children j, k (v + step j + step e) = 0 → w ≤ support c k (v + step j) e) {lane : ℕ} (even : lane % 2 = 0)
    (eq : lane = atSpot 6 hitLane (step i - step j) (63 - 2 ^ (opp j).val) i (min ((I.fresh v ∅).nMax / 2 - 1) 3)) :
    I.cyc v i j ≤ lane / 1024 * (1 / (3 / 2 + n / 4096)) * (endWorth w / 256) * I.xv v i * ((I.given v i).set v .vac).t (v + step j) := by
  refine Inst.cyc_le ne (by positivity) ?_
  --> ⊢ ((I.set v Wt.vac).set (v + step j) Wt.vac).G (v + step i) { target := v + step j, mask := univ, moves := 2, nMin := 0, nLow := I.nAll, nMax := (I.fresh v ∅).nMax } ≤ … * ((I.set v Wt.vac).set (v + step j) Wt.vac).x (v + step i)
  replace h := h.vac (v + step j)
  --> h : Labels c ((I.set v Wt.vac).set (v + step j) Wt.vac) (k.update (v + step j) 3)
  set J := (I.set v .vac).set (v + step j) .vac
  --> ⊢ J.G (v + step i) … ≤ … * J.x (v + step i)
  have gone : J.w v = .vac := by simp [J]
  by_cases std : J.w (v + step i) = .std
  swap; /-> std : ¬J.w (v + step i) = Wt.std -/ exact (Inst.G_not_std std).trans_le (by positivity [J.x_nonneg (v + step i)])
  --> std : J.w (v + step i) = Wt.std
  obtain ⟨lt, mask⟩ := (by decide : ∀ j, 63 - 2 ^ (opp j).val < 64 ∧ children j = maskSet (63 - 2 ^ (opp j).val)) j
  --> lt : 63 - 2 ^ ↑(opp j) < 64;  mask : children j = maskSet (63 - 2 ^ ↑(opp j))
  generalize (I.fresh v ∅).nMax = limit at eq ⊢
  --> limit : ℕ
  --> eq : lane = atSpot 6 hitLane (step i - step j) (63 - 2 ^ ↑(opp j)) (↑i) (min (limit / 2 - 1) 3)
  --> ⊢ J.G (v + step i) { target := v + step j, mask := univ, moves := 2, nMin := 0, nLow := I.nAll, nMax := limit } ≤ …
  have seek : Seek c _ J ⟨v + step j, children j, 2, 0, I.nAll, limit⟩ (v + step i) (step i - step j) i (min (limit / 2 - 1) 3) :=
    ⟨h, (add_add_sub_cancel ..).symm, std, by simp [gone], by simp, by omega, by
      --> ⊢ min (limit / 2 - 1) 3 < 3 → ¬{ target := v + step j, mask := children j, moves := 2, nMin := 0, nLow := I.nAll, nMax := limit }.Fits (norm1 (step i - step j) + 2 * min (limit / 2 - 1) 3)
      simp only [Search.Fits, (by decide : ∀ i j, i ≠ j → norm1 (step i - step j) = 2) i j ne]; /-> ⊢ min (limit / 2 - 1) 3 < 3 → ¬min (2 + (2 + 2 * min (limit / 2 - 1) 3)) 255 ≤ limit -/ omega⟩
  --> seek : Seek c (k.update (v + step j) 3) J { target := v + step j, mask := children j, moves := 2, nMin := 0, nLow := I.nAll, nMax := limit } (v + step i) (step i - step j) i (min (limit / 2 - 1) 3)
  rw [← Inst.G_withMask (m := children j) fun e std _ => iff_of_true (mem_erase.2 ⟨by rintro rfl; simp [gone] at std, mem_univ e⟩) (mem_univ e)]
  --> ⊢ J.G (v + step i) (….withMask (children j)) ≤ …
  refine (seek.G_le (w := endWorth w) hi lt mask (fun e he std => le_endWorth ((hw e he ?_).trans support_target))
    (by grw [hn, (h.supported ((h.inClass v).vac.1 gone) std).1]) (hn.trans supportLeft_le)).trans_eq ?_
  --> e : Dir
  --> he : e ∈ { target := v + step j, mask := children j, moves := 2, nMin := 0, nLow := I.nAll, nMax := limit }.mask
  --> std : J.w ({ target := v + step j, mask := children j, moves := 2, nMin := 0, nLow := I.nAll, nMax := limit }.target + step e) = Wt.std
  --> ⊢ k (v + step j + step e) = 0
  · simpa [Finsupp.update_apply] using (h.inClass _).std.1 std
  --> ⊢ (↑(atSpot 6 hitLane (step i - step j) (63 - 2 ^ ↑(opp j)) (↑i) (min (limit / 2 - 1) 3) % 2) * (1 / (1 + ↑n / 4096)) + ↑(atSpot 6 hitLane (step i - step j) (63 - 2 ^ ↑(opp j)) (↑i) (min (limit / 2 - 1) 3)) / 1024 * (1 / (3 / 2 + ↑n / 4096)) * (↑(endWorth w) / 256)) * J.x (v + step i) = …
  · rw [← eq, even, Nat.cast_zero, zero_mul, zero_add]
#pace Labels.cyc_le_hitLane
theorem spread_sub {lane most harm : ℕ} {share : ℝ} (h : lane * (6144 + harm) ≤ share * 6144 * most) :
    lane / 1024 * (1 / (3 / 2 + (n - harm : ℕ) / 4096)) ≤ share * most / 1024 * (1 / (3 / 2 + n / 4096)) := by
  have le : (n : ℝ) ≤ (n - harm : ℕ) + harm := mod_cast le_tsub_add
  rw [mul_one_div, mul_one_div, div_le_div_iff₀ (by positivity) (by positivity)]
  --> ⊢ ↑lane / 1024 * (3 / 2 + ↑n / 4096) ≤ share * ↑most / 1024 * (3 / 2 + ↑(n - harm) / 4096)
  linear_combination ((1 + (n - harm : ℕ) / 6144) * h + (lane : ℝ) * le + (by positivity : (0 : ℝ) ≤ lane * harm * (n - harm : ℕ) / 6144)) / 2 ^ 22
#pace spread_sub
theorem cyc_le_lane (N : Node) (hi : i ≠ 5) (hj : j ≠ 5) (ne : i ≠ j) (hn : n ≤ support N.cycles (labels N) 0 i)
    (hw : ∀ e ∈ children j, labels N (0 + step j + step e) = 0 → w ≤ support 1 (labels N) (0 + step j) e) :
    letI lane := pairLane (2 * N.stage + if place N.walk.tip < 1767532 then 0 else 1)
    (emptied N).cyc 0 i j ≤ (if i = opp j then 1 / 2 else 1) * ((min (lane * (1048576 / (6144 + n) + 1) * endWorth w) 33554432 : ℕ) / 67108864)
      * (emptied N).xv 0 i * ((emptied N).given 0 i).t (0 + step j) := by
  have x0 := (emptied N).xv_nonneg 0 i
  --> x0 : 0 ≤ (emptied N).xv 0 i
  have t0 := ((emptied N).given 0 i).t_pos (0 + step j)
  --> t0 : 0 < ((emptied N).given 0 i).t (0 + step j)
  by_cases wall : N.cycles = 0
  --> wall : N.cycles = 0
  · rw [Inst.cyc_of_nMax_eq_zero ((labelled N).wall wall)]; /-> ⊢ 0 ≤ (if i = opp j then 1 / 2 else 1) * (↑(min (pairLane (2 * N.stage + if place N.walk.tip < 1767532 then 0 else 1) * (1048576 / (6144 + n) + 1) * endWorth w) 33554432) / 67108864) * (emptied N).xv 0 i * ((emptied N).given 0 i).t (0 + step j) -/ positivity
  --> wall : ¬N.cycles = 0
  have h : Labels 1 ((emptied N).set 0 .vac) (labels N) := by simpa only [Inst.set_set, cycles_eq_one N wall] using labelled N
  have same : ((emptied N).given 0 i).set 0 .vac = (emptied N).given 0 i := by simp only [Inst.given_set, Inst.set_set]
  rcases min_choice (_ * endWorth w) 33554432 with e | e <;> rw [e]
  swap; grw [cyc_le_crude N.facts _ 0 ne, same]; /-> e : min (pairLane (2 * N.stage + if place N.walk.tip < 1767532 then 0 else 1) * (1048576 / (6144 + n) + 1) * endWorth w) 33554432 = 33554432  ⊢ ↑(if i = opp j then 6 else 12) / 24 * (emptied N).xv 0 i * … ≤ (if i = opp j then 1 / 2 else 1) * (↑33554432 / 67108864) * (emptied N).xv 0 i * ((emptied N).given 0 i).t (0 + step j) -/ split <;> norm_num
  --> e : min (pairLane (2 * N.stage + if place N.walk.tip < 1767532 then 0 else 1) * (1048576 / (6144 + n) + 1) * endWorth w) 33554432 = pairLane (2 * N.stage + if place N.walk.tip < 1767532 then 0 else 1) * (1048576 / (6144 + n) + 1) * endWorth w
  --> ⊢ (emptied N).cyc 0 i j ≤ (if i = opp j then 1 / 2 else 1) * (↑… / 67108864) * (emptied N).xv 0 i * …
  simp only [place_lt_origin (N.tip_le.trans (by have := N.length_le; omega))]
  --> ⊢ (emptied N).cyc 0 i j ≤ (if i = opp j then 1 / 2 else 1) * (↑(pairLane (2 * N.stage + if Below N.walk.tip then 0 else 1) * (1048576 / (6144 + n) + 1) * endWorth w) / 67108864) * (emptied N).xv 0 i * …
  have lt {d : Dir} : d ≠ 5 → d.val < 5 := Fin.val_lt_last
  have limit := (freshSearch_spec _ N.stage_lt (Below N.walk.tip)).2.2.2.2.2
  --> limit : freshSearch (2 * N.stage + if decide (Below N.walk.tip) = true then 0 else 1) / 72057594037927936 = if decide (Below N.walk.tip) = true then min (binCut N.stage) (binCut (N.stage - 1)) else binCut N.stage
  have ok := (checked% N.facts pairLaneOk) (2 * N.stage + if Below N.walk.tip then 0 else 1)
    (by have := N.stage_lt; split <;> omega) i (lt hi) j (lt hj)
  --> ok : pairLaneOk (2 * N.stage + if Below N.walk.tip then 0 else 1) ↑i ↑j = 1
  simp only [pairLaneOk.eq, holds_iff, ← opp_val, Fin.val_inj, ne, false_or, endSpot_eq] at ok
  --> ok : siblingLane … ↑i ↑j % 2 = 0 ∧ touches (boxed 5 (step j).1) (boxed 5 (step j).2.1) (boxed 5 (step j).2.2) ↑i ≠ 1 ∧ siblingLane (2 * N.stage + if Below N.walk.tip then 0 else 1) ↑i ↑j * (6144 + slightHarm (boxed 5 (step j).1) (boxed 5 (step j).2.1) (boxed 5 (step j).2.2)) ≤ (if i = opp j then 3072 else 6144) * pairLane (2 * N.stage + if Below N.walk.tip then 0 else 1)
  grw [cycles_eq_one N wall, support_le_add ((pathHarm_le N.facts i (step j)).2.resolve_left ok.2.1), ← Nat.sub_le_iff_le_add] at hn
  --> hn : n - atSpot 5 slightHarm (step j) ≤ support 1 ((labels N).update (0 + step j) 3) 0 i
  grw [h.cyc_le_hitLane (lt hi) ne hn hw ok.1, same,
    spread_sub (share := if i = opp j then 1 / 2 else 1) (most := pairLane (2 * N.stage + if Below N.walk.tip then 0 else 1)),
    le_reciprocal (n := 6144 + n) (x := 3 / 2 + n / 4096) (by omega) (by push_cast; /-> ⊢ (6144 + ↑n) / 4096 ≤ 3 / 2 + ↑n / 4096 -/ linarith)]
  --> ⊢ (if i = opp j then 1 / 2 else 1) * ↑(pairLane …) / 1024 * (↑(1048576 / (6144 + n) + 1) / 256) * (↑(endWorth w) / 256) * (emptied N).xv 0 i * … ≤ (if i = opp j then 1 / 2 else 1) * (↑(pairLane (2 * N.stage + if Below N.walk.tip then 0 else 1) * (1048576 / (6144 + n) + 1) * endWorth w) / 67108864) * (emptied N).xv 0 i * ((emptied N).given 0 i).t (0 + step j)
  · exact le_of_eq (by push_cast; /-> ⊢ … * ((↑(1048576 / (6144 + n)) + 1) / 256) * (↑(endWorth w) / 256) * (emptied N).xv 0 i * … = (if i = opp j then 1 / 2 else 1) * (↑(pairLane …) * (↑(1048576 / (6144 + n)) + 1) * ↑(endWorth w) / 67108864) * (emptied N).xv 0 i * … -/ ring)
  --> ⊢ ↑(siblingLane … ↑i ↑j) * (6144 + ↑(atSpot 5 slightHarm (step j))) ≤ (if i = opp j then 1 / 2 else 1) * 6144 * ↑(pairLane (2 * N.stage + if Below N.walk.tip then 0 else 1))
  · have le := (Nat.cast_le (α := ℝ)).2 ok.2.2
    --> le : ↑(siblingLane (2 * N.stage + if Below N.walk.tip then 0 else 1) ↑i ↑j * (6144 + slightHarm (boxed 5 (step j).1) (boxed 5 (step j).2.1) (boxed 5 (step j).2.2))) ≤ ↑((if i = opp j then 3072 else 6144) * pairLane (2 * N.stage + if Below N.walk.tip then 0 else 1))
    generalize pairLane _ = most, siblingLane _ i j = lane at le ⊢
    --> most lane : ℕ;  le : ↑(lane * …) ≤ ↑((if i = opp j then 3072 else 6144) * most)
    --> ⊢ ↑lane * (6144 + ↑(atSpot 5 slightHarm (step j))) ≤ (if i = opp j then 1 / 2 else 1) * 6144 * ↑most
    split_ifs at le ⊢ <;> push_cast at le <;> linarith only [le]
  --> ⊢ siblingLane … ↑i ↑j = atSpot 6 hitLane (step i - step j) (63 - 2 ^ ↑(opp j)) (↑i) (min (((emptied N).fresh 0 ∅).nMax / 2 - 1) 3)
  · simp only [decide_eq_true_eq] at limit
    --> limit : freshSearch (2 * N.stage + if Below N.walk.tip then 0 else 1) / 72057594037927936 = if Below N.walk.tip then … else binCut N.stage
    simp [siblingLane.eq, siblingAt_eq j i, cellSpot_eq, opp_val, limit, Node.Low, atSpot]
#pace cyc_le_lane
end Apriori
end
section
noncomputable section
namespace Apriori
open Model Word Numerics Finset
theorem row_index {r tally levels damage a b : ℕ} (hr : r < 14) (ht : tally ≤ 180) (hl : levels ≤ 60925) (hd : damage ≤ 1000)
    (lanes : a < 32768 ∧ b < 8192) : letI row := r * 205230734231040 + (levels + tally * 1133871459840 + damage * 4503599627370496)
    (row + a) / 64 % 4194304 = 1464 * (r * 181 + tally) + (levels + a) / 64 ∧
    (row / 4294967296 + b / 32) % 1048576 = 264 * (r * 181 + tally) + b / 32 ∧ (row / 4503599627370496 + a / 32) % 2048 = damage + a / 32 := by
  rw [show r * 205230734231040 + (levels + tally * 1133871459840 + damage * 4503599627370496) =
    4294967296 * (1048576 * damage + 264 * (r * 181 + tally)) + (93696 * (r * 181 + tally) + levels) by ring]
  have : r * 181 + tally < 2534 := by omega
  generalize r * 181 + tally = n at *
  --> n : ℕ;  this : n < 2534
  --> ⊢ (4294967296 * (1048576 * damage + 264 * n) + (93696 * n + levels) + a) / 64 % 4194304 = 1464 * n + (levels + a) / 64 ∧ ((4294967296 * (1048576 * damage + 264 * n) + (93696 * n + levels)) / 4294967296 + b / 32) % 1048576 = 264 * n + b / 32 ∧ ((4294967296 * (1048576 * damage + 264 * n) + (93696 * n + levels)) / 4503599627370496 + a / 32) % 2048 = damage + a / 32
  rw [← Nat.div_div_eq_div_mul _ 4294967296 1048576, Nat.mul_add_div (by decide), Nat.div_eq_of_lt (b := 4294967296) (by omega), add_zero,
    Nat.mul_add_div (m := 1048576) (by decide), Nat.div_eq_of_lt (b := 1048576) (by omega)]
  --> ⊢ … ∧ (1048576 * damage + 264 * n + b / 32) % 1048576 = 264 * n + b / 32 ∧ (damage + 0 + a / 32) % 2048 = damage + a / 32
  and_intros <;> omega
#pace row_index
theorem slotType_lt : ∀ n < 32, slotType n < 14 := by decide +kernel
#pace slotType_lt
variable (N : Node) {j : ℕ}
theorem xv_emptied (j : ℕ) : (emptied N).xv 0 (toDir j) = N.xk 5 j := by simp [← N.inst_xk]
#pace xv_emptied
theorem C_view (I : Inst) (F : Frame) (v : Pt) : (I.view F).C v = I.C (F.pt v) := by
  have given (i) : (I.view F).given v i = (I.given (F.pt v) (F.dir i)).view F := by
    simp only [Inst.given, Inst.view, ← F.pt_add_step, F.pt_inj]
    congr
  have inner := (I.view F).two_P_add_C v
  --> inner : 2 * ((I.view F).P v + (I.view F).C v) = ∑ i, ∑ j ∈ univ.erase i, (I.view F).pair v i j
  have outer := I.two_P_add_C (F.pt v)
  --> outer : 2 * (I.P (F.pt v) + I.C (F.pt v)) = ∑ i, ∑ j ∈ univ.erase i, I.pair (F.pt v) i j
  have pair (i j) : (I.view F).pair v i j = I.pair (F.pt v) (F.dir i) (F.dir j) := by simp only [Inst.pair, given, Inst.xv_view]
  rw [← F.dir_bijective.sum_comp] at outer
  --> outer : 2 * (I.P (F.pt v) + I.C (F.pt v)) = ∑ i, ∑ j ∈ univ.erase (F.dir i), I.pair (F.pt v) (F.dir i) j
  simp only [pair, Inst.P_view, sum_erase_eq_sub (mem_univ _), F.dir_bijective.sum_comp (I.pair _ _)] at inner outer
  --> inner : 2 * (I.P (F.pt v) + (I.view F).C v) = ∑ x, (∑ i, I.pair (F.pt v) (F.dir x) i - I.pair (F.pt v) (F.dir x) (F.dir x))
  --> outer : 2 * (I.P (F.pt v) + I.C (F.pt v)) = ∑ x, (∑ j, I.pair (F.pt v) (F.dir x) j - I.pair (F.pt v) (F.dir x) (F.dir x))
  linarith
#pace C_view
theorem C_emptied : (emptied N).C 0 = N.C := by
  simp only [Inst.C_eq, Inst.cyc_set_self]
  --> ⊢ ∑ x, ∑ x_1 > x, N.inst.cyc 0 x x_1 = N.C
  rw [← Inst.C_eq, Node.inst, C_view, Frame.pt_zero]
  --> ⊢ (N.env.inst N.walk).C N.frame.origin = N.C
  rfl
#pace C_emptied
theorem slot_spec (j : ℕ) : letI e := N.inst.edge 0 (toDir j)
    (N.slot j = 6 → e = .soft) ∧ (N.slot j < 5 → e = .live) ∧ (e = .live → kindCode (N.kindAt (step (toDir j))) = N.slot j) := by
  simp only [N.inst_edge (p := 0) _ (by decide), Node.slot, Stage.slot, Stage.slotAt, Node.Soft, Node.Deleted, Node.kindAt, Node.dir,
    Frame.pt_zero, Frame.pt_step, frameAt_origin, frameAt_dir, kindCode_spec]
  split_ifs <;> simp_all [N.legal.kindAt_ne_pend]
#pace slot_spec
theorem open_slot (h : N.slot j < 5) : (emptied N).edge 0 (toDir j) = .live ∧
    labels N (0 + step (toDir j)) = siteClass N.cycles (N.slot j) ∧
    ((emptied N).w (0 + step (toDir j))).w0 = stageMu (8 * N.cycles + N.slot j) / 4096 := by
  have live := (slot_spec N j).2.1 h
  --> live : N.inst.edge 0 (toDir j) = Link.live
  rw [← (slot_spec N j).2.2 live, ← w0_eq_stageMu]
  --> ⊢ … ∧ (labels N) (0 + step (toDir j)) = siteClass N.cycles (kindCode (N.kindAt (step (toDir j)))) ∧ … = (N.inst.w (step (toDir j))).w0
  simp [live, labels_of_ne]
#pace open_slot
theorem closed_five : Closed (emptied N) 0 5 :=
  closed_of_dead ((N.inst_edge 5 (by decide)).trans (if_pos (by simpa [Node.Deleted] using N.deleted_five)))
#pace closed_five
theorem xk_emptied (k j : ℕ) : ∃ w ≠ .std, N.xk k j = (emptied N).xk 0 w (toDir j) :=
  ⟨N.S.wt (moveKind k), by simp [moveKind, ite_eq_iff], by rw [Inst.xk_set_self, N.inst_xk]⟩
#pace xk_emptied
variable (hj : j < 5)
include hj
theorem toDir_ne_five : toDir j ≠ 5 := by revert j; /-> ⊢ ∀ {j : ℕ}, j < 5 → toDir j ≠ 5 -/ decide
#pace toDir_ne_five
theorem SlotHigh.xk {h : ℝ} (high : SlotHigh (emptied N) 0 (toDir j) h) (k : ℕ) : N.xk k j ≤ h := by
  obtain ⟨w, ne, e⟩ := xk_emptied N k j
  --> w : Wt;  ne : w ≠ Wt.std;  e : N.xk k j = (emptied N).xk 0 w (toDir j)
  exact e ▸ Inst.xk_le ne (high.xv (closed_five N) (toDir_ne_five hj)) fun i ne _ => high i ne
#pace SlotHigh.xk
theorem SlotLow.xk {x ℓ m : ℝ} (low : SlotLow (emptied N) 0 (toDir j) x ℓ m) (k : ℕ) : ℓ ≤ N.xk k j := by
  obtain ⟨w, ne, e⟩ := xk_emptied N k j
  --> w : Wt;  ne : w ≠ Wt.std;  e : N.xk k j = (emptied N).xk 0 w (toDir j)
  exact e ▸ Inst.le_xk ne ((closed_five N).given ▸ (low.2 5 (toDir_ne_five hj).symm).1) fun i ne _ => (low.2 i ne).1
#pace SlotLow.xk
theorem xk_mul_mu (k : ℕ) : N.xk k j * stageMu (8 * N.cycles + N.slot j) ≤ 4096 := by
  obtain h | h | h : N.slot j < 5 ∨ N.slot j = 5 ∨ N.slot j = 6 := by have := N.slot_le j; /-> this : N.slot j ≤ 6 -/ omega
  · have := SlotHigh.xk N hj (slotHigh_of_weight (by rw [(open_slot N h).1]; simp) le_rfl) k
    --> this : N.xk k j ≤ 1 / ((emptied N).w (0 + step (toDir j))).w0
    rw [le_div_iff₀ (Wt.w0_pos _), (open_slot N h).2.2] at this
    --> this : N.xk k j * (↑(stageMu (8 * N.cycles + N.slot j)) / 4096) ≤ 1
    linarith
  · simp [N.xk_dead k h]
  · grw [N.xk_pend k h, pendant_le, h, (by decide : ∀ c < 2, stageMu (8 * c + 6) = 4096) _ (cycles_lt N)]
    --> ⊢ 1 * ↑4096 ≤ 4096
    simp
#pace xk_mul_mu
theorem exists_entries : letI c := N.cycles; letI k := labels N; letI d := toDir j; letI u := 0 + step d
    letI cuts := leastCuts (beside N) (N.slot j)
    ∃ n level far w, Counts (children d) (fun e => k (u + step e)) n ∧
      2048 * ∑ e ∈ children d, siteLevels c (siteCode k (u + step e) e) + form (spread c 0 d) k u ≤ 2048 * (64 * level + 63) ∧
      lowEntryOk c (N.slot j) (leastMessage c * n 0) (mostBases c cuts (n 0) (n 1) (n 2) (n 3) + 2048 * (64 * level + 63))
        (mostChildren c cuts (n 0) (n 1) (n 2) (n 3)) (lowEntry N j) = 1 ∧
      form (J c 0 d) k u ≤ 2048 * (32 * far + 31) ∧ highEntryOk c (N.slot j) (n 0) (n 1) (n 2) (n 3) far (highEntry N j) = 1 ∧
      nextWorth N j = endWorth w ∧ (c = 1 → ∀ e ∈ children d, k (u + step e) = 0 → w ≤ support 1 k u e) := by
  obtain ⟨n, le, total, sums⟩ := exists_census (children (toDir j)) fun e => labels_lt N (0 + step (toDir j) + step e)
  --> n : ℕ → ℕ;  le : ∀ (a : ℕ), n a ≤ #(children (toDir j))
  --> total : n 0 + n 1 + n 2 + n 3 = #(children (toDir j))
  --> sums : Counts (children (toDir j)) (fun e => (labels N) (0 + step (toDir j) + step e)) n
  simp only [card_children, ← Nat.lt_succ_iff] at le total
  --> le : ∀ (a : ℕ), n a < Nat.succ 5;  total : n 0 + n 1 + n 2 + n 3 = 5
  have val := val_toDir (n := j) (by omega)
  --> val : ↑(toDir j) = j
  obtain ⟨sumLane, farLane, codes⟩ := val ▸ lanes_spec N (j := toDir j) (by omega)
  --> sumLane : form (spread N.cycles 0 (toDir j)) (labels N) (0 + step (toDir j)) ≤ 2048 * lane N j 6
  --> farLane : form (J N.cycles 0 (toDir j)) (labels N) (0 + step (toDir j)) ≤ 2048 * lane N j 7
  --> codes : ∀ e ∈ children (toDir j), lane N j ↑e = siteCode (labels N) (0 + step (toDir j) + step e) e
  obtain ⟨levels, damage, entries⟩ := (labelled N).row_spec (labels_lt N) (0 + step (toDir j)) (toDir j)
  --> levels : (fun f => ∑ e ∈ children (toDir j), f (siteCode (labels N) (0 + step (toDir j) + step e) e)) (siteLevels N.cycles) ≤ 60925
  --> damage : (fun f => ∑ e ∈ children (toDir j), f (siteCode (labels N) (0 + step (toDir j) + step e) e)) siteDamage ≤ 1000
  obtain ⟨hc, hb, hk, lanes⟩ := And.intro (cycles_lt N) (And.intro (beside_lt N) (And.intro (N.slot_le j) (lanes_lt N hj)))
  --> hc : N.cycles < 2;  hb : beside N < 2;  hk : N.slot j ≤ 6
  --> lanes : lane N j 6 < 32768 ∧ lane N j 7 < 8192
  have index := row_index (slotType_lt (16 * N.cycles + 8 * beside N + N.slot j) (by omega)) (tally := n 1 + n 2 * 6 + n 3 * 36) (by omega)
    levels damage lanes
  beta_reduce at levels damage entries index
  --> levels : ∑ e ∈ children (toDir j), siteLevels N.cycles (siteCode (labels N) (0 + step (toDir j) + step e) e) ≤ 60925
  --> damage : ∑ e ∈ children (toDir j), siteDamage (siteCode (labels N) (0 + step (toDir j) + step e) e) ≤ 1000
  --> entries : ∑ e ∈ children (toDir j), siteEntry (128 * N.cycles + siteCode (labels N) (0 + step (toDir j) + step e) e) = ∑ e ∈ children (toDir j), siteLevels N.cycles (siteCode (labels N) (0 + step (toDir j) + step e) e) + (∑ e ∈ children (toDir j), 6 ^ (labels N) (0 + step (toDir j) + step e) / 6) * 1133871459840 + (∑ e ∈ children (toDir j), siteDamage (siteCode (labels N) (0 + step (toDir j) + step e) e)) * 4503599627370496
  rw [lowEntry, highEntry, nextWorth, row, sum_congr rfl fun e he => congrArg (siteEntry <| 128 * N.cycles + ·) (codes e he), entries,
    sums (6 ^ · / 6), childWorth.eq]
  simp only [Nat.reducePow, Nat.reduceDiv, mul_zero, mul_one, Nat.zero_add, index]
  clear entries codes index damage
  have ok := (checked% N.facts entriesOk) _ hc _ hb (N.slot j) (by omega) _ (le 0) _ (le 1) _ (le 2) _ (le 3)
  --> ok : entriesOk N.cycles (beside N) (N.slot j) (n 0) (n 1) (n 2) (n 3) = 1  ⊢ (long)
  simp only [entriesOk.eq, if_neg (not_not.2 total), holds_iff] at ok
  refine ⟨n, _, _, _, sums, ?_, ok.1 _ ?_, ?_, ok.2 _ ?_, rfl, fun h e he std => (labelled N).le_support (labels_lt N) h he std sumLane⟩ <;> omega
#pace exists_entries
theorem low_spec : SlotLow (emptied N) 0 (toDir j) (plain N j / 4096) (lo N j / 4096) ((lo N j - gap N j : ℕ) / 4096) ∧
    gap N j ≤ lo N j ∧ loY N j * (32768 + 3 * plain N j) ≤ 32768 * plain N j := by
  obtain ⟨n, level, -, -, counts, le, ok, -⟩ := exists_entries N hj
  --> n : ℕ → ℕ;  level : ℕ
  --> counts : Counts (children (toDir j)) (fun e => (labels N) (0 + step (toDir j) + step e)) n
  --> le : 2048 * ∑ e ∈ children (toDir j), siteLevels N.cycles (siteCode (labels N) (0 + step (toDir j) + step e) e) + form (spread N.cycles 0 (toDir j)) (labels N) (0 + step (toDir j)) ≤ 2048 * (64 * level + 63)
  --> ok : lowEntryOk N.cycles (N.slot j) (leastMessage N.cycles * n 0) (mostBases N.cycles (leastCuts (beside N) (N.slot j)) (n 0) (n 1) (n 2) (n 3) + 2048 * (64 * level + 63)) (mostChildren N.cycles (leastCuts (beside N) (N.slot j)) (n 0) (n 1) (n 2) (n 3)) (lowEntry N j) = 1
  simp only [lowEntryOk.eq, holds_iff, ← lo.eq_1, ← plain.eq_1, ← gap.eq_1, ← loY.eq_1] at ok
  refine ⟨?_, ok.2⟩
  --> ⊢ SlotLow (emptied N) 0 (toDir j) (↑(plain N j) / 4096) (↑(lo N j) / 4096) (↑(lo N j - gap N j) / 4096)
  obtain ⟨zero | ⟨pend, le, le'⟩ | ⟨lt, ok⟩, -⟩ := ok
  --> zero : lowEntry N j = 0
  · simp [lo, plain, zero, slotLow_zero]
  --> pend : N.slot j = 6;  le : plain N j ≤ pendant;  le' : lo N j ≤ pendant
  · exact slotLow_soft ((slot_spec N j).1 pend) (by grw [le, (labelled N).xp]) (by grw [le', (labelled N).xp]) (by grw [Nat.sub_le])
  --> lt : N.slot j < 5
  obtain ⟨live, cls, w0⟩ := open_slot N lt
  --> live : (emptied N).edge 0 (toDir j) = Link.live
  --> cls : (labels N) (0 + step (toDir j)) = siteClass N.cycles (N.slot j)
  --> w0 : ((emptied N).w (0 + step (toDir j))).w0 = ↑(stageMu (8 * N.cycles + N.slot j)) / 4096
  have vac : labels N (0 + step (toDir j)) ≠ 3 := by rw [cls, siteClass.eq]; clear * - lt; /-> ⊢ (if N.slot j = 0 then 0 else if N.slot j ≥ 5 then 3 else if stageMu (8 * N.cycles + N.slot j) < 4096 then 1 else 2) ≠ 3 -/ grind
  have hard (h : N.cycles ≠ 0) (e f) : (emptied N).edge (0 + step e) f ≠ .soft := by
    have : N.stage ≠ 0 := by clear * - h; grind [Node.cycles]
    simp [N.inst_edge, Node.Soft, Stage.Soft, binCut_spec _ N.stage_lt, this, ite_eq_iff]
  have cuts := (slot_spec N j).2.2 live ▸ leastCuts_le N (j := toDir j)
  --> cuts : N.slot j ≠ 5 → leastCuts (beside N) (N.slot j) ≤ min 2 #{d | (emptied N).edge (0 + step (toDir j)) d = Link.dead}
  have sums (g i) (ne : i ≠ toDir j) (gain) := And.intro ((labelled N).least_le_L (p := 0) ne)
    ((labelled N).neighbour_sums (g := g) (labels_lt N) counts (labels_zero N) live hard (cuts lt.ne) le ne gain)
  simp only [counts (if · = 0 then 1 else 0), reduceIte, Nat.reduceEqDiff, mul_one, mul_zero, Nat.add_zero] at sums
  rw [← cls] at ok
  refine (labelled N).slotLow live (by simp only [LowsOk, mul_div_cancel₀ _ (OfNat.ofNat_ne_zero (R := ℝ) 4096), Nat.cast_le]; /-> ⊢ plain N j ≤ lowest 0 (stageMu (8 * N.cycles + N.slot j)) ((labels N) (0 + step (toDir j))) ?m.460 ?m.461 ?m.454 ∧ lo N j ≤ lowest 0 (stageMu (8 * N.cycles + N.slot j)) ((labels N) (0 + step (toDir j))) ?m.460 (?m.461 + ?m.462) ?m.454 ∧ lo N j - gap N j ≤ lowest N.cycles (stageMu (8 * N.cycles + N.slot j)) ((labels N) (0 + step (toDir j))) ?m.460 (?m.461 + ?m.462) ?m.454 -/ exact ok)
    vac w0.le ?_ fun i ne => ?_ <;> rw [Inst.set_set]
  --> ⊢ Between (N.inst.set 0 Wt.vac) (0 + step (toDir j)) (mostChildren N.cycles (leastCuts (beside N) (N.slot j)) (n 0) (n 1) (n 2) (n 3)) (leastMessage N.cycles * n 0) (mostBases N.cycles (leastCuts (beside N) (N.slot j)) (n 0) (n 1) (n 2) (n 3) + 2048 * (64 * level + 63))
  · simpa only [(closed_five N).given, Between, add_zero] using sums 0 5 (toDir_ne_five hj).symm (.inl (closed_five N).given)
  --> i : Dir;  ne : i ≠ toDir j
  --> ⊢ Between ((N.inst.set 0 Wt.vac).given 0 i) (0 + step (toDir j)) (mostChildren N.cycles (leastCuts (beside N) (N.slot j)) (n 0) (n 1) (n 2) (n 3)) (leastMessage N.cycles * n 0) (mostBases N.cycles (leastCuts (beside N) (N.slot j)) (n 0) (n 1) (n 2) (n 3) + 2048 * (64 * level + 63) + (shiftGain N.cycles 2 + shiftGain N.cycles 3))
  · exact sums _ i ne (.inr le_rfl)
#pace low_spec
theorem high_spec : (∀ k, N.xk k j ≤ hi N j / 4096) ∧ 32768 * hi N j ≤ hiY N j * (32768 + 3 * hi N j) ∧
    (N.slot j = 0 ∨ slotSpread N j = 0 ∧ slotClosing N j = 0 ∧ slotWorth N j = 0) := by
  obtain ⟨n, -, far, -, sums, -, -, le, ok, -⟩ := exists_entries N hj
  --> n : ℕ → ℕ;  far : ℕ
  --> sums : Counts (children (toDir j)) (fun e => (labels N) (0 + step (toDir j) + step e)) n
  --> le : form (J N.cycles 0 (toDir j)) (labels N) (0 + step (toDir j)) ≤ 2048 * (32 * far + 31)
  --> ok : highEntryOk N.cycles (N.slot j) (n 0) (n 1) (n 2) (n 3) far (highEntry N j) = 1
  simp only [highEntryOk.eq, holds_iff, ← hi.eq_1, ← hiY.eq_1] at ok
  refine ⟨fun k => ?_, ok.2.1, ok.2.2.1⟩
  --> k : ℕ  ⊢ N.xk k j ≤ ↑(hi N j) / 4096
  obtain ⟨dead | ⟨pend, le⟩ | weight | ⟨lt, ok⟩, -⟩ := ok
  --> dead : N.slot j = 5
  · rw [N.xk_dead k dead]; /-> ⊢ 0 ≤ ↑(hi N j) / 4096 -/ positivity
  --> pend : N.slot j = 6;  le : pendant ≤ hi N j
  · grw [N.xk_pend k pend, le]
  --> weight : hi N j * stageMu (8 * N.cycles + N.slot j) ≥ 16777216
  · have := N.xk_nonneg k j
    --> this : 0 ≤ N.xk k j
    rify at weight
    --> weight : 16777216 ≤ ↑(hi N j) * ↑(stageMu (8 * N.cycles + N.slot j))
    linear_combination ((hi N j : ℝ) * xk_mul_mu N hj k + N.xk k j * weight) / 16777216
  --> lt : N.slot j < 5
  --> ok : censusUpper N.cycles (siteClass N.cycles (N.slot j)) (n 0 + n 1 * 6 + n 2 * 36 + n 3 * 216) + farConstant N.cycles + 2048 * (32 * far + 31) ≤ 4096 * hi N j
  obtain ⟨live, cls, -⟩ := open_slot N lt
  --> live : (emptied N).edge 0 (toDir j) = Link.live
  --> cls : (labels N) (0 + step (toDir j)) = siteClass N.cycles (N.slot j)
  refine (SlotHigh.xk N hj ((labelled N).slotHigh_of (fun J _ => bounded _ J) (.of le_rfl) (by rw [live]; simp) (le_trans ?_ ok)) k).trans_eq
    (by push_cast; /-> ⊢ 4096 * ↑(hi N j) / 16777216 = ↑(hi N j) / 4096 -/ ring)
  --> ⊢ censusUpper N.cycles ((labels N) (0 + step (toDir j))) (census (labels N) (0 + step (toDir j)) (toDir j)) + form (J N.cycles 0 (toDir j)) (labels N) (0 + step (toDir j)) + farConstant N.cycles ≤ censusUpper N.cycles (siteClass N.cycles (N.slot j)) (n 0 + n 1 * 6 + n 2 * 36 + n 3 * 216) + farConstant N.cycles + 2048 * (32 * far + 31)
  grw [le, cls, census, sums (6 ^ ·), add_right_comm]
  --> ⊢ censusUpper N.cycles (siteClass N.cycles (N.slot j)) (n 0 * 6 ^ 0 + n 1 * 6 ^ 1 + n 2 * 6 ^ 2 + n 3 * 6 ^ 3) + farConstant N.cycles + 2048 * (32 * far + 31) ≤ …
  simp
#pace high_spec
theorem reciprocals_spec (std : N.slot j = 0) : ∃ n ≤ support N.cycles (labels N) 0 (toDir j),
    slotSpread N j = 1048576 / (6144 + n) + 1 ∧ slotClosing N j = 1048576 / (4096 + n) + 1 ∧ slotWorth N j = endWorth n := by
  obtain ⟨n, -, far, -, sums, -, -, le, ok, -⟩ := exists_entries N hj
  --> n : ℕ → ℕ;  far : ℕ
  --> sums : Counts (children (toDir j)) (fun e => (labels N) (0 + step (toDir j) + step e)) n
  --> le : form (J N.cycles 0 (toDir j)) (labels N) (0 + step (toDir j)) ≤ 2048 * (32 * far + 31)
  --> ok : highEntryOk N.cycles (N.slot j) (n 0) (n 1) (n 2) (n 3) far (highEntry N j) = 1
  simp only [highEntryOk.eq, holds_iff, ← sums childLoss] at ok
  refine ⟨_, supportLeft_anti fun cycles => ?_, ok.2.2.2.resolve_left (not_not.2 std)⟩
  --> cycles : N.cycles ≠ 0
  --> ⊢ form (harmAt (toDir j)) (labels N) 0 ≤ ∑ x ∈ children (toDir j), childLoss ((labels N) (0 + step (toDir j) + step x)) + 7 * (2048 * (32 * far + 31))
  grw [form_harmAt, ← le, cycles_eq_one N cycles]
#pace reciprocals_spec
theorem cyc_le_hits {i : ℕ} (hi : i < 5) (ne : toDir i ≠ toDir j) (tip : w2 N = 1) : (emptied N).cyc 0 (toDir i) (toDir j) ≤
    (if toDir i = opp (toDir j) then 1 / 2 else 1) * ((min (hits N * nextWorth N j) 33554432 : ℕ) / 33554432) / 2
      * (emptied N).xv 0 (toDir i) * (((emptied N).set 0 .vac).given 0 (toDir i)).t (0 + step (toDir j)) := by
  have := (emptied N).xv_nonneg 0 (toDir i)
  --> this : 0 ≤ (emptied N).xv 0 (toDir i)
  have := ((emptied N).given 0 (toDir i)).t_pos (0 + step (toDir j))
  --> this : 0 < ((emptied N).given 0 (toDir i)).t (0 + step (toDir j))
  rw [Inst.set_set]
  --> ⊢ … ≤ … * ((N.inst.set 0 Wt.vac).given 0 (toDir i)).t (0 + step (toDir j))
  by_cases wall : N.cycles = 0
  --> wall : N.cycles = 0
  · rw [Inst.cyc_of_nMax_eq_zero ((labelled N).wall wall)]; /-> ⊢ 0 ≤ (if toDir i = opp (toDir j) then 1 / 2 else 1) * (↑(min (hits N * nextWorth N j) 33554432) / 33554432) / 2 * (emptied N).xv 0 (toDir i) * ((N.inst.set 0 Wt.vac).given 0 (toDir i)).t (0 + step (toDir j)) -/ positivity
  --> wall : ¬N.cycles = 0
  by_cases std : (emptied N).edge 0 (toDir i) = .live ∧ (emptied N).w (0 + step (toDir i)) = .std
  swap; rw [Inst.cyc_not_std std]; /-> std : ¬((emptied N).edge 0 (toDir i) = Link.live ∧ (emptied N).w (0 + step (toDir i)) = Wt.std)  ⊢ 0 ≤ (if toDir i = opp (toDir j) then 1 / 2 else 1) * (↑(min (hits N * nextWorth N j) 33554432) / 33554432) / 2 * (emptied N).xv 0 (toDir i) * ((N.inst.set 0 Wt.vac).given 0 (toDir i)).t (0 + step (toDir j)) -/ positivity
  --> std : (emptied N).edge 0 (toDir i) = Link.live ∧ (emptied N).w (0 + step (toDir i)) = Wt.std
  obtain ⟨n, hn, spread, -⟩ := reciprocals_spec N hi (by simpa [← (slot_spec N i).2.2 std.1, kindCode_spec] using std.2)
  --> n : ℕ;  hn : n ≤ support N.cycles (labels N) 0 (toDir i)
  --> spread : slotSpread N i = 1048576 / (6144 + n) + 1
  obtain ⟨-, -, -, w, -, -, -, -, -, worth, hw⟩ := exists_entries N hj
  --> w : ℕ;  worth : nextWorth N j = endWorth w
  --> hw : N.cycles = 1 → ∀ e ∈ children (toDir j), (labels N) (0 + step (toDir j) + step e) = 0 → w ≤ support 1 (labels N) (0 + step (toDir j)) e
  grw [cyc_le_lane N (toDir_ne_five hi) (toDir_ne_five hj) ne hn (hw (cycles_eq_one N wall)), ← spread, (le_largest (slotSpread N) hi).1,
    hits, tip, one_mul, worth]
  exact le_of_eq (by ring)
#pace cyc_le_hits
end Apriori
end
end
section
noncomputable section
namespace Apriori
open Model Word Numerics Finset
variable (N : Node) (i j : ℕ)
variable {i j} (hj : j < 5)
include hj
theorem others_eq (f : ℕ → ℕ) : others f j = ∑ i ∈ (range 5).erase j, f i :=
  Nat.add_right_cancel ((others_add f hj).trans (sum_erase_add _ _ (mem_range.2 hj)).symm)
#pace others_eq
theorem rise_bounds : 0 ≤ rise N j ∧ rise N j ≤ hi N j ∧ rise N j ≤ width N j := by
  have : hi N j ≤ width N j + plain N j := by rw [width, wrapSub.eq, hi, plain]; /-> ⊢ highEntry N j % 65536 ≤ (highEntry N j % 65536 + (18446744073709551616 - lowEntry N j % 65536)) % 18446744073709551616 % 65536 + lowEntry N j % 65536 -/ omega
  rify at this
  --> this : ↑(hi N j) ≤ ↑(width N j) + ↑(plain N j)
  unfold rise
  --> ⊢ 0 ≤ 4096 * N.xk 5 j - ↑(plain N j) ∧ 4096 * N.xk 5 j - ↑(plain N j) ≤ ↑(hi N j) ∧ 4096 * N.xk 5 j - ↑(plain N j) ≤ ↑(width N j)
  and_intros <;> linarith [xv_emptied N j ▸ (low_spec N hj).1.1, (high_spec N hj).1 5, (plain N j).cast_nonneg (α := ℝ)]
#pace rise_bounds
theorem le_netPair (hi : i < 5) (ne : i ≠ j) : 4096 * N.xk 5 i * (net N j + bonus N i j) ≤ netPair N i j := by
  obtain tip | tip : w2 N = 1 ∨ w2 N = 0 := ite_eq_or_eq ..
  swap; simp [netPair, net, bonus, loss, hits, tip, wrapSub.eq]
  obtain ⟨ne, facing⟩ := (by decide : ∀ i < 5, ∀ j < 5, i ≠ j → toDir i ≠ toDir j ∧ (toDir i = opp (toDir j) ↔ i ^^^ 1 = j)) i hi j hj ne
  --> ne : toDir i ≠ toDir j;  facing : toDir i = opp (toDir j) ↔ i ^^^ 1 = j
  obtain ⟨⟨-, low⟩, order, -⟩ := low_spec N hj
  --> low : ∀ (i : Dir), i ≠ toDir j → ↑(lo N j) / 4096 ≤ ((emptied N).given 0 i).xv 0 (toDir j) ∧ ∀ q ≥ 0, 0 ≤ 1 - q → (emptied N).cyc 0 i (toDir j) ≤ q / 2 * (emptied N).xv 0 i * (((emptied N).set 0 Wt.vac).given 0 i).t (0 + step (toDir j)) → (emptied N).xv 0 i * (↑(lo N j) / 4096 - q * (↑(lo N j) / 4096 - ↑(lo N j - gap N j) / 4096)) ≤ (emptied N).pair 0 i (toDir j) - (emptied N).cyc 0 i (toDir j)
  --> order : gap N j ≤ lo N j
  have cyc := cyc_le_hits N hj hi ne tip
  --> cyc : (emptied N).cyc 0 (toDir i) (toDir j) ≤ (if toDir i = opp (toDir j) then 1 / 2 else 1) * (↑(min (hits N * nextWorth N j) 33554432) / 33554432) / 2 * (emptied N).xv 0 (toDir i) * (((emptied N).set 0 Wt.vac).given 0 (toDir i)).t (0 + step (toDir j))
  have lost := loss.eq_1 N j
  --> lost : loss N j = (min (hits N * nextWorth N j) 33554432 * gap N j + 33554431) / 33554432
  have capped := min_le_right (hits N * nextWorth N j) 33554432
  --> capped : min (hits N * nextWorth N j) 33554432 ≤ 33554432
  generalize min (hits N * nextWorth N j) 33554432 = q at cyc lost capped
  --> q : ℕ;  cyc : … ≤ … * (↑q / 33554432) / 2 * (emptied N).xv 0 (toDir i) * …
  --> lost : loss N j = (q * gap N j + 33554431) / 33554432;  capped : q ≤ 33554432
  obtain ⟨small, large⟩ : net N j + loss N j = lo N j ∧ q * gap N j ≤ 33554432 * loss N j := by
    have := Nat.mul_le_mul_right (gap N j) capped
    --> this : q * gap N j ≤ 33554432 * gap N j
    have : lo N j < 65536 := Nat.mod_lt _ (by decide)
    rw [net, wrapSub.eq, tip]
    --> ⊢ (1 * lo N j + (18446744073709551616 - loss N j)) % 18446744073709551616 % 65536 + loss N j = lo N j ∧ q * gap N j ≤ 33554432 * loss N j
    constructor <;> omega
  rify at capped small large
  --> capped : ↑q ≤ 33554432;  small : ↑(net N j) + ↑(loss N j) = ↑(lo N j)
  --> large : ↑q * ↑(gap N j) ≤ 33554432 * ↑(loss N j)
  have pair := (low _ ne).2 _ (by positivity) (by split <;> linarith) cyc
  --> pair : (emptied N).xv 0 (toDir i) * (↑(lo N j) / 4096 - (if toDir i = opp (toDir j) then 1 / 2 else 1) * (↑q / 33554432) * (↑(lo N j) / 4096 - ↑(lo N j - gap N j) / 4096)) ≤ (emptied N).pair 0 (toDir i) (toDir j) - (emptied N).cyc 0 (toDir i) (toDir j)
  have := N.xk_nonneg 5 i
  --> this : 0 ≤ N.xk 5 i
  simp only [xv_emptied, facing, Nat.cast_sub order, ← small] at pair
  --> pair : N.xk 5 i * ((↑(net N j) + ↑(loss N j)) / 4096 - (if i ^^^ 1 = j then 1 / 2 else 1) * (↑q / 33554432) * ((↑(net N j) + ↑(loss N j)) / 4096 - (↑(net N j) + ↑(loss N j) - ↑(gap N j)) / 4096)) ≤ …
  rw [netPair, bonus, tip, Nat.cast_one]
  --> ⊢ 4096 * N.xk 5 i * (↑(net N j) + ↑(if i ^^^ 1 = j then loss N j / 2 else 0)) ≤ 16777216 * 1 * ((emptied N).pair 0 (toDir i) (toDir j) - (emptied N).cyc 0 (toDir i) (toDir j))
  split_ifs at pair ⊢
  --> h✝ : i ^^^ 1 = j
  --> pair : N.xk 5 i * ((↑(net N j) + ↑(loss N j)) / 4096 - 1 / 2 * (↑q / 33554432) * …) ≤ …
  --> ⊢ 4096 * N.xk 5 i * (↑(net N j) + ↑(loss N j / 2)) ≤ …
  · linear_combination 16777216 * pair + 2048 * N.xk 5 i * (large / 33554432 + 2 * Nat.cast_div_le (α := ℝ) (m := loss N j) (n := 2))
  --> h✝ : ¬i ^^^ 1 = j
  --> pair : N.xk 5 i * ((↑(net N j) + ↑(loss N j)) / 4096 - 1 * (↑q / 33554432) * …) ≤ …
  --> ⊢ 4096 * N.xk 5 i * (↑(net N j) + ↑0) ≤ …
  · push_cast
    --> ⊢ 4096 * N.xk 5 i * (↑(net N j) + 0) ≤ …
    linear_combination 16777216 * pair + N.xk 5 i * large / 8192
#pace le_netPair
theorem outward_inward : letI R i j := plain N i * (net N j + bonus N i j)
    ∑ i ∈ (range 5).erase j, R j i = outward N j ∧ ∑ i ∈ (range 5).erase j, R i j = inward N j := by
  have mem : j ^^^ 1 ∈ (range 5).erase j ↔ j < 4 := by revert j; /-> ⊢ ∀ {j : ℕ}, j < 5 → (j ^^^ 1 ∈ (range 5).erase j ↔ j < 4) -/ decide
  have swap (i : ℕ) : i ^^^ 1 = j ↔ i = j ^^^ 1 := by constructor <;> rintro rfl <;> simp
  constructor
  --> ⊢ ∑ i ∈ (range 5).erase j, (fun i j => plain N i * (net N j + bonus N i j)) j i = outward N j
  · simp only [outward, others_eq hj, ← mul_sum, sum_add_distrib, bonus, sum_ite_eq, mem]
  --> ⊢ ∑ i ∈ (range 5).erase j, (fun i j => plain N i * (net N j + bonus N i j)) i j = inward N j
  · simp only [inward, others_eq hj, mul_add, sum_mul, sum_add_distrib, bonus, swap, mul_ite, mul_zero, sum_ite_eq', mem]
#pace outward_inward
theorem le_den : letI Δ := ∑ i ∈ (range 5).erase j, rise N i
    |outward N j + rise N j * others (net N) j - (inward N j + Δ * net N j)| ≤ 33554432 * den N -
      (base N + (∑ i ∈ range 5, outward N i : ℕ) + 2 * w1 N * (rise N j + Δ)
        + (rise N j * others (net N) j + ∑ i ∈ (range 5).erase j, rise N i * others (net N) i)) := by
  have reindex (Q : Dir → Dir → ℝ) : ∑ i ∈ univ.erase 5, ∑ j ∈ (univ.erase 5).erase i, Q i j =
      ∑ i ∈ range 5, ∑ j ∈ (range 5).erase i, Q (toDir i) (toDir j) := rfl
  have pairs := (L_P_on (closed_five N).zero).2
  --> pairs : 2 * (emptied N).P 0 = ∑ i ∈ univ.erase 5, ∑ j ∈ (univ.erase 5).erase i, ((emptied N).pair 0 i j - (emptied N).cyc 0 i j)
  rw [reindex, Inst.P_set_self, N.inst_P] at pairs
  --> pairs : 2 * N.P = ∑ i ∈ range 5, ∑ j ∈ (range 5).erase i, ((emptied N).pair 0 (toDir i) (toDir j) - (emptied N).cyc 0 (toDir i) (toDir j))
  have key := le_pairs_at (Q := netPair N) (R := fun i j => (plain N i * (net N j + bonus N i j) : ℕ)) (d := rise N) (ℓ := (net N ·))
    (mem_range.2 hj) (fun i j => congrArg _ (net_comm ..))
    fun i hi j hj ne => by
      --> hj✝ : j✝ < 5;  i : ℕ;  hi : i ∈ range 5;  hj : j ∈ range 5;  ne : i ≠ j
      --> ⊢ ↑(plain N i * (net N j + bonus N i j)) + rise N i * ↑(net N j) ≤ netPair N i j
      rw [mem_range] at hi hj
      --> hi : i < 5;  hj : j < 5
      push_cast
      --> ⊢ ↑(plain N i) * (↑(net N j) + ↑(bonus N i j)) + rise N i * ↑(net N j) ≤ netPair N i j
      linear_combination (norm := (unfold rise; linarith)) le_netPair N hj hi ne + (bonus N i j : ℝ) * (rise_bounds N hi).1
  simp only [← Nat.cast_sum, outward_inward N hj, sum_congr rfl fun i hi => (outward_inward N (mem_range.1 hi)).1] at key
  --> key : |↑(outward N j) + rise N j * ↑(∑ x ∈ (range 5).erase j, net N x) - (↑(inward N j) + (∑ i ∈ (range 5).erase j, rise N i) * ↑(net N j))| ≤ ∑ i ∈ range 5, ∑ j ∈ (range 5).erase i, netPair N i j - (↑((range 5).sum (outward N)) + ∑ i ∈ range 5, ∑ j ∈ (range 5).erase i, rise N i * ↑(net N j))
  simp only [← mul_sum, ← Nat.cast_sum, ← others_eq hj, netPair, ← pairs,
    ← sum_congr rfl fun i hi => congrArg (fun n : ℕ => rise N i * n) (others_eq (mem_range.1 hi) (net N))] at key
  --> key : |↑(outward N j) + rise N j * ↑(others (net N) j) - …| ≤ 16777216 * ↑(w2 N) * (2 * N.P) - (↑((range 5).sum (outward N)) + ∑ i ∈ range 5, rise N i * ↑(others (net N) i))
  rw [add_sum_erase _ _ (mem_range.2 hj), add_sum_erase _ (fun i => rise N i * others (net N) i) (mem_range.2 hj)]
  --> ⊢ … ≤ 33554432 * den N - (… + 2 * ↑(w1 N) * ∑ x ∈ range 5, rise N x + ∑ x ∈ range 5, rise N x * ↑(others (net N) x))
  have rises : ∑ i ∈ range 5, rise N i = 4096 * N.L - ∑ i ∈ range 5, (plain N i : ℝ) := by simp only [rise, sum_sub_distrib, N.L_eq, mul_sum]
  grw [key, rises, den, base, others_add (j := 4) _ (by decide), show N.w2 = w2 N by simp [Node.w2, w2]]
  --> ⊢ 16777216 * ↑(w2 N) * (2 * N.P) - (↑((range 5).sum (outward N)) + ∑ i ∈ range 5, rise N i * ↑(others (net N) i)) ≤ 33554432 * (↑(w0 N) / 4096 + ↑(w1 N) / 4096 * N.L + ↑(w2 N) * N.P) - (↑(2 * (w0 N * 4096 + w1 N * ∑ i ∈ range 5, plain N i)) + ↑(∑ i ∈ range 5, outward N i) + 2 * ↑(w1 N) * (4096 * N.L - ∑ i ∈ range 5, ↑(plain N i)) + …)
  push_cast
  --> ⊢ 16777216 * ↑(w2 N) * (2 * N.P) - (∑ x ∈ range 5, ↑(outward N x) + …) ≤ … - (2 * (↑(w0 N) * 4096 + ↑(w1 N) * ∑ x ∈ range 5, ↑(plain N x)) + ∑ x ∈ range 5, ↑(outward N x) + … + ∑ i ∈ range 5, rise N i * ↑(others (net N) i))
  exact le_of_eq (by ring)
#pace le_den
theorem vac_le_den : (base N + others (inward N) j + outward N j : ℕ) + (2 * (w1 N + others (net N) j) : ℕ) * rise N j ≤ 33554432 * den N ∧
    (base N + (others (outward N) j + outward N j) : ℕ) ≤ 33554432 * den N := by
  have lt {i} (h : i ∈ (range 5).erase j) : i < 5 := mem_range.1 (mem_of_mem_erase h)
  have Δ0 := sum_nonneg fun i h => (rise_bounds N (@lt i h)).1
  --> Δ0 : 0 ≤ ∑ i ∈ (range 5).erase j, rise N i
  have rest : (∑ i ∈ (range 5).erase j, rise N i) * net N j ≤ ∑ i ∈ (range 5).erase j, rise N i * others (net N) i := by
    refine (sum_mul ..).trans_le (sum_le_sum fun i h => mul_le_mul_of_nonneg_left ?_ (rise_bounds N (lt h)).1)
    --> i : ℕ;  h : i ∈ (range 5).erase j  ⊢ ↑(net N j) ≤ ↑(others (net N) i)
    rw [others_eq (lt h), Nat.cast_le]
    --> ⊢ net N j ≤ ∑ i ∈ (range 5).erase i, net N i
    exact single_le_sum (by simp) (by grind)
  have own := (rise_bounds N hj).1
  --> own : 0 ≤ rise N j
  have same : ∑ i ∈ range 5, inward N i = ∑ i ∈ range 5, outward N i := by
    simp [sum_range_succ, inward, outward, others]
    ring
  have key := le_den N hj
  --> key : |↑(outward N j) + rise N j * ↑(others (net N) j) - (↑(inward N j) + (∑ i ∈ (range 5).erase j, rise N i) * ↑(net N j))| ≤ 33554432 * den N - (↑(base N) + ↑(∑ i ∈ range 5, outward N i) + 2 * ↑(w1 N) * (rise N j + ∑ i ∈ (range 5).erase j, rise N i) + (rise N j * ↑(others (net N) j) + ∑ i ∈ (range 5).erase j, rise N i * ↑(others (net N) i)))
  simp only [← others_add _ hj] at same key
  --> same : others (inward N) j + inward N j = others (outward N) j + outward N j
  --> key : … ≤ 33554432 * den N - (↑(base N) + ↑(others (outward N) j + outward N j) + … + …)
  rify at same
  --> same : ↑(others (inward N) j) + ↑(inward N j) = ↑(others (outward N) j) + ↑(outward N j)
  push_cast at key ⊢
  --> key : … ≤ 33554432 * den N - (↑(base N) + (↑(others (outward N) j) + ↑(outward N j)) + … + …)
  --> ⊢ ↑(base N) + ↑(others (inward N) j) + ↑(outward N j) + 2 * (↑(w1 N) + ↑(others (net N) j)) * rise N j ≤ 33554432 * den N ∧ ↑(base N) + (↑(others (outward N) j) + ↑(outward N j)) ≤ 33554432 * den N
  exact ⟨by linear_combination (le_abs_self _).trans key + rest + 2 * w1 N * Δ0 + same,
    by linear_combination (abs_nonneg _).trans key + rest + (2 * w1 N + net N j) * Δ0 + (2 * w1 N + others (net N) j) * own⟩
#pace vac_le_den
theorem trail_le_den : (base N + others (outward N) j + inward N j : ℕ) +
    (2 * w1 N + smallest (others (net N)) + net N j : ℕ) * ∑ i ∈ (range 5).erase j, rise N i ≤ 33554432 * den N := by
  have lt {i} (h : i ∈ (range 5).erase j) : i < 5 := mem_range.1 (mem_of_mem_erase h)
  have rest := sum_le_sum fun i h => mul_le_mul_of_nonneg_left
    (Nat.cast_le.2 (le_largest (others (net N)) (@lt i h)).2) (rise_bounds N (lt h)).1
  --> rest : ∑ i ∈ (range 5).erase j, rise N i * ↑(smallest (others (net N))) ≤ ∑ i ∈ (range 5).erase j, rise N i * ↑(others (net N) i)
  rw [← sum_mul] at rest
  --> rest : (∑ i ∈ (range 5).erase j, rise N i) * ↑(smallest (others (net N))) ≤ …
  have key := le_den N hj
  --> key : |↑(outward N j) + rise N j * ↑(others (net N) j) - (↑(inward N j) + (∑ i ∈ (range 5).erase j, rise N i) * ↑(net N j))| ≤ 33554432 * den N - (↑(base N) + ↑(∑ i ∈ range 5, outward N i) + 2 * ↑(w1 N) * (rise N j + ∑ i ∈ (range 5).erase j, rise N i) + (rise N j * ↑(others (net N) j) + ∑ i ∈ (range 5).erase j, rise N i * ↑(others (net N) i)))
  rw [← others_add _ hj] at key
  --> key : … ≤ 33554432 * den N - (↑(base N) + ↑(others (outward N) j + outward N j) + … + …)
  push_cast at key ⊢
  --> key : … ≤ 33554432 * den N - (↑(base N) + (↑(others (outward N) j) + ↑(outward N j)) + … + …)
  --> ⊢ ↑(base N) + ↑(others (outward N) j) + ↑(inward N j) + (2 * ↑(w1 N) + ↑(smallest (others (net N))) + ↑(net N j)) * ∑ i ∈ (range 5).erase j, rise N i ≤ 33554432 * den N
  linear_combination (neg_le_abs _).trans key + rest + 2 * w1 N * (rise_bounds N hj).1
#pace trail_le_den
omit hj
theorem base_pos : 0 < base N := by
  have : 2048 ≤ w0 N := le_add_right (stageMu_spec _ N.stage_lt _ (N.kind_lt.trans (by decide))).1
  rw [base]
  --> ⊢ 0 < 2 * (w0 N * 4096 + w1 N * (others (plain N) 4 + plain N 4))
  omega
#pace base_pos
theorem den_pos : 0 < den N :=
  pos_of_mul_pos_right (lt_of_lt_of_le (by positivity [base_pos N]) (vac_le_den N (j := 0) (by decide)).2) (by norm_num)
#pace den_pos
theorem le_largestRatio {top r bottom slope width : ℕ} {x : ℝ} (le : bottom + slope * x ≤ 33554432 * den N) (pos : 0 < bottom)
    (x0 : 0 ≤ x) (hx : x ≤ width) : (top + r * x) / den N ≤ tHi N / 4096 * largestRatio top r bottom slope width (tHi N) := by
  rw [← div_le_iff₀' (by norm_num)] at le
  --> le : (↑bottom + ↑slope * x) / 33554432 ≤ den N
  have : 0 < tHi N := Nat.succ_pos _
  have key := ratio_le_end (a := top) (r := r) (Nat.cast_pos.2 pos) slope.cast_nonneg x0 (sub_nonneg.2 hx)
  --> key : (↑top + ↑r * x) / (↑bottom + ↑slope * x) ≤ (↑top + ↑r * if ↑slope * ↑top ≤ ↑r * ↑bottom then ↑width else 0) / (↑bottom + ↑slope * if ↑slope * ↑top ≤ ↑r * ↑bottom then ↑width else 0)
  simp only [← Nat.cast_mul, Nat.cast_le] at key
  --> key : … ≤ (↑top + ↑r * if slope * top ≤ r * bottom then ↑width else 0) / (↑bottom + ↑slope * if slope * top ≤ r * bottom then ↑width else 0)
  simp only [largestRatio.eq]
  --> ⊢ (↑top + ↑r * x) / den N ≤ ↑(tHi N) / 4096 * ↑((top + r * if slope * top ≤ r * bottom then width else 0) * 137438953472 / ((bottom + slope * if slope * top ≤ r * bottom then width else 0) * tHi N) + 1)
  grw [← le, ← le_div_succ, div_div_eq_mul_div, mul_div_right_comm, key]
  --> ⊢ (↑top + ↑r * if slope * top ≤ r * bottom then ↑width else 0) / (↑bottom + ↑slope * if slope * top ≤ r * bottom then ↑width else 0) * 33554432 ≤ ↑(tHi N) / 4096 * (↑(… * 137438953472) / ↑…)
  push_cast
  --> ⊢ … ≤ ↑(tHi N) / 4096 * ((↑top + ↑r * if slope * top ≤ r * bottom then ↑width else 0) * 137438953472 / ((↑bottom + ↑slope * if slope * top ≤ r * bottom then ↑width else 0) * ↑(tHi N)))
  exact le_of_eq (by field)
#pace le_largestRatio
end Apriori
end
end
section
noncomputable section
namespace Apriori
open Model Word Numerics Finset
variable (N : Node) (row : ℕ) (T : Pt) (e : Dir)
variable {N row T e} {p q : Pt} {d : Dir} {w : Walk} {κ : Kind} {a b i m : ℕ}
theorem IsRow.harm_le (facts : Facts) (h : IsRow row q) (kinds : row / 262144 = a + b) (codes : a < 5 ∧ (b = 5 ∨ 1 ≤ b ∧ b < 5 ∧ a = 0)) :
    harmAt e q (siteClass 1 b) ≤ harmAt e q (siteClass 1 a) + 4096 * rowHarm row e := by
  rcases lt_or_ge 15 (norm1 q) with far | near
  --> far : 15 < norm1 q
  · simp [harmAt_far far]
  --> near : norm1 q ≤ 15
  have index : nearIndex q = 14895 + q.1 + 31 * q.2.1 + 961 * q.2.2 := by
    have (x : ℤ) (h : x.natAbs ≤ 15) : (byte x - 113 : ℕ) = x + 15 := by clear * - h; unfold byte; /-> ⊢ ↑((x + 128).toNat - 113) = x + 15 -/ omega
    unfold norm1 at near
    --> near : q.1.natAbs + q.2.1.natAbs + q.2.2.natAbs ≤ 15
    generalize Int.natAbs = size at near this
    --> size : ℤ → ℕ;  near : size q.1 + size q.2.1 + size q.2.2 ≤ 15
    --> this : ∀ (x : ℤ), size x ≤ 15 → ↑(byte x - 113) = x + 15
    clear * - near this
    simp (disch := omega) only [nearIndex, Nat.cast_add, Nat.cast_mul, this]
    --> ⊢ q.1 + 15 + ↑31 * (q.2.1 + 15) + ↑961 * (q.2.2 + 15) = 14895 + q.1 + 31 * q.2.1 + 961 * q.2.2
    ring
  have lt := (nearIndex_spec near).1
  --> lt : nearIndex q < 29791
  have decode : 2 * nearIndex q + row / 65536 * 65536 = row ∧ min (row / 65536 / 4) 5 = b ∧ row / 65536 / 4 - 5 = a := by
    rw [IsRow, ← index] at h
    --> h : ↑row % 65536 = 2 * ↑(nearIndex q) % 65536
    clear index near
    lia
  have ok := (checked% facts harmLanesOk) _ lt (row / 65536) (by clear * - kinds codes; /-> ⊢ row / 65536 < 40 -/ lia)
  --> ok : harmLanesOk (nearIndex q) (row / 65536) = 1
  simp only [harmLanesOk.eq, holds_iff, nearIndex_spec near, distance_gt q (n := 15) (by decide), decode] at ok
  --> ok : 15 < norm1 q ∨ ∀ e < 6, harm e (byte q.1) (byte q.2.1) (byte q.2.2) (siteClass 1 b) ≤ harm e (byte q.1) (byte q.2.1) (byte q.2.2) (siteClass 1 a) + 4096 * harmLane (harmRows row) (harmRows (row + 1)) e
  simpa only [harm_eq near, rowHarm] using ok.resolve_left near.not_gt e e.2
#pace IsRow.harm_le
theorem walkHarm_push (h : IsRow row (p - T)) (tip : w.tip = N.frame.pt p) (kinds : row / 262144 = kindCode w.tipKind + kindCode κ)
    (codes : kindCode w.tipKind < 5 ∧ (kindCode κ = 5 ∨ 1 ≤ kindCode κ ∧ kindCode κ < 5 ∧ kindCode w.tipKind = 0)) :
    walkHarm N T e (w.push κ d) ≤ walkHarm N T e w + 4096 * rowHarm row e := by
  have once : ∑ r ∈ (labels N).support, (if r = p then 4096 * rowHarm row e else 0) ≤ 4096 * rowHarm row e := by
    rw [sum_ite_eq']; /-> ⊢ (if p ∈ (labels N).support then 4096 * rowHarm row ↑e else 0) ≤ 4096 * rowHarm row ↑e -/ split <;> omega
  grw [← once, walkHarm, walkHarm, ← sum_add_distrib]
  --> ⊢ ∑ p ∈ (labels N).support, harmAt e (p - T) (siteClass 1 (kindCode ((w.push κ d).kindAt (N.frame.pt p)))) ≤ ∑ x ∈ (labels N).support, (harmAt e (x - T) (siteClass 1 (kindCode (w.kindAt (N.frame.pt x)))) + if x = p then 4096 * rowHarm row ↑e else 0)
  refine sum_le_sum fun r _ => ?_
  --> r : Pt;  x✝ : r ∈ (labels N).support
  --> ⊢ harmAt e (r - T) (siteClass 1 (kindCode ((w.push κ d).kindAt (N.frame.pt r)))) ≤ harmAt e (r - T) (siteClass 1 (kindCode (w.kindAt (N.frame.pt r)))) + if r = p then 4096 * rowHarm row ↑e else 0
  by_cases same : r = p
  --> same : r = p
  · simpa [same, tip, Walk.tipKind] using h.harm_le N.facts kinds codes
  --> same : ¬r = p
  · simp [same, tip]
#pace walkHarm_push
theorem harmStep_spec (f : Fin 48) {code : ℕ} (hc : code < 64) (hd : absDir f d = code % 6) (row : ℕ) :
    letI next := row % 65536 + harmStep (64 * f + code)
    next / 262144 = code / 6 ∧ ∀ q, IsRow row (q + step d) → IsRow next q := by
  have := (by decide +kernel : ∀ d : Dir, rowStep d < 131072 ∧ rowStep d = 65536 - 2 * ((step d).1 + 31 * (step d).2.1 + 961 * (step d).2.2)) d
  --> this : rowStep ↑d < 131072 ∧ ↑(rowStep ↑d) = 65536 - 2 * ((step d).1 + 31 * (step d).2.1 + 961 * (step d).2.2)
  rw [harmStep.eq, show (64 * f + code) % 64 = code by omega, show (64 * f + code) / 64 = f by omega, ← hd, (absDir_spec f d).2.1]
  --> ⊢ (row % 65536 + (code / 6 * 262144 + rowStep ↑d)) / 262144 = code / 6 ∧ ∀ (q : Pt), IsRow row (q + step d) → IsRow (row % 65536 + (code / 6 * 262144 + rowStep ↑d)) q
  simp only [IsRow, Prod.fst_add, Prod.snd_add]
  --> ⊢ … ∧ ∀ (q : Pt), ↑row % 65536 = 2 * (14895 + (q.1 + (step d).1) + 31 * (q.2.1 + (step d).2.1) + 961 * (q.2.2 + (step d).2.2)) % 65536 → ↑… % 65536 = 2 * (14895 + q.1 + 31 * q.2.1 + 961 * q.2.2) % 65536
  exact ⟨by lia, by lia⟩
#pace harmStep_spec
theorem rowAt_lt (h : row < 2883584) : ∀ i, rowAt N row i < 2883584
  | 0 => h
  | i + 1 => by
    --> ⊢ rowAt N row (i + 1) < 2883584
    have lt : digit (number N.walk) i < 64 := Nat.mod_lt _ (by decide)
    obtain ⟨d, hd⟩ := N.frame.dir_bijective.2 (toDir (digit (number N.walk) i))
    --> d : Dir;  hd : N.frame.dir d = toDir (digit (number N.walk) i)
    have : rowAt N row (i + 1) / 262144 = _ := (harmStep_spec N.f lt (congrArg Fin.val hd) _).1
    --> this : rowAt N row (i + 1) / 262144 = digit (number N.walk) i / 6
    omega
#pace rowAt_lt
theorem walkHarm_le (h : w.Legal) (hw : number N.walk / 64 ^ i = number w) (hi : IsRow (rowAt N row i) (p - T))
    (tip : w.tip = N.frame.pt p) (last : i + w.length ≤ m) : walkHarm N T e w + 4096 * harmSum N row e i ≤ 4096 * harmSum N row e m := by
  induction w generalizing i p with
  --> h : (Walk.start p✝).Legal;  hw : number N.walk / 64 ^ i = number (Walk.start p✝)
  --> tip : (Walk.start p✝).tip = N.frame.pt p;  last : i + (Walk.start p✝).length ≤ m
  --> ⊢ walkHarm N T e (Walk.start p✝) + 4096 * harmSum N row (↑e) i ≤ 4096 * harmSum N row (↑e) m
  | start => simpa [walkHarm, harmSum, siteClass.eq] using sum_le_sum_of_subset (range_mono (Nat.succ_le_succ last))
  | push w κ d ih =>
    --> κ : Kind;  d : Dir
    --> ih : ∀ {p : Pt} {i : ℕ}, w.Legal → number N.walk / 64 ^ i = number w → IsRow (rowAt N row i) (p - T) → w.tip = N.frame.pt p → i + w.length ≤ m → walkHarm N T e w + 4096 * harmSum N row (↑e) i ≤ 4096 * harmSum N row (↑e) m
    --> h : (w.push κ d).Legal;  hw : number N.walk / 64 ^ i = number (w.push κ d)
    --> tip : (w.push κ d).tip = N.frame.pt p;  last : i + (w.push κ d).length ≤ m
    --> ⊢ walkHarm N T e (w.push κ d) + 4096 * harmSum N row (↑e) i ≤ 4096 * harmSum N row (↑e) m
    obtain ⟨d, rfl⟩ := N.frame.dir_bijective.2 d
    --> h : (w.push κ (N.frame.dir d)).Legal;  hw : number N.walk / 64 ^ i = number (w.push κ (N.frame.dir d))
    --> tip : (w.push κ (N.frame.dir d)).tip = N.frame.pt p;  last : i + (w.push κ (N.frame.dir d)).length ≤ m
    --> ⊢ walkHarm N T e (w.push κ (N.frame.dir d)) + 4096 * harmSum N row (↑e) i ≤ 4096 * harmSum N row (↑e) m
    obtain ⟨p, rfl⟩ := add_right_surjective (step d) p
    --> hi : IsRow (rowAt N row i) ((fun x => x + step d) p - T)
    --> tip : (w.push κ (N.frame.dir d)).tip = N.frame.pt ((fun x => x + step d) p)
    replace tip : w.tip = N.frame.pt p := by simpa using tip
    have codes := move_codes h
    --> codes : kindCode w.tipKind < 5 ∧ (kindCode κ = 5 ∨ 1 ≤ kindCode κ ∧ kindCode κ < 5 ∧ kindCode w.tipKind = 0)
    have code : digit (number N.walk) i = 6 * (kindCode w.tipKind + kindCode κ) + absDir N.f d := by
      rw [digit, hw, number, Nat.mul_add_mod, Nat.mod_eq_of_lt (by omega), frameAt_dir]
    obtain ⟨kinds, next⟩ := harmStep_spec N.f (code := digit (number N.walk) i) (d := d) (by omega) (by omega) (rowAt N row i)
    --> kinds : (rowAt N row i % 65536 + harmStep (64 * ↑N.f + digit (number N.walk) i)) / 262144 = digit (number N.walk) i / 6
    --> next : ∀ (q : Pt), IsRow (rowAt N row i) (q + step d) → IsRow (rowAt N row i % 65536 + harmStep (64 * ↑N.f + digit (number N.walk) i)) q
    replace hi := next (p - T) (add_sub_right_comm p .. ▸ hi)
    --> hi : IsRow (rowAt N row i % 65536 + harmStep (64 * ↑N.f + digit (number N.walk) i)) (p - T)
    rw [← rowAt] at hi kinds
    --> kinds : rowAt N row i.succ / 262144 = digit (number N.walk) i / 6
    --> hi : IsRow (rowAt N row i.succ) (p - T)
    grw [walkHarm_push hi tip (by omega) codes,
      ← ih (i := i + 1) h.pop (by rw [div_pow_add, hw, pow_one, number_push_div h]) hi tip (by rwa [add_right_comm]),
      harmSum, harmSum, sum_range_succ _ (i + 1)]
    --> ⊢ walkHarm N T e w + 4096 * rowHarm (rowAt N row i.succ) ↑e + 4096 * ∑ a ∈ range (i + 1), rowHarm (rowAt N row a) ↑e ≤ walkHarm N T e w + 4096 * (∑ x ∈ range (i + 1), rowHarm (rowAt N row x) ↑e + rowHarm (rowAt N row (i + 1)) ↑e)
    linarith
#pace walkHarm_le
theorem harmLane_add {a' b' : ℕ} (h : ∀ e < 6, harmLane a b e + harmLane a' b' e < 2097152) :
    ∀ e < 6, harmLane (a + a') (b + b') e = harmLane a b e + harmLane a' b' e := by
  simp only [harmLane.eq, pow_mul' 2, Nat.reducePow] at h ⊢
  --> h : ∀ e < 6, (if e < 3 then a else b) / 2097152 ^ (e % 3) % 2097152 + (if e < 3 then a' else b') / 2097152 ^ (e % 3) % 2097152 < 2097152
  --> ⊢ ∀ e < 6, (if e < 3 then a + a' else b + b') / 2097152 ^ (e % 3) % 2097152 = (if e < 3 then a else b) / 2097152 ^ (e % 3) % 2097152 + (if e < 3 then a' else b') / 2097152 ^ (e % 3) % 2097152
  generalize 2097152 = base at h ⊢
  --> base : ℕ
  --> h : ∀ e < 6, (if e < 3 then a else b) / base ^ (e % 3) % base + (if e < 3 then a' else b') / base ^ (e % 3) % base < base
  --> ⊢ ∀ e < 6, (if e < 3 then a + a' else b + b') / base ^ (e % 3) % base = (if e < 3 then a else b) / base ^ (e % 3) % base + (if e < 3 then a' else b') / base ^ (e % 3) % base
  simp only [Nat.forall_lt_succ_right] at h ⊢
  simp [sq, ← Nat.div_div_eq_div_mul] at h ⊢
  --> h : ((((a % base + a' % base < base ∧ a / base % base + a' / base % base < base) ∧ a / base / base % base + a' / base / base % base < base) ∧ b % base + b' % base < base) ∧ b / base % base + b' / base % base < base) ∧ b / base / base % base + b' / base / base % base < base
  --> ⊢ (((((a + a') % base = a % base + a' % base ∧ (a + a') / base % base = a / base % base + a' / base % base) ∧ (a + a') / base / base % base = a / base / base % base + a' / base / base % base) ∧ (b + b') % base = b % base + b' % base) ∧ (b + b') / base % base = b / base % base + b' / base % base) ∧ (b + b') / base / base % base = b / base / base % base + b' / base / base % base
  simp only [Nat.add_div_eq_of_add_mod_lt, Nat.add_mod_of_add_mod_lt, h, and_self]
#pace harmLane_add
theorem harmLane_total (h : row < 2883584) (hi : i ≤ 80) :
    ∀ e < 6, harmLane (harmTotal N row 0 i) (harmTotal N row 1 i) e = harmSum N row e i := by
  induction i with
  --> hi : 0 ≤ 80  ⊢ ∀ e < 6, harmLane (harmTotal N row 0 0) (harmTotal N row 1 0) e = harmSum N row e 0
  | zero => simp [harmTotal, harmSum, rowHarm]
  | succ i ih =>
    --> ih : i ≤ 80 → ∀ e < 6, harmLane (harmTotal N row 0 i) (harmTotal N row 1 i) e = harmSum N row e i
    --> hi : i + 1 ≤ 80
    --> ⊢ ∀ e < 6, harmLane (harmTotal N row 0 (i + 1)) (harmTotal N row 1 (i + 1)) e = harmSum N row e (i + 1)
    specialize ih (by omega)
    --> ih : ∀ e < 6, harmLane (harmTotal N row 0 i) (harmTotal N row 1 i) e = harmSum N row e i
    simp only [harmTotal, harmSum, sum_range_succ _ (i + 1), add_zero] at ih ⊢
    --> ih : ∀ e < 6, harmLane (∑ x ∈ range (i + 1), harmRows (rowAt N row x)) (∑ a ∈ range (i + 1), harmRows (rowAt N row a + 1)) e = ∑ a ∈ range (i + 1), rowHarm (rowAt N row a) e
    --> ⊢ ∀ e < 6, harmLane (∑ x ∈ range (i + 1), harmRows (rowAt N row x) + harmRows (rowAt N row (i + 1))) (∑ a ∈ range (i + 1), harmRows (rowAt N row a + 1) + harmRows (rowAt N row (i + 1) + 1)) e = ∑ a ∈ range (i + 1), rowHarm (rowAt N row a) e + rowHarm (rowAt N row (i + 1)) e
    refine fun e he => (harmLane_add (fun e he => ?_) e he).trans (by rw [ih e he, ← rowHarm])
    --> he✝ : e✝ < 6;  e : ℕ;  he : e < 6
    --> ⊢ harmLane (∑ x ∈ range (i + 1), harmRows (rowAt N row x)) (∑ a ∈ range (i + 1), harmRows (rowAt N row a + 1)) e + harmLane (harmRows (rowAt N row (i + 1))) (harmRows (rowAt N row (i + 1) + 1)) e < 2097152
    have small (a) : rowHarm (rowAt N row a) e ≤ 4096 :=
      holds_iff.1 ((harmRowOk.eq _).symm.trans ((checked% N.facts harmRowOk) _ (rowAt_lt h a))) e he
    grw [ih e he, ← rowHarm, small, small, sum_const, card_range, smul_eq_mul, hi]
    --> ⊢ 80 * 4096 + 4096 < 2097152
    decide
#pace harmLane_total
theorem le_max_six (f : ℕ → ℕ) (h : i < 6) : f i ≤ f 0 ⊔ f 1 ⊔ f 2 ⊔ f 3 ⊔ f 4 ⊔ f 5 := by
  have := le_refl (f 0 ⊔ f 1 ⊔ f 2 ⊔ f 3 ⊔ f 4 ⊔ f 5)
  --> this : max (max (max (max (max (f 0) (f 1)) (f 2)) (f 3)) (f 4)) (f 5) ≤ max (max (max (max (max (f 0) (f 1)) (f 2)) (f 3)) (f 4)) (f 5)
  simp only [Nat.max_le] at this
  --> this : ((((f 0 ≤ … ∧ f 1 ≤ …) ∧ f 2 ≤ max (max (max (max (max (f 0) (f 1)) (f 2)) (f 3)) (f 4)) (f 5)) ∧ f 3 ≤ max (max (max (max (max (f 0) (f 1)) (f 2)) (f 3)) (f 4)) (f 5)) ∧ f 4 ≤ max (max (max (max (max (f 0) (f 1)) (f 2)) (f 3)) (f 4)) (f 5)) ∧ f 5 ≤ max (max (max (max (max (f 0) (f 1)) (f 2)) (f 3)) (f 4)) (f 5)
  interval_cases i <;> simp only [this]
#pace le_max_six
theorem le_scanHarm (he : e ∈ maskSet m) (row n : ℕ) (hi : i + 20 * n = 60) : letI l a := limb (number N.walk) (i + a)
    ∃ last ≤ 80, number N.walk / 64 ^ last = 0 ∧ harmLane (harmTotal N row 0 last) (harmTotal N row 1 last) e ≤
      scanHarm n N.f m (rowAt N row i) (harmTotal N row 0 i) (harmTotal N row 1 i) (l 0) (l 10) (l 20) (l 30) (l 40) (l 50) (l 60) := by
  induction n using Nat.strong_induction_on generalizing i with | _ n ih
  have add (word i) : harmTotal N row word i + harmRows (rowAt N row (i + 1) + word) = harmTotal N row word (i + 1) := by
    rw [harmTotal, harmTotal, sum_range_succ _ (i + 1)]
  have add' (i) := Nat.add_zero (rowAt N row (i + 1)) ▸ add 0 i
  --> add' : ∀ (i : ℕ), harmTotal N row 0 i + harmRows (rowAt N row (i + 1)) = harmTotal N row 0 (i + 1)
  have next (i) : rowAt N row i % 65536 + harmStep (64 * N.f + digit (number N.walk) i) = rowAt N row (i + 1) := by rw [rowAt]
  rewrite [scanHarm.eq]
  simp -implicitDefEqProofs only [limb_digits, add_zero, add_assoc i, Nat.reduceAdd, next, add, add']
  split_ifs with done
  --> done : n = 0 ∨ limb (number N.walk) (i + 20) = 0  ⊢ (long)
  · refine ⟨i + 20, by omega, done.elim (fun _ => N.number_div (by omega)) fun _ => N.short (i := i + 20) 0 (by omega), ?_⟩
    simpa only [mem_maskSet.1 he, one_mul, Nat.reducePow, Nat.div_one] using
      le_max_six (fun e => m / 2 ^ e % 2 * harmLane (harmTotal N row 0 (i + 20)) (harmTotal N row 1 (i + 20)) e) e.2
  --> done : ¬(n = 0 ∨ limb (number N.walk) (i + 20) = 0)
  --> ⊢ ∃ last ≤ 80, number N.walk / 64 ^ last = 0 ∧ … ≤ scanHarm (n - 1) (↑N.f) m (rowAt N row (i + 20)) (harmTotal N row 0 (i + 20)) (harmTotal N row 1 (i + 20)) (limb (number N.walk) (i + 20)) (limb (number N.walk) (i + 30)) (limb (number N.walk) (i + 40)) (limb (number N.walk) (i + 50)) (limb (number N.walk) (i + 60)) 0 0
  have empty (a) (h : 70 ≤ a) : limb (number N.walk) (i + a) = 0 := by rw [limb, N.number_div (by omega), Nat.zero_mod]
  simpa only [add_assoc, Nat.reduceAdd, empty 70 le_rfl, empty 80 (by decide)] using @ih (n - 1) (by omega) (i + 20) (by omega)
#pace le_scanHarm
theorem form_le_scanHarm (cycles : N.cycles = 1) (he : e ∈ maskSet m) (start : IsRow row (0 - T) ∧ row / 262144 = N.kind + 5) :
    letI l := limb (number N.walk)
    form (harmAt e) (labels N) T ≤ 4096 * scanHarm 3 N.f m row (harmRows row) (harmRows (row + 1)) (l 0) (l 10) (l 20) (l 30) (l 40) (l 50) (l 60) := by
  have kind := N.kind_lt
  --> kind : N.kind < 5
  obtain ⟨last, le, done, scan⟩ := le_scanHarm (N := N) (i := 0) he row 3 rfl
  --> last : ℕ;  le : last ≤ 80;  done : number N.walk / 64 ^ last = 0
  rw [harmLane_total (by omega) le e e.2] at scan
  --> scan : harmSum N row (↑e) last ≤ scanHarm 3 (↑N.f) m (rowAt N row 0) (harmTotal N row 0 0) (harmTotal N row 1 0) ((fun a => limb (number N.walk) (0 + a)) 0) ((fun a => limb (number N.walk) (0 + a)) 10) ((fun a => limb (number N.walk) (0 + a)) 20) ((fun a => limb (number N.walk) (0 + a)) 30) ((fun a => limb (number N.walk) (0 + a)) 40) ((fun a => limb (number N.walk) (0 + a)) 50) ((fun a => limb (number N.walk) (0 + a)) 60)
  simp only [harmTotal, zero_add, sum_range_one, rowAt, add_zero] at scan
  --> scan : harmSum N row (↑e) last ≤ scanHarm 3 (↑N.f) m row (harmRows row) (harmRows (row + 1)) (limb (number N.walk) 0) (limb (number N.walk) 10) (limb (number N.walk) 20) (limb (number N.walk) 30) (limb (number N.walk) 40) (limb (number N.walk) 50) (limb (number N.walk) 60)
  have length : N.walk.length < last + 1 := (Nat.pow_lt_pow_iff_right (a := 64) (by decide)).1 <| by
    --> ⊢ 64 ^ N.walk.length < 64 ^ (last + 1)
    have := number_bounds N.legal
    --> this : number N.walk < 64 ^ N.walk.length ∧ 64 ^ N.walk.length ≤ 64 * number N.walk + 1
    have := Nat.lt_of_div_eq_zero (by positivity) done
    --> this : number N.walk < 64 ^ last
    omega
  grw [← scan, ← walkHarm_le (i := 0) N.legal (by simp) start.1 (by simp) (by omega), harmSum, sum_range_one, rowAt,
    ← walkHarm_push (κ := .vac) (d := 0) start.1 (by simp) start.2 ⟨kind, .inl rfl⟩]
  --> ⊢ form (harmAt e) (labels N) T ≤ walkHarm N T e (N.walk.push Kind.vac 0)
  refine sum_le_sum fun p _ => le_of_eq (congrArg _ ?_)
  --> p : Pt;  x✝ : p ∈ (labels N).support
  --> ⊢ (labels N) p = siteClass 1 (kindCode ((N.walk.push Kind.vac 0).kindAt (N.frame.pt p)))
  by_cases tip : p = 0
  --> tip : p = 0
  · simp [tip, labels_zero, siteClass.eq]
  --> tip : ¬p = 0
  · rw [labels_of_ne N tip, cycles, Walk.kindAt, if_neg (by simpa using N.frame.pt_inj.not.2 tip)]
#pace form_le_scanHarm
theorem scanWorth_spec {s : State} (h : Rep N s) (he : e ∈ maskSet (s.search / 16777216 % 64)) :
    ∃ n ≤ support N.cycles (labels N) (targetOf s.search) e, scanWorth s.head s.search s.w0 s.w1 s.w2 s.w3 s.w4 s.w5 s.w6 = endWorth n := by
  simp only [scanWorth.eq, h.fields, h.limbs, ← Node.cycles.eq_1]
  refine ⟨_, supportLeft_anti fun cycles => form_le_scanHarm (cycles_eq_one N cycles) he ?_, rfl⟩
  --> cycles : N.cycles ≠ 0
  --> ⊢ IsRow (((511 - s.search % 256) * 2 + (511 - s.search / 256 % 256) * 62 + (511 - s.search / 65536 % 256) * 1922 + 55584) % 65536 + ((N.kind + 5) * 262144 + 65536)) (0 - targetOf s.search) ∧ (((511 - s.search % 256) * 2 + (511 - s.search / 256 % 256) * 62 + (511 - s.search / 65536 % 256) * 1922 + 55584) % 65536 + ((N.kind + 5) * 262144 + 65536)) / 262144 = N.kind + 5
  simp only [IsRow, targetOf, zero_sub, Prod.neg_mk]
  --> ⊢ ↑… % 65536 = 2 * (14895 + -(↑(s.search % 256) - 128) + 31 * -(↑(s.search / 256 % 256) - 128) + 961 * -(↑(s.search / 65536 % 256) - 128)) % 65536 ∧ …
  constructor <;> omega
#pace scanWorth_spec
end Apriori
end
end
section
namespace Apriori
open Model Word Numerics Finset
variable {N : Node} {s j w : ℕ} {e : Dir}
theorem targetKey_spec (s : ℕ) : letI key := targetKey (s % 256) + targetKey (256 + s / 256 % 256) + targetKey (512 + s / 65536 % 256)
    letI q := -targetOf s
    key % 1024 = norm1 q ∧ key / 1024 = boxed 7 q.1 * 64 + boxed 7 q.2.1 * 960 + boxed 7 q.2.2 * 14400 := by
  have axis (a x : ℕ) : letI y : ℤ := -((x % 256 : ℕ) - 128)
      targetKey (256 * a + x % 256) = y.natAbs + boxed 7 y * (64 * 15 ^ a) * 1024 ∧ y.natAbs ≤ 128 := by
    rw [targetKey.eq, axisKey.eq, Nat.mul_add_mod, Nat.mod_mod, boxed, show (256 * a + x % 256) / 256 = a by omega]
    --> ⊢ x % 256 - 128 + (128 - x % 256) + min (135 - x % 256) 14 * (64 * 15 ^ a) * 1024 = (-(↑(x % 256) - 128)).natAbs + min (-(↑(x % 256) - 128) + ↑7).toNat (2 * 7) * (64 * 15 ^ a) * 1024 ∧ (-(↑(x % 256) - 128)).natAbs ≤ 128
    exact ⟨congrArg₂ (· + · * _ * _) (by omega) (by omega), by omega⟩
  have := And.intro (axis 0 s) (And.intro (axis 1 (s / 256)) (axis 2 (s / 65536)))
  simp only [targetOf, Prod.neg_mk, norm1, Nat.reduceMul, Nat.reducePow, zero_add] at this ⊢
  --> ⊢ … = (-(↑(s % 256) - 128)).natAbs + (-(↑(s / 256 % 256) - 128)).natAbs + (-(↑(s / 65536 % 256) - 128)).natAbs ∧ … = boxed 7 (-(↑(s % 256) - 128)) * 64 + boxed 7 (-(↑(s / 256 % 256) - 128)) * 960 + boxed 7 (-(↑(s / 65536 % 256) - 128)) * 14400
  generalize Int.natAbs = size at this
  --> size : ℤ → ℕ
  --> ⊢ … = size (-(↑(s % 256) - 128)) + size (-(↑(s / 256 % 256) - 128)) + size (-(↑(s / 65536 % 256) - 128)) ∧ …
  constructor <;> omega
#pace targetKey_spec
theorem not_fits_slack (h : N.Valid s) (low : Bool) : letI σ := (N.search s j).push low
    slackOf s σ.nMax < 4 → ¬σ.Fits (norm1 (-targetOf s) + 2 * slackOf s σ.nMax - 1) := by
  have near : norm1 (-targetOf s) ≤ 70 := by
    by_cases fresh : s / 4294967296 % 256 = 0
    --> fresh : s / 4294967296 % 256 = 0
    exacts [by simp [h.target_zero fresh], norm1_neg _ ▸ N.norm1_le (by simp [h.target_vac fresh])]
  have short := h.moves_le.trans N.length_le
  --> short : s / 4294967296 % 256 ≤ 70
  rw [Search.Fits, slackOf, Search.push_moves, show (N.search s j).moves = s / 4294967296 % 256 from rfl]
  --> ⊢ min ((((N.search s j).push low).nMax + 2 - (s / 4294967296 % 256 + norm1 (-targetOf s))) / 2) 4 < 4 → ¬min (s / 4294967296 % 256 + 1 + (norm1 (-targetOf s) + 2 * min ((((N.search s j).push low).nMax + 2 - (s / 4294967296 % 256 + norm1 (-targetOf s))) / 2) 4 - 1)) 255 ≤ ((N.search s j).push low).nMax
  omega
#pace not_fits_slack
theorem slotRow_eq (s : ℕ) (hj : j < 5) : letI q := -targetOf s
    slotRow s (pattern N) (pattern N / 2 ^ (5 + j) % 2) = hitRows (hitIndex (if s / 4294967296 % 256 = 0 then 216000 + pattern N
      else boxed 7 q.1 * 64 + boxed 7 q.2.1 * 960 + boxed 7 q.2.2 * 14400 + s / 16777216 % 64)
        (slackOf s ((N.search s j).push (N.inst.low (0 + step (toDir j)))).nMax)) := by
  have low : pattern N / 2 ^ (5 + j) % 2 = N.lowBit (toDir j) := by
    rw [← (N.slots_fields.2 j hj).2.2, pattern]
    --> ⊢ N.slots / 33554432 % 1024 / 2 ^ (5 + j) % 2 = N.slots / 2 ^ (30 + j) % 2
    interval_cases j <;> omega
  simp only [slotRow.eq, targetKey_spec, ← slackOf.eq_1, low]
  rw [Nat.mod_eq_of_lt (b := 262144)]
  · by_cases h : N.Low (step (toDir j)) <;> simp [Node.lowBit, Node.search, h, -Frame.pt_step]
  --> ⊢ … < 262144
  have lt (q : Pt) := And.intro (boxed_lt 7 q.1) (And.intro (boxed_lt 7 q.2.1) (boxed_lt 7 q.2.2))
  --> lt : ∀ (q : Pt), boxed 7 q.1 < 2 * 7 + 1 ∧ boxed 7 q.2.1 < 2 * 7 + 1 ∧ boxed 7 q.2.2 < 2 * 7 + 1
  specialize lt (-targetOf s)
  --> lt : boxed 7 (-targetOf s).1 < 2 * 7 + 1 ∧ boxed 7 (-targetOf s).2.1 < 2 * 7 + 1 ∧ boxed 7 (-targetOf s).2.2 < 2 * 7 + 1
  unfold pattern
  --> ⊢ (if s / 4294967296 % 256 = 0 then 216000 + N.slots / 33554432 % 1024 else …) < 262144
  split <;> omega
#pace slotRow_eq
theorem slotLane_eq (h : N.Valid s) (hj : j < 5) : letI q := -targetOf s; letI d := toDir j
    letI slack := slackOf s ((N.search s j).push (N.inst.low (0 + step d))).nMax
    slotLane N s j = atSpot 6 hitLane (q + step d) (endsOf s N.slots j) d (atSpot 7 (nextLevel 7) q slack d) ∧
      (s / 4294967296 % 256 = 0 → slotLane N s j % 2 = 0) := by
  have next := (nextSpot_eq (-targetOf s) (toDir j) 6).1
  --> next : (fun n p => nextCoordinate 6 0 (boxed (6 + 1) (-targetOf s).1) n = boxed 6 p.1 ∧ nextCoordinate 6 1 (boxed (6 + 1) (-targetOf s).2.1) n = boxed 6 p.2.1 ∧ nextCoordinate 6 2 (boxed (6 + 1) (-targetOf s).2.2) n = boxed 6 p.2.2) (↑(toDir j)) (-targetOf s + step (toDir j))
  have lt (limit) : slackOf s limit < 5 := Nat.lt_succ_of_le (min_le_right ..)
  rw [slotLane, slotRow_eq s hj, atSpot, ← next.1, ← next.2.1, ← next.2.2, val_toDir (by omega), endsOf]
  split_ifs with fresh
  --> fresh : s / 4294967296 % 256 = 0  ⊢ (long)
  · have ok := (checked% N.facts firstRowOk) (pattern N) (Nat.mod_lt _ (by decide))
    --> ok : ∀ j < 5, ∀ j_1 < 5, firstRowOk (pattern N) j j_1 = 1  ⊢ (long)
    simp only [firstRowOk.eq, holds_iff] at ok
    --> ok : ∀ j < 5, ∀ j_1 < 5, hitRows (hitIndex (216000 + pattern N) j) / 4096 ^ j_1 % 4096 = hitLane (nextCoordinate 6 0 7 j_1) (nextCoordinate 6 1 7 j_1) (nextCoordinate 6 2 7 j_1) (firstEnds (8 * pattern N + j_1) % 64) j_1 (nextLevel 7 7 7 7 j j_1) ∧ hitRows (hitIndex (216000 + pattern N) j) / 4096 ^ j_1 % 4096 % 2 = 0
    --> ⊢ (long)
    rw [h.target_zero fresh, Nat.mod_eq_of_lt (a := j) (by omega)]
    exact (ok _ (lt _) j hj).imp_right fun even _ => even
  --> fresh : ¬s / 4294967296 % 256 = 0  ⊢ (long)
  · have ok := at_spot (-targetOf s) 7 (checked% N.facts hitRowOk) (s / 16777216 % 64) (Nat.mod_lt _ (by decide))
    --> ok : ∀ j < 5, ∀ j_1 < 5, hitRowOk (boxed 7 (-targetOf s).1) (boxed 7 (-targetOf s).2.1) (boxed 7 (-targetOf s).2.2) (s / 16777216 % 64) j j_1 = 1
    --> ⊢ (long)
    simp only [hitRowOk.eq, holds_iff] at ok
    exact ⟨ok _ (lt _) j hj, (absurd · fresh)⟩
#pace slotLane_eq
theorem Gj_le_lane (h : N.Valid s) (hj : j < 5) (worth : Worth N s j w) : letI lane := slotLane N s j
    N.Gj s j ≤ ((lane % 2 : ℕ) * (slotClosing N j / 256) + lane / 1024 * (slotSpread N j / 256) * (w / 256)) * N.xk 5 j := by
  have := N.xk_nonneg 5 j
  --> this : 0 ≤ N.xk 5 j
  by_cases std : N.slot j = 0
  swap; /-> std : ¬N.slot j = 0 -/ exact (N.Gj_not_std s std).trans_le (by positivity)
  --> std : N.slot j = 0
  obtain ⟨live, cls, -⟩ := open_slot N (j := j) (by omega)
  --> live : (emptied N).edge 0 (toDir j) = Link.live
  --> cls : (labels N) (0 + step (toDir j)) = siteClass N.cycles (N.slot j)
  have site := ((labelled N).inClass _).std.2 (cls.trans (by simp [std, siteClass.eq]))
  --> site : (emptied N).w (0 + step (toDir j)) = Wt.std
  have target : labels N (targetOf s) = 3 := by
    by_cases zero : targetOf s = 0
    --> zero : targetOf s = 0
    exacts [zero ▸ labels_zero N, by simp [labels_of_ne N zero, h.target_vac (mt h.target_zero zero), siteClass.eq]]
  have seek := (labelled N).seek (s := N.search s j) (d := toDir j) (r := 7) (add_neg_cancel (targetOf s)).symm target
    ((if_neg (add_step_ne 0 _)).symm.trans site) (not_fits_slack h (N.inst.low (0 + step (toDir j)))) (by decide)
  --> seek : Seek N.cycles (labels N) (N.inst.set 0 Wt.vac) ((N.search s j).push (N.inst.low (0 + step (toDir j)))) (0 + step (toDir j)) (-targetOf s + step (toDir j)) (toDir j) (atSpot 7 (nextLevel 7) (-targetOf s) (slackOf s ((N.search s j).push (N.inst.low (0 + step (toDir j)))).nMax) ↑(toDir j))
  obtain ⟨n, le, spread, closing, -⟩ := reciprocals_spec N hj std
  --> n : ℕ;  le : n ≤ support N.cycles (labels N) 0 (toDir j)
  --> spread : slotSpread N j = 1048576 / (6144 + n) + 1
  --> closing : slotClosing N j = 1048576 / (4096 + n) + 1
  grw [spread, closing, ← le_reciprocal (n := 4096 + n) (x := 1 + n / 4096) (by omega) (by push_cast; /-> ⊢ (4096 + ↑n) / 4096 ≤ 1 + ↑n / 4096 -/ linarith),
    ← le_reciprocal (n := 6144 + n) (x := 3 / 2 + n / 4096) (by omega) (by push_cast; linarith)]
  --> ⊢ N.Gj s j ≤ (↑(slotLane N s j % 2) * (1 / (1 + ↑n / 4096)) + ↑(slotLane N s j) / 1024 * (1 / (3 / 2 + ↑n / 4096)) * (↑w / 256)) * N.xk 5 j
  rw [(slotLane_eq h hj).1, ← N.inst_Gj, Inst.Gj, if_pos (by exact live), ← xv_emptied, Inst.xv_live live, Inst.set_set]
  exact seek.G_le (by rwa [val_toDir (by omega)]) (by unfold endsOf; split <;> exact Nat.mod_lt _ (by decide)) rfl (fun e he _ => worth std e he)
    (by grw [le, ((labelled N).supported (labels_zero N) site).1]) (le.trans supportLeft_le)
#pace Gj_le_lane
theorem first_end (hj : j < 5) (cycles : N.cycles ≠ 0) (he : e ∈ maskSet (firstEnds (8 * pattern N + j) % 64)) : e.val < 5 ∧ N.slot e = 0 := by
  have ok := (checked% N.facts firstEndsOk) (pattern N) (Nat.mod_lt _ (by decide)) j hj e e.2
  --> ok : firstEndsOk (pattern N) j ↑e = 1
  simp only [firstEndsOk.eq, holds_iff, bitOf.eq, mem_maskSet.1 he, one_ne_zero, if_false_left, not_or] at ok
  --> ok : (¬↑e = 5 ∧ ¬↑e = j ∧ ¬pattern N / 2 ^ ↑e % 2 = 1) ∧ (pattern N / 2 ^ j % 2 = 1 ∨ 1 + firstEnds (8 * pattern N + ↑e) % 64 / 2 ^ j % 2 = 1)
  have lt : e.val < 5 := by omega
  have unused : N.usedBit (toDir e) = 0 := by
    have bit := ok.1.2.2
    --> bit : ¬pattern N / 2 ^ ↑e % 2 = 1
    rw [← (N.slots_fields.2 _ lt).2.1]
    --> ⊢ N.slots / 2 ^ (25 + ↑e) % 2 = 0
    unfold pattern at bit
    --> bit : ¬N.slots / 33554432 % 1024 / 2 ^ ↑e % 2 = 1
    clear ok
    interval_cases e.val <;> omega
  have std : N.walk.kindAt (N.walk.tip + step (N.dir e)) = .std := by simpa [Node.usedBit, kindCode_spec, Node.kindAt, Node.dir] using unused
  refine ⟨lt, (kindCode_spec _).1.2 (Stage.slotAt_eq_std.2 ⟨fun cut => ?_, Stage.not_soft ?_, std⟩)⟩
  --> cut : N.walk.Deleted N.walk.tip (N.dir ↑e)  ⊢ False
  · exact add_step_ne _ _ (N.legal.eq_tip_of_deleted (Walk.deleted_opp.2 cut) std)
  --> ⊢ N.S.nMax ≠ 0
  · simpa [binCut_spec _ N.stage_lt, Node.cycles, Nat.one_le_iff_ne_zero] using cycles
#pace first_end
theorem worth_fresh (h : N.Valid s) (hj : j < 5) (fresh : s / 4294967296 % 256 = 0) :
    Worth N s j (atHighs N (· ⊔ · ⊔ · ⊔ · ⊔ ·) / 562949953421312) := by
  intro std e he
  --> std : N.slot j = 0;  e : Dir;  he : e ∈ maskSet (endsOf s N.slots j)
  --> ⊢ 1 / weight (support N.cycles (labels N) (targetOf s) e - lastHarm) ≤ ↑… / 256
  rw [endsOf, if_pos fresh, Nat.mod_eq_of_lt (a := j) (by omega)] at he
  --> he : e ∈ maskSet (firstEnds (8 * (N.slots / 33554432 % 1024) + j) % 64)
  obtain ⟨i, hi, std, least⟩ : ∃ i < 5, N.slot i = 0 ∧ support N.cycles (labels N) 0 (toDir i) ≤ support N.cycles (labels N) 0 e := by
    by_cases wall : N.cycles = 0
    --> wall : N.cycles = 0
    exacts [⟨j, hj, std, supportLeft_anti (absurd wall)⟩, ⟨e, by simp [first_end hj wall he]⟩]
  obtain ⟨n, le, -, -, worth⟩ := reciprocals_spec N hi std
  --> n : ℕ;  le : n ≤ support N.cycles (labels N) 0 (toDir i);  worth : slotWorth N i = endWorth n
  have largest : highEntry N i ≤ atHighs N (· ⊔ · ⊔ · ⊔ · ⊔ ·) := by
    simpa only [hi, Nat.reduceLT, ↓reduceIte, Nat.max_zero] using le_max_six (fun i => if i < 5 then highEntry N i else 0) (Nat.lt_succ_of_lt hi)
  grw [h.target_zero fresh, le_endWorth (le.trans least), ← worth, slotWorth, largest]
#pace worth_fresh
theorem worth_spec {s : State} (h : Rep N s) (hj : j < 5) (tight : ℕ) : Worth N s.search j (worth N s tight) := by
  simp only [worth, atHighs, searchWorth.eq]
  --> ⊢ Worth N s.search j (if tight ≠ 0 ∧ s.search / 4294967296 % 256 ≠ 0 ∧ s.search / 4294967296 % 256 + 2 < s.search / 72057594037927936 then scanWorth s.head s.search s.w0 s.w1 s.w2 s.w3 s.w4 s.w5 s.w6 else if s.search / 4294967296 % 256 = 0 then max (max (max (max (highEntry N 0) (highEntry N 1)) (highEntry N 2)) (highEntry N 3)) (highEntry N 4) / 562949953421312 else 256)
  split_ifs with scan fresh
  --> scan : tight ≠ 0 ∧ s.search / 4294967296 % 256 ≠ 0 ∧ s.search / 4294967296 % 256 + 2 < s.search / 72057594037927936
  --> ⊢ Worth N s.search j (scanWorth s.head s.search s.w0 s.w1 s.w2 s.w3 s.w4 s.w5 s.w6)
  · intro _ e he
    --> a✝ : N.slot j = 0;  e : Dir;  he : e ∈ maskSet (endsOf s.search N.slots j)
    --> ⊢ 1 / weight (support N.cycles (labels N) (targetOf s.search) e - lastHarm) ≤ ↑… / 256
    rw [endsOf, if_neg scan.2.1] at he
    --> he : e ∈ maskSet (s.search / 16777216 % 64)
    obtain ⟨n, le, worth⟩ := scanWorth_spec h he
    --> n : ℕ;  le : n ≤ support N.cycles (labels N) (targetOf s.search) e
    --> worth : scanWorth s.head s.search s.w0 s.w1 s.w2 s.w3 s.w4 s.w5 s.w6 = endWorth n
    exact worth ▸ le_endWorth le
  --> scan : ¬(tight ≠ 0 ∧ s.search / 4294967296 % 256 ≠ 0 ∧ s.search / 4294967296 % 256 + 2 < s.search / 72057594037927936)
  --> fresh : s.search / 4294967296 % 256 = 0  ⊢ Worth N s.search j (… / 562949953421312)
  · exact worth_fresh h.toValid hj fresh
  --> scan : ¬(tight ≠ 0 ∧ s.search / 4294967296 % 256 ≠ 0 ∧ s.search / 4294967296 % 256 + 2 < s.search / 72057594037927936)
  --> fresh : ¬s.search / 4294967296 % 256 = 0  ⊢ Worth N s.search j 256
  · exact fun _ _ _ => (one_div_le_one_div_of_le one_pos (one_le_weight _)).trans (by norm_num)
#pace worth_spec
theorem freshLanes_eq (n : ℕ) (hj : j < 5) : freshLanes (n * 8192 + 8 * pattern N + j) % 65536 = slotLane N (freshSearch n) j := by
  have lt : pattern N < 1024 := Nat.mod_lt _ (by decide)
  generalize e : _ + j = i
  --> i : ℕ;  e : n * 8192 + 8 * pattern N + j = i  ⊢ freshLanes i % 65536 = slotLane N (freshSearch n) j
  have : i / 8192 = n ∧ i / 8 % 1024 = pattern N ∧ min (i % 8) 4 = j := by and_intros <;> omega
  simp only [freshLanes.eq, this, slotLane]
  --> ⊢ slotRow (freshSearch n) (pattern N) (pattern N / 2 ^ (5 + j) % 2) / 4096 ^ j % 4096 % 65536 = slotRow (freshSearch n) (pattern N) (pattern N / 2 ^ (5 + j) % 2) / 4096 ^ j % 4096
  exact Nat.mod_eq_of_lt ((Nat.mod_lt _ (by decide)).trans (by decide))
#pace freshLanes_eq
end Apriori
end
section
noncomputable section
namespace Apriori
open Model Word Numerics Finset
variable (N : Node)
theorem le_tHi : 1 / den N ≤ tHi N / 4096 := by
  have := base_pos N
  --> this : 0 < base N
  grw [tHi, ← le_div_succ, ← (div_le_iff₀' (by norm_num)).2 (vac_le_den N (j := 4) (by decide)).2]
  --> ⊢ 1 / (↑(base N + (others (outward N) 4 + outward N 4)) / 33554432) ≤ ↑137438953472 / ↑(base N + (others (outward N) 4 + outward N 4)) / 4096
  exact le_of_eq (by push_cast; /-> ⊢ 1 / ((↑(base N) + (↑(others (outward N) 4) + ↑(outward N 4))) / 33554432) = 137438953472 / (↑(base N) + (↑(others (outward N) 4) + ↑(outward N 4))) / 4096 -/ field)
#pace le_tHi
variable {j : ℕ} (hj : j < 5)
include hj
theorem lo_le (k : ℕ) : lo N j / 4096 ≤ N.xk k j := (low_spec N hj).1.xk N hj k
#pace lo_le
theorem le_hi (k : ℕ) : N.xk k j ≤ hi N j / 4096 := (high_spec N hj).1 k
#pace le_hi
theorem loY_le : loY N j / 4096 ≤ N.xk 5 j / (1 + 3 / 8 * N.xk 5 j) := by
  have := (low_spec N hj).2.2
  --> this : loY N j * (32768 + 3 * plain N j) ≤ 32768 * plain N j
  rify at this
  --> this : ↑(loY N j) * (32768 + 3 * ↑(plain N j)) ≤ 32768 * ↑(plain N j)
  grw [← damped_mono (by positivity) (xv_emptied N j ▸ (low_spec N hj).1.1), le_div_iff₀ (by positivity)]
  --> ⊢ ↑(loY N j) / 4096 * (1 + 3 / 8 * (↑(plain N j) / 4096)) ≤ ↑(plain N j) / 4096
  linarith
#pace loY_le
theorem le_hiY : N.xk 5 j / (1 + 3 / 8 * N.xk 5 j) ≤ hiY N j / 4096 := by
  have := (high_spec N hj).2.1
  --> this : 32768 * hi N j ≤ hiY N j * (32768 + 3 * hi N j)
  rify at this
  --> this : 32768 * ↑(hi N j) ≤ ↑(hiY N j) * (32768 + 3 * ↑(hi N j))
  grw [damped_mono (N.xk_nonneg ..) (le_hi N hj 5), div_le_iff₀ (by positivity)]
  --> ⊢ ↑(hi N j) / 4096 ≤ ↑(hiY N j) / 4096 * (1 + 3 / 8 * (↑(hi N j) / 4096))
  linarith
#pace le_hiY
theorem le_weightQ (_ : N.kind = 0) {k : ℕ} (_ : k < 8) :
    (N.mu k + N.L - N.xk 5 j) / den N ≤ tHi N / 4096 * (weightQ N j (stageMu (8 * N.stage + k)) / 4096) := by
  have bounds (i) (h : i ∈ (range 5).erase j) := rise_bounds N (mem_range.1 (mem_of_mem_erase h))
  --> bounds : ∀ i ∈ (range 5).erase j, 0 ≤ rise N i ∧ rise N i ≤ ↑(hi N i) ∧ rise N i ≤ ↑(width N i)
  have := le_largestRatio N (top := stageMu (8 * N.stage + k) + others (plain N) j) (r := 1) (width := others (width N) j)
    (trail_le_den N hj) (by positivity [base_pos N]) (sum_nonneg fun i h => (bounds i h).1)
    (by rw [others_eq hj, Nat.cast_sum]; /-> ⊢ ∑ i ∈ (range 5).erase j, rise N i ≤ ∑ x ∈ (range 5).erase j, ↑(width N x) -/ exact sum_le_sum fun i h => (bounds i h).2.2)
  --> this : (↑(stageMu (8 * N.stage + k) + others (plain N) j) + ↑1 * ∑ i ∈ (range 5).erase j, rise N i) / den N ≤ ↑(tHi N) / 4096 * ↑(largestRatio (stageMu (8 * N.stage + k) + others (plain N) j) 1 (base N + others (outward N) j + inward N j) (2 * w1 N + smallest (others (net N)) + net N j) (others (width N) j) (tHi N))
  grw [← mul_div_assoc, weightQ, ← this, N.L_eq, ← add_sum_erase _ _ (mem_range.2 hj)]
  --> ⊢ (N.mu k + (N.xk 5 j + ∑ x ∈ (range 5).erase j, N.xk 5 x) - N.xk 5 j) / den N ≤ (↑(stageMu (8 * N.stage + k) + others (plain N) j) + ↑1 * ∑ i ∈ (range 5).erase j, rise N i) / den N / 4096
  push_cast [others_eq hj, rise, sum_sub_distrib, ← mul_sum, Node.mu]
  --> ⊢ (↑(stageMu (8 * N.stage + k)) / 4096 + … - N.xk 5 j) / den N ≤ (↑(stageMu (8 * N.stage + k)) + ∑ x ∈ (range 5).erase j, ↑(plain N x) + 1 * (4096 * ∑ x ∈ (range 5).erase j, N.xk 5 x - ∑ x ∈ (range 5).erase j, ↑(plain N x))) / den N / 4096
  exact le_of_eq (by ring)
#pace le_weightQ
theorem le_weightV : (1 + 3 / 8 * N.xk 5 j) / den N ≤ tHi N / 4096 * (weightV N j / 32768) := by
  obtain ⟨low, high, -⟩ := rise_bounds N hj
  --> low : 0 ≤ rise N j;  high : rise N j ≤ ↑(hi N j)
  grw [← mul_div_assoc, weightV, ← le_largestRatio N (vac_le_den N hj).1 (by positivity [base_pos N]) low high, rise]
  --> ⊢ (1 + 3 / 8 * N.xk 5 j) / den N ≤ (↑(32768 + 3 * plain N j) + ↑3 * (4096 * N.xk 5 j - ↑(plain N j))) / den N / 32768
  exact le_of_eq (by push_cast; /-> ⊢ (1 + 3 / 8 * N.xk 5 j) / den N = (32768 + 3 * ↑(plain N j) + 3 * (4096 * N.xk 5 j - ↑(plain N j))) / den N / 32768 -/ ring)
#pace le_weightV
theorem hit_not_std (h : N.slot j ≠ 0) (s : State) (tight : ℕ) : hit N s tight j = 0 := by
  simp [hit, slotHit.eq, ← slotSpread.eq_1, ← slotClosing.eq_1, (high_spec N hj).2.2.resolve_left h]
#pace hit_not_std
theorem le_hit {s : State} (h : Rep N s) (tight : ℕ) : N.Gj s.search j ≤ hit N s tight j / 4096 * N.xk 5 j := by
  rw [hit, slotHit.eq, ← slotSpread, ← slotClosing, min_def]
  --> ⊢ N.Gj s.search j ≤ ↑(if slotLane N s.search j % 2 * 16 * slotClosing N j + (slotLane N s.search j * slotSpread N j * worth N s tight + 16383) / 16384 ≤ 4096 then slotLane N s.search j % 2 * 16 * slotClosing N j + (slotLane N s.search j * slotSpread N j * worth N s tight + 16383) / 16384 else 4096) / 4096 * N.xk 5 j
  split
  swap; /-> h✝ : ¬slotLane N s.search j % 2 * 16 * slotClosing N j + (slotLane N s.search j * slotSpread N j * worth N s tight + 16383) / 16384 ≤ 4096  ⊢ N.Gj s.search j ≤ ↑4096 / 4096 * N.xk 5 j -/ simpa using N.Gj_le_xk ..
  --> h✝ : slotLane N s.search j % 2 * 16 * slotClosing N j + (slotLane N s.search j * slotSpread N j * worth N s tight + 16383) / 16384 ≤ 4096
  --> ⊢ N.Gj s.search j ≤ ↑(… + …) / 4096 * N.xk 5 j
  have := N.xk_nonneg 5 j
  --> this : 0 ≤ N.xk 5 j
  grw [Gj_le_lane h.toValid hj (worth_spec h hj tight), Nat.cast_add, ← le_divideUp]
  --> ⊢ (↑(slotLane N s.search j % 2) * (↑(slotClosing N j) / 256) + ↑(slotLane N s.search j) / 1024 * (↑(slotSpread N j) / 256) * (↑(worth N s tight) / 256)) * N.xk 5 j ≤ (↑(slotLane N s.search j % 2 * 16 * slotClosing N j) + ↑(… * worth N s tight) / (↑16383 + 1)) / 4096 * N.xk 5 j
  exact le_of_eq (by push_cast; /-> ⊢ … = (↑(slotLane N s.search j % 2) * 16 * ↑(slotClosing N j) + ↑(slotLane N s.search j) * ↑(slotSpread N j) * ↑(worth N s tight) / (16383 + 1)) / 4096 * N.xk 5 j -/ ring)
#pace le_hit
omit hj in
theorem le_cHi {s : State} (h : Rep N s) : N.C ≤ cHi N / 4096 := by
  have fresh : freshOf s.head / 4294967296 % 256 = 0 := by
    simpa only [freshOf, h.stage, decide_eq_true_eq] using (freshSearch_spec _ N.stage_lt (s.head / 16384 % 4194304 < 1767532)).2.2.1
  obtain ⟨⟨valid, -, -⟩, -, total⟩ := h.fresh
  --> valid : N.Valid { head := s.head, search := freshOf s.head, w0 := s.w0, w1 := s.w1, w2 := s.w2, w3 := s.w3, w4 := s.w4, w5 := s.w5, w6 := s.w6 }.search
  --> total : ∑ j ∈ range 5, N.Gj (freshOf s.head) j = N.C
  simp only [freshOf, h.fields] at fresh valid total
  --> fresh : freshSearch (2 * N.stage + if place N.walk.tip < 1767532 then 0 else 1) / 4294967296 % 256 = 0
  --> valid : N.Valid (freshSearch (2 * N.stage + if place N.walk.tip < 1767532 then 0 else 1))
  --> total : ∑ x ∈ range 5, N.Gj (freshSearch (2 * N.stage + if place N.walk.tip < 1767532 then 0 else 1)) x = N.C
  have slot (j) (hj : j ∈ range 5) := have hj := mem_range.1 hj
    (Gj_le_lane valid hj (worth_fresh valid hj fresh)).trans (mul_le_mul_of_nonneg_left (le_hi N hj 5) (by positivity))
  have even (j) (hj : j < 5) := (slotLane_eq valid hj).2 fresh
  --> even : ∀ j < 5, slotLane N (freshSearch (2 * N.stage + if place N.walk.tip < 1767532 then 0 else 1)) j % 2 = 0
  have first (n) := freshLanes_eq (N := N) (j := 0) n (by decide)
  --> first : ∀ (n : ℕ), freshLanes (n * 8192 + 8 * pattern N + 0) % 65536 = slotLane N (freshSearch n) 0
  simp only [add_zero] at first
  --> first : ∀ (n : ℕ), freshLanes (n * 8192 + 8 * pattern N) % 65536 = slotLane N (freshSearch n) 0
  simp (disch := decide) only [cHi, atHighs, cycleBound.eq, first, freshLanes_eq, ← slotSpread.eq_1, ← hi.eq_1]
  grw [← total, sum_le_sum slot, ← le_divideUp _ 67108863]
  simp (disch := decide) only [sum_range_succ, sum_range_zero, even, Nat.cast_add, Nat.cast_mul]
  exact le_of_eq (by ring)
#pace le_cHi
end Apriori
end
end
section
noncomputable section
namespace Word
open Model Numerics Finset
namespace Node
variable {N : Node} {κ : Kind} {j : Fin 5} {s v m : ℕ} (move : N.CanMove κ j)
theorem child_pt (p : Pt) : (child move).frame.pt p = N.frame.pt ((turn j).pt p) := frameAt_next ..
#pace child_pt
theorem map_child (σ : Search) : σ.map (child move).frame = (σ.map (turn j)).map N.frame := by
  simp only [Search.map, child_pt, image_image]
  --> ⊢ { target := N.frame.pt ((turn j).pt σ.target), mask := image (child move).frame.dir σ.mask, moves := σ.moves, nMin := σ.nMin, nLow := σ.nLow, nMax := σ.nMax } = { target := N.frame.pt ((turn j).pt σ.target), mask := image (N.frame.dir ∘ (turn j).dir) σ.mask, moves := σ.moves, nMin := σ.nMin, nLow := σ.nLow, nMax := σ.nMax }
  congr 2
  --> ⊢ (child move).frame.dir = N.frame.dir ∘ (turn j).dir
  exact funext (next_spec _ _).2
#pace map_child
theorem G_eq (N : Node) (h : Closed s (searchOf s m)) (moves : s / 4294967296 % 256 ≠ 0) :
    N.G s = N.env.G N.walk ((searchOf s m).map N.frame) := by
  rw [G, Env.G_eq, N.sum_dir (N.env.Gj_not_std (by simp [N.slot_five])), w2_eq, h.closes, ← Search.closes_map _ _ N.frame,
    Frame.pt_zero]
  --> ⊢ N.walk.tipKind.w2 * (((searchOf s m).map N.frame).closes N.frame.origin + ∑ j ∈ range 5, N.Gj s j) / N.D = N.walk.tipKind.w2 * (((searchOf s m).map N.frame).closes N.walk.tip + ∑ j ∈ range 5, N.env.Gj N.walk ((searchOf s m).map N.frame) (N.dir j)) / N.env.D N.walk
  congr 4
  --> ⊢ (fun j => N.Gj s j) = fun j => N.env.Gj N.walk ((searchOf s m).map N.frame) (N.dir j)
  ext j
  --> j : ℕ  ⊢ N.Gj s j = N.env.Gj N.walk ((searchOf s m).map N.frame) (N.dir j)
  rw [Gj, search, endsOf, if_neg moves]
  --> ⊢ N.env.Gj N.walk ((searchOf s (s / 16777216 % 64)).map N.frame) (N.dir j) = …
  refine N.env.Gj_withMask (s := (searchOf s m).map N.frame) (N.frame.dir_bijective.2.forall.2 fun d std _ => ?_)
  --> d : Dir
  --> std : (N.walk.push Kind.vac (N.dir j)).kindAt (((searchOf s m).map N.frame).target + step (N.frame.dir d)) = Kind.std
  --> x✝ : (((searchOf s m).map N.frame).push (decide (Below (N.walk.tip + step (N.dir j))))).Near (N.walk.tip + step (N.dir j)) (N.frame.dir d) (decide (Below (((searchOf s m).map N.frame).target + step (N.frame.dir d))))
  --> ⊢ N.frame.dir d ∈ image N.frame.dir (searchOf s (s / 16777216 % 64)).mask ↔ N.frame.dir d ∈ ((searchOf s m).map N.frame).mask
  simp only [Search.map_mask, N.frame.dir_injective.mem_finset_image]
  --> ⊢ d ∈ (searchOf s (s / 16777216 % 64)).mask ↔ d ∈ (searchOf s m).mask
  refine h.mask d fun e => ?_
  --> e : (searchOf s m).target = -step d  ⊢ False
  rw [Search.map_target, ← Frame.pt_add_step, e] at std
  --> std : (N.walk.push Kind.vac (N.dir j)).kindAt (N.frame.pt (-step d + step d)) = Kind.std
  simp at std
#pace G_eq
theorem Valid.norm1_le (h : N.Valid s) : norm1 (targetOf s) ≤ 70 := by
  by_cases e : s / 4294967296 % 256 = 0
  --> e : s / 4294967296 % 256 = 0
  exacts [by simp [h.target_zero e], N.norm1_le (by simp [h.target_vac e])]
#pace Valid.norm1_le
theorem Valid.next (h : N.Valid s) (hv : N.Slots v) (move : N.CanMove .vac j) :
    (child move).Valid (nextSearch s v j) ∧ (child move).G (nextSearch s v j) = N.Gj s j := by
  obtain ⟨m, e, closed⟩ := nextSearch_spec h.norm1_le (h.moves_le.trans N.length_le) h.nMax_lt (hv.low' j.2)
  --> m : ℕ
  --> e : (searchOf (nextSearch s v ↑j) m).map (turn j) = (searchOf s (endsOf s v ↑j)).push (decide (N.Low (step (toDir ↑j))))
  --> closed : Closed (nextSearch s v ↑j) (searchOf (nextSearch s v ↑j) m)
  generalize nextSearch s v j = t at *
  --> t : ℕ
  --> e : (searchOf t m).map (turn j) = (searchOf s (endsOf s v ↑j)).push (decide (N.Low (step (toDir ↑j))))
  --> closed : Closed t (searchOf t m)  ⊢ (child move).Valid t ∧ (child move).G t = N.Gj s ↑j
  have moves : t / 4294967296 % 256 = s / 4294967296 % 256 + 1 := congrArg Search.moves e
  have target : (turn j).pt (targetOf t) = targetOf s := congrArg Search.target e
  refine ⟨⟨moves ▸ Nat.succ_le_succ h.moves_le, ?_, by omega, fun _ => ?_⟩, ?_⟩
  --> ⊢ t / 72057594037927936 < 256
  · refine (congrArg Search.nMax e).trans_lt ?_
    --> ⊢ ((searchOf s (endsOf s v ↑j)).push (decide (N.Low (step (toDir ↑j))))).nMax < 256
    have := h.nMax_lt
    --> this : s / 72057594037927936 < 256
    simp only [Search.push, searchOf]
    --> ⊢ (if decide (N.Low (step (toDir ↑j))) = true then min (s / 72057594037927936) (s / 281474976710656 % 256) else s / 72057594037927936) < 256
    split <;> omega
  --> x✝ : t / 4294967296 % 256 ≠ 0  ⊢ (child move).kindAt (targetOf t) = Kind.vac
  · rw [kindAt, child_pt, target]
    --> ⊢ (child move).walk.kindAt (N.frame.pt (targetOf s)) = Kind.vac
    exact ite_eq_left_iff.2 fun ne => h.target_vac fun e => ne (by simp [h.target_zero e])
  --> ⊢ (child move).G t = N.Gj s ↑j
  · rw [G_eq _ closed (by omega), map_child, e, hv.ends, Gj, N.env.Gj_open N.legal move.slot]
    --> ⊢ (child move).env.G (child move).walk (((searchOf s (endsOf s N.slots ↑j)).push (decide (N.Low (step (toDir ↑j))))).map N.frame) = N.env.G (N.walk.push Kind.vac (N.dir ↑j)) (((N.search s ↑j).map N.frame).push (decide (Below (N.walk.tip + step (N.dir ↑j)))))
    simp only [Low, Frame.pt_step]
    --> ⊢ (child move).env.G (child move).walk ((… (decide (Below (N.frame.origin + step (N.frame.dir (toDir ↑j)))))).map N.frame) = …
    rfl
#pace Valid.next
end Node
variable {N : Node} {s : State} {v kind searching : ℕ}
theorem Rep.child {κ j} (h : Rep N s) (hv : N.Slots v) (move : N.CanMove κ j) {extra}
    (valid : (N.child move).Valid (if searching = 0 then 8421504 else nextSearch s.search v j)) :
    Rep (N.child move) (s.push v (kindCode κ) j searching extra) := by
  have dir : frameDir (6 * N.f + j) = N.dir j := by rw [← (absDir_spec _ _).1, val_toDir (by omega)]
  refine ⟨by simpa only [Hint.pushed_search.eq], ?_, ?_⟩
  --> ⊢ ….head % 2 ^ 36 = (Node.child move).kind + ↑(Node.child move).f * 8 + (Node.child move).stage * 512 + place (Node.child move).walk.tip * 16384
  · have kind : N.slot j = (N.child move).kind := congrArg kindCode (Stage.tipKind_push move.slot _).symm
    simp only [Hint.pushed_at.eq, h.fields, dir, hv.slot' j.2, next_spec, place_add_step, kind, Node.child_f,
      Node.child_stage, Node.child_walk, Walk.tip]
    --> ⊢ ((Node.child move).kind + ↑(next N.f j) * 8 + N.stage * 512 + place (N.walk.tip + step (N.dir ↑j)) * 16384 + extra % 268435456 * 68719476736) % 2 ^ 36 = (Node.child move).kind + ↑(next N.f j) * 8 + N.stage * 512 + place (N.walk.tip + step (N.dir ↑j)) * 16384
    have := (N.child move).kind_lt
    --> this : (Node.child move).kind < 5
    have := N.stage_lt.trans_le stageCount_le
    --> this : N.stage < 32
    have := place_lt (N.walk.tip + step (N.dir j))
    --> this : place (N.walk.tip + step (N.dir ↑j)) < 4194304
    omega
  · have shift := limb_push (number (N.child move).walk)
    --> shift : ∀ (i : ℕ), limb (number (Node.child move).walk / 64) (i + 10) % 18014398509481984 * 64 + limb (number (Node.child move).walk / 64) i / 18014398509481984 = limb (number (Node.child move).walk) (i + 10)
    --> ⊢ (long)
    have codes := move_codes (N.child move).legal
    --> codes : kindCode N.walk.tipKind < 5 ∧ (kindCode κ = 5 ∨ 1 ≤ kindCode κ ∧ kindCode κ < 5 ∧ kindCode N.walk.tipKind = 0)
    --> ⊢ (long)
    rw [show number (N.child move).walk / 64 = _ from number_push_div (N.child move).legal] at shift
    --> shift : ∀ (i : ℕ), limb (number N.walk) (i + 10) % 18014398509481984 * 64 + limb (number N.walk) i / 18014398509481984 = …
    --> ⊢ (long)
    open Hint in simp only [pushed_word_0.eq, pushed_word_1.eq, pushed_word_2.eq, pushed_word_3.eq, pushed_word_4.eq,
      pushed_word_5.eq, pushed_word_6.eq, h.limbs, h.fields, dir]
    refine ⟨?_, shift 0, shift 10, shift 20, shift 30, shift 40, shift 50⟩
    --> ⊢ limb (number N.walk) 0 % 18014398509481984 * 64 + (6 * (N.kind + kindCode κ) + ↑(N.dir ↑j)) = limb (number (Node.child move).walk) 0
    simp only [limb, Node.child_walk, number, Node.kind]
    --> ⊢ number N.walk / 64 ^ 0 % 2 ^ 60 % 18014398509481984 * 64 + (6 * (kindCode N.walk.tipKind + kindCode κ) + ↑(N.dir ↑j)) = (64 * number N.walk + (6 * (kindCode N.walk.tipKind + kindCode κ) + ↑(N.dir ↑j))) / 64 ^ 0 % 2 ^ 60
    lia
#pace Rep.child
theorem Rep.push {j : ℕ} (h : Rep N s) (hv : N.Slots v) (room : s.w6 < 18014398509481984) (hj : j < 5) (slot : N.slot j < 5)
    (hk : kind = 5 ∨ 1 ≤ kind ∧ kind ≤ 4 ∧ N.kind = 0 ∧ searching = 0) (extra : ℕ) :
    letI t := s.push v kind j searching extra
    ∃ M, Child N kind j M t ∧ (searching ≠ 0 → M.G t.search = N.Gj s.search j) := by
  have move : N.CanMove (moveKind kind) ⟨j, hj⟩ := ⟨h.length_lt room, (kindCode_spec _).2.2.2.1.1 slot,
    hk.imp (if_pos ·) fun h => ⟨by rw [moveKind, if_neg (by omega)]; trivial, (kindCode_spec _).1.1 h.2.2.1⟩⟩
  refine ⟨N.child move, ⟨?_, rfl, congrArg kindCode (Stage.tipKind_push move.slot _), rfl,
    (N.env.xk_open N.legal move.slot _).symm⟩, fun e => ?_⟩
  --> ⊢ Rep (Node.child move) (s.push v kind j searching extra)
  · conv_rhs => rw [← kindCode_moveKind kind (by omega) (by omega)]
    --> ⊢ Rep (Node.child move) (s.push v (kindCode (moveKind kind)) j searching extra)
    refine h.child hv move ?_
    --> ⊢ (Node.child move).Valid (if searching = 0 then 8421504 else nextSearch s.search v ↑⟨j, hj⟩)
    split
    --> h✝ : searching = 0  ⊢ (Node.child move).Valid 8421504
    · exact ⟨Nat.zero_le _, by decide, by decide, by simp⟩
    --> h✝ : ¬searching = 0  ⊢ (Node.child move).Valid (nextSearch s.search v ↑⟨j, hj⟩)
    · obtain rfl : kind = 5 := by omega
      exact (h.next hv move).1
  --> e : searching ≠ 0  ⊢ (Node.child move).G (s.push v kind j searching extra).search = N.Gj s.search j
  · obtain rfl : kind = 5 := by omega
    --> ⊢ (Node.child move).G (s.push v 5 j searching extra).search = N.Gj s.search j
    simp only [Hint.pushed_search.eq, if_neg e]
    --> ⊢ (Node.child move).G (nextSearch s.search v j) = N.Gj s.search j
    exact (h.next hv move).2
#pace Rep.push
end Word
end
end
section
noncomputable section
namespace Core
open Word Numerics Finset
open Apriori (den)
variable (N : Node) (s kind j : ℕ)
@[instance] theorem isNonneg_den : IsNonneg (den N) := ⟨(Apriori.den_pos N).le⟩
#pace isNonneg_den
theorem L_eq : N.L = N.xk 5 0 + N.xk 5 1 + N.xk 5 2 + N.xk 5 3 + N.xk 5 4 := by simp [N.L_eq, sum_range_succ]
#pace L_eq
theorem den_eq_D : den N = N.D * (1 + N.y * N.x) := by
  rw [mul_add, mul_left_comm, N.x_eq, mul_div_cancel₀ _ (N.env.D_pos _).ne', N.D_eq]
  --> ⊢ den N = (N.mu N.kind + N.L + N.w2 * N.P) * 1 + N.y * (1 + N.w2 * N.L)
  simp only [den, Apriori.w0, Apriori.w1, Node.mu, Node.w2, Node.y]
  --> ⊢ ↑(stageMu (8 * N.stage + N.kind) + (if N.last = Model.Kind.vac then 1 else 0) * 1536) / 4096 + ↑(if N.kind = 0 then 4096 + (if N.last = Model.Kind.vac then 1 else 0) * 1536 else 4096) / 4096 * N.L + (if N.kind = 0 then 1 else 0) * N.P = (↑(stageMu (8 * N.stage + N.kind)) / 4096 + N.L + (if N.kind = 0 then 1 else 0) * N.P) * 1 + (if N.last = Model.Kind.vac then 3 / 8 else 0) * (1 + (if N.kind = 0 then 1 else 0) * N.L)
  split_ifs <;> push_cast <;> ring
#pace den_eq_D
variable {N s kind j} {scale bound guess slope gamma plus range need : ℕ} {q : ℝ}
theorem others_nonneg (N : Node) (hj : j < 5) : 0 ≤ N.L - N.xk 5 j :=
  sub_nonneg.2 (N.L_eq ▸ single_le_sum (fun i _ => N.xk_nonneg 5 i) (mem_range.2 hj))
#pace others_nonneg
theorem FactorOk.intro {a n : ℕ} (hj : j < 5) (le : factor N kind j scale ≤ a / n / 2 ^ 22) (covers : (a / n * range * 16 : ℝ) ≤ need) :
    FactorOk N kind j scale (a / n) range need :=
  ⟨hj, by unround; linarith, by grw [le, Nat.cast_div_le, max_self]; /-> ⊢ ↑a / ↑n / 2 ^ 22 * (↑range * 2 ^ 26) ≤ ↑need -/ linarith⟩
#pace FactorOk.intro
theorem FactorOk.nonneg (h : FactorOk N kind j scale bound range need) : 0 ≤ factor N kind j scale := by
  grw [factor, Node.mu, ← ite_nonneg (by linarith [N.xk_nonneg 5 j]) (others_nonneg N h.lt)]
  --> ⊢ 0 ≤ ↑scale / 2 ^ 23 * ((↑(stageMu (8 * N.stage + kind)) / 4096 + 0) / den N)
  positivity [Apriori.den_pos N]
#pace FactorOk.nonneg
theorem FactorOk.mul_le (h : FactorOk N kind j scale bound range need) (hg : guess ≤ bound) (y : ℝ) :
    y * (factor N kind j scale - guess / 2 ^ 22) ≤ (bound + 1) / 2 ^ 22 * |y| := by
  grw [mul_comm, le_abs_self (_ * y), abs_mul, abs_sub_le_of_nonneg_of_le h.nonneg h.le (by positivity) (by grw [hg]; /-> ⊢ ↑bound / 2 ^ 22 ≤ (↑bound + 1) / 2 ^ 22 -/ linarith)]
#pace FactorOk.mul_le
theorem linear_own (hj : j < 5) (d0 own other : ℕ) : letI a i := if j = i then own else other
    linear N d0 (a 0) (a 1) (a 2) (a 3) (a 4) = (d0 - Z0) / 32 + 128 * ((own - ZL) * N.xk 5 j + (other - ZL) * (N.L - N.xk 5 j)) := by
  rw [linear, L_eq]
  --> ⊢ (↑d0 - 288230376151711744) / 32 + 128 * ((↑… - 70368744177664) * N.xk 5 0 + (↑… - 70368744177664) * N.xk 5 1 + (↑… - 70368744177664) * N.xk 5 2 + (↑… - 70368744177664) * N.xk 5 3 + (↑… - 70368744177664) * N.xk 5 4) = (↑d0 - 288230376151711744) / 32 + 128 * ((↑own - 70368744177664) * N.xk 5 j + (↑other - 70368744177664) * (N.xk 5 0 + N.xk 5 1 + N.xk 5 2 + N.xk 5 3 + N.xk 5 4 - N.xk 5 j))
  interval_cases j <;> simp only [Nat.reduceEqDiff, ↓reduceIte] <;> ring
#pace linear_own
/-- The macro `unitWeights`. -/
theorem unitWeights_eq {s : State} (h : Rep N s) : letI y := (if s.w0 % 64 < 30 then 0 else 1) * 1536
    stageMu (8 * (s.head / 512 % 32) + s.head % 8) + y = Apriori.w0 N ∧ (if s.head % 8 = 0 then 4096 + y else 4096) = Apriori.w1 N := by
  simp only [h.fields, h.afterVac, Apriori.w0, Apriori.w1, and_self]
#pace unitWeights_eq
theorem Target.child {s : State} (h : Rep N s) (std : gamma = ZC ∨ N.kind = 0)
    (hq : (q - 2 ^ 26 * (plus - ZC)) * (1 + N.y * N.x) ≤ 128 * (slope - ZL) * N.x + 2 ^ 26 * ((gamma - ZC) * N.G s.search)) :
    letI a := if N.kind = 0 then slope else ZL
    Target N s (slope * 4096) a a a a a gamma plus q := by
  have pos := N.env.D_pos N.walk
  --> pos : 0 < N.env.D N.walk
  have hG : N.G s.search * N.D = N.w2 * paths N s.search := div_mul_cancel₀ _ pos.ne'
  have : q * den N ≤ tensor N (128 * (slope - ZL) * (N.x * N.D)) (N.G s.search * N.D) gamma plus := by
    rw [tensor, den_eq_D]
    --> ⊢ q * (N.D * (1 + N.y * N.x)) ≤ 128 * (↑slope - 70368744177664) * (N.x * N.D) + 2 ^ 26 * ((↑gamma - 134217728) * (N.G s.search * N.D) + (↑plus - 134217728) * (N.D * (1 + N.y * N.x)))
    linear_combination N.D * hq
  refine ⟨h, this.trans_eq ?_⟩
  --> ⊢ tensor N (128 * (↑slope - 70368744177664) * (N.x * N.D)) (N.G s.search * N.D) gamma plus = tensor N (linear N (slope * 4096) … … … … …) (paths N s.search) gamma plus
  rw [(eq_div_iff pos.ne').1 N.x_eq, hG, L_eq, Node.w2, tensor, tensor, linear]
  split_ifs with e
  --> e : N.kind = 0  ⊢ (long)
  exacts [by push_cast; ring, by push_cast [std.resolve_right e]; /-> e : ¬N.kind = 0  ⊢ (long) -/ ring]
#pace Target.child
theorem fold_slot (N : Node) (j a : ℕ) : (a - ZL : ℝ) * N.xk 5 j =
    ((if N.slot j < 5 then a else ZL : ℕ) - ZL) * N.xk 5 j + ((if N.slot j = 6 then a else ZL : ℕ) - ZL) * pendant / 4096 := by
  obtain h | h | h : N.slot j < 5 ∧ N.slot j ≠ 6 ∨ N.slot j = 5 ∨ N.slot j = 6 := by have := N.slot_le j; omega
  all_goals simp [h, N.xk_dead, N.xk_pend, mul_div_assoc]
#pace fold_slot
end Core
end
end
section
namespace Core
open Prob Word Numerics
section
open Lean Elab
end
end Core
namespace Numerics
open Prob
variable {r : Rec} (hr : Core.Sound r) (k : ℕ) (hk : 0 < k)
include hr
include hk in
theorem Rec.visit.uses : every% Uses (pruned k) fun d => r.visit d k := hr.uses k hk
#pace Rec.visit.uses
theorem Body.start.uses : every% Uses .univ fun d => start r d := by intros; uses
#pace Body.start.uses
theorem Body.weigh.uses : every% Uses .univ fun d => weigh r d := by intros; uses
#pace Body.weigh.uses
theorem Body.correct.uses : every% Uses .univ fun d => correct r d := by intros; uses
#pace Body.correct.uses
theorem Body.audit.uses : every% Uses .univ fun d => audit r d := by intros; uses
#pace Body.audit.uses
theorem Body.split.uses : every% Uses .univ fun d => split r d := by intros; uses
#pace Body.split.uses
include hk
theorem Body.term.uses : every% Uses (tree k) fun d => term r d k := by intros; uses
#pace Body.term.uses
theorem Body.pickedTerm.uses : every% Uses (tree k) fun d => pickedTerm r d k := by intros; uses
#pace Body.pickedTerm.uses
theorem Body.magnify.uses : every% Uses (tree k) fun d => magnify r d k := by intros; uses
#pace Body.magnify.uses
theorem Body.stay.uses : every% Uses (tree k) fun d => stay r d k := by intros; uses
#pace Body.stay.uses
theorem Body.pickedRest.uses : every% Uses (tree k) fun d => pickedRest r d k := by intros; uses
#pace Body.pickedRest.uses
theorem Body.visit.uses : every% Uses (pruned k) fun d => visit r d k := by intros; uses
#pace Body.visit.uses
end Numerics
namespace Core.Sound
open Prob Word Numerics
variable_state
variable {r : Rec} {k m t d0 a0 a1 a2 a3 a4 gamma plus b range θ A tag blocked : ℕ} {q : ℝ} (hr : Sound r)
include hr
theorem first {N} (h : Target N state% d0 a0 a1 a2 a3 a4 gamma plus q) (hq : q ≤ range * 2 ^ 26) (ht : t ≤ 1) :
    Est t b θ A q ((lawOf fun d => ⟪r.visit d 1⟫ d0 a0 a1 a2 a3 a4 gamma plus b range θ A t tag).bind fun y => .pure (y / 256)) := by
  simpa only [tickets_small ht, min_eq_left ht, Law.pure_bind] using (hr.visit (m := t) (b := b) (θ := θ) (A := A) (tag := tag) one_pos h hq).unpack
#pace first
theorem start (h : blocked = 0 → ∃ N, Target N state% d0 a0 a1 a2 a3 a4 gamma plus q) (hq : q ≤ range * 2 ^ 26) (ht : t ≤ 1) :
    Est t b θ A q (lawOf fun d => ⟪Body.start r d⟫ d0 a0 a1 a2 a3 a4 gamma plus b range θ A t tag blocked) := by
  to_law
  cases_if runs
  --> runs : blocked = 0 ∧ (have refuses_v1 := Hint.refuses_v1 b tag; if refuses_v1 = 0 then 1 else 0) = 1
  --> ⊢ (long)
  exacts [hr.first (h runs.1).choose_spec hq ht, .pure (val_giveUp _ ▸ hq)]
#pace start
variable {p blocked : Prop} {ip : Decidable p} {ib : Decidable blocked} (h : ¬blocked → ∃ N, Target N state% d0 a0 a1 a2 a3 a4 gamma plus q)
  (hq : q ≤ range * 2 ^ 26) (hk : 0 < k)
include h hq hk
theorem enter : Packed (Est (min m 1) b θ A q) <| (tickets m).bind fun t => if p ∨ blocked
    then (lawOf fun d => ⟪Body.start r d⟫ d0 a0 a1 a2 a3 a4 gamma plus b range θ A (min m 1) tag (if blocked then 1 else 0)).bind
      fun y => .pure (y * 256)
    else lawOf fun d => ⟪r.visit d k⟫ d0 a0 a1 a2 a3 a4 gamma plus b range θ A t tag := by
  cases_if restarts
  --> restarts : p ∨ blocked  ⊢ Packed (Est (min m 1) b θ A q) ((tickets m).bind fun t => …)
  exacts [⟨0, _, Law.bind_const .., hr.start (by simpa using h) hq (min_le_right ..)⟩, hr.visit hk (h (not_or.1 restarts).2).choose_spec hq]
#pace enter
theorem reenter : Est (min m 1) b θ A q <| (tickets m).bind fun t => if p ∨ blocked
    then lawOf fun d => ⟪Body.start r d⟫ d0 a0 a1 a2 a3 a4 gamma plus b range θ A (min m 1) tag (if blocked then 1 else 0)
    else (lawOf fun d => ⟪r.visit d k⟫ d0 a0 a1 a2 a3 a4 gamma plus b range θ A t tag).bind fun y => .pure (y / 256) := by
  simpa [Law.ite_bind, Law.bind_map] using With.unpack (P := Est (min m 1) b θ A q) (hr.enter (ip := ip) (ib := ib) (tag := tag) h hq hk)
#pace reenter
end Core.Sound
end
section
namespace Core.Sound
open Prob Word Numerics
variable_state
variable {r : Rec} {N : Node} {k m v t d0 a0 a1 a2 a3 a4 gamma plus range b θ A tag unit length need : ℕ} {q : ℝ} (hr : Sound r)
include hr
theorem split (h : Target N state% d0 a0 a1 a2 a3 a4 gamma plus q) (hq : q ≤ range * 2 ^ 26) (hm : m ≠ 0) :
    Est m b θ A q (lawOf fun d => ⟪Body.split r d⟫ d0 a0 a1 a2 a3 a4 gamma plus b range θ A t tag) := by
  to_law
  lets
  --> hinted steep theta tag_v1 gap : ℕ  ⊢ (long)
  cases_if zero
  --> zero : gap = 0  ⊢ Est m b θ A q (Law.pure (9007199254740992 + range * 67108864))
  · exact .pure (val_giveUp _ ▸ hq)
  --> zero : ¬gap = 0  ⊢ (long)
  lets budget cap excess
  rewrite [Est, if_neg hm, ← Law.bind_map _ (· / 256) fun y => .pure (min y _), Law.bind_map]
  freeze gap
  --> gap_eq : gap = min hinted (b - range * 67108864) / 64  ⊢ (long)
  refine ((hr.first h hq zero_le_one).exp rfl).split (le_add_of_nonneg_left (by positivity)) (by positivity) ?_ ?_ (le_split _ _ _)
  --> ⊢ ↑(gap * (steep + 64)) ≤ (val (9007199254740992 + range * 67108864 + gap * 64) - q) * (↑steep / 64 + 1)
  · grw [hq]; unround; /-> ⊢ ↑gap * (↑steep + 64) ≤ (9007199254740992 + ↑range * 67108864 + ↑gap * 64 - 9007199254740992 - ↑range * 2 ^ 26) * (↑steep / 64 + 1) -/ linarith
  --> ⊢ val (9007199254740992 + range * 67108864 + gap * 64) ≤ ↑b
  · exact sub_le_iff_le_add.2 (by norm_cast; /-> ⊢ 9007199254740992 + range * 67108864 + gap * 64 ≤ b + 9007199254740992 -/ omega)
#pace split
theorem magnify (h : Target N state% d0 a0 a1 a2 a3 a4 gamma plus q) (hv : N.Slots v) (hk : 0 < k) (hq : q ≤ range * 2 ^ 26) :
    Est (min m 1) b θ A q <| (tickets m).bind fun t => lawOf fun d => ⟪Body.magnify r d k⟫ v d0 a0 a1 a2 a3 a4 gamma plus b range θ A t tag := by
  to_law
  hide_digits kinds pendants folded m larger call
  --> extra tag_v1 isHuge_v1 : ℕ  ⊢ (long)
  clear_value extra
  rewrite [← Law.bind_assoc]
  refine .map (w := (extra + 1)⁻¹) (by positivity) (hr.reenter (fun _ => ⟨N, h.1, ?_⟩) ?_ hk) (by simp [field]) fun y => ?_
  --> x✝ : ¬isHuge_v1 ≠ 0  ⊢ (long)
  · have (x : ℕ) : ((x - Z0 : ℕ) : ℝ) = x - (Z0 : ℕ) + (Z0 - x : ℕ) := eq_add_of_sub_eq (cast_sub_sub ..)
    simp only [hv.slots]
    grw [div_inv_eq_mul, mul_right_comm, h.2, tensor, linear, fold_slot N 0, fold_slot N 1, fold_slot N 2, fold_slot N 3, fold_slot N 4,
      pendant, Nat.max_zero, tensor, linear, ← le_cast_sub, Nat.cast_add, Nat.cast_mul, this]
    generalize Z0 - _ = below
    --> below : ℕ  ⊢ (long)
    unround
    linarith
  --> ⊢ q / (↑extra + 1)⁻¹ ≤ ↑(range * (extra + 1)) * 2 ^ 26
  · grw [div_inv_eq_mul, hq]; push_cast; /-> ⊢ ↑range * 2 ^ 26 * (↑extra + 1) ≤ ↑range * (↑extra + 1) * 2 ^ 26 -/ linarith
  --> y : ℕ
  --> ⊢ (↑extra + 1)⁻¹ * val y ≤ val (9007199254740992 + (y - 9007199254740992 + extra) / (extra + 1) - (9007199254740992 - y) / (extra + 1))
  · grw [val, val, ← le_cast_sub, Nat.cast_add, ← le_cast_div', Nat.cast_div_le, ← Nat.cast_ofNat, ← cast_sub_sub]
    --> ⊢ (↑extra + 1)⁻¹ * (↑(y - 9007199254740992) - ↑(9007199254740992 - y)) ≤ ↑9007199254740992 + ((↑(y - 9007199254740992 + extra) + 1) / ↑(extra + 1) - 1) - ↑(9007199254740992 - y) / ↑(extra + 1) - ↑9007199254740992
    exact le_of_eq (by push_cast; /-> ⊢ … = 9007199254740992 + ((↑(y - 9007199254740992) + ↑extra + 1) / (↑extra + 1) - 1) - ↑(9007199254740992 - y) / (↑extra + 1) - 9007199254740992 -/ field)
#pace magnify
variable (h : Rep N state%) (hv : N.Slots v) (hk : 0 < k) (rest : RestOk N d0 a0 a1 a2 a3 a4 gamma plus range need q)
include h hv hk rest
theorem stay {count} (pos : 0 < count) : Scaled (min m 1) b θ A unit need count q <| (tickets m).bind fun t =>
    lawOf fun d => ⟪Body.stay r d k⟫ v d0 a0 a1 a2 a3 a4 gamma plus count b range θ A t tag := by
  have ⟨fresh, closes, cycles⟩ := h.fresh
  --> closes : closesOf (freshOf { head := s_at, search := s_search, w0 := s_word_0, w1 := s_word_1, w2 := s_word_2, w3 := s_word_3, w4 := s_word_4, w5 := s_word_5, w6 := s_word_6 }.head) = 0
  --> cycles : ∑ j ∈ Finset.range 5, N.Gj (freshOf { head := s_at, search := s_search, w0 := s_word_0, w1 := s_word_1, w2 := s_word_2, w3 := s_word_3, w4 := s_word_4, w5 := s_word_5, w6 := s_word_6 }.head) j = N.C
  have target : Target N _ d0 a0 a1 a2 a3 a4 gamma plus q := ⟨fresh, by simpa only [paths, closes, cycles, Nat.cast_zero, zero_add] using rest.1⟩
  to_law
  hide_digits
  --> again_search isTiny_v1 : ℕ  ⊢ (long)
  rewrite [← Law.bind_assoc]
  refine Est.scaled ?_ (by grw [rest.2.1, ← rest.2.2]; norm_num) pos
  cases_if tiny
  --> tiny : isTiny_v1 ≠ 0  ⊢ (long)
  · exact hr.magnify target hv hk rest.2.1
  --> tiny : ¬isTiny_v1 ≠ 0  ⊢ (long)
  · exact hr.reenter (fun _ => ⟨N, target⟩) rest.2.1 hk
#pace stay
theorem pickedRest : Picked b θ A unit length need q fun offset t =>
    lawOf fun d => ⟪Body.pickedRest r d k⟫ v d0 a0 a1 a2 a3 a4 gamma plus offset length unit b range θ A t tag := by
  to_law
  refine Shared.picked (F := fun _ count b t outer wraps =>
    (lawOf fun d => ⟪Body.stay r d k⟫ v d0 a0 a1 a2 a3 a4 gamma plus count b range θ A t tag).bind fun z => .pure (finish count outer wraps θ A z 4096))
    fun _ _ _ _ _ pos => ⟨4096, _, peel fun _ => Law.bind_const .., hr.stay h hv hk rest pos⟩
#pace pickedRest
end Core.Sound
end
section
noncomputable section
namespace Core
open Word Numerics Finset
open Apriori (den)
variable {N : Node} {s : State} {d0 a0 a1 a2 a3 a4 gamma plus drop : ℕ} {q : ℝ}
theorem mul_le_edge {x c : ℝ} {lo hi a z : ℕ} (h : lo / 4096 ≤ x) (h' : x ≤ hi / 4096) (hc : a - z ≤ c ∧ c ≤ a + 1 - z) :
    c * x ≤ c * ((if a < z then lo else hi : ℕ) / 4096) := by
  split_ifs with e
  --> e : a < z  ⊢ c * x ≤ c * (↑lo / 4096)
  · exact mul_le_mul_of_nonpos_left h (by grw [hc.2, ← Nat.succ_le_of_lt e]; /-> ⊢ ↑a + 1 - ↑a.succ ≤ 0 -/ simp)
  --> e : ¬a < z  ⊢ c * x ≤ c * (↑hi / 4096)
  · exact mul_le_mul_of_nonneg_left h' (by grw [← hc.1]; /-> ⊢ 0 ≤ ↑a - ↑z -/ simpa using e)
#pace mul_le_edge
theorem RestValue.intro {x : ℕ} {r T q0 q1 q2 q3 q4 T0 T1 T2 T3 T4 : ℝ} (h : q * den N ≤ T) (h0 : q0 * den N = T0)
    (h1 : q1 * den N = T1) (h2 : q2 * den N = T2) (h3 : q3 * den N = T3) (h4 : q4 * den N = T4) (hx : 2 ^ 26 * (r + ZC - plus) ≤ val x)
    (le : T - (T0 + T1 + T2 + T3 + T4) ≤ linear N d0 a0 a1 a2 a3 a4 - 128 * drop * N.L + 2 ^ 26 * ((gamma - ZC) * N.C + r * den N)) :
    RestValue N drop d0 a0 a1 a2 a3 a4 gamma plus (q - val x - (q0 + q1 + q2 + q3 + q4)) := by
  grw [RestValue, tensor, ← hx]
  --> ⊢ (q - 2 ^ 26 * (r + 134217728 - ↑plus) - (q0 + q1 + q2 + q3 + q4)) * den N ≤ linear N d0 a0 a1 a2 a3 a4 - 128 * ↑drop * N.L + 2 ^ 26 * ((↑gamma - 134217728) * N.C + (↑plus - 134217728) * den N)
  linarith
#pace RestValue.intro
theorem RestOk.intro {top z z' tHi lo0 lo1 lo2 lo3 lo4 hi0 hi1 hi2 hi3 hi4 need : ℕ}
    (h : RestValue N drop d0 a0 a1 a2 a3 a4 gamma plus q ∧ d0 + 2 ^ 31 * ((gamma - ZC) * N.C) ≤ top)
    (e : tHi = Apriori.tHi N ∧ [(lo0, hi0), (lo1, hi1), (lo2, hi2), (lo3, hi3), (lo4, hi4)] =
      [0, 1, 2, 3, 4].map fun j => (Apriori.lo N j, Apriori.hi N j)) (hz : (z : ℝ) = z' + 1 ∧ (z : ℝ) * 524288 = ZL + drop) :
    letI edge a (lo hi : ℕ) := if a / 524288 < z then lo else hi
    letI sum (f : ℕ → ℕ → ℕ → ℕ) := f a0 lo0 hi0 + f a1 lo1 hi1 + f a2 lo2 hi2 + f a3 lo3 hi3 + f a4 lo4 hi4
    letI above := top / 524288 + sum fun a lo hi => a / 524288 * edge a lo hi
    letI range := (above - (sum edge * z' + 549755813887)) * tHi / 16777216 + plus - 134217727
    67108864 * range ≤ need → RestOk N d0 (a0 - drop) (a1 - drop) (a2 - drop) (a3 - drop) (a4 - drop) gamma plus range need q := by
  simp only [List.map, List.cons.injEq, Prod.mk.injEq, RestValue, tensor, linear, L_eq] at e h
  --> e : tHi = Apriori.tHi N ∧ (lo0 = Apriori.lo N 0 ∧ hi0 = Apriori.hi N 0) ∧ (lo1 = Apriori.lo N 1 ∧ hi1 = Apriori.hi N 1) ∧ (lo2 = Apriori.lo N 2 ∧ hi2 = Apriori.hi N 2) ∧ (lo3 = Apriori.lo N 3 ∧ hi3 = Apriori.hi N 3) ∧ (lo4 = Apriori.lo N 4 ∧ hi4 = Apriori.hi N 4) ∧ True
  --> h : q * den N ≤ (↑d0 - 288230376151711744) / 32 + 128 * ((↑a0 - 70368744177664) * N.xk 5 0 + (↑a1 - 70368744177664) * N.xk 5 1 + (↑a2 - 70368744177664) * N.xk 5 2 + (↑a3 - 70368744177664) * N.xk 5 3 + (↑a4 - 70368744177664) * N.xk 5 4) - 128 * ↑drop * (N.xk 5 0 + N.xk 5 1 + N.xk 5 2 + N.xk 5 3 + N.xk 5 4) + 2 ^ 26 * ((↑gamma - 134217728) * N.C + (↑plus - 134217728) * den N) ∧ …
  obtain ⟨rfl, ⟨rfl, rfl⟩, ⟨rfl, rfl⟩, ⟨rfl, rfl⟩, ⟨rfl, rfl⟩, ⟨rfl, rfl⟩, -⟩ := e
  refine fun hneed => ⟨?_, ?_, (mul_comm ..).trans_le hneed⟩ <;> clear hneed
  --> ⊢ q * den N ≤ tensor N (linear N d0 (a0 - drop) (a1 - drop) (a2 - drop) (a3 - drop) (a4 - drop)) N.C gamma plus
  · rw [tensor, linear]; unround; /-> ⊢ q * den N ≤ (↑d0 - 288230376151711744) / 32 + 128 * ((↑a0 - ↑drop - 70368744177664) * N.xk 5 0 + (↑a1 - ↑drop - 70368744177664) * N.xk 5 1 + (↑a2 - ↑drop - 70368744177664) * N.xk 5 2 + (↑a3 - ↑drop - 70368744177664) * N.xk 5 3 + (↑a4 - ↑drop - 70368744177664) * N.xk 5 4) + 2 ^ 26 * ((↑gamma - 134217728) * N.C + (↑plus - 134217728) * den N) -/ linear_combination h.1
  have slot (j a : ℕ) (hj : j < 5) : (a - ZL - drop : ℝ) / 524288 * N.xk 5 j ≤ _ := le_trans (by gcongr ?_ * _; unround; /-> j a : ℕ;  hj : j < 5  ⊢ (↑a - 70368744177664 - ↑drop) / 524288 ≤ ↑a / 524288 - 1 - ↑z' -/ linarith only [hz])
    (mul_le_edge (c := (a / 524288 : ℕ) - z') (a := a / 524288) (z := z) (Apriori.lo_le N hj 5) (Apriori.le_hi N hj 5)
      (by constructor <;> linarith only [hz]))
  --> slot : ∀ (j a : ℕ), j < 5 → (↑a - 70368744177664 - ↑drop) / 524288 * N.xk 5 j ≤ (↑(a / 524288) - ↑z') * (↑(if a / 524288 < z then Apriori.lo N j else Apriori.hi N j) / 4096)
  --> ⊢ (long)
  beta_reduce
  generalize hn : top / _ + _ - _ = n
  --> n : ℕ  ⊢ q ≤ ↑(n * Apriori.tHi N / 16777216 + plus - 134217727) * 2 ^ 26
  have : (q - 2 ^ 26 * (plus - ZC)) * den N ≤ n * 2 ^ 14 := by
    grw [← hn, ← le_cast_sub, Nat.cast_add, ← le_cast_div]
    simp only [Nat.cast_add, Nat.cast_mul, Nat.cast_ofNat]
    linear_combination h.1 + h.2 / 32 +
      2 ^ 26 * (slot 0 a0 (by decide) + slot 1 a1 (by decide) + slot 2 a2 (by decide) + slot 3 a3 (by decide) + slot 4 a4 (by decide))
  grw [← le_div_iff₀ (Apriori.den_pos N), div_eq_mul_one_div, Apriori.le_tHi] at this
  --> this : q - 2 ^ 26 * (↑plus - 134217728) ≤ ↑n * 2 ^ 14 * (↑(Apriori.tHi N) / 4096)
  unround
  --> ⊢ q ≤ (↑n * ↑(Apriori.tHi N) / 16777216 - 1 + ↑plus - 134217727) * 2 ^ 26
  linarith only [this]
#pace RestOk.intro
theorem termQ (h : Rep N s) (std : s.head % 8 = 0) ⦃j plus trail x lo hi tHi weight need : ℕ⦄ (hj : j < 5) :
    letI kind := trail % 4 + 1
    letI scale := magnitude plus ZC
    letI up (a b : ℕ) := if plus > ZC then a else b
    letI range := up (hi * 64) x - up x (lo * 64)
    lo = Apriori.lo N j ∧ hi = Apriori.hi N j ∧ tHi = Apriori.tHi N ∧ weight = Apriori.weightQ N j (stageMu (8 * N.stage + kind)) →
    weight * (scale * tHi / 131072 + 1) * range ≤ need →
    TermOk N s.search kind j scale (weight * (scale * tHi) / 33554432) (up 1107296256 1040187392) ZC
      (up (ZC - x * 16) (ZC + x * 16)) (range * 16) need (trailTarget N plus trail j x) := by
  rintro ⟨rfl, rfl, rfl, e⟩ covers
  --> e : weight = Apriori.weightQ N j (stageMu (8 * N.stage + (trail % 4 + 1)))
  --> covers : weight * (magnitude plus 134217728 * Apriori.tHi N / 131072 + 1) * ((fun a b => if plus > 134217728 then a else b) (Apriori.hi N j * 64) x - (fun a b => if plus > 134217728 then a else b) x (Apriori.lo N j * 64)) ≤ need
  --> ⊢ TermOk N s.search (trail % 4 + 1) j (magnitude plus 134217728) (weight * (magnitude plus 134217728 * Apriori.tHi N) / 33554432) … 134217728 … ((… (Apriori.hi N j * 64) x - … x (Apriori.lo N j * 64)) * 16) need (trailTarget N plus trail j x)
  rw [h.tipKind] at std
  --> std : N.kind = 0
  have ne : trail % 4 + 1 ≠ 5 := by omega
  simp only [trailTarget, sign, Nat.sub_eq_zero_iff_le, ← not_lt, ite_not]
  --> ⊢ TermOk N s.search (trail % 4 + 1) j (magnitude plus 134217728) … (if plus > 134217728 then 1107296256 else 1040187392) 134217728 (if plus > 134217728 then 134217728 - x * 16 else 134217728 + x * 16) (((if plus > 134217728 then Apriori.hi N j * 64 else x) - if plus > 134217728 then x else Apriori.lo N j * 64) * 16) need ((if 134217728 < plus then 1 else -1) * (2 ^ 48 * N.xk (trail % 4 + 1) j - 2 ^ 30 * ↑x))
  generalize magnitude plus ZC = scale at covers ⊢
  --> scale : ℕ;  covers : weight * (scale * Apriori.tHi N / 131072 + 1) * … ≤ need
  --> ⊢ TermOk N s.search (trail % 4 + 1) j scale (weight * (scale * Apriori.tHi N) / 33554432) … 134217728 … … need …
  refine ⟨.intro hj ?_ ?_, by omega, .inl rfl, ?_, ?_⟩
  --> ⊢ factor N (trail % 4 + 1) j scale ≤ ↑(weight * (scale * Apriori.tHi N)) / ↑33554432 / 2 ^ 22
  · grw [factor, if_neg ne, ← add_sub_assoc, Apriori.le_weightQ N hj std (by omega), ← e]
    --> ⊢ ↑scale / 2 ^ 23 * (↑(Apriori.tHi N) / 4096 * (↑weight / 4096)) ≤ …
    unround
    --> ⊢ … ≤ ↑weight * (↑scale * ↑(Apriori.tHi N)) / 33554432 / 2 ^ 22
    linarith
  --> ⊢ ↑(weight * (scale * Apriori.tHi N)) / ↑33554432 * ↑… * 16 ≤ ↑need
  · grw [← covers]
    --> ⊢ … ≤ ↑(weight * (scale * Apriori.tHi N / 131072 + 1) * ((fun a b => if plus > 134217728 then a else b) (Apriori.hi N j * 64) x - (fun a b => if plus > 134217728 then a else b) x (Apriori.lo N j * 64)))
    beta_reduce
    --> ⊢ … ≤ ↑(… * ((if plus > 134217728 then Apriori.hi N j * 64 else x) - if plus > 134217728 then x else Apriori.lo N j * 64))
    generalize ite (plus > ZC) _ x - _ = range
    --> range : ℕ  ⊢ … * ↑(range * 16) * 16 ≤ ↑(… * range)
    unround
    --> ⊢ ↑weight * (↑scale * ↑(Apriori.tHi N)) / 33554432 * (↑range * 16) * 16 ≤ ↑weight * (↑scale * ↑(Apriori.tHi N) / 131072 - 1 + 1) * ↑range
    linarith
  --> ⊢ (… * … - 2 ^ 26 * (↑(if plus > 134217728 then 134217728 - x * 16 else 134217728 + x * 16) - 134217728)) * (1 + (if trail % 4 + 1 = 5 then 3 / 8 else 0) * N.xk (trail % 4 + 1) j) ≤ 128 * (↑((if plus > 134217728 then 1107296256 else 1040187392) * 65536) - 70368744177664) * N.xk (trail % 4 + 1) j + 2 ^ 26 * ((↑134217728 - 134217728) * N.Gj s.search j)
  · rw [if_neg ne]
    --> ⊢ … * (1 + 0 * N.xk (trail % 4 + 1) j) ≤ …
    split_ifs <;> unround <;> linarith
  --> ⊢ … * … ≤ ↑(((if plus > 134217728 then Apriori.hi N j * 64 else x) - if plus > 134217728 then x else Apriori.lo N j * 64) * 16) * 2 ^ 26
  · split_ifs <;> unround <;> linarith [Apriori.lo_le N hj (trail % 4 + 1), Apriori.le_hi N hj (trail % 4 + 1)]
#pace termQ
theorem den_std (std : N.kind = 0) : den N = (1 + 3 / 8 * (if N.last = .vac then 1 else 0 : ℕ)) * (1 + N.L) + N.P := by
  simp only [den, Apriori.w0, Apriori.w1, Node.w2, std, ↓reduceIte, (stageMu_spec _ N.stage_lt 0 (by decide)).2.2 (.inl rfl), Nat.cast_add, Nat.cast_mul]
  --> ⊢ (↑4096 + … * ↑1536) / 4096 + (↑4096 + ↑(if N.last = Model.Kind.vac then 1 else 0) * ↑1536) / 4096 * N.L + 1 * N.P = (1 + 3 / 8 * ↑(if N.last = Model.Kind.vac then 1 else 0)) * (1 + N.L) + N.P
  ring
#pace den_std
theorem restQ (h : Target N s d0 a0 a1 a2 a3 a4 gamma plus q) (takes : gamma = ZC ∧ s.head % 8 = 0)
    (t0 t1 t2 t3 t4 x0 x1 x2 x3 x4 left cHi : ℕ) :
    letI mu t := stageMu (8 * (s.head / 512 % 32) + (t % 4 + 1))
    letI w := (if s.w0 % 64 < 30 then 0 else 1) * 196608 + 524288
    letI reach := x0 + x1 + x2 + x3 + x4 + w
    letI mass := x0 * mu t0 + x1 * mu t1 + x2 * mu t2 + x3 * mu t3 + x4 * mu t4 + w * 4096
    letI d0 := d0 + plus * mass - mass * ZC
    letI d1 a t x := a + (plus * reach + 4503599627370496 - reach * ZC + (x + mu t * 64) * ZC - plus * (x + mu t * 64))
    letI term j t x := factor N (t % 4 + 1) j (magnitude plus ZC) * trailTarget N plus t j x
    letI gamma := if cHi = 0 then ZC else 268435456 - plus
    cHi = Apriori.cHi N → RestValue N 4503599627370496 d0 (d1 a0 t0 x0) (d1 a1 t1 x1) (d1 a2 t2 x2) (d1 a3 t3 x3) (d1 a4 t4 x4) gamma left
      (q - val ((268435456 - left) * 67108864) - (term 0 t0 x0 + term 1 t1 x1 + term 2 t2 x2 + term 3 t3 x3 + term 4 t4 x4)) ∧
    d0 + 2 ^ 31 * ((gamma - ZC) * N.C) ≤ (d0 + (ZC - plus) * cHi * 524288 : ℕ) := by
  rintro rfl
  --> ⊢ RestValue N 4503599627370496 … … … … … … (if Apriori.cHi N = 0 then 134217728 else 268435456 - plus) left … ∧ … + 2 ^ 31 * ((↑(if Apriori.cHi N = 0 then 134217728 else 268435456 - plus) - 134217728) * N.C) ≤ ↑(… + (134217728 - plus) * Apriori.cHi N * 524288)
  obtain ⟨h, hq⟩ := h
  --> h : Word.Rep N s
  --> hq : q * den N ≤ tensor N (linear N d0 a0 a1 a2 a3 a4) (paths N s.search) gamma plus
  have low : 0 ≤ N.C := N.env.C_nonneg _
  have high := Apriori.le_cHi N h
  --> high : N.C ≤ ↑(Apriori.cHi N) / 4096
  obtain ⟨rfl, std⟩ := h.tipKind ▸ takes
  --> std : N.kind = 0;  takes : 134217728 = 134217728 ∧ s.head % 8 = 0
  --> hq : q * den N ≤ tensor N (linear N d0 a0 a1 a2 a3 a4) (paths N s.search) 134217728 plus
  generalize e : ite (Apriori.cHi N = 0) ZC _ = gamma
  --> e : (if Apriori.cHi N = 0 then 134217728 else 268435456 - plus) = gamma
  --> ⊢ RestValue N 4503599627370496 … … … … … … gamma left … ∧ … + 2 ^ 31 * ((↑gamma - 134217728) * N.C) ≤ …
  constructor
  swap
  · have : (gamma - ZC : ℝ) ≤ (ZC - plus : ℕ) := sub_le_iff_le_add.2 (by norm_cast; /-> ⊢ gamma ≤ 134217728 - plus + 134217728 -/ split_ifs at e <;> omega)
    push_cast
    linear_combination 2 ^ 31 * (N.C * this + ((ZC - plus : ℕ) : ℝ) * high)
  have cycles : (ZC - plus) * N.C ≤ (gamma - ZC) * N.C := by
    split_ifs at e with zero
    --> zero : Apriori.cHi N = 0;  e : 134217728 = gamma
    exacts [by simp [low.antisymm' (by simpa [zero] using high)], mul_le_mul_of_nonneg_right (by subst e; unround; linarith) low]
  have term (j t x) : factor N (t % 4 + 1) j (magnitude plus ZC) * trailTarget N plus t j x * den N =
      (plus - (ZC : ℕ)) * (N.mu (t % 4 + 1) + N.L - N.xk 5 j) * (2 ^ 25 * N.xk (t % 4 + 1) j - 128 * x) := by
    rw [← magnitude_mul_sign Nat.sub_eq_zero_iff_le, factor, if_neg (by omega), trailTarget]
    --> ⊢ ↑(magnitude plus 134217728) / 2 ^ 23 * ((N.mu (t % 4 + 1) + (N.L - N.xk 5 j)) / den N) * (sign (plus - 134217728) * (2 ^ 48 * N.xk (t % 4 + 1) j - 2 ^ 30 * ↑x)) * den N = ↑(magnitude plus 134217728) * sign (plus - 134217728) * (N.mu (t % 4 + 1) + N.L - N.xk 5 j) * …
    field [(Apriori.den_pos N).ne']
  refine .intro (r := 0) hq (term ..) (term ..) (term ..) (term ..) (term ..) (by unround; linarith) ?_
  have pair := N.pair_eq (fun j => [t0, t1, t2, t3, t4].getD j 0 % 4 + 1) (by omega)
  --> pair : 2 * (N.P + N.C) = ∑ j ∈ range 5, (N.xk ([t0, t1, t2, t3, t4].getD j 0 % 4 + 1) j * (N.mu ([t0, t1, t2, t3, t4].getD j 0 % 4 + 1) + N.L - N.xk 5 j) - N.mu ([t0, t1, t2, t3, t4].getD j 0 % 4 + 1) * N.xk 5 j)
  --> ⊢ (long)
  simp only [sum_range_succ, sum_range_zero, List.getD_cons_zero, List.getD_cons_succ, tensor, linear, den_std std, Node.mu, L_eq,
    h.stage, h.afterVac] at pair ⊢
  generalize ite (N.last = .vac) 1 0 = y
  --> y : ℕ  ⊢ (long)
  unround
  linear_combination 2 ^ 25 * (plus - ZC) * pair + 2 ^ 26 * cycles
#pace restQ
theorem factor_vac (N : Node) (j : ℕ) : factor N 5 j 8388608 = (1 + 3 / 8 * N.xk 5 j) / den N := by
  norm_num [factor, show N.mu 5 = 1 from N.mu_kindCode .vac]
#pace factor_vac
theorem termV (h : Rep N s) ⦃j beta gamma plus hit lo hi tHi weight need : ℕ⦄ (hj : j < 5) :
    letI own := 8 * beta + 184549376 - 3 * plus
    letI slope := own + ((gamma - ZC) * hit + 511) / 512
    letI edge := if slope < 268435456 then lo else hi
    letI range := (slope * edge + 17592186077183 - edge * 268435456) / 32768 + plus - 553648128
    (lo = Apriori.loY N j ∧ hi = Apriori.hiY N j ∧ tHi = Apriori.tHi N ∧ weight = Apriori.weightV N j ∧
      hit = if (if gamma ≠ ZC then 1 else 0) = 0 then 0 else Apriori.hit N s (if gamma > ZC then 1 else 0) j) →
    weight * ((tHi + 1) / 2) * range ≤ need →
    TermOk N s.search 5 j 8388608 (weight * tHi / 32) (own + 805306368) (if hit = 0 then ZC else gamma) (plus + 117440512) range need
      (vacTarget N s.search j beta gamma plus) := by
  rintro ⟨rfl, rfl, rfl, rfl, e⟩ covers
  --> e : hit = if (if gamma ≠ 134217728 then 1 else 0) = 0 then 0 else Apriori.hit N s (if gamma > 134217728 then 1 else 0) j
  --> ⊢ TermOk N s.search 5 j 8388608 (Apriori.weightV N j * Apriori.tHi N / 32) … … (plus + 117440512) (((… * if … then Apriori.loY N j else Apriori.hiY N j) + 17592186077183 - (if … then Apriori.loY N j else Apriori.hiY N j) * 268435456) / 32768 + plus - 553648128) need …
  generalize (if gamma > ZC then 1 else 0) = tight at e
  --> tight : ℕ;  e : hit = if (if gamma ≠ 134217728 then 1 else 0) = 0 then 0 else Apriori.hit N s tight j
  replace e : gamma = ZC ∨ hit = Apriori.hit N s tight j := or_iff_not_imp_left.2 fun ne => by simpa [ne] using e
  have le := Apriori.le_hit N hj h tight
  --> le : N.Gj s.search j ≤ ↑(Apriori.hit N s tight j) / 4096 * N.xk 5 j
  have nonneg := N.xk_nonneg 5 j
  --> nonneg : 0 ≤ N.xk 5 j
  have hbeta : (beta : ℝ) ≤ ((8 * beta + 184549376 - 3 * plus : ℕ) + 3 * plus - 11 * 2 ^ 24) / 8 := by unround; /-> ⊢ ↑beta ≤ (8 * ↑beta + 184549376 - 3 * ↑plus + 3 * ↑plus - 11 * 2 ^ 24) / 8 -/ linarith
  generalize 8 * beta + _ - _ = own at hbeta covers ⊢
  --> own : ℕ;  hbeta : ↑beta ≤ (↑own + 3 * ↑plus - 11 * 2 ^ 24) / 8
  --> covers : Apriori.weightV N j * ((Apriori.tHi N + 1) / 2) * ((((own + ((gamma - 134217728) * hit + 511) / 512) * if own + ((gamma - 134217728) * hit + 511) / 512 < 268435456 then Apriori.loY N j else Apriori.hiY N j) + 17592186077183 - (if own + ((gamma - 134217728) * hit + 511) / 512 < 268435456 then Apriori.loY N j else Apriori.hiY N j) * 268435456) / 32768 + plus - 553648128) ≤ need
  --> ⊢ TermOk N s.search 5 j 8388608 … (own + 805306368) … (plus + 117440512) ((((own + …) * if own + … < 268435456 then Apriori.loY N j else Apriori.hiY N j) + 17592186077183 - (if own + … < 268435456 then Apriori.loY N j else Apriori.hiY N j) * 268435456) / 32768 + plus - 553648128) need …
  generalize hs : own + _ / 512 = slope at covers ⊢
  --> slope : ℕ;  hs : own + ((gamma - 134217728) * hit + 511) / 512 = slope
  --> covers : … * (((slope * if slope < 268435456 then Apriori.loY N j else Apriori.hiY N j) + 17592186077183 - (if slope < 268435456 then Apriori.loY N j else Apriori.hiY N j) * 268435456) / 32768 + plus - 553648128) ≤ need
  --> ⊢ TermOk N s.search 5 j 8388608 … (own + 805306368) … (plus + 117440512) (((slope * if slope < 268435456 then Apriori.loY N j else Apriori.hiY N j) + 17592186077183 - (if slope < 268435456 then Apriori.loY N j else Apriori.hiY N j) * 268435456) / 32768 + plus - 553648128) need …
  generalize hr : _ - 553648128 = range at covers ⊢
  --> range : ℕ
  --> hr : ((slope * if slope < 268435456 then Apriori.loY N j else Apriori.hiY N j) + 17592186077183 - (if slope < 268435456 then Apriori.loY N j else Apriori.hiY N j) * 268435456) / 32768 + plus - 553648128 = range
  --> covers : Apriori.weightV N j * ((Apriori.tHi N + 1) / 2) * range ≤ need
  --> ⊢ TermOk N s.search 5 j 8388608 … (own + 805306368) … (plus + 117440512) range need …
  refine ⟨.intro hj ?_ (by grw [← covers]; push_cast; grw [← le_cast_div']; push_cast; linarith), .inl rfl, by clear * - e hj; grind only [Apriori.hit_not_std], ?_, ?_⟩
  --> ⊢ factor N 5 j 8388608 ≤ ↑(Apriori.weightV N j * Apriori.tHi N) / ↑32 / 2 ^ 22
  · grw [factor_vac, Apriori.le_weightV N hj]
    --> ⊢ ↑(Apriori.tHi N) / 4096 * (↑(Apriori.weightV N j) / 32768) ≤ …
    unround
    --> ⊢ … ≤ ↑(Apriori.weightV N j) * ↑(Apriori.tHi N) / 32 / 2 ^ 22
    linarith
  --> ⊢ (vacTarget N s.search j beta gamma plus - 2 ^ 26 * (↑(plus + 117440512) - 134217728)) * (1 + (if 5 = 5 then 3 / 8 else 0) * N.xk 5 j) ≤ 128 * (↑((own + 805306368) * 65536) - 70368744177664) * N.xk 5 j + 2 ^ 26 * ((↑… - 134217728) * N.Gj s.search j)
  · have : ((if hit = 0 then ZC else gamma : ℕ) - ZC) * N.Gj s.search j = (gamma - ZC) * N.Gj s.search j := by
      obtain rfl | rfl := e
      --> hs : own + ((134217728 - 134217728) * hit + 511) / 512 = slope
      --> ⊢ (↑(if hit = 0 then 134217728 else 134217728) - 134217728) * N.Gj s.search j = (↑134217728 - 134217728) * N.Gj s.search j
      · simp
      --> hs : own + ((gamma - 134217728) * Apriori.hit N s tight j + 511) / 512 = slope
      --> ⊢ (↑(if Apriori.hit N s tight j = 0 then 134217728 else gamma) - 134217728) * N.Gj s.search j = …
      split_ifs with zero
      --> zero : Apriori.hit N s tight j = 0
      --> ⊢ (↑134217728 - 134217728) * N.Gj s.search j = (↑gamma - 134217728) * N.Gj s.search j
      exacts [by simp [(N.Gj_nonneg s.search j).antisymm' (by simpa [zero] using le)], rfl]
    grw [if_pos rfl, sub_mul, vacTarget, div_mul_cancel₀ _ (by positivity), this, hbeta]
    --> ⊢ 2 ^ 26 * (((↑own + 3 * ↑plus - 11 * 2 ^ 24) / 8 - 2 ^ 24) * N.xk 5 j + (↑gamma - 134217728) * N.Gj s.search j + (↑plus - 2 ^ 24)) - … * (1 + 3 / 8 * N.xk 5 j) ≤ … + 2 ^ 26 * ((↑gamma - 134217728) * N.Gj s.search j)
    unround
    --> ⊢ … - 2 ^ 26 * (↑plus + 117440512 - 134217728) * (1 + 3 / 8 * N.xk 5 j) ≤ 128 * ((↑own + 805306368) * 65536 - 70368744177664) * N.xk 5 j + …
    linarith
  --> ⊢ vacTarget N s.search j beta gamma plus ≤ ↑range * 2 ^ 26
  have pull : (gamma - ZC) * N.Gj s.search j ≤ (gamma - ZC : ℕ) * (hit / 4096 * N.xk 5 j) := by
    obtain rfl | rfl := e
    --> hs : own + ((134217728 - 134217728) * hit + 511) / 512 = slope
    --> ⊢ (↑134217728 - 134217728) * N.Gj s.search j ≤ ↑(134217728 - 134217728) * (↑hit / 4096 * N.xk 5 j)
    exacts [by simp, mul_le_mul (le_cast_sub gamma ZC) le (N.Gj_nonneg ..) (Nat.cast_nonneg _)]
  have : vacTarget N s.search j beta gamma plus ≤
      2 ^ 23 * ((slope - (268435456 : ℕ)) * (N.xk 5 j / (1 + 3 / 8 * N.xk 5 j))) + 2 ^ 26 * (plus - 2 ^ 24) := by
    grw [vacTarget, pull, hbeta, ← hs, Nat.cast_add, ← le_cast_div']
    --> ⊢ 2 ^ 26 * (((↑own + 3 * ↑plus - 11 * 2 ^ 24) / 8 - 2 ^ 24) * N.xk 5 j + ↑(gamma - 134217728) * (↑hit / 4096 * N.xk 5 j) + (↑plus - 2 ^ 24)) / (1 + 3 / 8 * N.xk 5 j) ≤ 2 ^ 23 * ((↑own + ((↑((gamma - 134217728) * hit + 511) + 1) / ↑512 - 1) - ↑268435456) * (N.xk 5 j / (1 + 3 / 8 * N.xk 5 j))) + 2 ^ 26 * (↑plus - 2 ^ 24)
    exact le_of_eq (by push_cast; /-> ⊢ … = 2 ^ 23 * ((↑own + ((↑(gamma - 134217728) * ↑hit + 511 + 1) / 512 - 1) - 268435456) * (N.xk 5 j / (1 + 3 / 8 * N.xk 5 j))) + 2 ^ 26 * (↑plus - 2 ^ 24) -/ field)
  grw [this, mul_le_edge (Apriori.loY_le N hj) (Apriori.le_hiY N hj) ⟨le_rfl, by linarith⟩, ← hr, ← le_cast_sub, Nat.cast_add, ← le_cast_div']
  --> ⊢ 2 ^ 23 * ((↑slope - ↑268435456) * (↑(if slope < 268435456 then Apriori.loY N j else Apriori.hiY N j) / 4096)) + 2 ^ 26 * (↑plus - 2 ^ 24) ≤ ((↑((slope * if slope < 268435456 then Apriori.loY N j else Apriori.hiY N j) + 17592186077183 - (if slope < 268435456 then Apriori.loY N j else Apriori.hiY N j) * 268435456) + 1) / ↑32768 - 1 + ↑plus - ↑553648128) * 2 ^ 26
  unround
  --> ⊢ 2 ^ 23 * ((↑slope - 268435456) * …) + 2 ^ 26 * (↑plus - 2 ^ 24) ≤ ((↑slope * ↑… + 17592186077183 - ↑(if slope < 268435456 then Apriori.loY N j else Apriori.hiY N j) * 268435456 + 1) / 32768 - 1 + ↑plus - 553648128) * 2 ^ 26
  linarith
#pace termV
theorem restV (h : Target N s d0 a0 a1 a2 a3 a4 gamma plus q) (b0 b1 b2 b3 b4 c0 c1 c2 c3 c4 left : ℕ) :
    letI w := (stageMu (8 * (s.head / 512 % 32) + s.head % 8) + (if s.w0 % 64 < 30 then 0 else 1) * 1536) * 524288
    letI folded := if s.head % 8 = 0 then ZC else plus
    letI d0 := (if s.head % 8 = 0 then d0 else d0 + plus * w - ZC * w) + (if closesOf s.search = 0 then ZC else gamma) * 2147483648
      - (c0 + c1 + c2 + c3 + c4 + 50331648) * 2147483648
    letI d1 a b := a + (folded + 16777216 - b) * 524288
    letI term j b c := factor N 5 j 8388608 * vacTarget N s.search j b gamma c
    RestValue N ZL d0 (d1 a0 b0) (d1 a1 b1) (d1 a2 b2) (d1 a3 b3) (d1 a4 b4) ZC left
      (q - val ((plus + 268435456 - (folded + left)) * 67108864) - (term 0 b0 c0 + term 1 b1 c1 + term 2 b2 c2 + term 3 b3 c3 + term 4 b4 c4)) ∧
    d0 + 2 ^ 31 * (((ZC : ℕ) - ZC) * N.C) ≤ d0 := by
  have term (j b c) : factor N 5 j 8388608 * vacTarget N s.search j b gamma c * den N =
      2 ^ 26 * ((b - 2 ^ 24) * N.xk 5 j + (gamma - ZC) * N.Gj s.search j + (c - 2 ^ 24)) := by
    have := N.xk_nonneg 5 j
    --> this : 0 ≤ N.xk 5 j
    rw [factor_vac, vacTarget]
    --> ⊢ (1 + 3 / 8 * N.xk 5 j) / den N * (… / (1 + 3 / 8 * N.xk 5 j)) * den N = 2 ^ 26 * ((↑b - 2 ^ 24) * N.xk 5 j + (↑gamma - 134217728) * N.Gj s.search j + (↑c - 2 ^ 24))
    field [(Apriori.den_pos N).ne']
  refine ⟨.intro (r := plus - (if s.head % 8 = 0 then ZC else plus : ℕ)) h.2 (term ..) (term ..) (term ..) (term ..) (term ..)
    (by unround; linarith) ?_, le_of_eq (by ring)⟩
  have closes : ((if closesOf s.search = 0 then ZC else gamma : ℕ) : ℝ) = ZC + (gamma - ZC) * closesOf s.search := by
    obtain e | e : closesOf s.search = 0 ∨ closesOf s.search = 1 := Nat.mod_two_eq_zero_or_one _ <;>
      simp only [e, ↓reduceIte, one_ne_zero] <;> push_cast <;> ring
  rewrite [(unitWeights_eq h.1).1]
  by_cases std : N.kind = 0 <;> simp only [tensor, linear, den, L_eq, Apriori.w1, Node.w2, h.1.tipKind, std, ↓reduceIte] <;> unround <;>
    simp only [closes, paths, sum_range_succ, sum_range_zero] <;> linarith only
#pace restV
end Core
end
end
section
namespace Core
open Prob Word Numerics
variable_state
variable {j kind scale bound guess range need tag b θ A t n x y size charge gate unit count : ℕ} {q : ℝ}
theorem ticketCount_spec (pos : 0 < count) (e : n = ticketCount gate unit count) : 0 < n ∧ n ≤ count ∧ (n = count ∨ gate < n * unit) := by
  have := gate.lt_mul_div_succ (b := unit)
  --> this : 0 < unit → gate < unit * (gate / unit + 1)
  generalize h : gate / unit = m at this
  --> m : ℕ;  h : gate / unit = m;  this : 0 < unit → gate < unit * (m + 1)
  grind
#pace ticketCount_spec
theorem unif_gate (pos : 0 < count) (μ ν : Law ℕ) : ((unif count).bind fun p => if p * unit > gate then ν else μ) =
    (unif count).bind fun p => if p < ticketCount gate unit count then μ else ν := unif_congr pos fun p hp => by
  --> ⊢ (if p * unit > gate then ν else μ) = if p < ticketCount gate unit count then μ else ν
  obtain rfl | h := unit.eq_zero_or_pos
  --> ⊢ (if p * 0 > gate then ν else μ) = if p < ticketCount gate 0 count then μ else ν
  · simp [ticketCount, hp]
  --> h : unit > 0
  · rw [← ite_not]
    --> ⊢ (if ¬p * unit > gate then μ else ν) = if p < ticketCount gate unit count then μ else ν
    simp [ticketCount, h.ne', hp, Nat.le_div_iff_mul_le h]
#pace unif_gate
theorem Lin.correct {r : ℝ} {μ : Law ℕ} (e : b = (ZF + unit * 1024 - x) / 1024 * n) (h : ∀ q' ≤ q, Lin b q' μ) (hn : 0 < n) (hr : r ≤ unit)
    (hx : 1024 * r ≤ val x) (hq : q ≤ n * (unit - r)) : Mean (unit * 1024) (1024 * r + 1024 / n * q) <|
    μ.bind fun y => .pure (min (x + amplify (min y (ZF + (b + n))) n - ZF) (ZF + unit * 1024)) := by
  have room : (ZF + unit * 1024 - x : ℕ) ≤ 1024 * (unit - r) := cast_sub_le (by linarith) (by push_cast; /-> ⊢ 9007199254740992 + ↑unit * 1024 - ↑x ≤ 1024 * (↑unit - r) -/ linarith [val.eq_1 x])
  have used : unit * 1024 - (ZF + unit * 1024 - x : ℕ) ≤ val x := by unround; /-> ⊢ ↑unit * 1024 - (9007199254740992 + ↑unit * 1024 - ↑x) ≤ ↑x - 9007199254740992 -/ linarith
  generalize ZF + unit * 1024 - x = spare at e room used
  --> spare : ℕ;  e : b = spare / 1024 * n;  room : ↑spare ≤ 1024 * (↑unit - r)
  --> used : ↑unit * 1024 - ↑spare ≤ val x
  have sum := (Mean.pure used le_rfl).add <| (h (q - n * (unit - r - spare / 1024)) (by grw [room]; linarith) (n * (spare / 1024))
    (by rw [e]; unround; linarith) (by linarith)).amplify (cap := b + n) hn le_rfl (by rw [e]; unround; /-> ⊢ ↑n * (↑spare / 1024) ≤ (↑spare / 1024 - 1) * ↑n + ↑n -/ linarith)
  --> sum : Mean (↑unit * 1024 - ↑spare + ↑spare / 1024 * 1024) (↑unit * 1024 - ↑spare + 1024 / ↑n * (q - ↑n * (↑unit - r - ↑spare / 1024))) ((Law.pure x).bind fun x => (μ.bind fun y => Law.pure (amplify (min y (9007199254740992 + (b + n))) n)).bind fun y => Law.pure (x + y - 9007199254740992))
  simp only [Mean, Law.E_bind, Law.E_pure, val_min, val_shift, min_assoc, Nat.cast_mul, Nat.cast_ofNat, min_self] at sum ⊢
  --> sum : ↑unit * 1024 - ↑spare + … ≤ μ.E fun a => min (val (x + amplify (min a (9007199254740992 + (b + n))) n - 9007199254740992)) (↑unit * 1024 - ↑spare + ↑spare / 1024 * 1024)
  --> ⊢ 1024 * r + 1024 / ↑n * q ≤ μ.E fun a => min (val (x + amplify (min a (9007199254740992 + (b + n))) n - 9007199254740992)) (↑unit * 1024)
  rw [div_mul_cancel₀ _ (by simp), sub_add_cancel] at sum
  --> sum : … ≤ μ.E fun a => min … (↑unit * 1024)
  exact le_of_eq_of_le (by field) sum
#pace Lin.correct
theorem Exp.audit {q1 q2 : ℝ} {μ ν : Law ℕ} (hu : unit ≤ ticketWorth b) (e : n = ticketCount gate unit 1024)
    (h1 : Est (if n = 1024 then 0 else 1) (if n = 1024 then b else n * unit / 2) 1073741824 0 q1 μ)
    (h2 : Est (if n = 1024 then 0 else 1) (if n = 1024 then b else n * unit / 2) 1073741824 0 q2 ν)
    (small : q1 ≤ gate / 2 ∧ q2 ≤ gate / 2) (hq : q ≤ val x + (q1 + q2)) :
    Exp b 1073741824 0 q <| (unif 1024).bind fun p => if p < n then (μ.bind fun y => ν.bind fun z => .pure (y + z - ZF)).bind fun fix =>
      .pure (x + (if n = 1024 then fix else wrap (amplify (min fix (ZF + n * unit)) n) b 1073741824 0) - ZF) else .pure x := by
  obtain ⟨pos, le, rare⟩ := ticketCount_spec (by decide) e
  --> pos : 0 < n;  le : n ≤ 1024;  rare : n = 1024 ∨ gate < n * unit
  have add {μ} (h : Exp b 1073741824 0 (q1 + q2) μ) := ((Exp.pure (A := 0) le_rfl).add h).mono le_rfl hq
  --> add : ∀ {μ : Law ℕ}, Exp b 1073741824 0 (q1 + q2) μ → Exp b 1073741824 (0 + 0) q ((Law.pure x).bind fun x => μ.bind fun y => Law.pure (x + y - 9007199254740992))
  by_cases all : n = 1024 <;> simp only [all, ↓reduceIte] at h1 h2 ⊢
  --> all : n = 1024;  h1 : Est 0 b 1073741824 0 q1 μ;  h2 : Est 0 b 1073741824 0 q2 ν
  --> ⊢ Exp b 1073741824 0 q ((unif 1024).bind fun p => if p < 1024 then … fun fix => Law.pure (x + fix - 9007199254740992) else Law.pure x)
  · rw [unif_congr (by decide) fun p hp => if_pos hp]
    --> ⊢ Exp b 1073741824 0 q ((unif 1024).bind fun p => …)
    simpa only [Law.pure_bind, Law.bind_const] using add ((h1.exp rfl).add (h2.exp rfl))
  --> all : ¬n = 1024;  h1 : Est 1 (n * unit / 2) 1073741824 0 q1 μ
  --> h2 : Est 1 (n * unit / 2) 1073741824 0 q2 ν
  --> ⊢ Exp b 1073741824 0 q ((unif 1024).bind fun p => if p < n then … fun fix => Law.pure (x + … - 9007199254740992) else Law.pure x)
  have half : (gate / 2 : ℝ) ≤ (n * unit / 2 : ℕ) := div_le_of_le_mul₀ zero_le_two (by positivity) (by norm_cast; /-> ⊢ gate ≤ n * unit / 2 * 2 -/ omega)
  have mean := ((h1.lin one_ne_zero _ le_rfl (small.1.trans half)).add (h2.lin one_ne_zero _ le_rfl (small.2.trans half))).amplify
    (unit := unit) (cap := n * unit) pos (by unround; linarith) (by unround; /-> ⊢ ↑n * ↑unit / 2 + ↑n * ↑unit / 2 ≤ ↑n * ↑unit -/ linarith)
  --> mean : Mean (↑unit * 1024) (1024 / ↑n * (q1 + q2)) ((μ.bind fun x => ν.bind fun y => Law.pure (x + y - 9007199254740992)).bind fun y => Law.pure (amplify (min y (9007199254740992 + n * unit)) n))
  simpa only [Law.pure_bind, Law.ite_bind, Law.bind_assoc, Nat.add_sub_cancel] using add (mean.wrap hu pos le)
#pace Exp.audit
namespace Sound
variable {r : Rec} {N : Node} (hr : Sound r) (h : Rep N state%) (f : FactorOk N kind j scale bound range need)
include hr h f
theorem weigh {up floor weight θ' : ℕ} (ht : t ≤ 1) (hq : q ≤ weight * sign up * (factor N kind j scale - guess / 2 ^ 22) ∨ floor = ZF ∧ q ≤ 0) :
    Est t b θ' 0 q (lawOf fun d => ⟪Body.weigh r d⟫ j kind scale bound guess up floor weight b range θ A t tag) := by
  to_law
  cases_if zero
  --> zero : weight = 0  ⊢ Est t b θ' 0 q (Law.pure 9007199254740992)
  · exact .pure (by rcases hq with hq | ⟨-, hq⟩ <;> simpa [zero] using hq)
  --> zero : ¬weight = 0  ⊢ (long)
  lets T_ own other bound
  --> inner most hinted tag_v1 : ℕ  ⊢ (long)
  rw [Law.bind_map]
  have pos : (0 : ℝ) < weight / 2 ^ 48 := by positivity
  obtain hq | ⟨rfl, hq⟩ := hq
  swap; /-> hq : q ≤ 0  ⊢ (long) -/ exact .always fun y => by grw [← le_weighed, ← le_max_right, val_zero, mul_zero, hq]
  --> hq : q ≤ ↑weight * sign up * (factor N kind j scale - ↑guess / 2 ^ 22)  ⊢ (long)
  replace hq : q / (weight / 2 ^ 48) ≤ 2 ^ 48 * sign up * (factor N kind j scale - guess / 2 ^ 22) := (div_le_iff₀ pos).2 (by linarith)
  refine .map pos (.theta (hr.start (fun _ => ⟨N, h, ?_⟩) ?_ ht)) (by grw [min_le_left, divFine_le]) fun y => by grw [← le_weighed, ← le_max_left]
  --> x✝ : 0 = 0  ⊢ (long)
  · have := IsNonneg.mk (others_nonneg N f.lt)
    --> this : IsNonneg (N.L - N.xk 5 j)  ⊢ (long)
    grw [hq, linear_own f.lt, mul_assoc, sub_mul, factor, ← mul_div_assoc, div_mul_cancel₀ _ (Apriori.den_pos N).ne', tensor, Node.mu, ← h.stage, sign]
    split_ifs <;> unround <;> linarith
  --> ⊢ q / (↑weight / 2 ^ 48) ≤ ↑(if up = 0 then guess else bound + 1 - guess) * 2 ^ 26
  · grw [hq, sign]
    --> ⊢ (2 ^ 48 * if up = 0 then -1 else 1) * (factor N kind j scale - ↑guess / 2 ^ 22) ≤ …
    split_ifs <;> unround <;> linarith [f.le, f.nonneg]
#pace weigh
variable (hg : guess ≤ bound) (hgate : (bound + 1) / 2 ^ 20 * (|val y| + charge / 2 ^ 31 * size) ≤ gate)
include hg hgate
theorem correct (pos : 0 < count) (fits : need ≤ count * unit) (hsize : ((bound + 1) / 2 ^ 22 * size : ℝ) ≤ (count * unit : ℕ)) :
    Mean (unit * 1024) (1024 / count * factor N kind j scale * min (val y) (max size (range * 67108864) : ℕ)) <| (unif count).bind fun p =>
      if p * unit > gate then .pure (product y count guess)
      else lawOf fun d => ⟪Body.correct r d⟫ j kind scale bound guess y size gate unit count b range θ A 1 tag := by
  generalize hv : min (val y) _ = v
  --> v : ℝ;  hv : min (val y) ↑(max size (range * 67108864)) = v  ⊢ Mean (↑unit * 1024) (… * v) …
  have top {x : ℝ} (h0 : 0 ≤ x) (h1 : x ≤ max (factor N kind j scale) (bound / 2 ^ 22)) : x * v / count ≤ unit := by
    grw [div_le_iff₀' (by positivity), ← Nat.cast_mul, ← hv, min_le_right, h1]
    --> ⊢ max (factor N kind j scale) (↑bound / 2 ^ 22) * ↑(max size (range * 67108864)) ≤ ↑(count * unit)
    obtain e | e := max_choice size (range * 67108864) <;> rw [e]
    --> e : max size (range * 67108864) = size
    --> ⊢ max (factor N kind j scale) (↑bound / 2 ^ 22) * ↑size ≤ ↑(count * unit)
    exacts [by grw [max_le f.le (by linarith), hsize], by grw [← fits, ← f.covers]; /-> e : max size (range * 67108864) = range * 67108864  ⊢ … * ↑(range * 67108864) ≤ max (factor N kind j scale) (↑bound / 2 ^ 22) * (↑range * 2 ^ 26) -/ norm_num]
  have guessed := top (x := guess / 2 ^ 22) (by positivity) (by grw [hg, ← le_max_right])
  --> guessed : ↑guess / 2 ^ 22 * v / ↑count ≤ ↑unit
  obtain ⟨hn, le, rare⟩ := ticketCount_spec (gate := gate) (unit := unit) pos rfl
  --> hn : 0 < ticketCount gate unit count;  le : ticketCount gate unit count ≤ count
  --> rare : ticketCount gate unit count = count ∨ gate < ticketCount gate unit count * unit
  rw [unif_gate pos]
  --> ⊢ Mean (↑unit * 1024) … ((unif count).bind fun p => if p < ticketCount gate unit count then … else Law.pure (product y count guess))
  refine (Mean.roulette (r := 1024 / count * (guess / 2 ^ 22 * v)) (q := 1024 / count * ((factor N kind j scale - guess / 2 ^ 22) * v)) hn le ?_
    (.pure (by grw [← hv, min_le_left, le_product]) (by linear_combination 1024 * guessed))).mono le_rfl (le_of_eq (by ring))
  --> ⊢ Mean (↑unit * 1024) (1024 / ↑count * (↑guess / 2 ^ 22 * v) + ↑count / ↑(ticketCount gate unit count) * (1024 / ↑count * ((factor N kind j scale - ↑guess / 2 ^ 22) * v))) ((unif (ticketCount gate unit count)).bind fun p => …)
  rw [Law.bind_const]
  --> ⊢ Mean (↑unit * 1024) … (lawOf …)
  to_law
  lets x size product n budget
  --> hgate : (↑bound + 1) / 2 ^ 20 * (|val y✝| + ↑charge / 2 ^ 31 * ↑size) ≤ ↑gate
  --> hv : min (val y✝) ↑(max size (range * 67108864)) = v  ⊢ (long)
  unfold ticketCount at hn le rare ⊢
  --> hn : 0 < if unit = 0 then count else min (gate / unit + 1) count
  --> le : (if unit = 0 then count else min (gate / unit + 1) count) ≤ count
  --> rare : (if unit = 0 then count else min (gate / unit + 1) count) = count ∨ gate < (if unit = 0 then count else min (gate / unit + 1) count) * unit
  --> ⊢ (long)
  generalize ite (unit = 0) count _ = n at hn le rare
  --> n : ℕ;  hn : 0 < n;  le : n ≤ count;  rare : n = count ∨ gate < n * unit  ⊢ (long)
  freeze y
  --> y_eq : y = min y✝ (9007199254740992 + max size (range * 67108864))  ⊢ (long)
  obtain rfl : val y = v := by rw [y_eq, val_min, val_shift, hv]
  refine (Lin.correct rfl (fun _ le => (hr.weigh (θ' := 0) h f le_rfl (.inl le)).lin one_ne_zero) hn guessed
    (by linear_combination le_product y count guess) ?_).mono le_rfl ?_ <;> rw [magnitude_val]
  swap; /-> ⊢ 1024 / ↑count * (↑guess / 2 ^ 22 * val y) + ↑count / ↑n * (1024 / ↑count * (… * val y)) ≤ 1024 * (↑guess / 2 ^ 22 * val y / ↑count) + 1024 / ↑n * (val y * (factor N kind j scale - ↑guess / 2 ^ 22)) -/ exact le_of_eq (by field)
  --> ⊢ val y * (factor N kind j scale - ↑guess / 2 ^ 22) ≤ ↑n * (↑unit - ↑guess / 2 ^ 22 * val y / ↑count)
  obtain rfl | rare := rare
  --> pos : 0 < n;  fits : need ≤ n * unit;  hsize : (↑bound + 1) / 2 ^ 22 * ↑size ≤ ↑(n * unit)
  --> le : n ≤ n
  --> top : ∀ {x : ℝ}, 0 ≤ x → x ≤ max (factor N kind j scale) (↑bound / 2 ^ 22) → x * val y / ↑n ≤ ↑unit
  --> guessed : ↑guess / 2 ^ 22 * val y / ↑n ≤ ↑unit
  --> ⊢ val y * (factor N kind j scale - ↑guess / 2 ^ 22) ≤ ↑n * (↑unit - ↑guess / 2 ^ 22 * val y / ↑n)
  · grw [← top f.nonneg (le_max_left ..)]
    --> ⊢ … ≤ ↑n * (factor N kind j scale * val y / ↑n - ↑guess / 2 ^ 22 * val y / ↑n)
    exact le_of_eq (by field)
  --> rare : gate < n * unit
  have small : |val y| ≤ _ := hv ▸ abs_min_le (Nat.cast_nonneg _)
  --> small : |val y| ≤ |val y✝|
  have : n * (guess / 2 ^ 22 * val y / count) ≤ (bound + 1) / 2 ^ 22 * |val y| := by
    nth_grw 1 [le_abs_self (val y), le, mul_div_cancel₀ _ (by positivity), hg.trans bound.le_succ, Nat.cast_succ]
  grw [← small, ← charge.cast_nonneg, rare.le, Nat.cast_mul] at hgate
  --> hgate : (↑bound + 1) / 2 ^ 20 * (|val y| + 0 / 2 ^ 31 * ↑size) ≤ ↑n * ↑unit
  linarith only [hgate, this, f.mul_le hg (val y), show (0 : ℝ) ≤ n * unit by positivity]
#pace correct
theorem audit {high : ℕ} (hu : unit ≤ ticketWorth b) :
    Exp b 1073741824 0 (factor N kind j scale * val y + charge / 2 ^ 31 * size * max (factor N kind j scale - high / 2 ^ 22) 0) <|
      (unif 1024).bind fun p => if p * unit > gate then .pure (product y 1024 guess)
      else lawOf fun d => ⟪Body.audit r d⟫ j kind scale bound guess y size charge high gate unit b range θ A t tag := by
  to_law
  rw [unif_gate (by decide)]
  simp only [weighed_eq]
  refine .audit (q1 := val y * (factor N kind j scale - guess / 2 ^ 22)) (q2 := charge / 2 ^ 31 * size * max (factor N kind j scale - high / 2 ^ 22) 0)
    hu rfl (hr.weigh h f (by split <;> decide) (.inl (by rw [magnitude_val]))) (hr.weigh h f (by split <;> decide) ?_) ?_
    (by grw [← le_product]; push_cast; /-> ⊢ factor N kind j scale * val y + … ≤ 1024 / 1024 * (↑guess / 2 ^ 22 * val y) + (val y * (factor N kind j scale - ↑guess / 2 ^ 22) + ↑charge / 2 ^ 31 * ↑size * max (factor N kind j scale - ↑high / 2 ^ 22) 0) -/ linarith)
  --> ⊢ … ≤ ↑(mulFine (charge * 131072) size + min charge 1) * sign 1 * (factor N kind j scale - ↑high / 2 ^ 22) ∨ 9007199254740992 = 9007199254740992 ∧ ↑charge / 2 ^ 31 * ↑size * max (factor N kind j scale - ↑high / 2 ^ 22) 0 ≤ 0
  · obtain ⟨e, le⟩ | ⟨e, -⟩ := max_cases (factor N kind j scale - high / 2 ^ 22) 0 <;> rw [e]
    --> e : max (factor N kind j scale - ↑high / 2 ^ 22) 0 = factor N kind j scale - ↑high / 2 ^ 22
    --> le : 0 ≤ factor N kind j scale - ↑high / 2 ^ 22
    --> ⊢ ↑charge / 2 ^ 31 * ↑size * … ≤ … ∨ 9007199254740992 = 9007199254740992 ∧ ↑charge / 2 ^ 31 * ↑size * … ≤ 0
    exacts [.inl (by grw [le_fine, sign, if_neg one_ne_zero, mul_one]), .inr (by simp)]
  --> ⊢ val y * (factor N kind j scale - ↑guess / 2 ^ 22) ≤ ↑gate / 2 ∧ … ≤ ↑gate / 2
  grw [f.mul_le hg, ← hgate, max_le (sub_le_iff_le_add.2 (le_add_of_le_of_nonneg f.le (by positivity))) (by positivity)]
  --> ⊢ (↑bound + 1) / 2 ^ 22 * |val y| ≤ (↑bound + 1) / 2 ^ 20 * (|val y| + ↑charge / 2 ^ 31 * ↑size) / 2 ∧ ↑charge / 2 ^ 31 * ↑size * ((↑bound + 1) / 2 ^ 22) ≤ (↑bound + 1) / 2 ^ 20 * (|val y| + ↑charge / 2 ^ 31 * ↑size) / 2
  constructor <;> rw [← sub_nonneg] <;> ring_nf <;> positivity
#pace audit
end Core.Sound
end
section
namespace Core.Sound
open Prob Word Numerics
variable_state
variable {r : Rec} {N : Node} {k m v scale j kind bound guess tag slope gamma plus range b θ A unit length need : ℕ} {q : ℝ}
theorem descend {s : State} {extra : ℕ} {p : Prop} {_ : Decidable p} (hr : Sound r) (h : Rep N s) (hv : N.Slots v)
    (hk : 0 < k) (t : TermOk N s.search kind j scale bound slope gamma plus range need q)
    (e : state% = s.push v kind j (if gamma ≠ ZC then 1 else 0) extra) :
    letI slot := laneSlot (v % 33554432 * laneLift j / 1048576 % 32)
    letI a := if slot = 0 then slope * 65536 else ZL
    letI blocked := slot ≥ 5 ∨ s.w6 ≥ 18014398509481984
    Packed (Est (min m 1) b θ A q) <| (tickets m).bind fun t => if p ∨ blocked
      then (lawOf fun d => ⟪Body.start r d⟫ (slope * 65536 * 4096) a a a a a gamma plus b range θ A (min m 1) tag (if blocked then 1 else 0)).bind
        fun y => .pure (y * 256)
      else lawOf fun d => ⟪r.visit d k⟫ (slope * 65536 * 4096) a a a a a gamma plus b range θ A t tag := by
  simp only [hv.slot' t.lt]
  refine hr.enter (fun free => ?_) t.le_range hk
  --> free : ¬(N.slot j ≥ 5 ∨ s.w6 ≥ 18014398509481984)  ⊢ (long)
  obtain ⟨live, room⟩ : N.slot j < 5 ∧ s.w6 < 18014398509481984 := by simpa using free
  obtain ⟨M, c, G⟩ := e ▸ h.push hv room t.lt live (by simpa using t.move) extra
  --> M : Node
  --> c : Child N kind j M { head := s_at, search := s_search, w0 := s_word_0, w1 := s_word_1, w2 := s_word_2, w3 := s_word_3, w4 := s_word_4, w5 := s_word_5, w6 := s_word_6 }
  --> G : (if gamma ≠ 134217728 then 1 else 0) ≠ 0 → M.G { head := s_at, search := s_search, w0 := s_word_0, w1 := s_word_1, w2 := s_word_2, w3 := s_word_3, w4 := s_word_4, w5 := s_word_5, w6 := s_word_6 }.search = N.Gj s.search j
  --> ⊢ (long)
  rewrite [← c.kind_eq]
  refine ⟨M, .child c.rep (c.kind_eq ▸ t.std) ?_⟩
  --> ⊢ (q - 2 ^ 26 * (↑plus - 134217728)) * (1 + M.y * M.x) ≤ 128 * (↑(slope * 65536) - 70368744177664) * M.x + 2 ^ 26 * ((↑gamma - 134217728) * M.G { head := s_at, search := s_search, w0 := s_word_0, w1 := s_word_1, w2 := s_word_2, w3 := s_word_3, w4 := s_word_4, w5 := s_word_5, w6 := s_word_6 }.search)
  have : (gamma - ZC) * M.G s_search = (gamma - ZC) * N.Gj s.search j := by
    by_cases e : gamma = ZC
    --> e : gamma = 134217728
    exacts [by simp [e], by rw [← G (by simpa)]]
  simpa [this, c.x_eq, Node.y, c.last_eq, moveKind] using t.value
#pace descend
theorem le_gate {y size charge fine : ℕ} (e : fine = (size / 2147483648 + 1) * charge) :
    (bound + 1) / 2 ^ 20 * (|val y| + charge / 2 ^ 31 * size) ≤ (((magnitude y ZF + fine) / 1048576 + 1) * (bound + 1) : ℕ) := by
  rw [abs_val, e]
  --> ⊢ (↑bound + 1) / 2 ^ 20 * (↑(magnitude y 9007199254740992) + ↑charge / 2 ^ 31 * ↑size) ≤ ↑(((magnitude y 9007199254740992 + (size / 2147483648 + 1) * charge) / 1048576 + 1) * (bound + 1))
  generalize magnitude y ZF = m
  --> m : ℕ
  --> ⊢ (↑bound + 1) / 2 ^ 20 * (↑m + ↑charge / 2 ^ 31 * ↑size) ≤ ↑(((m + (size / 2147483648 + 1) * charge) / 1048576 + 1) * (bound + 1))
  unround
  --> ⊢ … ≤ ((↑m + (↑size / 2147483648 - 1 + 1) * ↑charge) / 1048576 - 1 + 1) * (↑bound + 1)
  linarith
#pace le_gate
theorem child_first {n : ℕ} (pos : 0 < n) (μ : Law ℕ) (K : ℕ → Law ℕ) (F : ℕ → ℕ → Law ℕ) :
    (μ.bind fun t => (unif n).bind fun p => (K t).bind (F p)) = (μ.bind K).bind fun y => (unif n).bind fun p => F p y := by
  simp only [Law.bind_assoc, ← unif_comm pos]
#pace child_first
variable (hr : Sound r) (h : Rep N state%) (hv : N.Slots v) (hk : 0 < k) (t : TermOk N s_search kind j scale bound slope gamma plus range need q)
include hr h hv hk t
theorem term : Shared θ A unit need (factor N kind j scale * q) fun earlier count b t outer wraps =>
    lawOf fun d => ⟪Body.term r d k⟫ v j kind scale bound guess slope gamma plus length unit earlier count b range θ A t tag outer wraps := by
  intro m b count outer wraps pos
  --> m b count outer wraps : ℕ;  pos : 0 < count
  --> ⊢ With (finish count outer wraps θ A) (Scaled (min m 1) b θ A unit need count (factor N kind j scale * q)) ((tickets m).bind fun t => (unif count).bind fun p => (fun earlier count b t outer wraps => …) (p * unit) count b t outer wraps)
  beta_reduce
  to_law
  hide_digits x size need either y code tilt
  --> t : TermOk N s_search kind✝ j scale bound slope✝ gamma plus range need q
  --> f_guess wanted hinted limit divisor high budget theta credit charge linTheta_v1 hints_fields_link hints_fields_lanes_0 hints_fields_lanes_1 hints_fields_lanes_2 hints_fields_lanes_3 hints_fields_lanes_4 hints_fields_forms_0 hints_fields_forms_1 hints_fields_forms_2 hints_fields_forms_3 hints_fields_forms_4 hints_fields_forms_5 hints_opening searching pushed_at pushed_search pushed_word_0 pushed_word_1 pushed_word_2 pushed_word_3 pushed_word_4 pushed_word_5 pushed_word_6 T_d0 T_d1_0 T_d1_1 T_d1_2 T_d1_3 T_d1_4 maxIndex_v1 : ℕ
  --> ⊢ (long)
  rewrite [child_first pos]
  refine (hr.descend h hv hk t rfl).bind fun code ν child => ?_
  --> code : ℕ;  ν : Law ℕ
  --> child : Est (min m 1) (if min m 1 = 0 then budget else min (b * 1024 / (bound + 1)) 274877906944 * 4096) (if min m 1 = 0 then theta else linTheta_v1) (if min m 1 = 0 then credit else 0) q ν
  --> ⊢ (long)
  simp only [packed_eq]
  refine ⟨_, _, peel fun _ => peel fun _ => rfl, ?_⟩
  freeze divisor high budget theta credit charge
  --> divisor_eq : divisor = if A = 0 then max wanted (bound + 1) else wanted
  --> high_eq : high = min hinted divisor;  budget_eq : budget = b * (17179869184 / divisor) / 4096
  --> theta_eq : theta = min (θ * high / divisor + 1) θ
  --> credit_eq : credit = if theta < 1073741824 then min A limit else A
  --> charge_eq : charge = (if theta < 1073741824 then credit else 0) + if divisor ≤ bound then 47244640256 else 0
  --> ⊢ (long)
  constructor
  · rintro mode rfl hu
    --> mode : min m 1 = 0;  pos : 0 < 1024;  hu : unit ≤ ticketWorth b  ⊢ (long)
    have hb : (budget : ℝ) ≤ 2 ^ 22 * b / divisor := by rw [budget_eq]; unround; /-> ⊢ ↑b * (17179869184 / ↑divisor) / 4096 ≤ 2 ^ 22 * ↑b / ↑divisor -/ exact le_of_eq (by ring)
    clear budget_eq
    simp only [if_pos mode] at child ⊢
    --> child : Est (min m 1) budget theta credit q ν  ⊢ (long)
    subst charge
    refine .sure (κ := high / divisor) (child.exp mode) t.nonneg (fun _ => hr.audit h t.toFactorOk (min_le_right ..) (le_gate rfl) hu)
      ⟨by positivity, by grw [high_eq, min_le_right, div_self_le_one]⟩ (by linear_combination high / 2 ^ 22 * hb) ?_
      (by rw [credit_eq]; split <;> simp) (if_pos ·) ?_
    --> ⊢ ↑high / ↑divisor * ↑θ ≤ ↑theta
    · rw [theta_eq]
      --> ⊢ ↑high / ↑divisor * ↑θ ≤ ↑(min (θ * high / divisor + 1) θ)
      unround
      --> ⊢ ↑high / ↑divisor * ↑θ ≤ min (↑θ * ↑high / ↑divisor - 1 + 1) ↑θ
      exact le_min (le_of_eq (by ring)) (by grw [high_eq, min_le_right, div_self_le_one, one_mul])
    --> ⊢ factor N kind✝ j scale * ↑budget ≤ ↑b ∨ A ≠ 0 ∧ (if divisor ≤ bound then 47244640256 else 0) = 22 * 2 ^ 31
    refine (lt_or_ge bound divisor).imp (fun h => ?_) fun h => ⟨fun zero => by simp [divisor_eq, zero] at h, if_pos h⟩
    --> h : bound < divisor  ⊢ factor N kind✝ j scale * ↑budget ≤ ↑b
    grw [t.le, hb, ← Nat.succ_le_of_lt h]
    --> ⊢ (↑bound + 1) / 2 ^ 22 * (2 ^ 22 * ↑b / ↑bound.succ) ≤ ↑b
    exact le_of_eq (by push_cast; /-> ⊢ (↑bound + 1) / 2 ^ 22 * (2 ^ 22 * ↑b / (↑bound + 1)) = ↑b -/ field)
  · rintro mode rfl fits
    --> mode : min m 1 ≠ 0
    --> child : Est (min m 1) (if min m 1 = 0 then budget else min (count * unit * 1024 / (bound + 1)) 274877906944 * 4096) … (if min m 1 = 0 then credit else 0) q ν
    --> budget_eq : budget = count * unit * (17179869184 / divisor) / 4096;  fits : need ≤ count * unit
    --> ⊢ (long)
    simp only [if_neg mode, ← mul_assoc] at child ⊢
    --> child : Est (min m 1) (min (count * unit * 1024 / (bound + 1)) 274877906944 * 4096) linTheta_v1 0 q ν
    --> ⊢ (long)
    generalize e : min (_ / (bound + 1)) _ * 4096 = size at child ⊢
    --> size : ℕ;  e : min (count * unit * 1024 / (bound + 1)) 274877906944 * 4096 = size
    --> child : Est (min m 1) size linTheta_v1 0 q ν  ⊢ (long)
    refine .bind (child.lin mode (max size (range * 67108864) : ℕ) (by simp) (by grw [t.le_range]; /-> ⊢ ↑range * 2 ^ 26 ≤ ↑(max size (range * 67108864)) -/ norm_num))
      (by positivity [t.nonneg]) fun y => ?_
    --> y : ℕ  ⊢ (long)
    rewrite [show min m 1 = 1 by clear * - mode; omega]
    refine hr.correct (charge := 0) h t.toFactorOk (min_le_right ..) (le_gate (mul_zero _).symm) pos fits ?_
    --> ⊢ (↑bound + 1) / 2 ^ 22 * ↑size ≤ ↑(count * unit)
    grw [← e, min_le_left]
    --> ⊢ (↑bound + 1) / 2 ^ 22 * ↑(count * unit * 1024 / (bound + 1) * 4096) ≤ ↑(count * unit)
    unround
    --> ⊢ (↑bound + 1) / 2 ^ 22 * (↑count * ↑unit * 1024 / (↑bound + 1) * 4096) ≤ ↑count * ↑unit
    exact le_of_eq (by field)
#pace term
theorem pickedTerm : Picked b θ A unit length need (factor N kind j scale * q) fun offset t =>
    lawOf fun d => ⟪Body.pickedTerm r d k⟫ v j kind scale bound guess slope gamma plus offset length unit b range θ A t tag := by
  to_law
  apply (hr.term h hv hk t).picked
#pace pickedTerm
end Core.Sound
end
section
namespace Core
open Prob Word Numerics
variable_state
theorem packed_giveUp (range : ℕ) : 2305843009213693952 + range * 17179869184 = (ZF + range * 67108864) * 256 + 0 % 256 := by ring
#pace packed_giveUp
theorem Sound.zero : Sound .zero where
  uses := by intros; exact .const _
  visit _ _ hrange := by
    simp only [Rec.zero, (Has.pure _).eq, Law.bind_const]
    --> ⊢ Packed (Est (min m✝ 1) b✝ θ✝ A✝ q✝) (Law.pure (2305843009213693952 + range✝ * 17179869184))
    exact Packed.pure (packed_giveUp _) (.pure (val_giveUp _ ▸ hrange))
#pace Sound.zero
theorem cycles_eq (N : Node) : (if N.stage ≥ 1 then 1 else 0) = N.cycles := rfl
#pace cycles_eq
theorem Sound.step {r : Rec} (hr : Sound r) : Sound r.step where
  uses := Body.visit.uses hr
  visit hk target hq := by
    have h := target.1
    --> h : Word.Rep N✝ { head := s_at✝, search := s_search✝, w0 := s_word_0✝, w1 := s_word_1✝, w2 := s_word_2✝, w3 := s_word_3✝, w4 := s_word_4✝, w5 := s_word_5✝, w6 := s_word_6✝ }
    --> ⊢ (long)
    dsimp only [Rec.step]
    to_law
    hide_digits y
    --> v_slots v_words_0 v_words_1 v_words_2 v_words_3 v_words_4 v_trace_ids_0 v_trace_ids_1 v_trace_ids_2 v_trace_ids_3 v_trace_ids_4 v_trace_ids_5 v_trace_ids_6 v_trace_ids_7 v_trace_ids_8 v_trace_ids_9 v_trace_ids_10 v_trace_ids_11 v_trace_ids_12 v_trace_ids_13 v_trace_ids_14 v_trace_ids_15 v_trace_ids_16 v_trace_ids_17 v_trace_ids_18 v_trace_ids_19 v_trace_place v_trace_tip n place kind w0 w1 kinds_0 kinds_1 kinds_2 kinds_3 kinds_4 b_lo_0 b_lo_1 b_lo_2 b_lo_3 b_lo_4 b_hi_0 b_hi_1 b_hi_2 b_hi_3 b_hi_4 b_tHi b_lows_0 b_lows_1 b_lows_2 b_lows_3 b_lows_4 b_highs_0 b_highs_1 b_highs_2 b_highs_3 b_highs_4 b_losses_0 b_losses_1 b_losses_2 b_losses_3 b_losses_4 b_w_0 b_w_1 b_w_2 g_xVac_0 g_xVac_1 g_xVac_2 g_xVac_3 g_xVac_4 g_xTrail_0 g_xTrail_1 g_xTrail_2 g_xTrail_3 g_xTrail_4 g_t g_errVac_0 g_errVac_1 g_errVac_2 g_errVac_3 g_errVac_4 g_errTrail_0 g_errTrail_1 g_errTrail_2 g_errTrail_3 g_errTrail_4 g_errT g_fields_link g_fields_lanes_0 g_fields_lanes_1 g_fields_lanes_2 g_fields_lanes_3 g_fields_lanes_4 g_fields_forms_0 g_fields_forms_1 g_fields_forms_2 g_fields_forms_3 g_fields_forms_4 g_fields_forms_5 g_fields_packets_0 g_fields_packets_1 g_fields_packets_2 g_fields_packets_3 g_fields_packets_4 g_C g_errC g_parts_0 g_parts_1 g_parts_2 g_parts_3 g_parts_4 g_G_0 g_G_1 g_G_2 g_G_3 g_G_4 g_spread_0 g_spread_1 g_spread_2 g_spread_3 g_spread_4 g_errG g_opening : ℕ
    --> ⊢ (long)
    cases_if takesQ
    --> takesQ : tag✝ % 2 = 0 ∧ gamma✝ = 134217728 ∧ s_at✝ % 8 = 0  ⊢ (long)
    on_goal 1 => have termOk := termQ h takesQ.2.2; have restOk := restQ target takesQ.2
    on_goal 2 => have termOk := termV h; have restOk := restV target
    all_goals
      lets y
      refine refill fun n hn => ?_
      apply Est.sample (hr.pickedTerm h h.slots ..) (hr.pickedTerm h h.slots ..) (hr.pickedTerm h h.slots ..) (hr.pickedTerm h h.slots ..)
        (hr.pickedTerm h h.slots ..) (hr.pickedRest h h.slots ..) ?_ ?_ ?_ ?_ ?_ hn (hr.split target hq) hq
      rotate_left 5
      iterate 5 positivity; exact termOk (by decide) (by numbers h) (by exact least_le)
      · positivity
      · exact .intro (by apply restOk <;> numbers h) (by numbers h) (by norm_num) (by exact least_le)
      exacts [rfl, rfl, (if_pos ·), splits_eq_zero, credit_le]
#pace Sound.step
theorem Sound.run : Sound (.run Rec.fuel) := Rec.run_induction .zero @Sound.step _
#pace Sound.run
theorem root_spec {N : Node} {beta gamma centre budget : ℕ} {ρ q : ℝ} {e : ℝ → ℝ} (h : Rep N state%) (std : N.kind = 0) (hρ : 0 ≤ ρ)
    (hb : ρ * budget ≤ 2 ^ 48) (he : ∀ x, e x ≤ ρ * (q - x)) (h8 : q ≤ 8)
    (hq : q ≤ ((beta / 2 ^ 41 - 32) * N.x + (gamma / 2 ^ 22 - 32) * N.G s_search - (centre / 2 ^ 22 - 32)) / (1 + N.y * N.x)) :
    Tame .univ fun d => e (⟪root d⟫ beta gamma centre budget / 2 ^ 48 - 32) := by
  simp only [root.eq, visit.eq, h.fields, h.afterVac]
  refine Exp.tame (ρ := ρ / 2 ^ 48) (q := 2 ^ 48 * q) (e := fun x : ℕ => e (x / 2 ^ 48 - 32))
    ((Sound.run.first (.child h (.inr std) ?_) (by push_cast; linarith) zero_le_one).exp rfl)
    (Sound.run.uses 1 one_pos ..).simple (by positivity) (by linarith) fun x => by grw [he, val]; /-> x : ℕ  ⊢ ρ * (q - (↑x / 2 ^ 48 - 32)) ≤ ρ / 2 ^ 48 * (2 ^ 48 * q - (↑x - 9007199254740992)) -/ linarith
  rw [le_div_iff₀ (pos_of_mul_pos_right (den_eq_D N ▸ Apriori.den_pos N) (N.env.D_pos _).le), Node.y] at hq
  --> hq : q * (1 + (if N.last = Model.Kind.vac then 3 / 8 else 0) * N.x) ≤ … - (↑centre / 2 ^ 22 - 32)
  --> ⊢ (long)
  have : IsNonneg N.x := ⟨N.env.x_nonneg _⟩
  rw [Node.y]
  split_ifs at hq ⊢ <;> unround <;> linarith
#pace root_spec
end Core
end
section
noncomputable section
namespace Final
open Prob Word Numerics Finset
theorem evalForm_linear (n : ℕ) (m : ℕ → ℝ) : letI E f := evalForm n f m
    (∀ f g, E (fun l => f l + g l) = E f + E g) ∧ (∀ f g, E (fun l => f l - g l) = E f - E g) ∧
    (∀ c f, E (fun l => c * f l) = c * E f) ∧ (∀ c f, E (fun l => f l / c) = E f / c) ∧
    ∀ (s : Finset ℕ) (f : ℕ → ℕ → ℝ), E (fun l => ∑ i ∈ s, f i l) = ∑ i ∈ s, E (f i) := by
  simpa [evalForm, add_mul, sub_mul, sum_add_distrib, mul_sum, sum_mul, sum_div, mul_assoc, div_mul_eq_mul_div] using fun _ _ => sum_comm
#pace evalForm_linear
theorem of_holds {p : Prop} {_ : Decidable p} (h : (if p then 1 else 0) = 1) : p := by simpa using h
#pace of_holds
theorem unit_values {N : Node} (std : N.kind = 0) (s : ℕ) : 0 ≤ N.G s ∧ N.G s ≤ N.x ∧ N.x ≤ 1 := by
  have pos : 0 < N.D := N.env.D_pos _
  have w2 : N.w2 = 1 := if_pos std
  simp only [Node.G, N.x_eq, w2, one_mul, div_le_one pos]
  --> ⊢ 0 ≤ (↑(closesOf s) + ∑ j ∈ range 5, N.Gj s j) / N.D ∧ (↑(closesOf s) + ∑ j ∈ range 5, N.Gj s j) / N.D ≤ (1 + N.L) / N.D ∧ 1 + N.L ≤ N.D
  refine ⟨div_nonneg (Core.IsNonneg.le (x := Core.paths N s)) pos.le, ?_, ?_⟩
  --> ⊢ (↑(closesOf s) + ∑ j ∈ range 5, N.Gj s j) / N.D ≤ (1 + N.L) / N.D
  · rw [N.L_eq]
    --> ⊢ (↑(closesOf s) + ∑ j ∈ range 5, N.Gj s j) / N.D ≤ (1 + ∑ j ∈ range 5, N.xk 5 j) / N.D
    gcongr
    --> ⊢ ↑(closesOf s) ≤ 1
    exacts [mod_cast Nat.le_of_lt_succ (Nat.mod_lt _ two_pos), N.Gj_le_xk ..]
  --> ⊢ 1 + N.L ≤ N.D
  · simpa [N.D_eq, std, w2, show N.mu 0 = 1 from N.mu_kindCode .std] using N.env.P_nonneg _
#pace unit_values
/-- If `m` is outside the box, look at the face that it is furthest beyond. -/
theorem box_of_faces {s : Finset ℕ} {m c r : ℕ → ℝ} (h : ∀ l ∈ s, ∀ up < 2, m l = c l ∧ r l = 0 ∨ ∃ f : ℕ → ℝ, ∑ k ∈ s, f k * m k ≤ 0 ∧
    0 < r l ∧ |∑ k ∈ s, f k * c k| + ∑ k ∈ s, |f k| * r k < 2 * (2 * (up : ℕ) - 1) * f l * r l) : ∀ l ∈ s, |m l - c l| ≤ r l := by
  by_contra! ⟨l, hl, out⟩
  --> l : ℕ;  hl : l ∈ s;  out : r l < |m l - c l|  ⊢ False
  obtain ⟨k, hk, worst⟩ := s.exists_max_image (fun l => |m l - c l| / r l) ⟨l, hl⟩
  --> k : ℕ;  hk : k ∈ s;  worst : ∀ x' ∈ s, |m x' - c x'| / r x' ≤ |m k - c k| / r k
  have radii (l hl) := (h l hl 0 two_pos).imp_right fun ⟨_, _, h, _⟩ => h
  --> radii : ∀ l ∈ s, m l = c l ∧ r l = 0 ∨ 0 < r l
  generalize e : |m k - c k| / r k = t at worst
  --> t : ℝ;  e : |m k - c k| / r k = t;  worst : ∀ x' ∈ s, |m x' - c x'| / r x' ≤ t
  have large : 1 < t := ((one_lt_div (by grind)).2 out).trans_le (worst l hl)
  have near (l) (hl : l ∈ s) : |m l - c l| ≤ t * r l := (radii l hl).elim (fun h => by simp [h]) fun h => (div_le_iff₀ h).1 (worst l hl)
  obtain ⟨up, two, sign⟩ : ∃ up < 2, m k - c k = (2 * (up : ℕ) - 1) * |m k - c k| := by
    rcases le_total (m k) (c k) with h | h <;> [use 0; use 1] <;> grind
  obtain ⟨f, test, pos, face⟩ := (h k hk up two).resolve_left (by grind)
  --> f : ℕ → ℝ;  test : ∑ k ∈ s, f k * m k ≤ 0;  pos : 0 < r k
  --> face : |∑ k ∈ s, f k * c k| + ∑ k ∈ s, |f k| * r k < 2 * (2 * ↑up - 1) * f k * r k
  have key := single_le_sum (f := fun l => f l * m l - f l * c l + t * (|f l| * r l)) (fun l hl => by
    --> hl✝ : l✝ ∈ s;  out : r l✝ < |m l✝ - c l✝|  ⊢ 0 ≤ f l * m l - f l * c l + t * (|f l| * r l)
    linear_combination |f l| * near l hl + neg_le_abs (f l * (m l - c l)) + abs_mul (f l) (m l - c l)) hk
  --> key : f k * m k - f k * c k + t * (|f k| * r k) ≤ ∑ x ∈ s, (f x * m x - f x * c x + t * (|f x| * r x))
  grw +useKAbstract [sum_add_distrib, sum_sub_distrib, ← mul_sum, test, ← mul_sub, sign, (div_eq_iff pos.ne').1 e,
    ← show (2 * up - 1) * f k ≤ |f k| by interval_cases up <;> norm_num [neg_le_abs, le_abs_self], zero_sub, neg_le_abs] at key
  --> key : f k * ((2 * ↑up - 1) * (t * r k)) + t * ((2 * ↑up - 1) * f k * r k) ≤ |∑ x ∈ s, f x * c x| + t * ∑ i ∈ s, |f i| * r i
  nlinarith [abs_nonneg (∑ l ∈ s, f l * c l)]
#pace box_of_faces
variable (m : ℕ → ℕ → ℝ) (i : ℕ)
variable {m i} {n : ℕ} (hm : ∀ n < stageCount, Moments n (m n))
include hm
theorem Query.intro (h : isQuery i = 1) : Query m i := by
  obtain ⟨root, small, stage⟩ := of_holds ((isQuery.eq i).symm.trans h)
  --> root : isRoot (queryStage i) (queryFirst i) (queryKind i) (querySlot i) (querySearch i) = 1
  --> small : max (↑(queryBeta i) / 2199023255552 - 32) 0 + max (↑(queryGamma i) / 4194304 - 32) 0 - (↑(queryCentre i) / 4194304 - 32) ≤ 8
  --> stage : queryStage i < stageCount
  obtain ⟨N, h⟩ := (hm _ stage).root root
  --> N : Node
  --> h : RootNode (queryStage i) (queryFirst i) (queryKind i) (querySlot i) (querySearch i) (m (queryStage i)) N
  obtain ⟨G0, Gx, x1⟩ := unit_values h.std (rootSearch (queryStage i) (queryFirst i) (querySlot i) (querySearch i))
  --> G0 : 0 ≤ N.G (rootSearch (queryStage i) (queryFirst i) (querySlot i) (querySearch i))
  --> Gx : N.G (rootSearch (queryStage i) (queryFirst i) (querySlot i) (querySearch i)) ≤ N.x;  x1 : N.x ≤ 1
  have one : 1 ≤ 1 + N.y * N.x := le_add_of_nonneg_right (mul_nonneg (by rw [h.y_eq]; positivity) (G0.trans Gx))
  have scaled (a : ℝ) {x} (h0 : 0 ≤ x) (h1 : x ≤ 1) : a * x ≤ max a 0 := by nlinarith [le_max_left a 0, le_max_right a 0]
  have num := congrArg (evalForm (queryStage i) · (m (queryStage i))) (funext (numeratorForm.eq i))
  have den := congrArg (evalForm (queryStage i) · (m (queryStage i))) (funext (denominatorForm.eq i))
  --> den : evalForm (queryStage i) (denominatorForm i) (m (queryStage i)) = evalForm (queryStage i) (fun x => wordForm (queryStage i) (queryFirst i) (queryKind i) (querySlot i) (querySearch i) 0 x + (if queryKind i = 5 then 3 / 8 else 0) * wordForm (queryStage i) (queryFirst i) (queryKind i) (querySlot i) (querySearch i) 1 x) (m (queryStage i))
  simp only [evalForm_linear, h.x_eq, h.G_eq, ← h.y_eq, ← mul_assoc, ← add_mul, ← sub_mul, ← one_add_mul] at num den
  --> num : evalForm (queryStage i) (numeratorForm i) (m (queryStage i)) = ((↑(queryBeta i) / 2199023255552 - 32) * N.x + (↑(queryGamma i) / 4194304 - 32) * N.G (rootSearch (queryStage i) (queryFirst i) (querySlot i) (querySearch i)) - (↑(queryCentre i) / 4194304 - 32)) * evalForm (queryStage i) (wordForm (queryStage i) (queryFirst i) (queryKind i) (querySlot i) (querySearch i) 0) (m (queryStage i))
  --> den : … = (1 + N.y * N.x) * evalForm (queryStage i) (wordForm (queryStage i) (queryFirst i) (queryKind i) (querySlot i) (querySearch i) 0) (m (queryStage i))
  refine ⟨stage, den.symm.subst (by positivity [h.pos]), fun e hρ hb he => ?_⟩
  --> ρ✝ : ℝ;  e : ℝ → ℝ;  hρ : 0 ≤ ρ✝;  hb : ρ✝ * ↑budget✝ ≤ 2 ^ 48
  --> he : ∀ (x : ℝ), e x ≤ ρ✝ * (numerator m i / denominator m i - x)
  --> ⊢ Tame Set.univ fun d => e (runQuery d i budget✝)
  have units : (2199023255552 : ℝ) = 2 ^ 41 ∧ (4194304 : ℝ) = 2 ^ 22 ∧ (281474976710656 : ℝ) = 2 ^ 48 := by norm_num
  simp only [runQuery.eq, numerator, denominator, num, den, mul_div_mul_right _ _ h.pos.ne', units] at small he ⊢
  --> small : max (↑(queryBeta i) / 2 ^ 41 - 32) 0 + max (↑(queryGamma i) / 2 ^ 22 - 32) 0 - (↑(queryCentre i) / 2 ^ 22 - 32) ≤ 8
  --> he : ∀ (x : ℝ), e x ≤ ρ✝ * (((↑(queryBeta i) / 2 ^ 41 - 32) * N.x + (↑(queryGamma i) / 2 ^ 22 - 32) * N.G (rootSearch (queryStage i) (queryFirst i) (querySlot i) (querySearch i)) - (↑(queryCentre i) / 2 ^ 22 - 32)) / (1 + N.y * N.x) - x)
  --> ⊢ (long)
  refine Core.root_spec (h.rep _) h.std hρ hb he ?_ le_rfl
  --> ⊢ ((↑(queryBeta i) / 2 ^ 41 - 32) * N.x + (↑(queryGamma i) / 2 ^ 22 - 32) * N.G (rootSearch (queryStage i) (queryFirst i) (querySlot i) (querySearch i)) - (↑(queryCentre i) / 2 ^ 22 - 32)) / (1 + N.y * N.x) ≤ 8
  grw [div_le_iff₀ (by positivity), scaled _ G0 (Gx.trans x1), scaled _ (G0.trans Gx) x1]
  --> ⊢ max (↑(queryBeta i) / 2 ^ 41 - 32) 0 + max (↑(queryGamma i) / 2 ^ 22 - 32) 0 - (↑(queryCentre i) / 2 ^ 22 - 32) ≤ 8 * (1 + N.y * N.x)
  linarith
#pace Query.intro
variable (facts : Facts)
include facts
omit hm in
theorem passing {p : Chance.Draw → Prop} (h : Rare 20.726 p) : ∃ d, Passes d ∧ ¬p d := h.final (S := {d | Passes d}) (by fact facts)
#pace passing
theorem numerator_nonpos (h : isQuery i = 1) (tested : ∀ d, Passes d → testQuery (Chance.part d 1) i = 1) : numerator m i ≤ 0 := by
  have q := Query.intro hm h
  --> q : Query m i
  have tame := q.tame (budget := queryBudget i) (ρ := 281474976710656 / queryBudget i) _ (by positivity)
    (by grw [div_mul_comm, div_self_le_one]; norm_num) fun _ => le_rfl
  --> tame : Tame Set.univ fun d => 281474976710656 / ↑(queryBudget i) * (numerator m i / denominator m i - runQuery d i (queryBudget i))
  obtain ⟨d, passes, small⟩ := passing facts ((tame.part i).rare (by norm_num) Rare.const one_ne_zero)
  --> d : Chance.Draw;  passes : Passes d
  --> small : ¬20.726 - 281474976710656 / ↑(queryBudget i) * (numerator m i / denominator m i - runQuery (Chance.part (Chance.part d 1) i) i (queryBudget i)) ≤ 0
  obtain ⟨pos, test⟩ := of_holds ((testQuery.eq ..).symm.trans (tested d passes))
  --> pos : queryBudget i > 0
  --> test : runQuery (Chance.part (Chance.part d 1) i) i (queryBudget i) + 20.726 / (281474976710656 / ↑(queryBudget i)) ≤ 0
  rw [not_le, sub_pos, ← lt_div_iff₀' (by positivity)] at small
  --> small : numerator m i / denominator m i - … < 20.726 / (281474976710656 / ↑(queryBudget i))
  simpa using (div_le_iff₀ (a := 0) q.pos).1 (by linarith)
#pace numerator_nonpos
theorem in_box (hn : n < stageCount) : ∀ l ∈ range (momentCount n), |m n l - boxCentre n l| ≤ boxRadius n l := by
  have faces : ∀ n < stageCount, ∀ l < momentCount n, ∀ up < 2, l = 0 ∨ faceOk n l up = 1 := by fact facts
  have stages : ∀ n < stageCount, stageOk n = 1 := by fact facts
  obtain ⟨centre, radius, -⟩ := of_holds ((stageOk.eq n).symm.trans (stages n hn))
  --> centre : boxCentre n 0 = 1;  radius : boxRadius n 0 = 0
  refine box_of_faces fun l hl up two => (em (l = 0)).imp (by rintro rfl; exact ⟨centre ▸ (hm n hn).zero, radius⟩) fun ne => ?_
  --> l : ℕ;  hl : l ∈ range (momentCount n);  up : ℕ;  two : up < 2;  ne : ¬l = 0
  --> ⊢ ∃ f, ∑ k ∈ range (momentCount n), f k * m n k ≤ 0 ∧ 0 < boxRadius n l ∧ |∑ k ∈ range (momentCount n), f k * boxCentre n k| + ∑ k ∈ range (momentCount n), |f k| * boxRadius n k < 2 * (2 * ↑up - 1) * f l * boxRadius n l
  rw [mem_range] at hl
  --> hl : l < momentCount n
  obtain ⟨query, stage, face⟩ := of_holds ((faceOk.eq ..).symm.trans ((faces n hn l hl up two).resolve_left ne))
  --> query : isQuery (boxQuery n l up) = 1;  stage : queryStage (boxQuery n l up) = n
  --> face : boxRadius n l > 0 ∧ |∑ l_v1 ∈ range (momentCount n), numeratorForm (boxQuery n l up) l_v1 * boxCentre n l_v1| + ∑ l_v2 ∈ range (momentCount n), |numeratorForm (boxQuery n l up) l_v2| * boxRadius n l_v2 < 2 * (2 * ↑up - 1) * numeratorForm (boxQuery n l up) l * boxRadius n l
  have := numerator_nonpos hm facts query fun d passes => (passes.2.1 n hn l hl up two).resolve_left ne
  --> this : numerator m (boxQuery n l up) ≤ 0
  exact ⟨_, by rwa [numerator, stage] at this, face⟩
#pace in_box
/-- The macro `neverPositive`. -/
theorem evalForm_nonpos (hn : n < stageCount) {f : ℕ → ℝ}
    (h : ∑ l ∈ range (momentCount n), f l * boxCentre n l + ∑ l ∈ range (momentCount n), |f l| * boxRadius n l ≤ 0) : evalForm n f (m n) ≤ 0 := by
  grw [← h, ← sum_add_distrib]
  --> ⊢ evalForm n f (m n) ≤ ∑ x ∈ range (momentCount n), (f x * boxCentre n x + |f x| * boxRadius n x)
  exact sum_le_sum fun l hl => by grw [← in_box hm facts hn l hl, ← abs_mul, ← le_abs_self]; /-> l : ℕ;  hl : l ∈ range (momentCount n)  ⊢ f l * m n l ≤ f l * boxCentre n l + f l * (m n l - boxCentre n l) -/ linarith
#pace evalForm_nonpos
end Final
end
end
section
noncomputable section
namespace Final
open Model Word Numerics
theorem not_soft_of_firm {S : Stage} {w : Walk} (h : firm S w) (p d) (hd : w.Deleted p d) : ¬S.Soft p d := by
  induction w with
  --> h : firm S (Walk.start p✝) = true;  hd : (Walk.start p✝).Deleted p d
  | start => exact hd.elim
  | push w k j ih =>
    --> k : Kind;  j : Dir;  ih : firm S w = true → w.Deleted p d → ¬S.Soft p d
    --> h : firm S (w.push k j) = true;  hd : (w.push k j).Deleted p d
    simp only [firm, decide_eq_true_eq] at h
    --> h : ¬S.Soft w.tip j ∧ firm S w = true
    obtain (⟨rfl, rfl⟩ | ⟨rfl, rfl⟩) | hd := hd
    --> ih : firm S w = true → w.Deleted w.tip d → ¬S.Soft w.tip d;  h : ¬S.Soft w.tip d ∧ firm S w = true
    --> ⊢ ¬S.Soft w.tip d
    exacts [h.1, (S.soft_opp ..).not.2 h.1, ih h.2 hd]
#pace not_soft_of_firm
theorem rootOk_of_isRoot : ∀ n < stageCount, ∀ first ∈ [0, 2, 4, 6], ∀ j < 6, ∀ search < 4, ∀ kind ∈ if search = 0 then [1, 2, 3, 4, 5] else [5],
    isRoot n first kind j search = 1 → rootOk n first kind j search := by decide +kernel
#pace rootOk_of_isRoot
theorem SearchOk.G_eq {N : Node} {search s : ℕ} {τ : Search} (std : N.kind = 0)
    (h : SearchOk search s N.walk N.frame (searchOf s (s / 16777216 % 64)) τ) :
    N.G s = if search = 0 then 0 else if search = 3 then 1 / N.D else N.env.G N.walk τ := by
  replace h := h.2
  --> h : if search = 0 then s = 8421504 else (searchOf s (s / 16777216 % 64)).moves ≠ 0 ∧ if search = 3 then closesOf s = 1 ∧ (searchOf s (s / 16777216 % 64)).mask = ∅ else closesOf s = 0 ∧ ¬(searchOf s (s / 16777216 % 64)).Closes 0 ∧ (searchOf s (s / 16777216 % 64)).map N.frame = τ
  split_ifs at h ⊢
  --> h✝ : search = 0;  h : s = 8421504  ⊢ N.G s = 0
  · have this (j) : N.Gj s j = 0 := N.env.Gj_of_not_fits (by simp [Search.Fits, Node.search, h])
    simp [Node.G, this, show closesOf s = 0 by rw [h]]
  --> h✝¹ : ¬search = 0;  h✝ : search = 3
  --> h : (searchOf s (s / 16777216 % 64)).moves ≠ 0 ∧ closesOf s = 1 ∧ (searchOf s (s / 16777216 % 64)).mask = ∅
  --> ⊢ N.G s = 1 / N.D
  · obtain ⟨moves, closes, mask⟩ := h
    --> moves : (searchOf s (s / 16777216 % 64)).moves ≠ 0;  closes : closesOf s = 1
    --> mask : (searchOf s (s / 16777216 % 64)).mask = ∅
    have this (j) : N.Gj s j = 0 := N.env.Gj_eq_zero (by simp_all [Node.search, endsOf])
    simp [Node.G, this, closes, Node.w2, std]
  --> h✝¹ : ¬search = 0;  h✝ : ¬search = 3
  --> h : (searchOf s (s / 16777216 % 64)).moves ≠ 0 ∧ closesOf s = 0 ∧ ¬(searchOf s (s / 16777216 % 64)).Closes 0 ∧ (searchOf s (s / 16777216 % 64)).map N.frame = τ
  --> ⊢ N.G s = N.env.G N.walk τ
  · obtain ⟨moves, closes, open_, rfl⟩ := h
    --> moves : (searchOf s (s / 16777216 % 64)).moves ≠ 0;  closes : closesOf s = 0
    --> open_ : ¬(searchOf s (s / 16777216 % 64)).Closes 0
    --> ⊢ N.G s = N.env.G N.walk ((searchOf s (s / 16777216 % 64)).map N.frame)
    exact N.G_eq ⟨by rw [closes, Search.closes, if_neg open_, Nat.cast_zero], fun _ _ => .rfl⟩ moves
#pace SearchOk.G_eq
theorem exists_node (facts : Facts) {n first kind j search : ℕ} (E : Env (stageOf n)) (h : isRoot n first kind j search = 1) :
    ∃ N : Node, (∀ extra, Rep N ⟨rootAt n first kind j search + extra * 68719476736, rootSearch n first j search,
        rootWord n first kind j search, 0, 0, 0, 0, 0, 0⟩) ∧ N.kind = 0 ∧ N.y = (if kind = 5 then 3 / 8 else 0) ∧
      N.x = E.x (rootWalk n first kind j) ∧ N.G (rootSearch n first j search) = rootG E (rootWalk n first kind j) first j search := by
  have range := (Ne.ite_eq_left_iff one_ne_zero).1 ((isRoot.eq ..).symm.trans h)
  --> range : n < stageCount ∧ (kind ≥ 1 ∧ kind ≤ 5) ∧ j < 6 ∧ first ≠ j ∧ (kind = 5 ∨ search = 0) ∧ (n = 0 ∧ (first = 0 ∨ first = 2 ∨ first = 4 ∨ first = 6) ∧ (j = 0 ∨ j = 2 ∨ j = 4) ∧ search = 0 ∨ n ≠ 0 ∧ (first = 6 ∧ (search ≤ 1 ∨ search = 2 ∧ (j = 0 ∨ j = 2) ∨ search = 3 ∧ (j = 2 ∨ j = 4)) ∨ (first = 2 ∨ first = 4) ∧ (j = 0 ∨ j = 2) ∧ kind = 5 ∧ (search = 0 ∨ search = 2)))
  have ok := rootOk_of_isRoot n range.1 first (by grind) j (by grind) search (by grind) kind (by grind) h
  --> ok : rootOk n first kind j search = true
  rw [rootOk, Bool.and_eq_true, decide_eq_true_eq, decide_eq_true_eq] at ok
  --> ok : WalkOk n first kind j search (rootWalk n first kind j) ∧ SearchOk search (rootSearch n first j search) (rootWalk n first kind j) (frameAt (rootWalk n first kind j).tip (frameFor first j)) (searchOf (rootSearch n first j search) (rootSearch n first j search / 16777216 % 64)) (searchFor (stageOf n) first j search)
  obtain ⟨⟨legal, length, tip, dir, soft, std, head, word, short, start⟩, ok⟩ := ok
  --> ok : SearchOk search (rootSearch n first j search) (rootWalk n first kind j) (frameAt (rootWalk n first kind j).tip (frameFor first j)) (searchOf (rootSearch n first j search) (rootSearch n first j search / 16777216 % 64)) (searchFor (stageOf n) first j search)
  --> legal : (rootWalk n first kind j).Legal;  length : (rootWalk n first kind j).length ≤ 70
  --> tip : norm1 (rootWalk n first kind j).tip ≤ (rootWalk n first kind j).length + 1
  --> dir : absDir (frameFor first j) 4 = toDir j;  soft : firm (stageOf n) (rootWalk n first kind j) = true
  --> std : kindCode (rootWalk n first kind j).tipKind = 0
  --> head : rootAt n first kind j search % 2 ^ 36 = kindCode (rootWalk n first kind j).tipKind + ↑(frameFor first j) * 8 + n * 512 + place (rootWalk n first kind j).tip * 16384
  --> word : number (rootWalk n first kind j) = rootWord n first kind j search
  --> short : number (rootWalk n first kind j) < 4096
  --> start : kindCode ((rootWalk n first kind j).kindAt (rootWalk n first kind j).first) < 4 → (rootWalk n first kind j).first = 0
  let N : Node := ⟨facts, n, E, rootWalk n first kind j, frameFor first j, moveKind kind, range.1, legal, length, tip,
    ⟨_, by rw [dir, rootWalk]⟩, not_soft_of_firm soft, start⟩
  refine ⟨N, fun extra => ⟨⟨ok.1.1, ok.1.2.1, ok.1.2.2.1, ok.1.2.2.2⟩, (Nat.add_mul_mod_self_right ..).trans head, ?_⟩,
    std, by simp [Node.y, N, moveKind], rfl, SearchOk.G_eq (N := N) std ok⟩
  --> extra : ℕ  ⊢ (long)
  simp only [limb, N, ← word]
  clear * - short
  omega
#pace exists_node
end Final
end
end
section
noncomputable section
namespace Model.Inst
open Finset
variable (I : Inst) (v : Pt) (i j : Dir) (T : Finset Dir)
theorem del_opp : I.del (v + step j) (opp j) = I.del v j := by
  refine Inst.ext rfl rfl rfl rfl rfl (funext₂ fun p i => if_congr ?_ rfl rfl)
  --> p : Pt;  i : Dir  ⊢ SameEdge (v + step j) (opp j) p i ↔ SameEdge v j p i
  simp [SameEdge, or_comm]
#pace del_opp
variable {I v i j T}
theorem moment_insert (h : j ∉ T) : I.moment v (insert j T) = I.xv v j * (I.given v j).moment v T := by
  simp [moment, h, withBond]
#pace moment_insert
theorem moment_singleton : I.moment v {j} = I.xv v j := mul_one _
#pace moment_singleton
theorem moment_pair (h : i ≠ j) : I.moment v {i, j} = I.pair v i j := by
  rw [moment_insert (by simpa), moment_singleton, pair]
#pace moment_pair
theorem moment_soft (h : j ∉ T) (hj : I.edge v j = .soft) : I.moment v (insert j T) = I.xp * I.moment v T := by
  rw [moment_insert h, xv_soft hj, given_not_live (by simp [hj])]
#pace moment_soft
theorem moment_set_self (k) : (I.set v k).moment v T = I.moment v T := by
  induction T using Finset.induction generalizing I <;> simp [moment_insert, given_set, *]
#pace moment_set_self
theorem moment_nonneg : 0 ≤ I.moment v T := by
  induction T using Finset.induction generalizing I <;> simp [moment_insert, mul_nonneg, xv_nonneg, *]
#pace moment_nonneg
theorem moment_del (hj : I.edge v j = .live) : (I.del v j).moment v T = if j ∈ T then 0 else I.moment v T := by
  induction T using Finset.induction generalizing I with
  --> ⊢ (I.del v j).moment v ∅ = if j ∈ ∅ then 0 else I.moment v ∅
  | empty => rfl
  | insert i T hi ih =>
    --> i : Dir;  hi : i ∉ T
    --> ih : ∀ {I : Inst}, I.edge v j = Link.live → (I.del v j).moment v T = if j ∈ T then 0 else I.moment v T
    --> ⊢ (I.del v j).moment v (insert i T) = if j ∈ insert i T then 0 else I.moment v (insert i T)
    obtain rfl | hne := eq_or_ne i j
    --> ih : ∀ {I : Inst}, I.edge v i = Link.live → (I.del v i).moment v T = if i ∈ T then 0 else I.moment v T
    --> hj : I.edge v i = Link.live
    --> ⊢ (I.del v i).moment v (insert i T) = if i ∈ insert i T then 0 else I.moment v (insert i T)
    · simp [moment_insert hi, xv]
    --> hne : i ≠ j
    have e : (I.del v j).given v i = (I.given v i).del v j := by simp [given, del, hne]
    simp [moment_insert hi, e, ih (I := I.given v i) hj, xv, hne, hne.symm, set_del, x_del (I := I.set v .vac) (by simp) hj]
#pace moment_del
theorem xk_moment {μ : ℝ} (h : 0 < μ) : μ * I.moment v {j} + ∑ i ∈ univ.erase j, I.moment v {i, j} =
    I.xk v (.trail μ h) j * (μ + ∑ i ∈ univ.erase j, I.moment v {i}) := by
  rw [sum_congr rfl fun i hi => moment_pair (ne_of_mem_erase hi)]
  --> ⊢ μ * I.moment v {j} + ∑ i ∈ univ.erase j, I.pair v i j = …
  simp only [moment_singleton, ← I.xk_trail v j h]
  --> ⊢ I.xk v (Wt.trail μ h) j * (μ + I.L v - I.xv v j) = I.xk v (Wt.trail μ h) j * (μ + ∑ x ∈ univ.erase j, I.xv v x)
  rw [sum_erase_eq_sub (mem_univ j), L_eq, add_sub_assoc]
#pace xk_moment
theorem moment_le (h : ∀ p, (I.w p).w0 = 1) : I.moment v T ≤ (1 + I.xp) ^ #T := by
  induction T using Finset.induction generalizing I with
  --> ⊢ I.moment v ∅ ≤ (1 + I.xp) ^ #∅
  | empty => rfl
  | insert j T hj ih =>
    --> j : Dir;  hj : j ∉ T
    --> ih : ∀ {I : Inst}, (∀ (p : Pt), (I.w p).w0 = 1) → I.moment v T ≤ (1 + I.xp) ^ #T
    --> ⊢ I.moment v (insert j T) ≤ (1 + I.xp) ^ #(insert j T)
    have := I.xp_pos
    --> this : 0 < I.xp
    rw [moment_insert hj, card_insert_of_notMem hj, pow_succ']
    --> ⊢ I.xv v j * (I.given v j).moment v T ≤ (1 + I.xp) * (1 + I.xp) ^ #T
    refine mul_le_mul ?_ (ih (I := I.given v j) fun p => ?_) moment_nonneg (by positivity)
    --> ⊢ I.xv v j ≤ 1 + I.xp
    · have : (I.set v .vac).x (v + step j) ≤ 1 := by simpa [h] using (I.set v .vac).x_le (v + step j)
      unfold xv
      --> ⊢ (match I.edge v j with | Link.dead => 0 | Link.soft => I.xp | Link.live => (I.set v Wt.vac).x (v + step j)) ≤ 1 + I.xp
      split <;> linarith
    --> p : Pt  ⊢ ((I.given v j).w p).w0 = 1
    · rw [given_w]
      --> ⊢ (if p = v + step j ∧ I.edge v j = Link.live then (I.w p).sh else I.w p).w0 = 1
      split
      --> h✝ : p = v + step j ∧ I.edge v j = Link.live  ⊢ (I.w p).sh.w0 = 1
      exacts [by cases I.w p <;> rfl, h p]
#pace moment_le
end Model.Inst
end
end
section
noncomputable section
namespace Model
open Finset Function Bonds
theorem Wt.dress_update (k : Wt) (y : Dir → ℝ) (j : Dir) :
    k.dress y = k.dress (update y j 0) + (y j * k.w1) • k.sh.dress (update y j 0) := by
  have h (f : ℝ → ℝ) : ∑ i, f (update y j 0 i) = f 0 + (∑ i, f (y i) - f (y j)) := by
    simp [apply_update fun _ => f, sum_update_of_mem]
  ext (_ | _ | _ | n) <;> cases k <;> simp [dress, h (·), h (· ^ 2)] <;> ring
#pace Wt.dress_update
namespace Inst
variable {I : Inst} {A : Finset Pt} {v : Pt} {j : Dir} {T : Finset Dir}
theorem one_le_softFactor : 1 ≤ I.softFactor v T :=
  le_trans (by simp) (single_le_sum (fun _ _ => mul_nonneg (pow_pos I.xp_pos _).le moment_nonneg) (empty_mem_powerset T))
#pace one_le_softFactor
theorem pend_del (I : Inst) (v j) : (I.del v j).pend v = update (I.pend v) j 0 := by
  funext i
  --> i : Dir  ⊢ (I.del v j).pend v i = update (I.pend v) j 0 i
  by_cases h : i = j <;> simp [pend, h]
#pace pend_del
theorem Z_soft (hu : v + step j ∈ A) (hw : I.w v = .vac) (hs : I.edge v j = .soft) : I.Z A = (I.del v j).Z A +
    I.xp * (I.w (v + step j)).w1 * ((I.set (v + step j) (I.w (v + step j)).sh).del v j).Z A := by
  have e (k : Wt) : part A I.bonds (Good I.Bad) (update I.weight (v + step j) (k.dress ((I.del v j).pend (v + step j)))) =
      ((I.set (v + step j) k).del v j).Z A := by
    rw [← set_del, Z, weight_set, bonds_set, bonds_del, erase_eq_of_notMem (by simp [mem_bonds, hs])]
    --> ⊢ … = part A I.bonds (Good ((I.del v j).set (v + step j) k).Bad) (update (I.del v j).weight (v + step j) (k.dress ((I.del v j).pend (v + step j))))
    refine congrArg _ (funext fun p => ?_)
    --> p : Pt  ⊢ update I.weight (v + step j) … p = update (I.del v j).weight (v + step j) … p
    by_cases hp : p = v <;> simp +contextual [update_apply, weight, funext (pend.eq_1 _ p), SameEdge, hp, hw, Wt.dress_vac]
  rw [Z, ← update_eq_self (v + step j) I.weight, weight, Wt.dress_update _ _ (opp j), ← pend_del, del_opp, part_add hu,
    part_smul hu, e, e, set_self rfl, pend, I.edge_opp, if_pos hs]
#pace Z_soft
theorem Covers.Z_soften (h : I.Covers A) (hw : I.w v = .vac) (hT : T ⊆ I.liveDirs v) :
    (I.soften v T).Z A = I.softFactor v T * I.Z A := by
  induction T using Finset.induction generalizing I with
  --> hT : ∅ ⊆ I.liveDirs v  ⊢ (I.soften v ∅).Z A = I.softFactor v ∅ * I.Z A
  | empty => simp [soften, softFactor]
  | insert j T hj ih =>
    --> j : Dir;  hj : j ∉ T
    --> ih : ∀ {I : Inst}, I.Covers A → I.w v = Wt.vac → T ⊆ I.liveDirs v → (I.soften v T).Z A = I.softFactor v T * I.Z A
    --> hT : insert j T ⊆ I.liveDirs v  ⊢ (I.soften v (insert j T)).Z A = I.softFactor v (insert j T) * I.Z A
    rw [insert_subset_iff, mem_liveDirs] at hT
    --> hT : I.edge v j = Link.live ∧ T ⊆ I.liveDirs v
    have e (J : Inst) (h : J.Covers A) (hw : J.w v = .vac) (hT : J.edge v j = .live ∧ T ⊆ J.liveDirs v) :
        ((J.soften v (insert j T)).del v j).Z A = J.softFactor v T * J.Z A := by
      rw [← ih h hw hT.2, ← Z_del (I := J.soften v T) (j := j) (h v j hT.1) hw (by simp [hj, hT])]
      --> ⊢ ((J.soften v (insert j T)).del v j).Z A = ((J.soften v T).del v j).Z A
      exact congrArg (Z · A) (Inst.ext rfl rfl rfl rfl rfl (funext₂ fun p i => by simp +contextual))
    have sum : I.softFactor v (insert j T) = I.softFactor v T + I.xp * I.xv v j * (I.given v j).softFactor v T := by
      simp only [softFactor, sum_powerset_insert hj, mul_sum, add_right_inj]
      --> ⊢ ∑ t ∈ T.powerset, I.xp ^ #(insert j t) * I.moment v (insert j t) = ∑ i ∈ T.powerset, I.xp * I.xv v j * ((I.given v j).xp ^ #i * (I.given v j).moment v i)
      refine sum_congr rfl fun U hU => ?_
      --> U : Finset Dir;  hU : U ∈ T.powerset
      --> ⊢ I.xp ^ #(insert j U) * I.moment v (insert j U) = I.xp * I.xv v j * ((I.given v j).xp ^ #U * (I.given v j).moment v U)
      have := notMem_of_mem_powerset_of_notMem hU hj
      --> this : j ∉ U
      rw [moment_insert this, card_insert_of_notMem this, given_xp]
      --> ⊢ I.xp ^ (#U + 1) * (I.xv v j * (I.given v j).moment v U) = I.xp * I.xv v j * (I.xp ^ #U * (I.given v j).moment v U)
      ring
    have comm (U u k) : (I.soften v U).set u k = (I.set u k).soften v U := rfl
    rw [Z_soft (I := I.soften ..) (h.nbr hT.1) hw (by simp), comm, e I h hw hT, e (I.set ..) h (by simp [hw]) hT,
      h.Z_set _ (h.nbr hT.1), sum, xv_live hT.1, set_self hw, given_live hT.1, x_eq_ratio, soften_w, soften_xp]
    --> ⊢ I.softFactor v T * I.Z A + I.xp * (I.w (v + step j)).w1 * ((I.set (v + step j) (I.w (v + step j)).sh).softFactor v T * (I.ratio (v + step j) (I.w (v + step j)).sh * I.Z A)) = (I.softFactor v T + I.xp * ((I.w (v + step j)).w1 * I.ratio (v + step j) (I.w (v + step j)).sh) * (I.set (v + step j) (I.w (v + step j)).sh).softFactor v T) * I.Z A
    ring
#pace Covers.Z_soften
theorem Covers.Z_eq (h : I.Covers A) (hv : v ∈ A) : I.Z A = I.D v * (I.set v .vac).Z A := by
  rw [D, ← h.Z_set_total _ hv, set_self rfl]
#pace Covers.Z_eq
theorem dress_isolated (h : ∀ j, I.edge v j = .soft) : Wt.std.dress (I.pend v) 0 = 1 + 6 * I.xp + 15 * I.xp ^ 2 := by
  simp [Wt.dress, pend, h]
  --> ⊢ ((6 * I.xp) ^ 2 - 6 * I.xp ^ 2) / 2 = 15 * I.xp ^ 2
  ring
#pace dress_isolated
theorem Covers.Z_isolate (h : I.Covers A) (hv : v ∈ A) (hw : I.w v = .std) (hd : ∀ j, I.edge v j ≠ .dead) :
    (I.soften v (I.liveDirs v)).Z A * I.D v = (1 + 6 * I.xp + 15 * I.xp ^ 2) * I.softFactor v (I.liveDirs v) * I.Z A := by
  set J := I.soften v (I.liveDirs v)
  --> ⊢ J.Z A * I.D v = (1 + 6 * I.xp + 15 * I.xp ^ 2) * I.softFactor v (I.liveDirs v) * I.Z A
  have hJ : J.Covers A := fun p j hp => h p j ((ite_eq_iff.1 hp).resolve_left (by simp)).2
  have soft (j) : J.edge v j = .soft := by cases e : I.edge v j <;> simp_all [J]
  have hD : J.D v = 1 + 6 * I.xp + 15 * I.xp ^ 2 := by
    rw [D, total_eq, show J.w v = .std from hw, dress_isolated soft]
    --> ⊢ 1 + 6 * J.xp + 15 * J.xp ^ 2 + Wt.std.dress (J.pend v) 1 * ∑ i ∈ J.liveDirs v, J.xv v i + Wt.std.w2 / 2 * ∑ i ∈ J.liveDirs v, ∑ j ∈ (J.liveDirs v).erase i, (J.pair v i j - (J.set v Wt.vac).paths (v + step i) (v + step j) fun c => J.Bad (insert v c)) = 1 + 6 * I.xp + 15 * I.xp ^ 2
    simp [liveDirs, soft, show J.xp = I.xp from rfl]
  have e : (J.set v .vac).Z A = _ := (h.set v .vac).Z_soften (T := I.liveDirs v) (by simp) subset_rfl
  --> e : (J.set v Wt.vac).Z A = (I.set v Wt.vac).softFactor v (I.liveDirs v) * (I.set v Wt.vac).Z A
  simp only [hJ.Z_eq hv, h.Z_eq hv, hD, e, softFactor, moment_set_self, set_xp]
  --> ⊢ (1 + 6 * I.xp + 15 * I.xp ^ 2) * ((∑ x ∈ (I.liveDirs v).powerset, I.xp ^ #x * I.moment v x) * (I.set v Wt.vac).Z A) * I.D v = ((1 + 6 * I.xp + 15 * I.xp ^ 2) * ∑ x ∈ (I.liveDirs v).powerset, I.xp ^ #x * I.moment v x) * (I.D v * (I.set v Wt.vac).Z A)
  ring
#pace Covers.Z_isolate
theorem bad_split {c : Finset Pt} (hv : v ∈ c) (hn : I.nAll < 255) {low : Pt → Bool}
    (hlow : ∀ p, low p ↔ I.low p ∨ p = v) (hnot : ¬I.low v) :
    (I.Bad c ↔ { I with low }.Bad c ∨ I.Accepts v ⟨v, ∅, 0, I.nAll, 0, I.nMax⟩ c)
      ∧ ({ I with low }.Bad c → ¬I.Accepts v ⟨v, ∅, 0, I.nAll, 0, I.nMax⟩ c) := by
  have h1 : ∃ p ∈ c, low p := ⟨v, hv, (hlow v).2 (.inr rfl)⟩
  have h2 (p) : I.low p ∧ p ≠ v ↔ I.low p := and_iff_left_of_imp fun h e => hnot (e ▸ h)
  simp only [Bad, Accepts, Search.Fits, ← and_imp, ← exists_imp, h1, h2, true_imp_iff]
  --> ⊢ (min (#c) 255 ≤ I.nMax ∧ ((∃ x ∈ c, I.low x = true) → min (#c) 255 ≤ I.nAll) ↔ min (#c) 255 ≤ I.nMax ∧ min (#c) 255 ≤ I.nAll ∨ I.nAll < 0 + #c ∧ min (0 + #c) 255 ≤ I.nMax ∧ ((∃ x ∈ c, I.low x = true) → min (0 + #c) 255 ≤ 0)) ∧ ((min (#c) 255 ≤ I.nMax ∧ min (#c) 255 ≤ I.nAll) ∧ I.nAll < 0 + #c ∧ min (0 + #c) 255 ≤ I.nMax ∧ ((∃ x ∈ c, I.low x = true) → min (0 + #c) 255 ≤ 0) → False)
  by_cases h : ∃ p ∈ c, I.low p <;> simp only [h, true_imp_iff, false_imp_iff, and_true] <;> omega
#pace bad_split
/-- Going from `low`, which includes `v`, to `I.low`, which doesn't. -/
theorem Covers.Z_low (h : I.Covers A) (hv : v ∈ A) (hw : I.w v = .std) (hn : I.nAll < 255) {low : Pt → Bool}
    (hlow : ∀ p, low p ↔ I.low p ∨ p = v) (hnot : ¬I.low v) :
    { I with low }.Z A * I.D v = (I.D v + I.cycles ⟨v, ∅, 0, I.nAll, 0, I.nMax⟩) * I.Z A := by
  have before := h.part_set .std hv (bad := { I with low }.Bad) fun c hc =>
    and_congr_right' (forall₂_congr fun p hp => by simp [hlow, ne_of_mem_of_not_mem hp hc])
  have after := h.part_set .std hv (bad := I.Bad) fun _ _ => .rfl
  --> after : part A I.bonds (Good I.Bad) (I.set v Wt.std).weight = (I.set v Wt.vac).Z A * (Wt.std.dress (I.pend v) 0 + Wt.std.dress (I.pend v) 1 * ∑ i ∈ I.liveDirs v, I.xv v i + Wt.std.w2 / 2 * ∑ i ∈ I.liveDirs v, ∑ j ∈ (I.liveDirs v).erase i, (I.pair v i j - (I.set v Wt.vac).paths (v + step i) (v + step j) fun c => I.Bad (insert v c)))
  have new : 2 * I.cycles _ = _ := I.two_sum_Gj ⟨v, ∅, 0, I.nAll, 0, I.nMax⟩ tournament_Ioi
  have split (a b) := paths_add (I := I.set v .vac) (u := a) (b := b) (acc := fun c => I.Bad (insert v c))
    (acc' := fun c => { I with low }.Bad (insert v c))
    (acc'' := fun c => I.Accepts v ⟨v, ∅, 0, I.nAll, 0, I.nMax⟩ (insert v c))
    (fun c => (bad_split (mem_insert_self v c) hn hlow hnot).1) fun c => (bad_split (mem_insert_self v c) hn hlow hnot).2
  --> split : ∀ (a b : Pt), ((I.set v Wt.vac).paths a b fun c => I.Bad (insert v c)) = ((I.set v Wt.vac).paths a b fun c => { xp := I.xp, nAll := I.nAll, nMax := I.nMax, low := low, w := I.w, edge := I.edge, xp_pos := ⋯, edge_opp := ⋯, finite := ⋯ }.Bad (insert v c)) + (I.set v Wt.vac).paths a b fun c => I.Accepts v { target := v, mask := ∅, moves := 0, nMin := I.nAll, nLow := 0, nMax := I.nMax } (insert v c)
  simp only [set_self hw, split, sum_sub_distrib, sum_add_distrib, Wt.w2] at before after new
  --> new : 2 * I.cycles { target := v, mask := ∅, moves := 0, nMin := I.nAll, nLow := 0, nMax := I.nMax } = ∑ x ∈ I.liveDirs v, ∑ x_1 ∈ (I.liveDirs v).erase x, (I.set v Wt.vac).paths (v + step x) (v + step x_1) fun c => I.Accepts v { target := v, mask := ∅, moves := 0, nMin := I.nAll, nLow := 0, nMax := I.nMax } (insert v c)
  change { I with low }.Z A = _ at before
  change I.Z A = _ at after
  linear_combination I.D v * (before - after - (I.set v .vac).Z A / 2 * new) - I.cycles ⟨v, ∅, 0, I.nAll, 0, I.nMax⟩ * h.Z_eq hv
#pace Covers.Z_low
theorem D_std (h : I.w v = .std) : I.D v = 1 + I.L v + I.P v := by simp [D, Wt.total, h]
#pace D_std
theorem one_le_D (h : I.w v = .std) : 1 ≤ I.D v := by linarith [D_std h, I.L_nonneg v, I.P_nonneg v]
#pace one_le_D
theorem one_le_before (h : I.w 0 = .std) : 1 ≤ I.before := by
  unfold before
  --> ⊢ 1 ≤ if I.nMax = 0 then I.softFactor 0 (I.liveDirs 0) else I.D 0 + I.cycles { target := 0, mask := ∅, moves := 0, nMin := I.nAll, nLow := 0, nMax := I.nMax }
  split
  --> h✝ : I.nMax = 0  ⊢ 1 ≤ I.softFactor 0 (I.liveDirs 0)
  exacts [one_le_softFactor, le_add_of_le_of_nonneg (one_le_D h) (cycles_nonneg ..)]
#pace one_le_before
theorem gain_bounded (xp : ℝ) : ∃ M, ∀ I : Inst, I.xp = xp → (∀ p, I.w p = .std) → |I.gain| ≤ M := by
  refine ⟨1 + 12 * (1 + xp) + 15 * (1 + xp) ^ 2 + ∑ U : Finset Dir, xp ^ #U * (1 + xp) ^ #U, ?_⟩
  --> ⊢ ∀ (I : Inst), I.xp = xp → (∀ (p : Pt), I.w p = Wt.std) → |I.gain| ≤ 1 + 12 * (1 + xp) + 15 * (1 + xp) ^ 2 + ∑ U, xp ^ #U * (1 + xp) ^ #U
  rintro I rfl hw
  --> I : Inst;  hw : ∀ (p : Pt), I.w p = Wt.std
  --> ⊢ |I.gain| ≤ 1 + 12 * (1 + I.xp) + 15 * (1 + I.xp) ^ 2 + ∑ U, I.xp ^ #U * (1 + I.xp) ^ #U
  have := I.xp_pos
  --> this : 0 < I.xp
  have hm (T) := moment_le (I := I) (v := 0) (T := T) (by simp [hw])
  --> hm : ∀ (T : Finset Dir), I.moment 0 T ≤ (1 + I.xp) ^ #T
  have hL : I.L 0 ≤ 6 * (1 + I.xp) :=
    L_eq .. ▸ (sum_le_sum fun j _ => moment_singleton.ge.trans (hm {j})).trans (by simp [mul_add])
  have hP : 2 * (I.P 0 + I.C 0) ≤ 6 * (5 * (1 + I.xp) ^ 2) := by
    have hp (i j) (h : j ∈ univ.erase i) : I.pair 0 i j ≤ (1 + I.xp) ^ 2 := by
      simpa [moment_pair, (ne_of_mem_erase h).symm] using hm {i, j}
    exact two_P_add_C .. ▸ (sum_le_sum fun i _ => sum_le_sum (hp i)).trans (by simp)
  have hs : I.softFactor 0 (I.liveDirs 0) ≤ ∑ U : Finset Dir, I.xp ^ #U * (1 + I.xp) ^ #U := by
    grw [softFactor, hm]
    --> ⊢ ∑ U ∈ (I.liveDirs 0).powerset, I.xp ^ #U * (1 + I.xp) ^ #U ≤ ∑ U, I.xp ^ #U * (1 + I.xp) ^ #U
    exact sum_le_univ_sum_of_nonneg fun _ => by positivity
  have h1 := one_le_D (hw 0)
  --> h1 : 1 ≤ I.D 0
  have h2 := one_le_before (hw 0)
  --> h2 : 1 ≤ I.before
  have := one_le_softFactor.trans hs
  --> this : 1 ≤ ∑ U, I.xp ^ #U * (1 + I.xp) ^ #U
  refine abs_sub_le_of_nonneg_of_le (Real.log_nonneg h1) ?_ (Real.log_nonneg h2) ?_ <;> grw [Real.log_le_self (by linarith)]
  on_goal 2 => unfold before; split
  --> ⊢ I.D 0 ≤ 1 + 12 * (1 + I.xp) + 15 * (1 + I.xp) ^ 2 + ∑ U, I.xp ^ #U * (1 + I.xp) ^ #U
  all_goals linarith [D_std (hw 0), I.C_nonneg 0, I.cycles_le_L ⟨0, ∅, 0, I.nAll, 0, I.nMax⟩]
#pace gain_bounded
end Inst
end Model
end
end
section
noncomputable section
namespace Model.Sweep
open Finset Function Bonds
@[simp] theorem mem_around {A : Finset Pt} {v p : Pt} : p ∈ around A v ↔ v + p ∈ A := by
  simp only [around, mem_image, sub_eq_iff_eq_add', exists_eq_right]
#pace mem_around
theorem telescope (A : Finset Pt) (g : Finset Pt → ℝ) :
    ∑ v ∈ A, (g {p ∈ A | Below (p - v)} - g {p ∈ A | Below (p - v) ∨ p - v = 0}) = g ∅ - g A := by
  let key (p : Pt) := toLex (p.2.2, toLex (p.2.1, p.1))
  have lt (p v) : Below (p - v) ↔ key p < key v := by simp [key, Below, Prod.Lex.toLex_lt_toLex, sub_eq_zero]
  have inj (p v) : p = v ↔ key p = key v := by simp only [key, toLex_inj, Prod.ext_iff]; /-> ⊢ p.1 = v.1 ∧ p.2.1 = v.2.1 ∧ p.2.2 = v.2.2 ↔ p.2.2 = v.2.2 ∧ p.2.1 = v.2.1 ∧ p.1 = v.1 -/ tauto
  simp only [lt, sub_eq_zero]
  --> ⊢ ∑ x ∈ A, (g ({x_1 ∈ A | key x_1 < key x}) - g ({x_1 ∈ A | key x_1 < key x ∨ x_1 = x})) = g ∅ - g A
  simp only [inj, ← le_iff_lt_or_eq]
  --> ⊢ ∑ x ∈ A, (g ({x_1 ∈ A | key x_1 < key x}) - g ({x_1 ∈ A | key x_1 ≤ key x})) = g ∅ - g A
  induction A using induction_on_max_value key with
  --> ⊢ ∑ x ∈ ∅, (g ({x_1 ∈ ∅ | key x_1 < key x}) - g ({x_1 ∈ ∅ | key x_1 ≤ key x})) = g ∅ - g ∅
  | empty => simp
  | insert a A ha hle ih =>
    --> a : Pt;  ha : a ∉ A;  hle : ∀ x ∈ A, key x ≤ key a
    --> ih : ∑ x ∈ A, (g ({x_1 ∈ A | key x_1 < key x}) - g ({x_1 ∈ A | key x_1 ≤ key x})) = g ∅ - g A
    --> ⊢ ∑ x ∈ insert a A, (g ({x_1 ∈ insert a A | key x_1 < key x}) - g ({x_1 ∈ insert a A | key x_1 ≤ key x})) = g ∅ - g (insert a A)
    have hlt (p) (hp : p ∈ A) : key p < key a := (hle p hp).lt_of_ne (mt (inj ..).2 (ne_of_mem_of_not_mem hp ha))
    rw [sum_insert ha, ← sub_add_sub_cancel' (g A) _ (g ∅), ← ih]
    --> ⊢ g ({x ∈ insert a A | key x < key a}) - g ({x ∈ insert a A | key x ≤ key a}) + ∑ x ∈ A, … = g A - g (insert a A) + ∑ x ∈ A, (g ({x_1 ∈ A | key x_1 < key x}) - g ({x_1 ∈ A | key x_1 ≤ key x}))
    congr 1
    --> ⊢ g ({x ∈ insert a A | key x < key a}) - g ({x ∈ insert a A | key x ≤ key a}) = g A - g (insert a A)
    · simp [filter_insert, filter_true_of_mem hle, filter_true_of_mem hlt]
    --> ⊢ ∑ x ∈ A, (g ({x_1 ∈ insert a A | key x_1 < key x}) - g ({x_1 ∈ insert a A | key x_1 ≤ key x})) = ∑ x ∈ A, (g ({x_1 ∈ A | key x_1 < key x}) - g ({x_1 ∈ A | key x_1 ≤ key x}))
    · exact sum_congr rfl fun v hv => by simp [filter_insert, (hlt v hv).not_gt, (hlt v hv).not_ge]
#pace telescope
theorem sum_inc {f : Finset Pt → (Pt → Prop) → ℝ} (A : Finset Pt)
    (hf : ∀ v B B', (∀ p ∈ A, B (p - v) ↔ B' p) → f (around A v) B = f A B') :
    ∑ v ∈ A, inc f (around A v) = f A (fun _ => False) - f A fun _ => True := by
  have h0 (B B') (h : ∀ p ∈ A, B p ↔ B' p) : f A B = f A B' := by simpa [around] using hf 0 B B' (by simpa only [sub_zero])
  convert telescope A fun B => f A (· ∈ B) using 2
  --> x✝ : Pt;  a✝ : x✝ ∈ A
  --> ⊢ inc f (around A x✝) = (f A fun x => x ∈ {p ∈ A | Below (p - x✝)}) - f A fun x => x ∈ {p ∈ A | Below (p - x✝) ∨ p - x✝ = 0}
  · exact congrArg₂ _ (hf _ _ _ fun p hp => by simp [hp]) (hf _ _ _ fun p hp => by simp [hp])
  --> ⊢ (f A fun x => False) = f A fun x => x ∈ ∅
  all_goals exact h0 _ _ fun p hp => by simp [hp]
#pace sum_inc
variable {xp : ℝ} (hxp : 0 < xp) (A : Finset Pt) (soft soft' low low' : Pt → Prop) (m n m' n' : ℕ)
variable {A soft low m n} in
theorem covers : (inst hxp A soft low m n).Covers A := fun p j => by by_cases h : p ∈ A <;> simp [h]
#pace covers
variable {A soft soft' low low' m n m' n'} in
theorem logZ_congr (hs : ∀ p ∈ A, soft p ↔ soft' p)
    (hb : ∀ c ⊆ A, ∀ l > 0, (l ≤ n ∧ ∀ p ∈ c, low p → l ≤ m) ∧ c.Nonempty ↔ (l ≤ n' ∧ ∀ p ∈ c, low' p → l ≤ m') ∧ c.Nonempty) :
    logZ hxp A soft low m n = logZ hxp A soft' low' m' n' := by
  have e : inst hxp A soft low m n = inst hxp A soft' low m n := by
    classical
    refine Inst.ext rfl rfl rfl rfl rfl (funext₂ fun p j => if_congr ?_ rfl rfl)
    --> p : Pt;  j : Dir
    --> ⊢ p ∈ A ∧ p + step j ∈ A ∧ ¬soft (lowEnd p j) ↔ p ∈ A ∧ p + step j ∈ A ∧ ¬soft' (lowEnd p j)
    exact and_congr_right fun _ => and_congr_right fun _ => (hs _ (by unfold lowEnd; split <;> assumption)).not
  rw [logZ, logZ, e]
  --> ⊢ Real.log ((inst hxp A soft' low m n).Z A) = Real.log ((inst hxp A soft' low' m' n').Z A)
  refine congrArg Real.log (part_congr fun F hF _ => good_congr fun c hc hm => ?_)
  --> F : Finset (Sym2 Pt);  hF : F ⊆ (inst hxp A soft' low m n).bonds
  --> x✝ : mass A (inst hxp A soft' low m n).weight F ≠ 0;  c : Finset Pt;  hc : c.Nonempty
  --> hm : ∀ (v : Pt), Misses F v → v ∉ c
  --> ⊢ (inst hxp A soft' low m n).Bad c ↔ (inst hxp A soft' low' m' n').Bad c
  have sub : c ⊆ A := fun p hp => by_contra fun h => hm p (fun e he => (covers hxp).misses p h e (hF he)) hp
  simpa only [Inst.Bad, inst, decide_eq_true_eq, hc, and_true] using hb c sub (min #c 255) (by simpa)
#pace logZ_congr
theorem logZ_around (v : Pt) :
    logZ hxp (around A v) soft low m n = logZ hxp A (fun p => soft (p - v)) (fun p => low (p - v)) m n := by
  let F : Frame := ⟨-v, id, fun _ => rfl, injective_id⟩
  have hF : F.pt = (· - v) := by funext p; /-> p : Pt  ⊢ F.pt p = p - v -/ simp [Frame.pt, F, neg_add_eq_sub]
  have hl (p j) : lowEnd (p - v) j = lowEnd p j - v := by unfold lowEnd; /-> ⊢ (if ↑j % 2 = 0 then p - v else p - v + step j) = (if ↑j % 2 = 0 then p else p + step j) - v -/ split <;> abel
  have h := (inst hxp (around A v) soft low m n).Z_view A F
  --> h : ((inst hxp (around A v) soft low m n).view F).Z A = (inst hxp (around A v) soft low m n).Z (image F.pt A)
  rw [hF, ← around] at h
  --> h : ((inst hxp (around A v) soft low m n).view F).Z A = (inst hxp (around A v) soft low m n).Z (around A v)
  rw [logZ, logZ, ← h]
  --> ⊢ Real.log (((inst hxp (around A v) soft low m n).view F).Z A) = Real.log ((inst hxp A (fun p => soft (p - v)) (fun p => low (p - v)) m n).Z A)
  congr 2
  --> ⊢ (inst hxp (around A v) soft low m n).view F = inst hxp A (fun p => soft (p - v)) (fun p => low (p - v)) m n
  refine Inst.ext rfl rfl rfl ?_ rfl (funext₂ fun p j => ?_)
  --> ⊢ (… F).low = (inst hxp A (fun p => soft (p - v)) (fun p => low (p - v)) m n).low
  · funext p; /-> p : Pt  ⊢ ((inst hxp (around A v) soft low m n).view F).low p = (inst hxp A (fun p => soft (p - v)) (fun p => low (p - v)) m n).low p -/ simp [hF]
  --> p : Pt;  j : Dir
  --> ⊢ (… F).edge p j = (inst hxp A (fun p => soft (p - v)) (fun p => low (p - v)) m n).edge p j
  · classical
    exact if_congr (by simp [hF, hl, ← add_assoc, F]) rfl rfl
#pace logZ_around
theorem logZ_soft : logZ hxp A (fun _ => True) low m n = #A * (1 + 6 * xp + 15 * xp ^ 2).log := by
  rw [← Real.log_pow, logZ]
  --> ⊢ Real.log ((inst hxp A (fun x => True) low m n).Z A) = Real.log ((1 + 6 * xp + 15 * xp ^ 2) ^ #A)
  have : (inst hxp A (fun _ => True) low m n).bonds = ∅ := by simp [Inst.bonds]
  --> this : (inst hxp A (fun x => True) low m n).bonds = ∅
  have hw (v) : (inst hxp A (fun _ => True) low m n).weight v 0 = 1 + 6 * xp + 15 * xp ^ 2 := Inst.dress_isolated (by simp)
  --> hw : ∀ (v : Pt), (inst hxp A (fun x => True) low m n).weight v 0 = 1 + 6 * xp + 15 * xp ^ 2
  rw [Inst.Z, this, part, powerset_empty, sum_singleton, if_pos (c := Good ..) fun _ _ ⟨_, h, _⟩ => absurd h (notMem_empty _)]
  --> ⊢ Real.log (mass A (inst hxp A (fun x => True) low m n).weight ∅) = Real.log ((1 + 6 * xp + 15 * xp ^ 2) ^ #A)
  simp only [mass, deg, filter_empty, card_empty, hw, prod_const]
#pace logZ_soft
theorem full_zero : full hxp A 0 = ∑ v ∈ A, ((1 + 6 * xp + 15 * xp ^ 2).log + wallInc hxp (around A v)) := by
  rw [sum_add_distrib, wallInc, sum_inc]
  --> ⊢ full hxp A 0 = ∑ x ∈ A, Real.log (1 + 6 * xp + 15 * xp ^ 2) + (logZ hxp A (fun x => False) (fun x => False) 0 0 - logZ hxp A (fun x => True) (fun x => False) 0 0)
  · simp [logZ_soft, full]
  --> ⊢ ∀ (v : Pt) (B B' : Pt → Prop), (∀ p ∈ A, B (p - v) ↔ B' p) → logZ hxp (around A v) B (fun x => False) 0 0 = logZ hxp A B' (fun x => False) 0 0
  · exact fun v B B' h => (logZ_around ..).trans (logZ_congr hxp h (by simp))
#pace full_zero
variable {m n} in
theorem full_sub_full (h : m ≤ n) : full hxp A n - full hxp A m = ∑ v ∈ A, cycleInc hxp m n (around A v) := by
  rw [cycleInc, sum_inc]
  --> ⊢ full hxp A n - full hxp A m = logZ hxp A (fun x => False) (fun x => False) m n - logZ hxp A (fun x => False) (fun x => True) m n
  · refine congrArg₂ (· - ·) (logZ_congr hxp (by simp) (by simp)) ?_
    --> ⊢ full hxp A m = logZ hxp A (fun x => False) (fun x => True) m n
    refine logZ_congr hxp (by simp) fun c _ l _ => and_congr_left fun ⟨p, hp⟩ => ?_
    --> c : Finset Pt;  x✝² : c ⊆ A;  l : ℕ;  x✝¹ : l > 0;  x✝ : c.Nonempty;  p : Pt;  hp : p ∈ c
    --> ⊢ (l ≤ m ∧ ∀ p ∈ c, False → l ≤ 0) ↔ l ≤ n ∧ ∀ p ∈ c, True → l ≤ m
    exact ⟨fun hl => ⟨hl.1.trans h, fun _ _ _ => hl.1⟩, fun hl => ⟨hl.2 p hp trivial, by simp⟩⟩
  --> ⊢ ∀ (v : Pt) (B B' : Pt → Prop), (∀ p ∈ A, B (p - v) ↔ B' p) → logZ hxp (around A v) (fun x => False) B m n = logZ hxp A (fun x => False) B' m n
  · refine fun v B B' h => (logZ_around ..).trans (logZ_congr hxp (by simp) fun c hc l _ => ?_)
    --> v : Pt;  B B' : Pt → Prop;  h : ∀ p ∈ A, B (p - v) ↔ B' p;  c : Finset Pt;  hc : c ⊆ A;  l : ℕ
    --> x✝ : l > 0
    --> ⊢ (l ≤ n ∧ ∀ p ∈ c, B (p - v) → l ≤ m) ∧ c.Nonempty ↔ (l ≤ n ∧ ∀ p ∈ c, B' p → l ≤ m) ∧ c.Nonempty
    exact and_congr_left' (and_congr_right' (forall₂_congr fun p hp => by rw [h p (hc hp)]))
#pace full_sub_full
variable {A} {S : Stage}
theorem stage_inst (h : ∀ p, soft p ↔ S.nMax = 0 ∧ Below p) : inst S.xp_pos A soft Below S.nAll S.nMax = S.inst A := by
  refine Inst.ext rfl rfl rfl (funext fun p => by simp) rfl (funext₂ fun p j => ?_)
  --> p : Pt;  j : Dir  ⊢ (inst ⋯ A soft Below S.nAll S.nMax).edge p j = (S.inst A).edge p j
  simp only [inst_edge, Stage.inst_edge, h, Stage.Soft]
  --> ⊢ (if p ∈ A ∧ p + step j ∈ A ∧ ¬(S.nMax = 0 ∧ Below (lowEnd p j)) then Link.live else Link.soft) = if p ∈ A ∧ p + step j ∈ A ∧ ¬(S.nMax = 0 ∧ Below (lowEnd p j)) then Link.live else Link.soft
  congr
#pace stage_inst
theorem soften_inst : let I := inst hxp A Below low m n
    I.soften 0 (I.liveDirs 0) = inst hxp A (fun p => Below p ∨ p = 0) low m n := by
  intro I
  --> I : Inst  ⊢ I.soften 0 (I.liveDirs 0) = inst hxp A (fun p => Below p ∨ p = 0) low m n
  have key (p i) : (∃ j ∈ I.liveDirs 0, SameEdge 0 j p i) ↔ I.edge p i = .live ∧ lowEnd p i = 0 := by
    simp only [Inst.mem_liveDirs]
    --> ⊢ (∃ j, I.edge 0 j = Link.live ∧ SameEdge 0 j p i) ↔ I.edge p i = Link.live ∧ lowEnd p i = 0
    refine ⟨fun ⟨j, hj, hs⟩ => ?_, fun ⟨hl, e⟩ => ?_⟩
    --> x✝ : ∃ j, I.edge 0 j = Link.live ∧ SameEdge 0 j p i;  j : Dir;  hj : I.edge 0 j = Link.live
    --> hs : SameEdge 0 j p i  ⊢ I.edge p i = Link.live ∧ lowEnd p i = 0
    · have := (by decide : ∀ j, ¬Below (lowEnd 0 j) → lowEnd 0 j = 0) j fun h => by simp [I, h] at hj
      --> this : lowEnd 0 j = 0
      rcases hs with ⟨rfl, rfl⟩ | ⟨rfl, rfl⟩ <;> simp only [I.edge_opp, lowEnd_opp, hj, this, and_self]
    --> x✝ : I.edge p i = Link.live ∧ lowEnd p i = 0;  hl : I.edge p i = Link.live;  e : lowEnd p i = 0
    --> ⊢ ∃ j, I.edge 0 j = Link.live ∧ SameEdge 0 j p i
    · rcases ite_eq_iff.1 e with ⟨-, rfl⟩ | ⟨-, e⟩
      --> x✝ : I.edge 0 i = Link.live ∧ lowEnd 0 i = 0;  hl : I.edge 0 i = Link.live;  e : lowEnd 0 i = 0
      --> ⊢ ∃ j, I.edge 0 j = Link.live ∧ SameEdge 0 j 0 i
      exacts [⟨i, hl, by simp⟩, e ▸ ⟨opp i, (I.edge_opp ..).trans hl, by simp [SameEdge]⟩]
  refine Inst.ext rfl rfl rfl rfl rfl (funext₂ fun p i => ?_)
  --> p : Pt;  i : Dir
  --> ⊢ (I.soften 0 (I.liveDirs 0)).edge p i = (inst hxp A (fun p => Below p ∨ p = 0) low m n).edge p i
  simp only [Inst.soften_edge, key]
  --> ⊢ (if I.edge p i = Link.live ∧ lowEnd p i = 0 then Link.soft else I.edge p i) = …
  by_cases e : lowEnd p i = 0 <;> simp [I, e]
#pace soften_inst
theorem gain_wall (h : 0 ∈ A) (hS : S.nMax = 0) :
    (S.inst A).gain = (1 + 6 * S.xp + 15 * S.xp ^ 2).log + wallInc S.xp_pos A := by
  have same (B) : logZ S.xp_pos A B (fun _ => False) 0 0 = logZ S.xp_pos A B Below S.nAll 0 :=
    logZ_congr _ (by simp) fun c _ l hl => by simp [hl.ne']
  --> same : ∀ (B : Pt → Prop), logZ ⋯ A B (fun x => False) 0 0 = logZ ⋯ A B Below S.nAll 0
  rw [← stage_inst Below (by simp [hS]), hS, wallInc, inc, same, same, logZ, logZ, ← soften_inst, Inst.gain]
  --> ⊢ Real.log ((inst ⋯ A Below Below S.nAll 0).D 0) - Real.log (inst ⋯ A Below Below S.nAll 0).before = … + (Real.log ((inst ⋯ A Below Below S.nAll 0).Z A) - Real.log (((inst ⋯ A Below Below S.nAll 0).soften 0 ((inst ⋯ A Below Below S.nAll 0).liveDirs 0)).Z A))
  set I := inst S.xp_pos A Below Below S.nAll 0
  --> ⊢ Real.log (I.D 0) - Real.log I.before = … + (Real.log (I.Z A) - Real.log ((I.soften 0 (I.liveDirs 0)).Z A))
  have e : _ = (1 + 6 * S.xp + 15 * S.xp ^ 2) * I.before * I.Z A := (covers _).Z_isolate (I := I) h rfl (by simp [I, ite_eq_iff])
  --> e : (I.soften 0 (I.liveDirs 0)).Z A * I.D 0 = (1 + 6 * S.xp + 15 * S.xp ^ 2) * I.before * I.Z A
  have := S.xp_pos; have := I.one_le_before rfl
  --> this✝ : 0 < S.xp;  this : 1 ≤ I.before
  apply congrArg Real.log at e
  --> e : Real.log ((I.soften 0 (I.liveDirs 0)).Z A * I.D 0) = Real.log (… * I.Z A)
  simp (disch := first | exact (Inst.Z_pos ..).ne' | exact (I.D_pos 0).ne' | positivity) only [Real.log_mul] at e
  --> e : Real.log ((I.soften 0 (I.liveDirs 0)).Z A) + Real.log (I.D 0) = Real.log (1 + 6 * S.xp + 15 * S.xp ^ 2) + Real.log I.before + Real.log (I.Z A)
  linarith
#pace gain_wall
theorem gain_cycles (h : 0 ∈ A) (hS : S.nMax ≠ 0) (hm : S.nAll < 255) : (S.inst A).gain = cycleInc S.xp_pos S.nAll S.nMax A := by
  classical
  rw [← stage_inst (fun _ => False) (by simp [hS]), cycleInc, inc, logZ, logZ, Inst.gain]
  --> ⊢ Real.log ((inst ⋯ A (fun x => False) Below S.nAll S.nMax).D 0) - Real.log (inst ⋯ A (fun x => False) Below S.nAll S.nMax).before = Real.log ((inst ⋯ A (fun x => False) Below S.nAll S.nMax).Z A) - Real.log ((inst ⋯ A (fun x => False) (fun p => Below p ∨ p = 0) S.nAll S.nMax).Z A)
  set I := inst S.xp_pos A (fun _ => False) Below S.nAll S.nMax
  --> ⊢ Real.log (I.D 0) - Real.log I.before = Real.log (I.Z A) - …
  have e : (inst S.xp_pos A (fun _ => False) (fun p => Below p ∨ p = 0) S.nAll S.nMax).Z A * I.D 0 = I.before * I.Z A := by
    rw [Inst.before, if_neg (c := I.nMax = 0) hS]
    --> ⊢ … = (I.D 0 + I.cycles { target := 0, mask := ∅, moves := 0, nMin := I.nAll, nLow := 0, nMax := I.nMax }) * I.Z A
    exact Inst.Covers.Z_low (I := I) (covers _) h rfl hm (fun p => by simp [I]) (by simp [I])
  --> e : (inst ⋯ A (fun x => False) (fun p => Below p ∨ p = 0) S.nAll S.nMax).Z A * I.D 0 = I.before * I.Z A
  have := I.one_le_before rfl
  --> this : 1 ≤ I.before
  apply congrArg Real.log at e
  --> e : Real.log (… * I.D 0) = Real.log (I.before * I.Z A)
  rw [Real.log_mul (Inst.Z_pos ..).ne' (I.D_pos 0).ne', Real.log_mul (by positivity) (Inst.Z_pos ..).ne'] at e
  --> e : Real.log (… A) + Real.log (I.D 0) = Real.log I.before + Real.log (I.Z A)
  linarith
#pace gain_cycles
end Model.Sweep
end
end
section
noncomputable section
namespace Model.Sweep
open Finset Function Bonds SimpleGraph
variable (L : ℕ)
theorem toPt_apply (x) : toPt x = (x 0, x 1, x 2) := rfl
#pace toPt_apply
theorem embed_apply (x) : embed L x = toPt x := rfl
#pace embed_apply
theorem card_core (r : ℕ) : #(core L r) = (L - 2 * r) ^ 3 := by
  have : #(Ico (r : ℤ) (L - r)) = L - 2 * r := by rw [Int.card_Ico]; /-> ⊢ (↑L - ↑r - ↑r).toNat = L - 2 * r -/ omega
  simp only [core, card_product, this, pow_three]
#pace card_core
variable {L} in
theorem add_mem_core {r : ℕ} {v p : Pt} (hv : v ∈ core L r) (hp : norm1 p ≤ r) : v + p ∈ core L 0 := by
  simp only [core, mem_product, mem_Ico, norm1, Prod.fst_add, Prod.snd_add] at *
  --> hp : p.1.natAbs + p.2.1.natAbs + p.2.2.natAbs ≤ r
  --> hv : (↑r ≤ v.1 ∧ v.1 < ↑L - ↑r) ∧ (↑r ≤ v.2.1 ∧ v.2.1 < ↑L - ↑r) ∧ ↑r ≤ v.2.2 ∧ v.2.2 < ↑L - ↑r
  --> ⊢ (↑0 ≤ v.1 + p.1 ∧ v.1 + p.1 < ↑L - ↑0) ∧ (↑0 ≤ v.2.1 + p.2.1 ∧ v.2.1 + p.2.1 < ↑L - ↑0) ∧ ↑0 ≤ v.2.2 + p.2.2 ∧ v.2.2 + p.2.2 < ↑L - ↑0
  omega
#pace add_mem_core
theorem core_eq_map : core L 0 = univ.map (embed L) := by
  ext p
  --> p : Pt  ⊢ p ∈ core L 0 ↔ p ∈ map (embed L) univ
  obtain ⟨x, rfl⟩ := toPt.surjective p
  --> x : Problem.Site  ⊢ toPt x ∈ core L 0 ↔ toPt x ∈ map (embed L) univ
  have : x ∈ Problem.cube L ↔ toPt x ∈ core L 0 := by simp [Problem.cube, core, toPt_apply, Fin.forall_fin_succ]
  simp only [← this, mem_map, mem_univ, embed_apply, toPt.injective.eq_iff, true_and, Subtype.exists, exists_prop, exists_eq_right]
#pace core_eq_map
theorem grid_adj (x y) : (Problem.grid L).Adj x y ↔ ∃ j, embed L x + step j = embed L y := by
  have h (x y : Problem.Site) (a) : y = x + Pi.single a 1 ↔ toPt x + step (up a) = toPt y := by
    rw [eq_comm, ← toPt.injective.eq_iff, map_add, show toPt (Pi.single a 1) = step (up a) by fin_cases a <;> rfl]
  simp only [Problem.grid, fromRel_adj, h, embed_apply]
  --> ⊢ x ≠ y ∧ ((∃ i, toPt ↑x + step (up i) = toPt ↑y) ∨ ∃ i, toPt ↑y + step (up i) = toPt ↑x) ↔ ∃ j, toPt ↑x + step j = toPt ↑y
  constructor
  --> ⊢ … → ∃ j, toPt ↑x + step j = toPt ↑y
  · rintro ⟨-, ⟨a, e⟩ | ⟨a, e⟩⟩
    --> a : Fin 3;  e : toPt ↑x + step (up a) = toPt ↑y
    exacts [⟨_, e⟩, ⟨opp (up a), by simp [← e]⟩]
  --> ⊢ (∃ j, toPt ↑x + step j = toPt ↑y) → …
  · refine fun ⟨j, e⟩ => ⟨by rintro rfl; simp at e, ?_⟩
    --> x✝ : ∃ j, toPt ↑x + step j = toPt ↑y;  j : Dir;  e : toPt ↑x + step j = toPt ↑y
    --> ⊢ (∃ i, toPt ↑x + step (up i) = toPt ↑y) ∨ ∃ i, toPt ↑y + step (up i) = toPt ↑x
    obtain ⟨a, rfl | rfl⟩ := (by decide : ∀ j, ∃ a, j = up a ∨ j = opp (up a)) j
    --> a : Fin 3;  e : toPt ↑x + step (up a) = toPt ↑y
    exacts [.inl ⟨a, e⟩, .inr ⟨a, by simp [← e]⟩]
#pace grid_adj
attribute [local irreducible] Problem.cube Problem.grid core embed
section
open Classical
theorem count_eq : (Problem.count L : ℝ) =
    part univ (Problem.grid L).edgeFinset (Good fun _ => True) fun _ n => if n ≤ 2 then 1 else 0 := by
  simp only [part, mass, Fintype.prod_boole, ← ite_and, sum_boole, Nat.cast_inj]
  --> ⊢ Problem.count L = #({x ∈ (Problem.grid L).edgeFinset.powerset | Good (fun x => True) x ∧ ∀ (i : ↥(Problem.cube L)), deg x i ≤ 2})
  rw [Problem.count, Nat.card_eq_fintype_card, Fintype.card_subtype]
  --> ⊢ #{x | x ≤ Problem.grid L ∧ x.IsAcyclic ∧ ∀ (x_1 : ↥(Problem.cube L)), (x.neighborSet x_1).ncard ≤ 2} = …
  have good (G : SimpleGraph (Problem.cube L)) : Good (fun _ => True) G.edgeFinset ↔ G.IsAcyclic := by
    rw [good_iff_isAcyclic, coe_edgeFinset, fromEdgeSet_edgeSet]
  --> good : ∀ (G : SimpleGraph ↥(Problem.cube L)), Good (fun x => True) G.edgeFinset ↔ G.IsAcyclic
  have key (G : SimpleGraph (Problem.cube L)) (x) : deg G.edgeFinset x = (G.neighborSet x).ncard := by
    rw [deg, ← incidenceFinset_eq_filter, card_incidenceFinset_eq_degree, Set.ncard_eq_toFinset_card']
    --> ⊢ G.degree x = #(G.neighborSet x).toFinset
    rfl
  refine card_nbij (·.edgeFinset) (fun G hG => ?_) (fun G _ H _ => edgeFinset_inj.1) fun F hF => ?_
  --> G : SimpleGraph ↥(Problem.cube L)
  --> hG : G ∈ ↑{x | x ≤ Problem.grid L ∧ x.IsAcyclic ∧ ∀ (x_1 : ↥(Problem.cube L)), (x.neighborSet x_1).ncard ≤ 2}
  --> ⊢ (fun x => x.edgeFinset) G ∈ ↑…
  · simpa only [mem_coe, mem_filter, mem_univ, true_and, mem_powerset, edgeFinset_subset_edgeFinset, good, key] using hG
  --> F : Finset (Sym2 ↥(Problem.cube L))
  --> hF : F ∈ ↑({x ∈ (Problem.grid L).edgeFinset.powerset | Good (fun x => True) x ∧ ∀ (i : ↥(Problem.cube L)), deg x i ≤ 2})
  --> ⊢ F ∈ (fun x => x.edgeFinset) '' ↑…
  obtain ⟨G, rfl⟩ : ∃ G : SimpleGraph (Problem.cube L), G.edgeFinset = F := by
    refine ⟨fromEdgeSet F, ext fun e => ?_⟩
    --> e : Sym2 ↥(Problem.cube L)  ⊢ e ∈ (fromEdgeSet ↑F).edgeFinset ↔ e ∈ F
    simp only [mem_edgeFinset, edgeSet_fromEdgeSet]
    --> ⊢ e ∈ ↑F \ Sym2.diagSet ↔ e ∈ F
    exact and_iff_left_of_imp fun he => not_isDiag_of_mem_edgeFinset (mem_powerset.1 (mem_filter.1 hF).1 he)
  --> ⊢ G.edgeFinset ∈ …
  exact ⟨G, by simpa only [mem_coe, mem_filter, mem_univ, true_and, mem_powerset, edgeFinset_subset_edgeFinset, good, key] using hF, rfl⟩
#pace count_eq
end
variable {xp : ℝ} (hxp : 0 < xp) {n : ℕ}
theorem count_eq_part (hn : 255 ≤ n) : (Problem.count L : ℝ) =
    part (core L 0) (last L hxp n).bonds (Good (last L hxp n).Bad) fun _ n => if n ≤ 2 then 1 else 0 := by
  classical
  have hb : (last L hxp n).Bad = fun _ => True := by funext c; /-> c : Finset Pt  ⊢ (last L hxp n).Bad c = True -/ simp [Inst.Bad, hn]
  --> hb : (last L hxp n).Bad = fun x => True
  have hE : (last L hxp n).bonds = (Problem.grid L).edgeFinset.map (embed L).sym2Map := by
    refine subset_antisymm (subset_iff.2 (Sym2.forall.2 fun p q h => ?_)) (forall_mem_map.2 (Sym2.forall.2 fun x y h => ?_))
    --> p q : Pt;  h : s(p, q) ∈ (last L hxp n).bonds
    --> ⊢ s(p, q) ∈ map (embed L).sym2Map (Problem.grid L).edgeFinset
    · obtain ⟨j, hj, rfl⟩ := (Inst.mem_bonds ..).1 h
      --> j : Dir;  hj : j ∈ (last L hxp n).liveDirs p;  h : s(p, p + step j) ∈ (last L hxp n).bonds
      --> ⊢ s(p, p + step j) ∈ map (embed L).sym2Map (Problem.grid L).edgeFinset
      obtain ⟨⟨x, -, rfl⟩, y, -, hy⟩ := And.imp mem_map.1 mem_map.1
        (core_eq_map L ▸ by simpa using hj : p ∈ univ.map (embed L) ∧ p + step j ∈ univ.map (embed L))
      --> x : ↥(Problem.cube L);  hj : j ∈ (last L hxp n).liveDirs ((embed L) x)
      --> h : s((embed L) x, (embed L) x + step j) ∈ (last L hxp n).bonds;  y : ↥(Problem.cube L)
      --> hy : (embed L) y = (embed L) x + step j
      --> ⊢ s((embed L) x, (embed L) x + step j) ∈ map (embed L).sym2Map (Problem.grid L).edgeFinset
      exact hy ▸ mem_map_of_mem (embed L).sym2Map (a := s(x, y)) (mem_edgeFinset.2 ((grid_adj ..).2 ⟨j, hy.symm⟩))
    --> x y : ↥(Problem.cube L);  h : s(x, y) ∈ (Problem.grid L).edgeFinset
    --> ⊢ (embed L).sym2Map s(x, y) ∈ (last L hxp n).bonds
    · obtain ⟨j, hj⟩ := (grid_adj ..).1 (mem_edgeFinset.1 h)
      --> j : Dir;  hj : (embed L) (x, y).1 + step j = (embed L) (x, y).2
      exact (Inst.mem_bonds ..).2 ⟨j, by simp [hj, core_eq_map, -mem_map], hj⟩
  rw [hb, hE, core_eq_map, part_map, count_eq]
  --> ⊢ (part univ (Problem.grid L).edgeFinset (Good fun x => True) fun x n => if n ≤ 2 then 1 else 0) = part univ (Problem.grid L).edgeFinset (fun F => Good (fun x => True) (map (embed L).sym2Map F)) fun p n => if n ≤ 2 then 1 else 0
  simp only [good_map]
#pace count_eq_part
theorem dress_std_mem {y : Dir → ℝ} (hy : 0 ≤ y) (d : ℕ) :
    (if d ≤ 2 then 1 else 0) ≤ Wt.std.dress y d ∧ Wt.std.dress y d ≤ Wt.std.dress y 0 * if d ≤ 2 then 1 else 0 := by
  have h1 := Fintype.sum_nonneg hy
  --> h1 : 0 ≤ ∑ i, y i
  have h2 := sum_sq_le_sq_sum_of_nonneg (s := univ) fun j _ => hy j
  --> h2 : ∑ i, y i ^ 2 ≤ (∑ i, y i) ^ 2
  unfold Wt.dress
  generalize ∑ j, y j = s, ∑ j, y j ^ 2 = q at *
  --> s q : ℝ;  h1 : 0 ≤ s;  h2 : q ≤ s ^ 2  ⊢ (long)
  rcases d with _ | _ | _ | d <;> constructor <;> simp <;> linarith
#pace dress_std_mem
theorem dress_std_le {y : Dir → ℝ} (hy : 0 ≤ y) (h : ∀ j, y j ≤ xp) : Wt.std.dress y 0 ≤ 1 + 6 * xp + (6 * xp) ^ 2 / 2 := by
  have h0 := Fintype.sum_nonneg hy
  --> h0 : 0 ≤ ∑ i, y i
  have h1 : ∑ j, y j ≤ 6 * xp := by simpa using sum_le_card_nsmul univ y xp fun j _ => h j
  have h2 : 0 ≤ ∑ j, y j ^ 2 := by positivity
  grw [Wt.dress, Wt.w0, Wt.w1, Wt.w2, one_mul, one_mul, ← h2, h1, sub_zero]
#pace dress_std_le
theorem abs_log_count_sub_le (hn : 255 ≤ n) :
    |Real.log (Problem.count L) - full hxp (core L 0) n| ≤ ∑ v ∈ core L 0, slack L hxp n v := by
  set I := last L hxp n
  have h0 (v) : 0 < I.weight v 0 := Wt.dress_zero_pos _ (I.pend_nonneg v)
  have hw (v) := dress_std_mem (I.pend_nonneg v)
  --> hw : ∀ (v : Pt) (d : ℕ), (if d ≤ 2 then 1 else 0) ≤ Wt.std.dress (I.pend v) d ∧ Wt.std.dress (I.pend v) d ≤ Wt.std.dress (I.pend v) 0 * if d ≤ 2 then 1 else 0
  have ind : (0 : Pt → ℕ → ℝ) ≤ fun _ d => if d ≤ 2 then 1 else 0 := fun _ _ => ite_nonneg zero_le_one le_rfl
  --> ind : 0 ≤ fun x d => if d ≤ 2 then 1 else 0
  have pos : (0 : ℝ) < Problem.count L :=
    count_eq_part L hxp hn ▸ part_pos ind (by simp) fun _ _ ⟨_, h, _⟩ => by simp at h
  have lo : Problem.count L ≤ I.Z (core L 0) := count_eq_part L hxp hn ▸ part_le_part ind fun v d => (hw v d).1
  have hi : I.Z (core L 0) ≤ (∏ v ∈ core L 0, I.weight v 0) * Problem.count L := by
    refine (part_le_part I.weight_nonneg fun v d => (hw v d).2).trans_eq ?_
    --> ⊢ (part (core L 0) I.bonds (Good I.Bad) fun v d => Wt.std.dress (I.pend v) 0 * if d ≤ 2 then 1 else 0) = …
    simp only [count_eq_part L hxp hn, part, mass, prod_mul_distrib, mul_sum]
    --> ⊢ (∑ x ∈ I.bonds.powerset, if Good I.Bad x then (∏ x ∈ core L 0, Wt.std.dress (I.pend x) 0) * ∏ x_1 ∈ core L 0, if deg x x_1 ≤ 2 then 1 else 0 else 0) = ∑ i ∈ (last L hxp n).bonds.powerset, (∏ v ∈ core L 0, I.weight v 0) * if Good (last L hxp n).Bad i then ∏ x ∈ core L 0, if deg i x ≤ 2 then 1 else 0 else 0
    simp only [mul_ite, mul_zero, I, Inst.weight, inst_w]
  replace hi := Real.log_le_log (I.Z_pos _) hi
  --> hi : Real.log (I.Z (core L 0)) ≤ Real.log ((∏ v ∈ core L 0, I.weight v 0) * ↑(Problem.count L))
  rw [Real.log_mul (prod_pos fun v _ => h0 v).ne' pos.ne', Real.log_prod fun v _ => (h0 v).ne'] at hi
  --> hi : Real.log (I.Z (core L 0)) ≤ ∑ i ∈ core L 0, Real.log (I.weight i 0) + Real.log ↑(Problem.count L)
  rwa [full, logZ, abs_sub_comm, abs_of_nonneg (sub_nonneg.2 (Real.log_le_log pos lo)), sub_le_iff_le_add]
#pace abs_log_count_sub_le
theorem slack_le (v : Pt) : slack L hxp n v ≤ (1 + 6 * xp + (6 * xp) ^ 2 / 2).log :=
  Real.log_le_log (Wt.dress_zero_pos _ (Inst.pend_nonneg _ v)) <|
    dress_std_le (Inst.pend_nonneg _ v) fun j => by unfold Inst.pend; split; /-> h✝ : (last L hxp n).edge v j = Link.soft  ⊢ (last L hxp n).xp ≤ xp -/ exacts [le_rfl, hxp.le]
#pace slack_le
variable {L} in
theorem slack_deep {v : Pt} (hv : v ∈ core L 1000) : slack L hxp n v = 0 := by
  have h0 : v ∈ core L 0 := by simpa using add_mem_core hv (p := 0) (by simp)
  simp [slack, Inst.weight, Wt.dress, Inst.pend, h0, add_mem_core hv]
#pace slack_deep
/-- Nearly all sites are deep. -/
theorem eventually_average_lt {f : ℕ → Pt → ℝ} {M b c : ℝ} (hM : ∀ L, ∀ v ∈ core L 0, f L v ≤ M)
    (hb : ∀ L, ∀ v ∈ core L 1000, f L v ≤ b) (hc : b < c) :
    ∀ᶠ L in .atTop, (∑ v ∈ core L 0, f L v) / (L : ℝ) ^ 3 < c := by
  have lim := ((((tendsto_const_div_atTop_nhds_zero_nat (2000 : ℝ)).const_sub 1).pow 3).mul_const (b - M)).const_add M
  --> lim : Filter.Tendsto (fun x => M + (1 - 2000 / ↑x) ^ 3 * (b - M)) Filter.atTop (nhds (M + (1 - 0) ^ 3 * (b - M)))
  filter_upwards [lim.eventually_lt_const (u := c) (by simpa), Filter.eventually_ge_atTop 2000] with L hlt hL
  --> L : ℕ;  hlt : M + (1 - 2000 / ↑L) ^ 3 * (b - M) < c;  hL : 2000 ≤ L
  have sub : core L 1000 ⊆ core L 0 := fun v hv => by simpa using add_mem_core hv (p := 0) (by simp)
  have h1 := sum_le_card_nsmul (core L 0 \ core L 1000) (f L) M fun v hv => hM L v (sdiff_subset hv)
  --> h1 : (core L 0 \ core L 1000).sum (f L) ≤ #(core L 0 \ core L 1000) • M
  have h2 := sum_le_card_nsmul _ _ _ (hb L)
  --> h2 : (core L 1000).sum (f L) ≤ #(core L 1000) • b
  refine lt_of_le_of_lt ?_ hlt
  --> ⊢ (∑ v ∈ core L 0, f L v) / ↑L ^ 3 ≤ M + (1 - 2000 / ↑L) ^ 3 * (b - M)
  grw [← sum_sdiff sub, h1, h2, nsmul_eq_mul, nsmul_eq_mul, cast_card_sdiff sub, card_core, card_core]
  --> ⊢ ((↑((L - 2 * 0) ^ 3) - ↑((L - 2 * 1000) ^ 3)) * M + ↑((L - 2 * 1000) ^ 3) * b) / ↑L ^ 3 ≤ M + (1 - 2000 / ↑L) ^ 3 * (b - M)
  push_cast [hL]
  --> ⊢ ((↑(L - 0) ^ 3 - (↑L - 2000) ^ 3) * M + (↑L - 2000) ^ 3 * b) / ↑L ^ 3 ≤ M + (1 - 2000 / ↑L) ^ 3 * (b - M)
  field_simp
  --> ⊢ (↑(L - 0) ^ 3 - (↑L - 2000) ^ 3) * M + (↑L - 2000) ^ 3 * b ≤ ↑L ^ 3 * M + (↑L - 2000) ^ 3 * (b - M)
  exact le_of_eq (by simp; /-> ⊢ (↑L ^ 3 - (↑L - 2000) ^ 3) * M + (↑L - 2000) ^ 3 * b = ↑L ^ 3 * M + (↑L - 2000) ^ 3 * (b - M) -/ ring)
#pace eventually_average_lt
end Model.Sweep
end
end
section
namespace Model
namespace Plan
open Finset Filter Sweep
variable (S : ℕ → Stage) (N : ℕ)
theorem total_bounded : ∃ M, ∀ A, |total S N A| ≤ M := by
  choose M hM using Inst.gain_bounded
  --> M : ℝ → ℝ;  hM : ∀ (xp : ℝ) (I : Inst), I.xp = xp → (∀ (p : Pt), I.w p = Wt.std) → |I.gain| ≤ M xp
  exact ⟨_, fun A => (abs_sum_le_sum_abs ..).trans (sum_le_sum fun n _ => hM (S n).xp _ rfl fun _ => rfl)⟩
#pace total_bounded
variable {S N} (P : Plan S N) {σ b : ℝ}
include P
theorem sum_total (A : Finset Pt) : ∑ v ∈ A, total S N (around A v) = full (S N).xp_pos A (S N).nMax := by
  simp only [total, sum_comm (s := A)]
  --> ⊢ ∑ y ∈ range (N + 1), ∑ x ∈ A, ((S y).inst (around A x)).gain = full ⋯ A (S N).nMax
  rw [eq_sum_range_sub fun n => full (S n).xp_pos A (S n).nMax, P.wall, full_zero, sum_range_succ', add_comm]
  --> ⊢ ∑ x ∈ A, ((S 0).inst (around A x)).gain + ∑ k ∈ range N, ∑ x ∈ A, ((S (k + 1)).inst (around A x)).gain = ∑ v ∈ A, (Real.log (1 + 6 * (S 0).xp + 15 * (S 0).xp ^ 2) + wallInc ⋯ (around A v)) + ∑ i ∈ range N, (full ⋯ A (S (i + 1)).nMax - full ⋯ A (S i).nMax)
  refine congrArg₂ (· + ·) (sum_congr rfl fun v hv => gain_wall (by simpa) P.wall) (sum_congr rfl fun n hn => ?_)
  --> n : ℕ;  hn : n ∈ range N
  --> ⊢ ∑ x ∈ A, ((S (n + 1)).inst (around A x)).gain = full ⋯ A (S (n + 1)).nMax - full ⋯ A (S n).nMax
  obtain ⟨hx, hm⟩ := P.next n (mem_range.1 hn)
  --> hx : (S (n + 1)).xp = (S n).xp;  hm : (S (n + 1)).nAll = (S n).nMax
  have := P.grows n (mem_range.1 hn)
  --> this : (S n).nMax < 255 ∧ (S n).nMax < (S (n + 1)).nMax
  rw [sum_congr rfl fun v hv => gain_cycles (by simpa) (by omega) (by omega), ← full_sub_full _ _ (by omega)]
  --> ⊢ full ⋯ A (S (n + 1)).nMax - full ⋯ A (S (n + 1)).nAll = full ⋯ A (S (n + 1)).nMax - full ⋯ A (S n).nMax
  simp only [hx, hm]
#pace sum_total
theorem eventually_lt {c : ℝ} (hσ : |σ| = 1) (h : ∀ A, (∀ p, norm1 p ≤ 1000 → p ∈ A) → σ * total S N A ≤ b) (hc : b < c) :
    ∀ᶠ L in atTop, σ * (Real.log (Problem.count L) / (L : ℝ) ^ 3) < c := by
  obtain ⟨M, hM⟩ := total_bounded S N
  --> M : ℝ;  hM : ∀ (A : Finset Pt), |total S N A| ≤ M
  have signed (x : ℝ) : σ * x ≤ |x| := by simpa [hσ] using le_abs_self (σ * x)
  have avg := eventually_average_lt (f := fun L v => σ * total S N (around (core L 0) v) + slack L (S N).xp_pos (S N).nMax v)
    (fun L v hv => add_le_add ((signed _).trans (hM _)) (slack_le ..))
    (fun L v hv => by simpa [slack_deep _ hv] using h _ fun p hp => mem_around.2 (add_mem_core hv hp)) hc
  --> avg : ∀ᶠ (L : ℕ) in atTop, (∑ v ∈ core L 0, (σ * total S N (around (core L 0) v) + slack L ⋯ (S N).nMax v)) / ↑L ^ 3 < c
  refine avg.mono fun L => lt_of_le_of_lt ?_
  --> L : ℕ
  --> ⊢ … ≤ (∑ v ∈ core L 0, (σ * total S N (around (core L 0) v) + slack L ⋯ (S N).nMax v)) / ↑L ^ 3
  rw [← mul_div_assoc, sum_add_distrib, ← mul_sum, P.sum_total]
  --> ⊢ σ * Real.log ↑(Problem.count L) / ↑L ^ 3 ≤ (σ * full ⋯ (core L 0) (S N).nMax + ∑ x ∈ core L 0, slack L ⋯ (S N).nMax x) / ↑L ^ 3
  gcongr
  --> ⊢ σ * Real.log ↑(Problem.count L) ≤ σ * full ⋯ (core L 0) (S N).nMax + ∑ x ∈ core L 0, slack L ⋯ (S N).nMax x
  linarith [(signed _).trans (abs_log_count_sub_le L (S N).xp_pos P.last)]
#pace eventually_lt
theorem value_le (hσ : σ = 1 ∨ σ = -1)
    (h : ∀ E : ∀ n, Env (S n), σ * ∑ n ∈ range (N + 1), ((E n).inst (.start 0)).gain ≤ b) : σ * value ≤ b := by
  refine le_of_forall_gt_imp_ge_of_dense fun c hc => ?_
  --> c : ℝ;  hc : b < c  ⊢ σ * value ≤ c
  have ev := P.eventually_lt ((abs_eq zero_le_one).2 hσ) (fun A hA => h fun _ => ⟨A, hA⟩) hc
  --> ev : ∀ᶠ (L : ℕ) in atTop, σ * (Real.log ↑(Problem.count L) / ↑L ^ 3) < c
  obtain rfl | rfl := hσ
  --> h : ∀ (E : (n : ℕ) → Env (S n)), 1 * ∑ n ∈ range (N + 1), ((E n).inst (Walk.start 0)).gain ≤ b
  --> ev : ∀ᶠ (L : ℕ) in atTop, 1 * (Real.log ↑(Problem.count L) / ↑L ^ 3) < c  ⊢ 1 * value ≤ c
  · rw [one_mul]
    --> ⊢ value ≤ c
    exact limsup_le_of_le (isCoboundedUnder_le_of_le _ (x := 0) fun L => by positivity) (ev.mono fun L hL => by linarith)
  --> h : ∀ (E : (n : ℕ) → Env (S n)), -1 * ∑ n ∈ range (N + 1), ((E n).inst (Walk.start 0)).gain ≤ b
  --> ev : ∀ᶠ (L : ℕ) in atTop, -1 * (Real.log ↑(Problem.count L) / ↑L ^ 3) < c  ⊢ -1 * value ≤ c
  · obtain ⟨M, hM⟩ := total_bounded S N
    --> M : ℝ;  hM : ∀ (A : Finset Pt), |total S N A| ≤ M
    have := P.eventually_lt abs_one (fun A _ => by simpa using le_of_abs_le (hM A)) (lt_add_one M)
    --> this : ∀ᶠ (L : ℕ) in atTop, 1 * (Real.log ↑(Problem.count L) / ↑L ^ 3) < M + 1
    rw [neg_one_mul, neg_le]
    --> ⊢ -c ≤ value
    exact le_limsup_of_frequently_le (ev.mono fun L hL => by linarith).frequently
      (isBoundedUnder_of_eventually_le (a := M + 1) (this.mono fun L hL => by linarith))
#pace value_le
end Plan
end Model
end
section
noncomputable section
namespace Final.Forms
open Model Word Numerics Finset
variable {n : ℕ} {f g m : ℕ → ℝ} {c : ℝ}
@[scoped simp] theorem eval_zero : evalForm n (fun _ => 0) m = 0 := by simp [evalForm]
#pace eval_zero
@[scoped simp] theorem eval_add : evalForm n (fun l => f l + g l) m = evalForm n f m + evalForm n g m := by
  simp [evalForm, add_mul, sum_add_distrib]
#pace eval_add
@[scoped simp] theorem eval_sub : evalForm n (fun l => f l - g l) m = evalForm n f m - evalForm n g m := by
  simp [evalForm, sub_mul]
#pace eval_sub
@[scoped simp] theorem eval_mul : evalForm n (fun l => c * f l) m = c * evalForm n f m := by
  simp [evalForm, mul_sum, mul_assoc]
#pace eval_mul
@[scoped simp] theorem eval_div : evalForm n (fun l => f l / c) m = evalForm n f m / c := by simp [div_eq_inv_mul]
#pace eval_div
@[scoped simp] theorem eval_unit (k) : evalForm n (unitForm k) m = if k < momentCount n then m k else 0 := by
  simp [evalForm, unitForm.eq]
#pace eval_unit
@[scoped simp] theorem eval_range (k c) : evalForm n (rangeForm k c) m = ∑ i ∈ range c, evalForm n (unitForm (k + i)) m := by
  simp only [evalForm, rangeForm.eq, sum_mul, sum_comm (s := range c)]
#pace eval_range
variable (E : Env (stageOf n)) (m)
variable {E m} {w : Walk} {d : Dir} {first kind j search : ℕ}
@[scoped simp] theorem origin_mem : 0 ∈ E.sites := E.deep _ (by simp)
#pace origin_mem
theorem live_origin (hd : ¬w.Deleted 0 d) (hs : ¬(stageOf n).Soft 0 d) : (E.inst w).edge 0 d = .live := by
  simp [E.inst_edge, hd, hs, E.deep]
#pace live_origin
theorem x_push (ht : w.tip = 0) (hl : (E.inst w).edge 0 d = .live) (k) :
    E.x (w.push k d) = (E.inst w).xk 0 ((stageOf n).wt k) d := by
  rw [Inst.xk_live hl, ← ht]
  --> ⊢ E.x (w.push k d) = ((E.inst w).move w.tip ((stageOf n).wt k) d).x (w.tip + step d)
  rfl
#pace x_push
theorem givesX {M} (hk : n < stageCount ∧ 1 ≤ kind ∧ kind ≤ 5) (ht : (approach n first).tip = 0)
    (hl : (E.inst (approach n first)).edge 0 (toDir j) = .live) (hc : 0 < c) (hM : ∀ T, c * (E.inst (approach n first)).moment 0 T = M T)
    (h : evalForm n (wordForm n first kind j search 0) m = afterMove n kind (toDir j) M ∅ ∧
      evalForm n (wordForm n first kind j search 1) m = afterMove n kind (toDir j) M {toDir j}) : GivesX m E first kind j search := by
  rw [GivesX, h.1, h.2, rootWalk]
  --> ⊢ 0 < afterMove n kind (toDir j) M ∅ ∧ afterMove n kind (toDir j) M {toDir j} = E.x ((approach n first).push (moveKind kind) (toDir j)) * afterMove n kind (toDir j) M ∅
  generalize approach n first = w, toDir j = d at *
  --> w : Walk;  d : Dir;  ht : w.tip = 0;  hl : (E.inst w).edge 0 d = Link.live
  --> hM : ∀ (T : Finset Dir), c * (E.inst w).moment 0 T = M T
  --> h : … = afterMove n kind d M ∅ ∧ … = afterMove n kind d M {d}
  --> ⊢ 0 < afterMove n kind d M ∅ ∧ afterMove n kind d M {d} = E.x (w.push (moveKind kind) d) * afterMove n kind d M ∅
  simp only [afterMove, ← hM, x_push ht hl, moveKind, ← sum_filter, filter_ne', ← mul_sum, insert_empty_eq, Inst.moment_empty]
  split
  --> h✝ : kind = 5
  --> ⊢ 0 < c * 1 ∧ c * (E.inst w).moment 0 {d} = (E.inst w).xk 0 ((stageOf n).wt Kind.vac) d * (c * 1)
  · simp [hc, Inst.moment_singleton, mul_comm]
  --> h✝ : ¬kind = 5
  --> ⊢ 0 < ↑(stageMu (8 * n + kind)) / 4096 * (c * 1) + c * ∑ i ∈ univ.erase d, (E.inst w).moment 0 {i} ∧ ↑(stageMu (8 * n + kind)) / 4096 * (c * (E.inst w).moment 0 {d}) + c * ∑ i ∈ univ.erase d, (E.inst w).moment 0 {i, d} = (E.inst w).xk 0 ((stageOf n).wt (Kind.trail (kind - 1))) d * (↑(stageMu (8 * n + kind)) / 4096 * (c * 1) + c * ∑ i ∈ univ.erase d, (E.inst w).moment 0 {i})
  have hμ := (stageOf n).trailMu_pos (kind - 1)
  --> hμ : 0 < (stageOf n).trailMu (kind - 1)
  have := sum_nonneg' (s := univ.erase d) fun i => (E.inst w).moment_nonneg (v := 0) (T := {i})
  --> this : 0 ≤ ∑ i ∈ univ.erase d, (E.inst w).moment 0 {i}
  have e : stageMu (8 * n + kind) / 4096 = (stageOf n).trailMu (kind - 1) := by
    rw [stageOf_trailMu, Nat.mod_eq_of_lt hk.1, show (kind - 1) % 4 + 1 = kind by omega]
  rw [e, Stage.wt]
  --> ⊢ 0 < (stageOf n).trailMu (kind - 1) * (c * 1) + … ∧ (stageOf n).trailMu (kind - 1) * (c * (E.inst w).moment 0 {d}) + … = (E.inst w).xk 0 (Wt.trail ((stageOf n).trailMu (kind - 1)) ⋯) d * ((stageOf n).trailMu (kind - 1) * (c * 1) + …)
  exact ⟨by positivity, by linear_combination c * (E.inst w).xk_moment (v := 0) (j := d) hμ⟩
#pace givesX
end Final.Forms
end
end
section
noncomputable section
namespace Final.Forms.Wall
open Model Word Numerics Finset
variable (E : Env (stageOf 0)) {first kind j search : ℕ}
theorem axisBit_eq : axisBit 0 = 1 ∧ axisBit 1 = 0 ∧ axisBit 2 = 2 ∧ axisBit 3 = 0 ∧ axisBit 4 = 4 ∧ axisBit 5 = 0 ∧ axisBit 6 = 0 := by
  decide
#pace axisBit_eq
theorem soft_origin : ∀ d, (stageOf 0).Soft 0 d ↔ d.val % 2 ≠ 0 := by
  simp only [Stage.Soft, stageOf_nMax]
  --> ⊢ ∀ (d : Dir), binCut 0 = 0 ∧ Below (lowEnd 0 d) ↔ ↑d % 2 ≠ 0
  decide
#pace soft_origin
theorem edge_origin (d) : (E.inst (.start 0)).edge 0 d = if d.val % 2 = 0 then .live else .soft := by
  simp [E.inst_edge, E.deep, soft_origin]
#pace edge_origin
theorem moments_zero : moments E 0 = 1 := by simp [moments, dirsOf]
#pace moments_zero
theorem moment_eq (T) : (E.inst (.start 0)).moment 0 T = withFirst E 6 T := by
  rw [withFirst, if_neg fun ⟨d, h⟩ => by omega, moments,
    (by decide +kernel : ∀ T : Finset Dir, dirsOf (axisBit 6 + ∑ d ∈ T, axisBit d) = {d ∈ T | d.val % 2 = 0})]
  --> ⊢ (E.inst (Walk.start 0)).moment 0 T = (∏ d ∈ T, if ↑d % 2 = 0 then 1 else ↑pendant / 4096) * (E.inst (Walk.start 0)).moment 0 ({d ∈ T | ↑d % 2 = 0})
  have h := And.intro (edge_origin E) (E.inst_xp (.start 0))
  --> h : (∀ (d : Dir), (E.inst (Walk.start 0)).edge 0 d = if ↑d % 2 = 0 then Link.live else Link.soft) ∧ (E.inst (Walk.start 0)).xp = (stageOf 0).xp
  generalize E.inst (.start 0) = I at h
  --> I : Inst
  --> h : (∀ (d : Dir), I.edge 0 d = if ↑d % 2 = 0 then Link.live else Link.soft) ∧ I.xp = (stageOf 0).xp
  --> ⊢ I.moment 0 T = (∏ d ∈ T, if ↑d % 2 = 0 then 1 else ↑pendant / 4096) * I.moment 0 ({d ∈ T | ↑d % 2 = 0})
  induction T using Finset.induction generalizing I with
  --> ⊢ I.moment 0 ∅ = (∏ d ∈ ∅, if ↑d % 2 = 0 then 1 else ↑pendant / 4096) * I.moment 0 ({d ∈ ∅ | ↑d % 2 = 0})
  | empty => simp
  | insert d T hd ih =>
    --> d : Dir;  hd : d ∉ T
    --> ih : ∀ (I : Inst), (∀ (d : Dir), I.edge 0 d = if ↑d % 2 = 0 then Link.live else Link.soft) ∧ I.xp = (stageOf 0).xp → I.moment 0 T = (∏ d ∈ T, if ↑d % 2 = 0 then 1 else ↑pendant / 4096) * I.moment 0 ({d ∈ T | ↑d % 2 = 0})
    --> ⊢ I.moment 0 (insert d T) = (∏ d ∈ insert d T, …) * I.moment 0 ({d ∈ insert d T | ↑d % 2 = 0})
    rw [prod_insert hd, filter_insert]
    --> ⊢ I.moment 0 (insert d T) = ((if ↑d % 2 = 0 then 1 else ↑pendant / 4096) * ∏ x ∈ T, if ↑x % 2 = 0 then 1 else ↑pendant / 4096) * I.moment 0 (if ↑d % 2 = 0 then insert d ({d ∈ T | ↑d % 2 = 0}) else {d ∈ T | ↑d % 2 = 0})
    split
    --> h✝ : ↑d % 2 = 0  ⊢ I.moment 0 (insert d T) = (1 * …) * I.moment 0 (insert d ({d ∈ T | ↑d % 2 = 0}))
    · rw [Inst.moment_insert hd, Inst.moment_insert (by simp [hd]), ih (I.given 0 d) h]
      --> ⊢ I.xv 0 d * ((∏ d ∈ T, if ↑d % 2 = 0 then 1 else ↑pendant / 4096) * (I.given 0 d).moment 0 ({d ∈ T | ↑d % 2 = 0})) = … * (I.xv 0 d * (I.given 0 d).moment 0 ({d ∈ T | ↑d % 2 = 0}))
      ring
    --> h✝ : ¬↑d % 2 = 0
    --> ⊢ I.moment 0 (insert d T) = (↑pendant / 4096 * …) * I.moment 0 ({d ∈ T | ↑d % 2 = 0})
    · rw [Inst.moment_soft hd ((h.1 d).trans (if_neg ‹_›)), ih I h, h.2, stageOf_xp, mul_assoc]
#pace moment_eq
theorem moment_approach (hf : first ≤ 6 ∧ first % 2 = 0) :
    0 < moments E (axisBit first) ∧ ∀ T, moments E (axisBit first) * (E.inst (approach 0 first)).moment 0 T = withFirst E first T := by
  obtain rfl | h6 := eq_or_ne first 6
  --> hf : 6 ≤ 6 ∧ 6 % 2 = 0
  --> ⊢ 0 < moments E (axisBit 6) ∧ ∀ (T : Finset Dir), moments E (axisBit 6) * (E.inst (approach 0 6)).moment 0 T = withFirst E 6 T
  · simp [axisBit_eq, moments_zero, approach, moment_eq]
  --> h6 : first ≠ 6
  lift first to Dir using by omega
  --> first : Fin 6;  hf : ↑first ≤ 6 ∧ ↑first % 2 = 0;  h6 : ↑first ≠ 6
  --> ⊢ 0 < moments E (axisBit ↑first) ∧ ∀ (T : Finset Dir), moments E (axisBit ↑first) * (E.inst (approach 0 ↑first)).moment 0 T = withFirst E (↑first) T
  set I := E.inst (.start 0)
  have hl : I.edge 0 first = .live := (edge_origin ..).trans (if_pos hf.2)
  have hw (p) : I.w p = .std := rfl
  have ne (d : Dir) := d.2.ne
  --> ne : ∀ (d : Dir), ↑d ≠ 6
  have e : E.inst (approach 0 first) = (I.given 0 first).del 0 first := by
    rw [Inst.given_live hl, ← Inst.del_opp]
    --> ⊢ E.inst (approach 0 ↑first) = (I.set (0 + step first) (I.w (0 + step first)).sh).del (0 + step first) (opp first)
    simp [approach, h6, I, Env.inst, Inst.move, show stageMu 4 = 4096 by decide]
  have hm : moments E (axisBit first) = I.xv 0 first := by simp [← Inst.moment_singleton, I, moment_eq, withFirst, axisBit_eq, hf, h6]
  refine hm ▸ ⟨?_, fun T => ?_⟩
  --> ⊢ 0 < I.xv 0 first
  · rw [Inst.xv_live hl, ← Inst.ratio_sh (by simp [hw])]
    --> ⊢ 0 < (I.set 0 Wt.vac).ratio (0 + step first) ((I.set 0 Wt.vac).w (0 + step first)).sh
    apply Inst.ratio_pos
  --> T : Finset Dir  ⊢ I.xv 0 first * (E.inst (approach 0 ↑first)).moment 0 T = withFirst E (↑first) T
  · rw [e, Inst.moment_del (I := I.given ..) hl]
    --> ⊢ (I.xv 0 first * if first ∈ T then 0 else (I.given 0 first).moment 0 T) = withFirst E (↑first) T
    split <;> rename_i h <;> simp [← Inst.moment_insert, I, moment_eq, withFirst, Fin.val_inj, axisBit_eq, ne, hf, h]
#pace moment_approach
theorem givesRoot (h : isRoot 0 first kind j search = 1) : GivesRoot (moments E) E first kind j search := by
  rw [isRoot.eq, one_ne_zero.ite_eq_left_iff] at h
  --> h : 0 < stageCount ∧ (kind ≥ 1 ∧ kind ≤ 5) ∧ j < 6 ∧ first ≠ j ∧ (kind = 5 ∨ search = 0) ∧ (0 = 0 ∧ (first = 0 ∨ first = 2 ∨ first = 4 ∨ first = 6) ∧ (j = 0 ∨ j = 2 ∨ j = 4) ∧ search = 0 ∨ 0 ≠ 0 ∧ (first = 6 ∧ (search ≤ 1 ∨ search = 2 ∧ (j = 0 ∨ j = 2) ∨ search = 3 ∧ (j = 2 ∨ j = 4)) ∨ (first = 2 ∨ first = 4) ∧ (j = 0 ∨ j = 2) ∧ kind = 5 ∧ (search = 0 ∨ search = 2)))
  obtain ⟨hk, rfl, hne, hf, hj⟩ : (0 < stageCount ∧ 1 ≤ kind ∧ kind ≤ 5) ∧ search = 0 ∧ first ≠ j ∧
    (first = 0 ∨ first = 2 ∨ first = 4 ∨ first = 6) ∧ (j = 0 ∨ j = 2 ∨ j = 4) := by simp_all
  --> ⊢ GivesRoot (moments E) E first kind j 0
  clear h
  obtain ⟨pos, hM⟩ := moment_approach E (first := first) (by omega)
  --> pos : 0 < moments E (axisBit first)
  --> hM : ∀ (T : Finset Dir), moments E (axisBit first) * (E.inst (approach 0 first)).moment 0 T = withFirst E first T
  obtain ⟨ht, hd⟩ : (approach 0 first).tip = 0 ∧ ¬(approach 0 first).Deleted 0 (toDir j) := by
    revert hne
    --> ⊢ first ≠ j → (approach 0 first).tip = 0 ∧ ¬(approach 0 first).Deleted 0 (toDir j)
    rcases hf with rfl | rfl | rfl | rfl <;> rcases hj with rfl | rfl | rfl <;> decide
  refine ⟨givesX hk ht (live_origin hd (by rw [soft_origin, val_toDir] <;> omega)) pos hM ?_,
    by simp [rootG, funext (searchForm.eq _ _ _ _ _)]⟩
  --> ⊢ evalForm 0 (wordForm 0 first kind j 0 0) (moments E) = afterMove 0 kind (toDir j) (withFirst E first) ∅ ∧ evalForm 0 (wordForm 0 first kind j 0 1) (moments E) = afterMove 0 kind (toDir j) (withFirst E first) {toDir j}
  simp only [funext (wordForm.eq _ _ _ _ _ _), afterMove, if_true, Fin.sum_univ_six]
  split <;> rcases hf with rfl | rfl | rfl | rfl <;> rcases hj with rfl | rfl | rfl <;>
    first | exact absurd rfl hne | (expand_moments <;> constructor <;> ring)
#pace givesRoot
theorem describes : Describes (moments E) E where
  zero := moments_zero E
  root := givesRoot E
  stage after := by
    --> ⊢ evalForm 0 (stageForm 0 after) (moments E) = if after = 0 then (E.inst (Walk.start 0)).before else (E.inst (Walk.start 0)).D 0
    have wall : (E.inst (.start 0)).nMax = 0 := (E.inst_nMax _).trans (by decide : binCut 0 = 0)
    simp only [funext (stageForm.eq _ _), if_true]
    split
    --> h✝ : after = 0
    --> ⊢ evalForm 0 (fun x => unitForm 0 x + ↑pendant / 4096 * (unitForm 1 x + unitForm 2 x + unitForm 4 x) + (↑pendant / 4096) ^ 2 * (unitForm 3 x + unitForm 5 x + unitForm 6 x) + (↑pendant / 4096) ^ 3 * unitForm 7 x) (moments E) = (E.inst (Walk.start 0)).before
    · have : (E.inst (.start 0)).liveDirs 0 = insert 0 (insert 2 (insert 4 ∅)) := by simp only [Inst.liveDirs, edge_origin]; /-> ⊢ {x | (if ↑x % 2 = 0 then Link.live else Link.soft) = Link.live} = insert 0 (insert 2 (insert 4 ∅)) -/ decide
      rw [Inst.before, if_pos wall, Inst.softFactor, this]
      --> ⊢ … = ∑ U ∈ (insert 0 (insert 2 (insert 4 ∅))).powerset, (E.inst (Walk.start 0)).xp ^ #U * (E.inst (Walk.start 0)).moment 0 U
      repeat rw [sum_powerset_insert (by decide)]
      simp only [powerset_empty, ↓sum_singleton, moment_eq]
      expand_moments
      simp
      ring
    --> h✝ : ¬after = 0
    --> ⊢ evalForm 0 (fun x => (1 + 3 * (↑pendant / 4096) + 3 * (↑pendant / 4096) ^ 2) * unitForm 0 x + (1 + 3 * (↑pendant / 4096)) * (unitForm 1 x + unitForm 2 x + unitForm 4 x) + (unitForm 3 x + unitForm 5 x + unitForm 6 x)) (moments E) = (E.inst (Walk.start 0)).D 0
    · have e := (E.inst (.start 0)).two_P_add_C 0
      --> e : 2 * ((E.inst (Walk.start 0)).P 0 + (E.inst (Walk.start 0)).C 0) = ∑ i, ∑ j ∈ univ.erase i, (E.inst (Walk.start 0)).pair 0 i j
      rw [Inst.D_std rfl, Inst.L_eq]
      --> ⊢ … = 1 + ∑ j, (E.inst (Walk.start 0)).xv 0 j + (E.inst (Walk.start 0)).P 0
      simp only [show Inst.C _ 0 = 0 from E.C_eq_zero (w := .start 0) wall, ← filter_ne', sum_filter, Fin.sum_univ_six] at e ⊢
      --> ⊢ … = 1 + ((E.inst (Walk.start 0)).xv 0 0 + (E.inst (Walk.start 0)).xv 0 1 + (E.inst (Walk.start 0)).xv 0 2 + (E.inst (Walk.start 0)).xv 0 3 + (E.inst (Walk.start 0)).xv 0 4 + (E.inst (Walk.start 0)).xv 0 5) + (E.inst (Walk.start 0)).P 0
      simp +decide only [↓reduceIte, ← Inst.moment_singleton, ← Inst.moment_pair, moment_eq] at e ⊢
      --> ⊢ … = 1 + (withFirst E 6 {0} + withFirst E 6 {1} + withFirst E 6 {2} + withFirst E 6 {3} + withFirst E 6 {4} + withFirst E 6 {5}) + (E.inst (Walk.start 0)).P 0
      expand_moments at e ⊢
      --> ⊢ … * 1 + (1 + 3 * (↑pendant / 4096)) * (moments E 1 + moments E 2 + moments E 4) + (moments E 3 + moments E 5 + moments E 6) = 1 + (1 * moments E 1 + ↑pendant / 4096 * 1 + 1 * moments E 2 + ↑pendant / 4096 * 1 + 1 * moments E 4 + ↑pendant / 4096 * 1) + (E.inst (Walk.start 0)).P 0
      linear_combination -e / 2
#pace describes
end Final.Forms.Wall
end
end
section
noncomputable section
namespace Final.Forms.Cycles
open Model Word Numerics Finset
variable {n : ℕ} (E : Env (stageOf n)) {first kind j search : ℕ}
variable (hS : (stageOf n).nMax ≠ 0)
include hS
theorem live (d) : (E.inst (.start 0)).edge 0 d = .live := live_origin id (Stage.not_soft hS)
#pace live
theorem Gj_eq (s d) : E.Gj (.start 0) s d = E.G (.push (.start 0) .vac d) (s.push (Below (step d))) := by
  simp [E.Gj_eq, live E hS]
#pace Gj_eq
theorem added_eq {i j : Dir} (h : i ≠ j ∧ ¬Below (step i) ∧ ¬Below (step j)) :
    E.Gj (.start 0) ((stageOf n).rootSearch {i}) j = added E i j := by
  set I := (E.inst (.start 0)).set 0 .vac
  have hl (d) : I.edge 0 d = .live := live E hS d
  have hw (p) : I.w p = if p = 0 then .vac else .std := rfl
  have ht : vacant E i = I.t (step i) := by
    rw [vacant, ← E.inst_D (by simp [rootWalk, approach]), Inst.t, ← I.D_del (if_pos rfl) (hl i)]
    --> ⊢ 1 / (E.inst (rootWalk n 6 5 ↑i)).D (rootWalk n 6 5 ↑i).tip = 1 / (I.del 0 i).D (step i)
    simp [rootWalk, approach, Env.inst, Inst.move, I]
  have hG (s) : E.G (rootWalk n i 5 j) s = (I.set (step i) .vac).G (step j) s := by
    rw [← Inst.G_del (v := 0) (j := i) (by simp [hw]) (by exact hl i),
      ← Inst.G_del (v := 0) (j := j) (by simp [hw]) (by simp [hl, h.1.symm]), ← Inst.del_opp _ 0 i, ← Inst.set_comm _ (step_ne_zero i)]
    --> ⊢ E.G (rootWalk n (↑i) 5 ↑j) s = (((((E.inst (Walk.start 0)).set (step i) Wt.vac).set 0 Wt.vac).del (0 + step i) (opp i)).del 0 j).G (step j) s
    simp [Env.G, rootWalk, approach, i.2.ne, show n ≠ 0 by rintro rfl; exact hS (by decide : binCut 0 = 0), Env.inst, Inst.move, Inst.set_del]
  rw [added, ht, hG, mul_comm]
  --> ⊢ … = I.t (step i) * (I.set (step i) Wt.vac).G (step j) (cornerSearch (stageOf n) (toDir ↑i))
  refine (if_pos (hl j)).trans ((I.G_retarget (s := ((stageOf n).rootSearch ∅).push _) (zero_add (step i)).symm (by simp [h.1.symm])).trans ?_)
  --> ⊢ (I.w (step i)).w2 * I.t (step i) * (I.set (step i) Wt.vac).G ((Walk.start 0).tip + step j) (have __src := (((stageOf n).rootSearch ∅).push ((E.inst (Walk.start 0)).low ((Walk.start 0).tip + step j))).push (I.low (step i)); { target := step i, mask := I.liveDirs (step i), moves := __src.moves, nMin := __src.nMin, nLow := __src.nLow, nMax := __src.nMax }) = …
  rw [hw, if_neg (step_ne_zero i), Wt.w2, one_mul, ← Inst.G_withMask (s := cornerSearch ..) (m := I.liveDirs (step i))]
  --> ⊢ I.t (step i) * … = I.t (step i) * (I.set (step i) Wt.vac).G (step j) (….withMask (I.liveDirs (step i)))
  · simp [cornerSearch, Search.withMask, I, h]
  --> ⊢ ∀ (i_1 : Dir), (I.set (step i) Wt.vac).w (….target + step i_1) = Wt.std → (cornerSearch (stageOf n) (toDir ↑i)).Near (step j) i_1 ((I.set (step i) Wt.vac).low ((cornerSearch (stageOf n) (toDir ↑i)).target + step i_1)) → (i_1 ∈ I.liveDirs (step i) ↔ i_1 ∈ (cornerSearch (stageOf n) (toDir ↑i)).mask)
  intro d hd near
  --> d : Dir
  --> hd : (I.set (step i) Wt.vac).w ((cornerSearch (stageOf n) (toDir ↑i)).target + step d) = Wt.std
  --> near : (cornerSearch (stageOf n) (toDir ↑i)).Near (step j) d ((I.set (step i) Wt.vac).low ((cornerSearch (stageOf n) (toDir ↑i)).target + step d))
  --> ⊢ d ∈ I.liveDirs (step i) ↔ d ∈ (cornerSearch (stageOf n) (toDir ↑i)).mask
  have far : norm1 (step i + step d) ≤ 1000 := (norm1_add_step_le ..).trans (by simp)
  have : ¬Below (step i + step d) := fun hb => by
    --> hb : Below (step i + step d)  ⊢ False
    rw [toDir_val] at near
    --> near : (cornerSearch (stageOf n) i).Near (step j) d ((I.set (step i) Wt.vac).low ((cornerSearch (stageOf n) i).target + step d))
    simpa [cornerSearch] using near.2 (by simpa [I]) fun e => h.2.2 (e ▸ hb)
  simpa [I, cornerSearch, E.inst_edge, E.deep, far, Stage.not_soft hS, this, step_add_step_eq_zero] using hd
#pace added_eq
theorem sum_added (j) : E.Gj (.start 0) ((stageOf n).rootSearch (laterDirs j)) j =
    ∑ i ∈ laterDirs j, if Below (step j) then 0 else added E i j := by
  refine (Inst.Gj_eq_sum_mask ..).trans (sum_congr rfl fun i hi => ?_)
  --> i : Dir;  hi : i ∈ laterDirs j
  --> ⊢ (E.inst (Walk.start 0)).Gj (Walk.start 0).tip (….withMask {i}) j = …
  split <;> rename_i hj
  --> hj : Below (step j)
  --> ⊢ (E.inst (Walk.start 0)).Gj (Walk.start 0).tip (((stageOf n).rootSearch (laterDirs j)).withMask {i}) j = 0
  · exact (Gj_eq E hS ..).trans (Inst.G_of_not_fits (by simp [Search.Fits, hj]))
  --> hj : ¬Below (step j)  ⊢ … = added E ↑i ↑j
  · exact added_eq E hS (by revert i j; /-> ⊢ ∀ (j i : Dir), i ∈ laterDirs j → ¬Below (step j) → i ≠ j ∧ ¬Below (step i) ∧ ¬Below (step j) -/ decide)
#pace sum_added
variable (hn : n ≠ 0)
include hn
theorem hub_x (hk : n < stageCount ∧ 1 ≤ kind ∧ kind ≤ 5) (hj : j < 6) : GivesX (moments E) E 6 kind j search := by
  refine givesX hk rfl (live E hS _) one_pos (fun _ => one_mul _) ?_
  --> ⊢ evalForm n (wordForm n 6 kind j search 0) (moments E) = afterMove n kind (toDir j) ((E.inst (approach n 6)).moment 0) ∅ ∧ evalForm n (wordForm n 6 kind j search 1) (moments E) = afterMove n kind (toDir j) ((E.inst (approach n 6)).moment 0) {toDir j}
  simp only [approach, if_true, afterMove, ← products.eq_1, insert_empty_eq, Inst.moment_singleton,
    funext (wordForm.eq _ _ _ _ _ _), hn, ne_self_iff_false, if_false]
  split <;> interval_cases j <;> look_up_moments hn <;> simp [↓Fin.sum_univ_six] <;> ring
#pace hub_x
theorem givesRoot (h : isRoot n first kind j search = 1) : GivesRoot (moments E) E first kind j search := by
  simp only [isRoot.eq, one_ne_zero.ite_eq_left_iff, hn, false_and, false_or, Nat.le_one_iff_eq_zero_or_eq_one] at h
  --> h : n < stageCount ∧ (kind ≥ 1 ∧ kind ≤ 5) ∧ j < 6 ∧ first ≠ j ∧ (kind = 5 ∨ search = 0) ∧ n ≠ 0 ∧ (first = 6 ∧ ((search = 0 ∨ search = 1) ∨ search = 2 ∧ (j = 0 ∨ j = 2) ∨ search = 3 ∧ (j = 2 ∨ j = 4)) ∨ (first = 2 ∨ first = 4) ∧ (j = 0 ∨ j = 2) ∧ kind = 5 ∧ (search = 0 ∨ search = 2))
  obtain ⟨lt, hk, hj, hne, hs, -, ⟨rfl, h⟩ | ⟨hf, hj, rfl, h⟩⟩ := h
  --> lt : n < stageCount;  hk : kind ≥ 1 ∧ kind ≤ 5;  hj : j < 6;  hs : kind = 5 ∨ search = 0
  --> h : (search = 0 ∨ search = 1) ∨ search = 2 ∧ (j = 0 ∨ j = 2) ∨ search = 3 ∧ (j = 2 ∨ j = 4)
  --> hne : 6 ≠ j  ⊢ GivesRoot (moments E) E 6 kind j search
  · refine ⟨hub_x E hS hn ⟨lt, hk⟩ hj, ?_⟩
    --> ⊢ evalForm n (searchForm n 6 kind j search) (moments E) = rootG E (rootWalk n 6 kind j) 6 j search * evalForm n (wordForm n 6 kind j search 0) (moments E)
    have e := sum_added E hS (toDir j)
    --> e : E.Gj (Walk.start 0) ((stageOf n).rootSearch (laterDirs (toDir j))) (toDir j) = ∑ i ∈ laterDirs (toDir j), if Below (step (toDir j)) then 0 else added E ↑i ↑(toDir j)
    rw [Gj_eq E hS] at e
    --> e : E.G ((Walk.start 0).push Kind.vac (toDir j)) (….push (decide (Below (step (toDir j))))) = …
    simp only [funext (wordForm.eq _ _ _ _ _ _), funext (searchForm.eq _ _ _ _ _), if_neg hn, rootG]
    split
    --> h✝ : search = 0
    --> ⊢ evalForm n (fun x => 0) (moments E) = 0 * evalForm n (fun x => if 6 ≠ 6 then unitForm (if True then 18 + 6 / 2 else 20 + (6 + j) / 2) x else if kind = 5 then unitForm (0 * (1 + j)) x else ↑(stageMu (8 * n + kind)) / 4096 * unitForm (0 * (1 + j)) x + if True then rangeForm 1 6 x - unitForm (1 + j) x else unitForm (7 + j) x) (moments E)
    · simp
    --> h✝ : ¬search = 0  ⊢ (long)
    obtain rfl := hs.resolve_right ‹_›
    --> hk : 5 ≥ 1 ∧ 5 ≤ 5;  hs : 5 = 5 ∨ search = 0  ⊢ (long)
    obtain (h | rfl) | ⟨rfl, hj⟩ | ⟨rfl, hj⟩ := h
    --> h : search = 0  ⊢ (long)
    · contradiction
    --> h✝ : ¬1 = 0;  hs : 5 = 5 ∨ 1 = 0  ⊢ (long)
    · rw [show E.G (rootWalk n 6 5 j) (searchFor _ 6 j 1) = forbidden E (toDir j) from (Gj_eq E hS ..).symm]
      interval_cases j <;> simp [momentCount.eq, hn, moments]
    --> hj : j = 0 ∨ j = 2;  h✝ : ¬2 = 0;  hs : 5 = 5 ∨ 2 = 0  ⊢ (long)
    · simp [momentCount.eq, hn, searchFor, rootWalk, approach, e]
      --> ⊢ evalForm n (fun x => if j = 0 then unitForm 24 x + unitForm 25 x else unitForm 26 x) (moments E) = if Below (step (toDir j)) then 0 else (∑ x ∈ laterDirs (toDir j), added E ↑x ↑(toDir j)) * moments E 0
      rcases hj with rfl | rfl <;> simp [momentCount.eq, hn, moments, laterDirs, Below]
    --> hj : j = 2 ∨ j = 4;  h✝ : ¬3 = 0;  hs : 5 = 5 ∨ 3 = 0  ⊢ (long)
    · rcases hj with rfl | rfl <;> simp [momentCount.eq, hn, moments, vacant]
  --> lt : n < stageCount;  hj✝ : j < 6;  hne : first ≠ j;  hf : first = 2 ∨ first = 4;  hj : j = 0 ∨ j = 2
  --> h : search = 0 ∨ search = 2;  hk : 5 ≥ 1 ∧ 5 ≤ 5;  hs : 5 = 5 ∨ search = 0
  --> ⊢ GivesRoot (moments E) E first 5 j search
  · simp only [GivesRoot, GivesX, funext (wordForm.eq _ _ _ _ _ _), funext (searchForm.eq _ _ _ _ _), if_neg hn]
    rcases hf with rfl | rfl <;> rcases hj with rfl | rfl <;> rcases h with rfl | rfl <;>
      simp [momentCount.eq, hn, moments, corner, added, vacant, rootG, searchFor, E.D_pos] at hne ⊢
#pace givesRoot
theorem describes : Describes (moments E) E where
  zero := rfl
  root := givesRoot E hS hn
  stage after := by
    --> ⊢ evalForm n (stageForm n after) (moments E) = if after = 0 then (E.inst (Walk.start 0)).before else (E.inst (Walk.start 0)).D 0
    set I := E.inst (.start 0)
    --> ⊢ evalForm n (stageForm n after) (moments E) = if after = 0 then I.before else I.D 0
    have legal : (Walk.start 0).Legal := Nat.zero_le _
    have later : Tournament laterDirs := by decide
    have hC : I.C 0 = ∑ j, forbidden E j := E.C_eq legal later
    have hP : 2 * (I.P 0 + I.C 0) = ∑ j, products E j := by
      simp +contextual only [I.two_P_add_C, products, ← filter_ne', sum_filter, ne_eq, not_false_eq_true, Inst.moment_pair]
      --> ⊢ (∑ x, ∑ a, if ¬a = x then I.pair 0 x a else 0) = ∑ j, ∑ x, if ¬x = j then (E.inst (Walk.start 0)).pair 0 x j else 0
      exact sum_congr rfl fun i _ => sum_congr rfl fun j _ => by rw [I.pair_comm]
    have hN : I.cycles ⟨0, ∅, 0, I.nAll, 0, I.nMax⟩ = _ := (E.cycles_eq legal later rfl id).trans (sum_congr rfl fun j _ => sum_added E hS j)
    --> hN : I.cycles { target := 0, mask := ∅, moves := 0, nMin := I.nAll, nLow := 0, nMax := I.nMax } = ∑ j, ∑ i ∈ laterDirs j, if Below (step j) then 0 else added E ↑i ↑j
    rw [Inst.before, if_neg (c := I.nMax = 0) hS, hN, Inst.D_std rfl, Inst.L_eq]
    --> ⊢ … = if after = 0 then 1 + ∑ j, I.xv 0 j + I.P 0 + ∑ j, ∑ i ∈ laterDirs j, if Below (step j) then 0 else added E ↑i ↑j else 1 + ∑ j, I.xv 0 j + I.P 0
    simp only [funext (stageForm.eq _ _), if_neg hn, Fin.sum_univ_six] at hC hP ⊢
    --> hC : I.C 0 = forbidden E 0 + forbidden E 1 + forbidden E 2 + forbidden E 3 + forbidden E 4 + forbidden E 5
    --> hP : 2 * (I.P 0 + I.C 0) = products E 0 + products E 1 + products E 2 + products E 3 + products E 4 + products E 5
    --> ⊢ (long)
    split <;> look_up_moments hn <;> simp [laterDirs, Below] <;> linear_combination hC - hP / 2
#pace describes
end Final.Forms.Cycles
end
end
section
namespace Final
open Model Word Numerics Finset Forms
theorem exists_moments (facts : Facts) {n : ℕ} (E : Env (stageOf n)) (hn : n < stageCount) :
    ∃ m, Moments n m ∧ increment n m = (E.inst (.start 0)).gain := by
  obtain ⟨m, h⟩ : ∃ m, Describes m E := by
    obtain rfl | h0 := eq_or_ne n 0
    --> E : Env (stageOf 0);  hn : 0 < stageCount
    exacts [⟨_, Wall.describes E⟩, ⟨_, Cycles.describes E (mt (binCut_spec n hn).2.1 h0) h0⟩]
  refine ⟨m, ⟨h.zero, fun after => ?_, fun root => ?_⟩, by simp [increment, h.stage, Inst.gain]⟩
  --> after : ℕ  ⊢ 0 < evalForm n (stageForm n after) m
  · exact h.stage after ▸ ite_pos (one_pos.trans_le (Inst.one_le_before rfl)) (Inst.D_pos ..)
  --> root : isRoot n first✝ kind✝ j✝ search✝ = 1  ⊢ ∃ N, RootNode n first✝ kind✝ j✝ search✝ m N
  · obtain ⟨N, rep, std, hy, hx, hG⟩ := exists_node facts E root
    --> N : Node
    --> rep : ∀ (extra : ℕ), Word.Rep N { head := rootAt n first✝ kind✝ j✝ search✝ + extra * 68719476736, search := rootSearch n first✝ j✝ search✝, w0 := rootWord n first✝ kind✝ j✝ search✝, w1 := 0, w2 := 0, w3 := 0, w4 := 0, w5 := 0, w6 := 0 }
    --> std : N.kind = 0;  hy : N.y = if kind✝ = 5 then 3 / 8 else 0
    --> hx : N.x = E.x (rootWalk n first✝ kind✝ j✝)
    --> hG : N.G (rootSearch n first✝ j✝ search✝) = rootG E (rootWalk n first✝ kind✝ j✝) first✝ j✝ search✝
    obtain ⟨⟨pos, x⟩, G⟩ := h.root root
    --> G : evalForm n (searchForm n first✝ kind✝ j✝ search✝) m = rootG E (rootWalk n first✝ kind✝ j✝) first✝ j✝ search✝ * evalForm n (wordForm n first✝ kind✝ j✝ search✝ 0) m
    --> pos : 0 < evalForm n (wordForm n first✝ kind✝ j✝ search✝ 0) m
    --> x : evalForm n (wordForm n first✝ kind✝ j✝ search✝ 1) m = E.x (rootWalk n first✝ kind✝ j✝) * evalForm n (wordForm n first✝ kind✝ j✝ search✝ 0) m
    exact ⟨N, rep, std, hy, pos, hx ▸ x, hG ▸ G⟩
#pace exists_moments
theorem stagePlan : Plan stageOf (stageCount - 1) where
  wall := by decide
  next _ _ := ⟨rfl, rfl⟩
  grows := by decide
  last := by decide
#pace stagePlan
theorem value_le (facts : Facts) {σ b : ℝ} (hσ : σ = 1 ∨ σ = -1)
    (h : ∀ m : ℕ → ℕ → ℝ, (∀ n < stageCount, Moments n (m n)) → σ * ∑ n ∈ range stageCount, increment n (m n) ≤ b) : σ * value ≤ b := by
  refine stagePlan.value_le hσ fun E => ?_
  --> E : (n : ℕ) → Env (stageOf n)
  --> ⊢ σ * ∑ n ∈ range (stageCount - 1 + 1), ((E n).inst (Walk.start 0)).gain ≤ b
  choose! m hm e using fun n => exists_moments facts (E n)
  --> m : ℕ → ℕ → ℝ;  hm : ∀ n < stageCount, Moments n (m n)
  --> e : ∀ n < stageCount, increment n (m n) = ((E n).inst (Walk.start 0)).gain
  rw [Nat.sub_add_cancel (by decide), ← sum_congr rfl fun n hn => e n (mem_range.1 hn)]
  --> ⊢ σ * ∑ n ∈ range stageCount, increment n (m n) ≤ b
  exact h m hm
#pace value_le
end Final
end
section
noncomputable section
namespace Final
open Prob Numerics Finset
section
variable {m : ℕ → ℕ → ℝ} {i n : ℕ} (hm : ∀ n < stageCount, Moments n (m n)) (facts : Facts)
include hm facts
theorem job_spec (hi : i < jobCount) : Query m i ∧ jobLow i / 4294967296 ≤ jobWeight m i ∧ jobWeight m i ≤ jobHigh i / 4294967296 := by
  have jobs : ∀ i < jobCount, jobOk i = 1 := by fact facts
  obtain ⟨query, low, high⟩ := of_holds ((jobOk.eq i).symm.trans (jobs i hi))
  --> query : isQuery i = 1
  --> low : ∑ l ∈ range (momentCount (queryStage i)), (↑(jobLow i) / 4294967296 * stageForm (queryStage i) (1 - wantUpper) l - jobMultiplier i * denominatorForm i l) * boxCentre (queryStage i) l + ∑ l_v1 ∈ range (momentCount (queryStage i)), |↑(jobLow i) / 4294967296 * stageForm (queryStage i) (1 - wantUpper) l_v1 - jobMultiplier i * denominatorForm i l_v1| * boxRadius (queryStage i) l_v1 ≤ 0
  --> high : ∑ l_v2 ∈ range (momentCount (queryStage i)), (jobMultiplier i * denominatorForm i l_v2 - ↑(jobHigh i) / 4294967296 * stageForm (queryStage i) (1 - wantUpper) l_v2) * boxCentre (queryStage i) l_v2 + ∑ l_v3 ∈ range (momentCount (queryStage i)), |jobMultiplier i * denominatorForm i l_v3 - ↑(jobHigh i) / 4294967296 * stageForm (queryStage i) (1 - wantUpper) l_v3| * boxRadius (queryStage i) l_v3 ≤ 0
  have q := Query.intro hm query
  --> q : Query m i
  have pos := (hm _ q.stage_lt).pos (1 - wantUpper)
  --> pos : 0 < evalForm (queryStage i) (stageForm (queryStage i) (1 - wantUpper)) (m (queryStage i))
  simpa only [jobWeight, evalForm_linear, sub_nonpos, le_div_iff₀ pos, div_le_iff₀ pos] using
    And.intro q (And.intro (evalForm_nonpos hm facts q.stage_lt low) (evalForm_nonpos hm facts q.stage_lt high))
#pace job_spec
theorem stage_le (hn : n < stageCount) : (evalForm n (stageForm n wantUpper) (m n)).log - (bottom m n).log ≤
    stageLevel n + ∑ i ∈ range jobCount with queryStage i = n, jobWeight m i * (numerator m i / denominator m i) := by
  have stages : ∀ n < stageCount, stageOk n = 1 := by fact facts
  have key := evalForm_nonpos hm facts hn (of_holds ((stageOk.eq n).symm.trans (stages n hn))).2.2
  --> key : evalForm n (fun l => stageForm n wantUpper l / Real.exp (stageLevel n) - stageForm n (1 - wantUpper) l - ∑ i ∈ range jobCount, if queryStage i = n then jobMultiplier i * numeratorForm i l else 0) (m n) ≤ 0
  simp only [← sum_filter, evalForm_linear, sub_nonpos] at key
  --> key : evalForm n (stageForm n wantUpper) (m n) / Real.exp (stageLevel n) - evalForm n (stageForm n (1 - wantUpper)) (m n) ≤ ∑ x ∈ range jobCount with queryStage x = n, jobMultiplier x * evalForm n (numeratorForm x) (m n)
  have top := (hm n hn).pos wantUpper
  --> top : 0 < evalForm n (stageForm n wantUpper) (m n)
  have pos := (hm n hn).pos (1 - wantUpper)
  --> pos : 0 < evalForm n (stageForm n (1 - wantUpper)) (m n)
  grw [sum_congr (g := fun i => jobMultiplier i * evalForm n (numeratorForm i) (m n) / bottom m n) rfl, ← sum_div, ← key, sub_div,
    div_self pos.ne', ← Real.log_le_sub_one_of_pos (by positivity)]
  --> ⊢ … ≤ stageLevel n + Real.log (evalForm n (stageForm n wantUpper) (m n) / Real.exp (stageLevel n) / bottom m n)
  · simp (disch := positivity) only [Real.log_div, Real.log_exp]
    --> ⊢ … ≤ stageLevel n + (Real.log (evalForm n (stageForm n wantUpper) (m n)) - stageLevel n - Real.log (bottom m n))
    linarith
  --> ⊢ ∀ x ∈ {i ∈ range jobCount | queryStage i = n}, jobWeight m x * (numerator m x / denominator m x) = jobMultiplier x * evalForm n (numeratorForm x) (m n) / bottom m n
  · simp only [mem_filter, mem_range]
    --> ⊢ ∀ (x : ℕ), x < jobCount ∧ queryStage x = n → …
    rintro i ⟨hi, rfl⟩
    --> i : ℕ;  hi : i < jobCount;  hn : queryStage i < stageCount
    --> key : evalForm (queryStage i) (stageForm (queryStage i) wantUpper) (m (queryStage i)) / Real.exp (stageLevel (queryStage i)) - evalForm (queryStage i) (stageForm (queryStage i) (1 - wantUpper)) (m (queryStage i)) ≤ ∑ x ∈ range jobCount with queryStage x = queryStage i, jobMultiplier x * evalForm (queryStage i) (numeratorForm x) (m (queryStage i))
    --> top : 0 < evalForm (queryStage i) (stageForm (queryStage i) wantUpper) (m (queryStage i))
    --> pos : 0 < evalForm (queryStage i) (stageForm (queryStage i) (1 - wantUpper)) (m (queryStage i))
    --> ⊢ jobWeight m i * (numerator m i / denominator m i) = jobMultiplier i * evalForm (queryStage i) (numeratorForm i) (m (queryStage i)) / bottom m (queryStage i)
    rw [jobWeight]
    --> ⊢ jobMultiplier i * denominator m i / bottom m (queryStage i) * (numerator m i / denominator m i) = …
    field [(job_spec hm facts hi).1.pos.ne']
#pace stage_le
theorem job_tame (hi : i < jobCount) (unit : ℕ) : Tame .univ fun d =>
    281474976710656 * 4294967296 / unit * (jobWeight m i * (numerator m i / denominator m i) - runJob d i unit) := by
  obtain ⟨q, low, high⟩ := job_spec hm facts hi
  --> q : Query m i;  low : ↑(jobLow i) / 4294967296 ≤ jobWeight m i
  --> high : jobWeight m i ≤ ↑(jobHigh i) / 4294967296
  simp only [runJob.eq]
  --> ⊢ Tame Set.univ fun d => … * (… - max (↑(jobLow i) * runQuery d i (min (unit / jobHigh i) (queryBudget i))) (↑(jobHigh i) * runQuery d i (min (unit / jobHigh i) (queryBudget i))) / 4294967296)
  refine q.tame (ρ := 281474976710656 * 4294967296 / unit * jobWeight m i) (fun x => _ * (_ - max (_ * x) (_ * x) / _))
    (by grw [← low]; positivity) ?_ fun x => ?_
  --> ⊢ 281474976710656 * 4294967296 / ↑unit * jobWeight m i * ↑(min (unit / jobHigh i) (queryBudget i)) ≤ 2 ^ 48
  · grw [high, min_le_left, Nat.cast_div_le]
    --> ⊢ 281474976710656 * 4294967296 / ↑unit * (↑(jobHigh i) / 4294967296) * (↑unit / ↑(jobHigh i)) ≤ 2 ^ 48
    linear_combination 2 ^ 48 * mul_le_one₀ (div_self_le_one (unit : ℝ)) (by positivity) (div_self_le_one (jobHigh i : ℝ))
  --> x : ℝ
  --> ⊢ … * (… - max (↑(jobLow i) * x) (↑(jobHigh i) * x) / 4294967296) ≤ 281474976710656 * 4294967296 / ↑unit * jobWeight m i * (numerator m i / denominator m i - x)
  · have : jobWeight m i * x ≤ max (jobLow i * x) (jobHigh i * x) / 4294967296 := by
      rcases le_total x 0 with h | h <;> [grw [← le_max_left]; grw [← le_max_right]] <;> nlinarith
    grw [← this, mul_assoc, ← mul_sub]
#pace job_tame
theorem evidence_tame (h : goal ≤ linearised m) (need : ℝ) : Tame (⋃ i < jobCount, partAt i) fun d => evidence d need := by
  simp only [evidence.eq, runRound.eq]
  --> ⊢ Tame … fun d => 281474976710656 * 4294967296 / ↑(roundUnit (∑ k ∈ range 21, if ↑k < need then 1 else 0)) * (goal - (∑ n ∈ range stageCount, stageLevel n + ∑ x ∈ range jobCount, runJob (Chance.part d x) x (roundUnit (∑ k ∈ range 21, if ↑k < need then 1 else 0))))
  generalize roundUnit _ = unit
  --> unit : ℕ
  --> ⊢ Tame … fun d => 281474976710656 * 4294967296 / ↑unit * (goal - (… + ∑ x ∈ range jobCount, runJob (Chance.part d x) x unit))
  convert Tame.sum (c := 281474976710656 * 4294967296 / unit * (goal - linearised m)) (by grw [h]; /-> ⊢ 281474976710656 * 4294967296 / ↑unit * (linearised m - linearised m) ≤ 0 -/ simp)
    fun i hi => job_tame hm facts hi unit using 2
  --> x✝ : Chance.Draw
  --> ⊢ … * (goal - (… + ∑ x ∈ range jobCount, runJob (Chance.part x✝ x) x unit)) = 281474976710656 * 4294967296 / ↑unit * (goal - linearised m) + ∑ i ∈ range jobCount, 281474976710656 * 4294967296 / ↑unit * (jobWeight m i * (numerator m i / denominator m i) - runJob (Chance.part x✝ i) i unit)
  rw [linearised, ← mul_sum, sum_sub_distrib]
  --> ⊢ … = … * (goal - (∑ n ∈ range stageCount, stageLevel n + ∑ i ∈ range jobCount, …)) + 281474976710656 * 4294967296 / ↑unit * (∑ x ∈ range jobCount, jobWeight m x * (numerator m x / denominator m x) - ∑ x ∈ range jobCount, runJob (Chance.part x✝ x) x unit)
  ring
#pace evidence_tame
theorem shortfall_rare (h : goal ≤ linearised m) (rounds : ℕ) (need : ℝ) : Rare need fun d => shortfall d rounds need ≤ 0 := by
  induction rounds using Nat.strong_induction_on generalizing need with | _ rounds ih
  --> ih : ∀ m < rounds, ∀ (need : ℝ), Rare need fun d => shortfall d m need ≤ 0
  simp only [fun d => shortfall.eq d rounds need]
  --> ⊢ Rare need fun d => (if rounds = 0 ∨ need ≤ 0 ∨ need > 22 then need else shortfall (Chance.part d 1) (rounds - 1) (need - evidence (Chance.part d 0) need)) ≤ 0
  split_ifs with stop
  --> stop : rounds = 0 ∨ need ≤ 0 ∨ need > 22  ⊢ Rare need fun d => need ≤ 0
  exacts [.const need, (evidence_tame hm facts h need).rare (not_lt.1 (by tauto)) (ih (rounds - 1) (by omega)) zero_ne_one]
#pace shortfall_rare
theorem linearised_lt : linearised m < goal := by
  by_contra! h
  --> h : goal ≤ linearised m  ⊢ False
  obtain ⟨d, passes, fails⟩ := passing facts ((shortfall_rare hm facts h roundCount _).part 0)
  --> d : Chance.Draw;  passes : Passes d;  fails : ¬shortfall (Chance.part d 0) roundCount 20.726 ≤ 0
  exact fails (by linarith [passes.1])
#pace linearised_lt
theorem stages_le : ∑ n ∈ range stageCount, ((evalForm n (stageForm n wantUpper) (m n)).log - (bottom m n).log) ≤ goal := by
  grw [sum_le_sum fun n hn => stage_le hm facts (mem_range.1 hn), sum_add_distrib,
    sum_fiberwise_of_maps_to fun i hi => mem_range.2 (job_spec hm facts (mem_range.1 hi)).1.stage_lt]
  --> ⊢ ∑ x ∈ range stageCount, stageLevel x + ∑ i ∈ range jobCount, jobWeight m i * (numerator m i / denominator m i) ≤ goal
  exact (linearised_lt hm facts).le
#pace stages_le
end
theorem upper {b : ℝ} (facts : Facts) (h : wantUpper = 1 ∧ goal ≤ b) : Upper b := by
  grw [Upper, ← h.2, ← one_mul value]
  --> ⊢ 1 * value ≤ goal
  exact value_le facts (.inl rfl) fun m hm => by simpa [increment, bottom, h.1] using stages_le hm facts
#pace upper
theorem lower {b : ℝ} (facts : Facts) (h : wantUpper = 0 ∧ goal ≤ -b) : Lower b := by
  grw [Lower, ← neg_le_neg_iff, ← h.2, ← neg_one_mul]
  --> ⊢ -1 * value ≤ goal
  exact value_le facts (.inr rfl) fun m hm => by simpa [increment, bottom, h.1] using stages_le hm facts
#pace lower
end Final
end
end
theorem main : Facts → Lower (1.38490669466878) := fun facts => Final.lower facts (by fact facts)
```

## Numerical facts for the upper bound

The proof assumes some finite numerical facts, as the proposition `Facts`, with their definitions in the namespace `Numerics`. They were checked in ball arithmetic by a generated program, which isn't shown.

Some assertions are random. `Passes d` says that those hold for a draw `d` of independent uniform numbers, whose law is `Chance.law`. Of them, `Facts` says only that they hold with probability above 10⁻⁹.

## Proof for the upper bound

What is the same as in the lower bound's proof, or nearly so, is left out.

```lean
-- Left out here: 2032 repetitive declarations (code, code, code, …, lower).
theorem main : Facts → Upper (1.38490669475610) := fun facts => Final.upper facts (by fact facts)
```
